# H₄O²⁺: mean of 4 levels: bounds proved in Lean

## Problem

I want rigorous lower and upper bounds on the mean of the 4 lowest energy levels, in hartree, of the cluster H₄O²⁺ with one O–H bond stretched to about 1.5 times its length, among states with total spin 0 and a wave function that is even under (x, y, z) → (x, z, y). Levels are counted with their spatial degeneracy, and each spin multiplet counts once. The Hamiltonian is the nonrelativistic Coulomb one, with fixed point nuclei, and the energy includes their repulsion. The Lean file below gives their positions in bohr.

## Result

The exact value is between -76.6753 and -76.1571. The bounds differ by 0.68% of the size of the lower one.

## The claim in Lean 4

```lean
import Mathlib

open MeasureTheory

abbrev Space := EuclideanSpace ℝ (Fin 3)

/-- `N` quantum particles: their masses, their potential energy, and a condition on their wave function. -/
structure Particles (N : ℕ) where
  mass : Fin N → ℝ
  potential : (Fin N → Space) → ℝ
  Allowed : ((Fin N → Space) → ℝ) → Prop

def Particles.IsState {N : ℕ} (S : Particles N) (ψ : (Fin N → Space) → ℝ) : Prop :=
  ContDiff ℝ (⊤ : ℕ∞) ψ ∧ HasCompactSupport ψ ∧ S.Allowed ψ ∧ ∫ x, ψ x ^ 2 = 1

noncomputable def kinetic {N : ℕ} (mass : Fin N → ℝ) (ψ : (Fin N → Space) → ℝ)
    (x : Fin N → Space) : ℝ :=
  ∑ i, ∑ k, fderiv ℝ ψ x (Pi.single i (EuclideanSpace.single k 1)) ^ 2 / (2 * mass i)

noncomputable def Particles.energy {N : ℕ} (S : Particles N) (ψ : (Fin N → Space) → ℝ) : ℝ :=
  ∫ x, (kinetic S.mass ψ x + S.potential x * ψ x ^ 2)

noncomputable def Particles.groundEnergy {N : ℕ} (S : Particles N) : ℝ :=
  sInf (S.energy '' {ψ | S.IsState ψ})

/-- The Pauli principle for electrons, of which the first `up` have spin up and the rest spin down. -/
def Pauli {N : ℕ} (up : ℕ) (ψ : (Fin N → Space) → ℝ) : Prop :=
  ∀ i j : Fin N, i ≠ j → (i.val < up ↔ j.val < up) → ∀ x, ψ (x ∘ Equiv.swap i j) = -ψ x

/-- The Coulomb energy of electrons at `x`, among nuclei given as (charge, position). -/
noncomputable def coulomb {N : ℕ} (nuclei : List (ℝ × Space)) (x : Fin N → Space) : ℝ :=
  ∑ i, ((∑ j ∈ Finset.Iio i, 1 / ‖x i - x j‖) - (nuclei.map fun n => n.1 / ‖x i - n.2‖).sum)

/-- The Coulomb repulsion of the nuclei, with each pair counted once. -/
noncomputable def nuclearRepulsion : List (ℝ × Space) → ℝ
  | [] => 0
  | n :: rest => (rest.map fun m => n.1 * m.1 / ‖n.2 - m.2‖).sum + nuclearRepulsion rest

/-- `N` electrons, `up` of them with spin up, among fixed nuclei. -/
noncomputable def molecule (N up : ℕ) (nuclei : List (ℝ × Space)) : Particles N where
  mass _ := 1
  potential x := coulomb nuclei x + nuclearRepulsion nuclei
  Allowed := Pauli up

/-- The same particles, with a further condition on their wave function. -/
def Particles.restrict {N : ℕ} (S : Particles N) (P : ((Fin N → Space) → ℝ) → Prop) : Particles N :=
  { S with Allowed := fun ψ => S.Allowed ψ ∧ P ψ }

/-- The same particles, with `V` added to their potential energy. -/
def Particles.perturb {N : ℕ} (S : Particles N) (V : (Fin N → Space) → ℝ) : Particles N :=
  { S with potential := fun x => S.potential x + V x }

/-- The energy levels, by the min-max principle. They are counted from 0, with multiplicity. -/
noncomputable def Particles.level {N : ℕ} (S : Particles N) (k : ℕ) : ℝ :=
  sInf {E | ∃ ψ : Fin (k + 1) → (Fin N → Space) → ℝ, ∀ c : Fin (k + 1) → ℝ, ∑ a, c a ^ 2 = 1 →
    S.IsState (∑ a, c a • ψ a) ∧ S.energy (∑ a, c a • ψ a) ≤ E}

noncomputable def mean {N : ℕ} (f ψ : (Fin N → Space) → ℝ) : ℝ :=
  ∫ x, f x * ψ x ^ 2

/-- The value of `A` in the ground state, or its least value if there are several: the lower limit of
`A ψ` as the energy of `ψ` tends to the lowest. -/
noncomputable def Particles.groundValue {N : ℕ} (S : Particles N) (A : ((Fin N → Space) → ℝ) → ℝ) : ℝ :=
  sSup {a | ∃ ε > 0, ∀ ψ, S.IsState ψ → S.energy ψ ≤ S.groundEnergy + ε → a ≤ A ψ}

/-- Fock's condition that the spin can't be raised. With `Pauli up`, it makes the total spin exactly `up - N / 2`. -/
def PureSpin {N : ℕ} (up : ℕ) (ψ : (Fin N → Space) → ℝ) : Prop :=
  ∀ j : Fin N, up ≤ j.val → ∀ x, ψ x = ∑ i : Fin N with i.val < up, ψ (x ∘ Equiv.swap i j)

/-- Applying `g` to all the positions at once multiplies `ψ` by `s`. -/
def HasSign {N : ℕ} (g : Space → Space) (s : ℝ) (ψ : (Fin N → Space) → ℝ) : Prop :=
  ∀ x, ψ (g ∘ x) = s * ψ x

noncomputable def nuclei : List (ℝ × Space) :=
  [(8, !₂[-0.048, -0.048, -0.048]), (1, !₂[-1.2, 1.104, -1.2]), (1, !₂[1.104, -1.2, -1.2]),
   (1, !₂[1.68, 1.68, 1.68]), (1, !₂[-1.2, -1.2, 1.104])]

noncomputable def states : Particles 10 :=
  (molecule 10 5 nuclei).restrict fun ψ =>
    PureSpin 5 ψ ∧
    HasSign (fun r => !₂[r 0, r 2, r 1]) 1 ψ

noncomputable def quantity : ℝ :=
  (∑ k ∈ Finset.range 4, states.level k) / 4

def Claim (bound : ℝ) : Prop :=
  bound ≤ quantity
```

## Numerical facts

These assertions were checked in ball arithmetic. The proof assumes them, as the proposition `Facts` about exact real numbers, with their definitions in the namespace `Numerics`. A body of `...` stands for an array in the certificate.

```python
# Left out here: 108 repetitive lines, which define qm_gauss_derivative, qm_gauss_coefficient, qm_boys_down, qm_hermite_coulomb, qm_expansion, qm_product, qm_overlap, qm_slopes, qm_triple, qm_choices, qm_swap, qm_perms and more.

def nucX(a: Nat, k: Nat) -> Real:
    return real(-0.048) if a == 0 else (real(1.104) if k == 1 else real(-1.2)) if a == 1 else (real(1.104) if k == 0 else real(-1.2)) if a == 2 else real(1.68) if a == 3 else real(1.104) if k == 2 else real(-1.2)
nucE = sum((nucZ(a) * nucZ(b) / sqrt(sum(((nucX(a, k) - nucX(b, k)) ** 2 for k in range(3)))) for a in range(5) for b in range(a)))
def triA(n: Nat, i: Nat) -> Nat:
    return min(i, n - 1 - i)
def triB(n: Nat, i: Nat, j: Nat) -> Nat:
    return j if n - 1 - i <= i else n - j
def triI(n: Nat, a: Nat, b: Nat) -> Nat:
    return n - 1 - a if b <= n - 1 - a else a
def triJ(n: Nat, a: Nat, b: Nat) -> Nat:
    return b if b <= n - 1 - a else n - b

def uLog(s: Nat) -> Real:
    ...
def uX(s: Nat, k: Nat) -> Real:
    ...
def uTc(i: Nat, a: Nat) -> Real:
    ...
def uC(z: Nat, i: Nat, p: Nat) -> Real:
    ...
def uCi(d: Nat, b: Nat) -> Real:
    ...
def uSz(i: Nat) -> Nat:
    ...
def uL(s: Nat) -> Nat:
    ...
def uTn(i: Nat) -> Nat:
    ...
def uTs(i: Nat, a: Nat) -> Nat:
    ...
def uTl(i: Nat, a: Nat, k: Nat) -> Nat:
    ...
def uTp(i: Nat, a: Nat) -> Nat:
    ...
def uPs(P: Nat, z: Nat) -> Nat:
    ...
def uHo(s: Nat, r: Nat) -> Nat:
    ...
def uTet(t: Nat, u: Nat, v: Nat) -> Nat:
    ...
def uHp(h: Nat) -> Nat:
    ...
def uHt(h: Nat, k: Nat) -> Nat:
    ...
def uOc(k: Nat, d: Nat) -> Nat:
    ...
def uTe(n: Nat, i: Nat, j: Nat) -> Nat:
    return triA(n, i) * (n + 1) + triB(n, i, j)
def uTd(n: Nat, k: Nat, z: Nat) -> Nat:
    return triI(n, k // (n + 1), k % (n + 1)) if z == 0 else triJ(n, k // (n + 1), k % (n + 1))
def uI2(i: Nat, j: Nat) -> Nat:
    return uTe(101, i, j)
def uD2(k: Nat, z: Nat) -> Nat:
    return triI(101, k // 102, k % 102) if z == 0 else triJ(101, k // 102, k % 102)
def uIo(i: Nat, j: Nat) -> Nat:
    return (i * 67 + j if j < 67 else i * 34 + j - 67) if i < 67 else 2278 + (i - 67) * 67 + j if j < 67 else 4489 + (i - 67) * 34 + j - 67
def uDo(c: Nat, n: Nat, z: Nat) -> Nat:
    return ((n // 67 if z == 0 else n % 67) if n < 4489 else 67 + ((n - 4489) // 34 if z == 0 else (n - 4489) % 34)) if c == 0 else (n // 34 if z == 0 else 67 + n % 34) if n < 2278 else 67 + (n - 2278) // 67 if z == 0 else (n - 2278) % 67
def uIu(i: Nat, j: Nat) -> Nat:
    return uTe(67, i, j) if i < 67 else (i - 67) * 67 + j if j < 67 else 2312 + uTe(34, i - 67, j - 67)
def uDu(c: Nat, n: Nat, z: Nat) -> Nat:
    return (uTd(67, n, z) if n < 2312 else 67 + uTd(34, n - 2312, z)) if c == 0 else 67 + n // 67 if z == 0 else n % 67
uNs = uSz(0)
uNP = uSz(1)
uNH = uSz(2)
uNd = uSz(3)
uNe = uNd * 45
@table(uNs)
def uA(s: Nat) -> Real:
    return exp(uLog(s))
@table(uNP)
def uPe(P: Nat) -> Real:
    return uA(uPs(P, 0)) + uA(uPs(P, 1))
@table(uNP, 3)
def uPc(P: Nat, k: Nat) -> Real:
    return (uA(uPs(P, 0)) * uX(uPs(P, 0), k) + uA(uPs(P, 1)) * uX(uPs(P, 1), k)) / uPe(P)
def uHi(s: Nat, r: Nat, t: Nat, u: Nat, v: Nat) -> Nat:
    return uHo(s, r) + uTet(t, u, v)
def uPar(i: Nat) -> Nat:
    return 0 if i < 67 else 1
def uLen(z: Nat) -> Nat:
    return 67 if z == 0 else 34
assert all((uPs(uHp(uHi(s, r, t, u, v)), 0) == max(s, r) and uPs(uHp(uHi(s, r, t, u, v)), 1) == min(s, r) and (uHt(uHi(s, r, t, u, v), 0) == t) and (uHt(uHi(s, r, t, u, v), 1) == u) and (uHt(uHi(s, r, t, u, v), 2) == v) for s in range(uNs) for r in range(uNs) for t in range(uL(s) + uL(r) + 1) for u in range(uL(s) + uL(r) + 1 - t) for v in range(uL(s) + uL(r) + 1 - t - u)))
assert all((uTs(i, a) < uNs and uTl(i, a, 0) + uTl(i, a, 1) + uTl(i, a, 2) <= uL(uTs(i, a)) for i in range(101) for a in range(uTn(i))))
assert all((uTp(i, a) < uTn(i) and uTp(i, uTp(i, a)) == a and (uTc(i, a) == (-1) ** uPar(i) * uTc(i, uTp(i, a))) and (uLog(uTs(i, uTp(i, a))) == uLog(uTs(i, a))) and all((uTl(i, uTp(i, a), k) == uTl(i, a, 2 * k % 3) and uX(uTs(i, uTp(i, a)), k) == uX(uTs(i, a), 2 * k % 3) for k in range(3))) for i in range(101) for a in range(uTn(i))))
def uE_d(s: Nat, r: Nat, k: Nat, i: Nat, j: Nat, t: Nat) -> Real:
    return qm_product(uA(s), uX(s, k), i, uA(r), uX(r, k), j, t)
def uE_k0(k0: Nat, k1: Nat, k2: Nat, k3: Nat, k4: Nat, k5: Nat) -> Nat:
    return k0
def uE_k1(k0: Nat, k1: Nat, k2: Nat, k3: Nat, k4: Nat, k5: Nat) -> Nat:
    return k1
def uE_k2(k0: Nat, k1: Nat, k2: Nat, k3: Nat, k4: Nat, k5: Nat) -> Nat:
    return k2
def uE_k3(k0: Nat, k1: Nat, k2: Nat, k3: Nat, k4: Nat, k5: Nat) -> Nat:
    return k3
def uE_k4(k0: Nat, k1: Nat, k2: Nat, k3: Nat, k4: Nat, k5: Nat) -> Nat:
    return k4
def uE_k5(k0: Nat, k1: Nat, k2: Nat, k3: Nat, k4: Nat, k5: Nat) -> Nat:
    return k5
def uE_g(s: Nat, r: Nat, k: Nat, i: Nat, j: Nat, t: Nat) -> Nat:
    return 1 if i <= uL(s) and j <= uL(r) else 0
@table(uNs, uNs, 3, 4, 4, 7)
def uE_t(k0: Nat, k1: Nat, k2: Nat, k3: Nat, k4: Nat, k5: Nat) -> Real:
    return uE_d(uE_k0(k0, k1, k2, k3, k4, k5), uE_k1(k0, k1, k2, k3, k4, k5), uE_k2(k0, k1, k2, k3, k4, k5), uE_k3(k0, k1, k2, k3, k4, k5), uE_k4(k0, k1, k2, k3, k4, k5), uE_k5(k0, k1, k2, k3, k4, k5)) if uE_g(uE_k0(k0, k1, k2, k3, k4, k5), uE_k1(k0, k1, k2, k3, k4, k5), uE_k2(k0, k1, k2, k3, k4, k5), uE_k3(k0, k1, k2, k3, k4, k5), uE_k4(k0, k1, k2, k3, k4, k5), uE_k5(k0, k1, k2, k3, k4, k5)) == 1 else 0
def uE_l(s: Nat, r: Nat, k: Nat, i: Nat, j: Nat, t: Nat, k0: Nat, k1: Nat, k2: Nat, k3: Nat, k4: Nat, k5: Nat) -> Real:
    return uE_t(k0, k1, k2, k3, k4, k5) if uE_k0(k0, k1, k2, k3, k4, k5) == s and uE_k1(k0, k1, k2, k3, k4, k5) == r and (uE_k2(k0, k1, k2, k3, k4, k5) == k) and (uE_k3(k0, k1, k2, k3, k4, k5) == i) and (uE_k4(k0, k1, k2, k3, k4, k5) == j) and (uE_k5(k0, k1, k2, k3, k4, k5) == t) and (uE_g(s, r, k, i, j, t) == 1) else uE_d(s, r, k, i, j, t)
def uE(s: Nat, r: Nat, k: Nat, i: Nat, j: Nat, t: Nat) -> Real:
    return uE_l(s, r, k, i, j, t, s, r, k, i, j, t)
def uOv(i: Nat, a: Nat, j: Nat, b: Nat, k: Nat) -> Real:
    return qm_overlap(uA(uTs(i, a)), uX(uTs(i, a), k), uTl(i, a, k), uA(uTs(j, b)), uX(uTs(j, b), k), uTl(j, b, k))
def uSl(i: Nat, a: Nat, j: Nat, b: Nat, k: Nat) -> Real:
    return qm_slopes(uA(uTs(i, a)), uX(uTs(i, a), k), uTl(i, a, k), uA(uTs(j, b)), uX(uTs(j, b), k), uTl(j, b, k))
@table(101, 101)
def uS(i: Nat, j: Nat) -> Real:
    return sum((uTc(i, a) * prod((uOv(i, a, j, b, k) for k in range(3))) * uTc(j, b) for a in range(uTn(i)) for b in range(uTn(j))))
@table(uNH)
def uHn(h: Nat) -> Real:
    return -sum((nucZ(c) * (2 * pi / uPe(uHp(h)) * qm_hermite_coulomb(uPe(uHp(h)), uHt(h, 0), uHt(h, 1), uHt(h, 2), uPc(uHp(h), 0) - nucX(c, 0), uPc(uHp(h), 1) - nucX(c, 1), uPc(uHp(h), 2) - nucX(c, 2))) for c in range(5)))
@table(101, 101)
def uH1(i: Nat, j: Nat) -> Real:
    return sum((uTc(i, a) * (sum((prod((uSl(i, a, j, b, k) if k == m else uOv(i, a, j, b, k) for k in range(3))) for m in range(3))) / 2 + sum((uE(uTs(i, a), uTs(j, b), 0, uTl(i, a, 0), uTl(j, b, 0), t) * sum((uE(uTs(i, a), uTs(j, b), 1, uTl(i, a, 1), uTl(j, b, 1), u) * sum((uE(uTs(i, a), uTs(j, b), 2, uTl(i, a, 2), uTl(j, b, 2), v) * uHn(uHi(uTs(i, a), uTs(j, b), t, u, v)) for v in range(uTl(i, a, 2) + uTl(j, b, 2) + 1))) for u in range(uTl(i, a, 1) + uTl(j, b, 1) + 1))) for t in range(uTl(i, a, 0) + uTl(j, b, 0) + 1)))) * uTc(j, b) for a in range(uTn(i)) for b in range(uTn(j))))
@table(2, 67, 67)
def uW(z: Nat, i: Nat, j: Nat) -> Real:
    return sum((uC(z, j, p) * sum((uS(67 * z + p, 67 * z + q) * uC(z, i, q) for q in range(uLen(z)))) for p in range(uLen(z)))) - sum((uW(z, k, j) * uW(z, k, i) / uW(z, k, k) for k in range(i)))
@table(2, 67, 67)
def uU(z: Nat, i: Nat, p: Nat) -> Real:
    return (uC(z, i, p) - sum((uW(z, k, i) / sqrt(uW(z, k, k)) * uU(z, k, p) for k in range(i)))) / sqrt(uW(z, i, i))
assert all((0 < uW(z, i, i) for z in range(2) for i in range(uLen(z))))
def uV(i: Nat, p: Nat) -> Real:
    return uU(uPar(i), i - 67 * uPar(i), p)
@table(101, 101)
def uHm(i: Nat, j: Nat) -> Real:
    return sum((uV(i, p) * uH1(67 * uPar(i) + p, 67 * uPar(j) + q) * uV(j, q) for p in range(uLen(uPar(i))) for q in range(uLen(uPar(j)))))
@table(13, 13)
def uCo(t: Nat, n: Nat) -> Real:
    return qm_gauss_coefficient(t, n, 1)
def uPl(P: Nat) -> Nat:
    return uL(uPs(P, 0)) + uL(uPs(P, 1))
def uMu(P: Nat, Q: Nat) -> Real:
    return uPe(P) * uPe(Q) / (uPe(P) + uPe(Q))
def uArg(P: Nat, Q: Nat) -> Real:
    return uMu(P, Q) * ((uPc(P, 0) - uPc(Q, 0)) ** 2 + (uPc(P, 1) - uPc(Q, 1)) ** 2 + (uPc(P, 2) - uPc(Q, 2)) ** 2)
@table(uNd, 10)
def uO(d: Nat, k: Nat) -> Nat:
    return uOc(k, d)
def uCode(d: Nat) -> Real:
    return sum((real(uO(d, k)) * real(256) ** (9 - k) for k in range(10)))
assert all((all((uO(d, k) < uO(d, k + 1) for k in range(9))) and all((uO(d, k) // 101 == k // 5 for k in range(10))) and (sum((uPar(uO(d, k) % 101) for k in range(10))) % 2 == 0) for d in range(uNd)))
assert all((uCode(d) < uCode(d + 1) for d in range(uNd - 1)))
def uPi(t: Nat) -> Nat:
    return t // 9 if t % 9 < t // 9 else 9 - t // 9
def uPj(t: Nat) -> Nat:
    return t % 9 if t % 9 < t // 9 else t % 9 - t // 9
def uSkip(i: Nat, k: Nat) -> Nat:
    return k if k < i else k + 1
def uKey(e: Nat) -> Nat:
    return sum((uO(e // 45, uSkip(uPi(e % 45), uSkip(uPj(e % 45), k))) * 256 ** k for k in range(8)))
def uSg(p: Nat, r: Nat, q: Nat, s: Nat) -> Real:
    return (real(1) if p == q and r == s and (p // 101 == 1) else 0) - (real(9) if p == s + 101 and q == r + 101 else 0)
def uLev(k: Nat) -> Real:
    return -76.52233 if k == 0 else -76.11569 if k == 1 else -76.03978 if k == 2 else -75.95085
def uS0(x: Nat) -> Nat:
    return uKey(x) % 549755813881 * 33554432 + x
def uR0(x: Nat) -> Nat:
    return uS0(x) if x < uNe else 18446744073709551615
def uT0(o: Nat, r: Nat, z: Nat, w: Nat) -> Nat:
    return z + w if z + w <= min(r, 1) and (z + w + 1 <= r or uR0(o + z + w - 1) <= uR0(o + 1 + r - z - w)) else z
def uS1(x: Nat) -> Nat:
    r = x % 2
    o = x - r
    z = uT0(o, r, 0, 1)
    return uR0(o + r) if z == 1 else uR0(o + z) if r - z == 1 else min(uR0(o + z), uR0(o + 1 + r - z))
def uR1(x: Nat) -> Nat:
    return uS1(x) if x < uNe else 18446744073709551615
def uT1(o: Nat, r: Nat, z: Nat, w: Nat) -> Nat:
    return z + w if z + w <= min(r, 2) and (z + w + 2 <= r or uR1(o + z + w - 1) <= uR1(o + 2 + r - z - w)) else z
def uS2(x: Nat) -> Nat:
    r = x % 4
    o = x - r
    z = uT1(o, r, uT1(o, r, 0, 2), 1)
    return uR1(o + r) if z == 2 else uR1(o + z) if r - z == 2 else min(uR1(o + z), uR1(o + 2 + r - z))
# Left out here: 207 repetitive lines, which define uR2, uT2, uS3, uR3, uT3, uS4, uR4, uT4, uS5, uR5, uT5, uS6 and more.

def uSort(x: Nat) -> Nat:
    return uS25(x)
def uNz(b: Nat, d: Nat) -> Nat:
    return 0 if uCi(d, b) == 0 else 1
def uTop_d(P: Nat, Q: Nat) -> Real:
    return boys(uPl(P) + uPl(Q), uArg(P, Q))
def uTop_k0(k0: Nat, k1: Nat) -> Nat:
    return triI(uNP, k0, k1)
def uTop_k1(k0: Nat, k1: Nat) -> Nat:
    return triJ(uNP, k0, k1)
def uTop_g(P: Nat, Q: Nat) -> Nat:
    return 1 if 0 == 0 else 0
def uTop_t(k0: Nat, k1: Nat) -> Real:
    return uTop_d(uTop_k0(k0, k1), uTop_k1(k0, k1)) if uTop_g(uTop_k0(k0, k1), uTop_k1(k0, k1)) == 1 else 0
def uTop_l(P: Nat, Q: Nat, k0: Nat, k1: Nat) -> Real:
    return uTop_t(k0, k1) if uTop_k0(k0, k1) == P and uTop_k1(k0, k1) == Q and (uTop_g(P, Q) == 1) else uTop_d(P, Q)
def uTop(P: Nat, Q: Nat) -> Real:
    return uTop_l(P, Q, triA(uNP, P), triB(uNP, P, Q))
def uF_d(P: Nat, Q: Nat, n: Nat) -> Real:
    x = uArg(P, Q)
    return 2 * pi ** 2 * sqrt(pi / (uPe(P) + uPe(Q))) / (uPe(P) * uPe(Q)) * ((-2 * uMu(P, Q)) ** n * (qm_boys_down(n, uPl(P) + uPl(Q) - n, x, exp(-x), uTop(P, Q)) if n <= uPl(P) + uPl(Q) else boys(n, x)))
def uF_k0(k0: Nat, k1: Nat, k2: Nat) -> Nat:
    return triI(uNP, k0, k1)
def uF_k1(k0: Nat, k1: Nat, k2: Nat) -> Nat:
    return triJ(uNP, k0, k1)
def uF_k2(k0: Nat, k1: Nat, k2: Nat) -> Nat:
    return k2
def uF_g(P: Nat, Q: Nat, n: Nat) -> Nat:
    return 1 if n <= uPl(P) + uPl(Q) else 0
def uF_t(k0: Nat, k1: Nat, k2: Nat) -> Real:
    return uF_d(uF_k0(k0, k1, k2), uF_k1(k0, k1, k2), uF_k2(k0, k1, k2)) if uF_g(uF_k0(k0, k1, k2), uF_k1(k0, k1, k2), uF_k2(k0, k1, k2)) == 1 else 0
def uF_l(P: Nat, Q: Nat, n: Nat, k0: Nat, k1: Nat, k2: Nat) -> Real:
    return uF_t(k0, k1, k2) if uF_k0(k0, k1, k2) == P and uF_k1(k0, k1, k2) == Q and (uF_k2(k0, k1, k2) == n) and (uF_g(P, Q, n) == 1) else uF_d(P, Q, n)
def uF(P: Nat, Q: Nat, n: Nat) -> Real:
    return uF_l(P, Q, n, triA(uNP, P), triB(uNP, P, Q), n)
def uTm(t: Nat, n: Nat, x: Real, y: Real) -> Real:
    return y if t == 0 else x * y if t == 1 else uCo(t, t - n) * x ** (t - 2 * n) * y
def uHH_d(g: Nat, h: Nat) -> Real:
    x = uPc(uHp(g), 0) - uPc(uHp(h), 0)
    y = uPc(uHp(g), 1) - uPc(uHp(h), 1)
    z = uPc(uHp(g), 2) - uPc(uHp(h), 2)
    t = uHt(g, 0) + uHt(h, 0)
    u = uHt(g, 1) + uHt(h, 1)
    v = uHt(g, 2) + uHt(h, 2)
    return (-1) ** (uHt(h, 0) + uHt(h, 1) + uHt(h, 2)) * sum((uTm(t, i, x, sum((uTm(u, j, y, sum((uTm(v, k, z, uF(uHp(g), uHp(h), t - i + (u - j) + (v - k))) for k in range(v // 2 + 1)))) for j in range(u // 2 + 1)))) for i in range(t // 2 + 1)))
def uHH_k0(k0: Nat, k1: Nat) -> Nat:
    return triI(uNH, k0, k1)
def uHH_k1(k0: Nat, k1: Nat) -> Nat:
    return triJ(uNH, k0, k1)
def uHH_g(g: Nat, h: Nat) -> Nat:
    return 1 if 0 == 0 else 0
def uHH_t(k0: Nat, k1: Nat) -> Real:
    return uHH_d(uHH_k0(k0, k1), uHH_k1(k0, k1)) if uHH_g(uHH_k0(k0, k1), uHH_k1(k0, k1)) == 1 else 0
def uHH_l(g: Nat, h: Nat, k0: Nat, k1: Nat) -> Real:
    return uHH_t(k0, k1) if uHH_k0(k0, k1) == g and uHH_k1(k0, k1) == h and (uHH_g(g, h) == 1) else uHH_d(g, h)
def uHH(g: Nat, h: Nat) -> Real:
    return uHH_l(g, h, triA(uNH, g), triB(uNH, g, h))
def uXa_d(h: Nat, i: Nat, j: Nat) -> Real:
    return sum((uTc(i, a) * sum((uTc(j, b) * sum((uE(uTs(i, a), uTs(j, b), 0, uTl(i, a, 0), uTl(j, b, 0), t) * sum((uE(uTs(i, a), uTs(j, b), 1, uTl(i, a, 1), uTl(j, b, 1), u) * sum((uE(uTs(i, a), uTs(j, b), 2, uTl(i, a, 2), uTl(j, b, 2), v) * uHH(max(h, uHi(uTs(i, a), uTs(j, b), t, u, v)), min(h, uHi(uTs(i, a), uTs(j, b), t, u, v))) for v in range(uTl(i, a, 2) + uTl(j, b, 2) + 1))) for u in range(uTl(i, a, 1) + uTl(j, b, 1) + 1))) for t in range(uTl(i, a, 0) + uTl(j, b, 0) + 1))) for b in range(uTn(j)))) for a in range(uTn(i))))
def uXa_k0(k0: Nat, k1: Nat) -> Nat:
    return k0
def uXa_k1(k0: Nat, k1: Nat) -> Nat:
    return uD2(k1, 0)
def uXa_k2(k0: Nat, k1: Nat) -> Nat:
    return uD2(k1, 1)
def uXa_g(h: Nat, i: Nat, j: Nat) -> Nat:
    return 1 if 0 == 0 else 0
def uXa_t(k0: Nat, k1: Nat) -> Real:
    return uXa_d(uXa_k0(k0, k1), uXa_k1(k0, k1), uXa_k2(k0, k1)) if uXa_g(uXa_k0(k0, k1), uXa_k1(k0, k1), uXa_k2(k0, k1)) == 1 else 0
def uXa_l(h: Nat, i: Nat, j: Nat, k0: Nat, k1: Nat) -> Real:
    return uXa_t(k0, k1) if uXa_k0(k0, k1) == h and uXa_k1(k0, k1) == i and (uXa_k2(k0, k1) == j) and (uXa_g(h, i, j) == 1) else uXa_d(h, i, j)
def uXa(h: Nat, i: Nat, j: Nat) -> Real:
    return uXa_l(h, i, j, h, uI2(i, j))
def uG0_d(k: Nat, l: Nat, i: Nat, j: Nat) -> Real:
    return sum((uTc(i, a) * sum((uTc(j, b) * sum((uE(uTs(i, a), uTs(j, b), 0, uTl(i, a, 0), uTl(j, b, 0), t) * sum((uE(uTs(i, a), uTs(j, b), 1, uTl(i, a, 1), uTl(j, b, 1), u) * sum((uE(uTs(i, a), uTs(j, b), 2, uTl(i, a, 2), uTl(j, b, 2), v) * uXa(uHi(uTs(i, a), uTs(j, b), t, u, v), k, l) for v in range(uTl(i, a, 2) + uTl(j, b, 2) + 1))) for u in range(uTl(i, a, 1) + uTl(j, b, 1) + 1))) for t in range(uTl(i, a, 0) + uTl(j, b, 0) + 1))) for b in range(uTn(j)))) for a in range(uTn(i))))
def uG0_k0(k0: Nat, k1: Nat) -> Nat:
    return uD2(k0, 0)
def uG0_k1(k0: Nat, k1: Nat) -> Nat:
    return uD2(k0, 1)
def uG0_k2(k0: Nat, k1: Nat) -> Nat:
    return uDu((uPar(uD2(k0, 0)) + uPar(uD2(k0, 1))) % 2, k1, 0)
def uG0_k3(k0: Nat, k1: Nat) -> Nat:
    return uDu((uPar(uD2(k0, 0)) + uPar(uD2(k0, 1))) % 2, k1, 1)
def uG0_g(k: Nat, l: Nat, i: Nat, j: Nat) -> Nat:
    return 1 if i < 101 and uI2(i, j) <= uI2(k, l) else 0
def uG0_t(k0: Nat, k1: Nat) -> Real:
    return uG0_d(uG0_k0(k0, k1), uG0_k1(k0, k1), uG0_k2(k0, k1), uG0_k3(k0, k1)) if uG0_g(uG0_k0(k0, k1), uG0_k1(k0, k1), uG0_k2(k0, k1), uG0_k3(k0, k1)) == 1 else 0
def uG0_l(k: Nat, l: Nat, i: Nat, j: Nat, k0: Nat, k1: Nat) -> Real:
    return uG0_t(k0, k1) if uG0_k0(k0, k1) == k and uG0_k1(k0, k1) == l and (uG0_k2(k0, k1) == i) and (uG0_k3(k0, k1) == j) and (uG0_g(k, l, i, j) == 1) else uG0_d(k, l, i, j)
def uG0(k: Nat, l: Nat, i: Nat, j: Nat) -> Real:
    return uG0_l(k, l, i, j, uI2(k, l), uIu(i, j))
def uGs(k: Nat, l: Nat, i: Nat, j: Nat) -> Real:
    return uG0(k, l, i, j) if uI2(i, j) <= uI2(k, l) else uG0(i, j, k, l)
def uG1_d(k: Nat, l: Nat, i: Nat, j: Nat) -> Real:
    return sum((uU(uPar(j), j - 67 * uPar(j), p) * uGs(k, l, max(i, 67 * uPar(j) + p), min(i, 67 * uPar(j) + p)) for p in range(uLen(uPar(j)))))
def uG1_k0(k0: Nat, k1: Nat) -> Nat:
    return uD2(k0, 0)
def uG1_k1(k0: Nat, k1: Nat) -> Nat:
    return uD2(k0, 1)
def uG1_k2(k0: Nat, k1: Nat) -> Nat:
    return uDo((uPar(uD2(k0, 0)) + uPar(uD2(k0, 1))) % 2, k1, 0)
def uG1_k3(k0: Nat, k1: Nat) -> Nat:
    return uDo((uPar(uD2(k0, 0)) + uPar(uD2(k0, 1))) % 2, k1, 1)
def uG1_g(k: Nat, l: Nat, i: Nat, j: Nat) -> Nat:
    return 1 if i < 101 else 0
def uG1_t(k0: Nat, k1: Nat) -> Real:
    return uG1_d(uG1_k0(k0, k1), uG1_k1(k0, k1), uG1_k2(k0, k1), uG1_k3(k0, k1)) if uG1_g(uG1_k0(k0, k1), uG1_k1(k0, k1), uG1_k2(k0, k1), uG1_k3(k0, k1)) == 1 else 0
def uG1_l(k: Nat, l: Nat, i: Nat, j: Nat, k0: Nat, k1: Nat) -> Real:
    return uG1_t(k0, k1) if uG1_k0(k0, k1) == k and uG1_k1(k0, k1) == l and (uG1_k2(k0, k1) == i) and (uG1_k3(k0, k1) == j) and (uG1_g(k, l, i, j) == 1) else uG1_d(k, l, i, j)
def uG1(k: Nat, l: Nat, i: Nat, j: Nat) -> Real:
    return uG1_l(k, l, i, j, uI2(k, l), uIo(i, j))
def uG2_d(k: Nat, l: Nat, i: Nat, j: Nat) -> Real:
    return sum((uU(uPar(i), i - 67 * uPar(i), p) * uG1(k, l, 67 * uPar(i) + p, j) for p in range(uLen(uPar(i)))))
def uG2_k0(k0: Nat, k1: Nat) -> Nat:
    return uD2(k0, 0)
def uG2_k1(k0: Nat, k1: Nat) -> Nat:
    return uD2(k0, 1)
def uG2_k2(k0: Nat, k1: Nat) -> Nat:
    return uDu((uPar(uD2(k0, 0)) + uPar(uD2(k0, 1))) % 2, k1, 0)
def uG2_k3(k0: Nat, k1: Nat) -> Nat:
    return uDu((uPar(uD2(k0, 0)) + uPar(uD2(k0, 1))) % 2, k1, 1)
def uG2_g(k: Nat, l: Nat, i: Nat, j: Nat) -> Nat:
    return 1 if i < 101 else 0
def uG2_t(k0: Nat, k1: Nat) -> Real:
    return uG2_d(uG2_k0(k0, k1), uG2_k1(k0, k1), uG2_k2(k0, k1), uG2_k3(k0, k1)) if uG2_g(uG2_k0(k0, k1), uG2_k1(k0, k1), uG2_k2(k0, k1), uG2_k3(k0, k1)) == 1 else 0
def uG2_l(k: Nat, l: Nat, i: Nat, j: Nat, k0: Nat, k1: Nat) -> Real:
    return uG2_t(k0, k1) if uG2_k0(k0, k1) == k and uG2_k1(k0, k1) == l and (uG2_k2(k0, k1) == i) and (uG2_k3(k0, k1) == j) and (uG2_g(k, l, i, j) == 1) else uG2_d(k, l, i, j)
def uG2(k: Nat, l: Nat, i: Nat, j: Nat) -> Real:
    return uG2_l(k, l, i, j, uI2(k, l), uIu(i, j))
def uG3_d(k: Nat, l: Nat, i: Nat, j: Nat) -> Real:
    return sum((uU(uPar(j), j - 67 * uPar(j), p) * uG2(max(i, 67 * uPar(j) + p), min(i, 67 * uPar(j) + p), k, l) for p in range(uLen(uPar(j)))))
def uG3_k0(k0: Nat, k1: Nat) -> Nat:
    return uD2(k0, 0)
def uG3_k1(k0: Nat, k1: Nat) -> Nat:
    return uD2(k0, 1)
def uG3_k2(k0: Nat, k1: Nat) -> Nat:
    return uDo((uPar(uD2(k0, 0)) + uPar(uD2(k0, 1))) % 2, k1, 0)
def uG3_k3(k0: Nat, k1: Nat) -> Nat:
    return uDo((uPar(uD2(k0, 0)) + uPar(uD2(k0, 1))) % 2, k1, 1)
def uG3_g(k: Nat, l: Nat, i: Nat, j: Nat) -> Nat:
    return 1 if i < 101 and j <= k and (uPar(i) <= uPar(k)) else 0
def uG3_t(k0: Nat, k1: Nat) -> Real:
    return uG3_d(uG3_k0(k0, k1), uG3_k1(k0, k1), uG3_k2(k0, k1), uG3_k3(k0, k1)) if uG3_g(uG3_k0(k0, k1), uG3_k1(k0, k1), uG3_k2(k0, k1), uG3_k3(k0, k1)) == 1 else 0
def uG3_l(k: Nat, l: Nat, i: Nat, j: Nat, k0: Nat, k1: Nat) -> Real:
    return uG3_t(k0, k1) if uG3_k0(k0, k1) == k and uG3_k1(k0, k1) == l and (uG3_k2(k0, k1) == i) and (uG3_k3(k0, k1) == j) and (uG3_g(k, l, i, j) == 1) else uG3_d(k, l, i, j)
def uG3(k: Nat, l: Nat, i: Nat, j: Nat) -> Real:
    return uG3_l(k, l, i, j, uI2(k, l), uIo(i, j))
def uG4_d(k: Nat, l: Nat, i: Nat, j: Nat) -> Real:
    return sum((uU(uPar(i), i - 67 * uPar(i), p) * uG3(k, l, 67 * uPar(i) + p, j) for p in range(uLen(uPar(i))))) + ((uHm(k, l) if i == j else 0) + (uHm(i, j) if k == l else 0)) / 9
def uG4_k0(k0: Nat, k1: Nat) -> Nat:
    return uD2(k0, 0)
def uG4_k1(k0: Nat, k1: Nat) -> Nat:
    return uD2(k0, 1)
def uG4_k2(k0: Nat, k1: Nat) -> Nat:
    return uDu((uPar(uD2(k0, 0)) + uPar(uD2(k0, 1))) % 2, k1, 0)
def uG4_k3(k0: Nat, k1: Nat) -> Nat:
    return uDu((uPar(uD2(k0, 0)) + uPar(uD2(k0, 1))) % 2, k1, 1)
def uG4_g(k: Nat, l: Nat, i: Nat, j: Nat) -> Nat:
    return 1 if i < 101 and i <= k else 0
def uG4_t(k0: Nat, k1: Nat) -> Real:
    return uG4_d(uG4_k0(k0, k1), uG4_k1(k0, k1), uG4_k2(k0, k1), uG4_k3(k0, k1)) if uG4_g(uG4_k0(k0, k1), uG4_k1(k0, k1), uG4_k2(k0, k1), uG4_k3(k0, k1)) == 1 else 0
def uG4_l(k: Nat, l: Nat, i: Nat, j: Nat, k0: Nat, k1: Nat) -> Real:
    return uG4_t(k0, k1) if uG4_k0(k0, k1) == k and uG4_k1(k0, k1) == l and (uG4_k2(k0, k1) == i) and (uG4_k3(k0, k1) == j) and (uG4_g(k, l, i, j) == 1) else uG4_d(k, l, i, j)
def uG4(k: Nat, l: Nat, i: Nat, j: Nat) -> Real:
    return uG4_l(k, l, i, j, uI2(k, l), uIu(i, j))
def uG5_d(k: Nat, l: Nat, i: Nat, j: Nat) -> Real:
    return uG4(k, l, i, j) if i <= k else uG4(i, j, k, l)
def uG5_k0(k0: Nat, k1: Nat) -> Nat:
    return uD2(k0, 0)
def uG5_k1(k0: Nat, k1: Nat) -> Nat:
    return uD2(k0, 1)
def uG5_k2(k0: Nat, k1: Nat) -> Nat:
    return uDu((uPar(uD2(k0, 0)) + uPar(uD2(k0, 1))) % 2, k1, 0)
def uG5_k3(k0: Nat, k1: Nat) -> Nat:
    return uDu((uPar(uD2(k0, 0)) + uPar(uD2(k0, 1))) % 2, k1, 1)
def uG5_g(k: Nat, l: Nat, i: Nat, j: Nat) -> Nat:
    return 1 if i < 101 else 0
def uG5_t(k0: Nat, k1: Nat) -> Real:
    return uG5_d(uG5_k0(k0, k1), uG5_k1(k0, k1), uG5_k2(k0, k1), uG5_k3(k0, k1)) if uG5_g(uG5_k0(k0, k1), uG5_k1(k0, k1), uG5_k2(k0, k1), uG5_k3(k0, k1)) == 1 else 0
def uG5_l(k: Nat, l: Nat, i: Nat, j: Nat, k0: Nat, k1: Nat) -> Real:
    return uG5_t(k0, k1) if uG5_k0(k0, k1) == k and uG5_k1(k0, k1) == l and (uG5_k2(k0, k1) == i) and (uG5_k3(k0, k1) == j) and (uG5_g(k, l, i, j) == 1) else uG5_d(k, l, i, j)
def uG5(k: Nat, l: Nat, i: Nat, j: Nat) -> Real:
    return uG5_l(k, l, i, j, uI2(k, l), uIu(i, j))
def uG6(k: Nat, l: Nat, i: Nat, j: Nat) -> Real:
    return uG5(max(k, l), min(k, l), max(i, j), min(i, j))
def uGa(p: Nat, r: Nat, q: Nat, s: Nat) -> Real:
    return (uG6(p % 101, q % 101, r % 101, s % 101) - uG6(p % 101, s % 101, r % 101, q % 101) if p // 101 == r // 101 else uG6(p % 101, q % 101, r % 101, s % 101)) if p // 101 == q // 101 and r // 101 == s // 101 else -uG6(p % 101, s % 101, r % 101, q % 101) if p // 101 == s // 101 and r // 101 == q // 101 else 0
def uEn(x: Nat) -> Nat:
    return uSort(x) % 33554432
def uK(x: Nat) -> Nat:
    return uKey(uEn(x))
def uHs(x: Nat) -> Nat:
    return uK(x) % 549755813881
def uEp(x: Nat) -> Nat:
    return uO(uEn(x) // 45, uPi(uEn(x) % 45))
def uEr(x: Nat) -> Nat:
    return uO(uEn(x) // 45, uPj(uEn(x) % 45))
def uCs(b: Nat, d: Nat, z: Nat) -> Real:
    return uCi(d, b) / 131072 * (-1) ** z
def uEs(x: Nat) -> Nat:
    return (uPi(uEn(x) % 45) + uPj(uEn(x) % 45)) % 2
def uEc(b: Nat, x: Nat) -> Real:
    return uCs(b, uEn(x) // 45, uEs(x))
def uLo(x: Nat) -> Nat:
    z14 = 0
    z13 = z14 + 8192 if z14 + 8192 <= x and uHs(x - (z14 + 8192)) == uHs(x) else z14
    z12 = z13 + 4096 if z13 + 4096 <= x and uHs(x - (z13 + 4096)) == uHs(x) else z13
    z11 = z12 + 2048 if z12 + 2048 <= x and uHs(x - (z12 + 2048)) == uHs(x) else z12
    z10 = z11 + 1024 if z11 + 1024 <= x and uHs(x - (z11 + 1024)) == uHs(x) else z11
    z9 = z10 + 512 if z10 + 512 <= x and uHs(x - (z10 + 512)) == uHs(x) else z10
    z8 = z9 + 256 if z9 + 256 <= x and uHs(x - (z9 + 256)) == uHs(x) else z9
    z7 = z8 + 128 if z8 + 128 <= x and uHs(x - (z8 + 128)) == uHs(x) else z8
    z6 = z7 + 64 if z7 + 64 <= x and uHs(x - (z7 + 64)) == uHs(x) else z7
    z5 = z6 + 32 if z6 + 32 <= x and uHs(x - (z6 + 32)) == uHs(x) else z6
    z4 = z5 + 16 if z5 + 16 <= x and uHs(x - (z5 + 16)) == uHs(x) else z5
    z3 = z4 + 8 if z4 + 8 <= x and uHs(x - (z4 + 8)) == uHs(x) else z4
    z2 = z3 + 4 if z3 + 4 <= x and uHs(x - (z3 + 4)) == uHs(x) else z3
    z1 = z2 + 2 if z2 + 2 <= x and uHs(x - (z2 + 2)) == uHs(x) else z2
    z0 = z1 + 1 if z1 + 1 <= x and uHs(x - (z1 + 1)) == uHs(x) else z1
    return z0
def uSig(b: Nat, x: Nat) -> Real:
    return uGa(uEp(x), uEr(x), uEp(x), uEr(x)) * uEc(b, x) / 2 + sum((uGa(uEp(x), uEr(x), uEp(x - 1 - y), uEr(x - 1 - y)) * uCs(b, uEn(x - 1 - y) // 45, uEs(x - 1 - y)) if uK(x) == uK(x - 1 - y) and uNz(b, uEn(x - 1 - y) // 45) == 1 else 0 for y in range(uLo(x))))
def uHalf(a: Nat, b: Nat) -> Real:
    return sum((uEc(a, x) * uSig(b, x) for x in range(uNe)))
def uSp(x: Nat, y: Nat) -> Real:
    return (uSg(uEp(x), uEr(x), uEp(y), uEr(y)) - uSg(uEp(x), uEr(x), uEr(y), uEp(y)) - (uSg(uEr(x), uEp(x), uEp(y), uEr(y)) - uSg(uEr(x), uEp(x), uEr(y), uEp(y)))) * sum((uEc(b, x) * uEc(b, y) for b in range(4))) if uEp(x) + uEr(x) == uEp(y) + uEr(y) and uK(x) == uK(y) else 0
def uOl(a: Nat, b: Nat) -> Real:
    return sum((uCs(a, d, 0) * uCs(b, d, 0) for d in range(uNd)))
def uMat(k: Nat, a: Nat, b: Nat) -> Real:
    return uLev(k) * uOl(a, b) - (nucE * uOl(a, b) + (uHalf(a, b) + uHalf(b, a))) - (1e-09 if a == b else 0)
def uOk() -> Nat:
    return 1 if all((uEn(x) < uNe and (uLo(x) == x or (uLo(x) < x and uHs(x - 1 - uLo(x)) < uHs(x))) for x in range(uNe))) and all((uHs(x) < uHs(x + 1) or (uHs(x) == uHs(x + 1) and uEn(x) < uEn(x + 1)) for x in range(uNe - 1))) and (0 < uOl(0, 0) and all((show(sum(((abs(uMat(k, a, b)) + abs(uMat(k, b, a))) / 2 for b in range(k + 1)))) <= 2 * show(uMat(k, a, a)) for k in range(4) for a in range(k + 1)))) and (show(sum((uSp(x, x) / 2 + sum((uSp(x, x - 1 - y) for y in range(uLo(x)))) for x in range(uNe)))) == 0) else 0
def uAll() -> Nat:

    @table(uNe)
    def uS0_(x: Nat) -> Nat:
        return uKey(x) % 549755813881 * 33554432 + x

    def uR0_(x: Nat) -> Nat:
        return uS0_(x) if x < uNe else 18446744073709551615

    def uT0_(o: Nat, r: Nat, z: Nat, w: Nat) -> Nat:
        return z + w if z + w <= min(r, 1) and (z + w + 1 <= r or uR0_(o + z + w - 1) <= uR0_(o + 1 + r - z - w)) else z

    @table(uNe)
    def uS1_(x: Nat) -> Nat:
        r = x % 2
        o = x - r
        z = uT0_(o, r, 0, 1)
        return uR0_(o + r) if z == 1 else uR0_(o + z) if r - z == 1 else min(uR0_(o + z), uR0_(o + 1 + r - z))

    def uR1_(x: Nat) -> Nat:
        return uS1_(x) if x < uNe else 18446744073709551615

    def uT1_(o: Nat, r: Nat, z: Nat, w: Nat) -> Nat:
        return z + w if z + w <= min(r, 2) and (z + w + 2 <= r or uR1_(o + z + w - 1) <= uR1_(o + 2 + r - z - w)) else z

    @table(uNe)
    def uS2_(x: Nat) -> Nat:
        r = x % 4
        o = x - r
        z = uT1_(o, r, uT1_(o, r, 0, 2), 1)
        return uR1_(o + r) if z == 2 else uR1_(o + z) if r - z == 2 else min(uR1_(o + z), uR1_(o + 2 + r - z))

    def uR2_(x: Nat) -> Nat:
        return uS2_(x) if x < uNe else 18446744073709551615

    def uT2_(o: Nat, r: Nat, z: Nat, w: Nat) -> Nat:
        return z + w if z + w <= min(r, 4) and (z + w + 4 <= r or uR2_(o + z + w - 1) <= uR2_(o + 4 + r - z - w)) else z

    @table(uNe)
    def uS3_(x: Nat) -> Nat:
        r = x % 8
        o = x - r
        z = uT2_(o, r, uT2_(o, r, uT2_(o, r, 0, 4), 2), 1)
        return uR2_(o + r) if z == 4 else uR2_(o + z) if r - z == 4 else min(uR2_(o + z), uR2_(o + 4 + r - z))

    def uR3_(x: Nat) -> Nat:
        return uS3_(x) if x < uNe else 18446744073709551615

    def uT3_(o: Nat, r: Nat, z: Nat, w: Nat) -> Nat:
        return z + w if z + w <= min(r, 8) and (z + w + 8 <= r or uR3_(o + z + w - 1) <= uR3_(o + 8 + r - z - w)) else z

    @table(uNe)
    def uS4_(x: Nat) -> Nat:
        r = x % 16
        o = x - r
        z = uT3_(o, r, uT3_(o, r, uT3_(o, r, uT3_(o, r, 0, 8), 4), 2), 1)
        return uR3_(o + r) if z == 8 else uR3_(o + z) if r - z == 8 else min(uR3_(o + z), uR3_(o + 8 + r - z))

    def uR4_(x: Nat) -> Nat:
        return uS4_(x) if x < uNe else 18446744073709551615

    def uT4_(o: Nat, r: Nat, z: Nat, w: Nat) -> Nat:
        return z + w if z + w <= min(r, 16) and (z + w + 16 <= r or uR4_(o + z + w - 1) <= uR4_(o + 16 + r - z - w)) else z

    @table(uNe)
    def uS5_(x: Nat) -> Nat:
        r = x % 32
        o = x - r
        z = uT4_(o, r, uT4_(o, r, uT4_(o, r, uT4_(o, r, uT4_(o, r, 0, 16), 8), 4), 2), 1)
        return uR4_(o + r) if z == 16 else uR4_(o + z) if r - z == 16 else min(uR4_(o + z), uR4_(o + 16 + r - z))

    def uR5_(x: Nat) -> Nat:
        return uS5_(x) if x < uNe else 18446744073709551615

    def uT5_(o: Nat, r: Nat, z: Nat, w: Nat) -> Nat:
        return z + w if z + w <= min(r, 32) and (z + w + 32 <= r or uR5_(o + z + w - 1) <= uR5_(o + 32 + r - z - w)) else z

    @table(uNe)
    def uS6_(x: Nat) -> Nat:
        r = x % 64
        o = x - r
        z = uT5_(o, r, uT5_(o, r, uT5_(o, r, uT5_(o, r, uT5_(o, r, uT5_(o, r, 0, 32), 16), 8), 4), 2), 1)
        return uR5_(o + r) if z == 32 else uR5_(o + z) if r - z == 32 else min(uR5_(o + z), uR5_(o + 32 + r - z))

    def uR6_(x: Nat) -> Nat:
        return uS6_(x) if x < uNe else 18446744073709551615

    def uT6_(o: Nat, r: Nat, z: Nat, w: Nat) -> Nat:
        return z + w if z + w <= min(r, 64) and (z + w + 64 <= r or uR6_(o + z + w - 1) <= uR6_(o + 64 + r - z - w)) else z

    @table(uNe)
    def uS7_(x: Nat) -> Nat:
        r = x % 128
        o = x - r
        z = uT6_(o, r, uT6_(o, r, uT6_(o, r, uT6_(o, r, uT6_(o, r, uT6_(o, r, uT6_(o, r, 0, 64), 32), 16), 8), 4), 2), 1)
        return uR6_(o + r) if z == 64 else uR6_(o + z) if r - z == 64 else min(uR6_(o + z), uR6_(o + 64 + r - z))

    def uR7_(x: Nat) -> Nat:
        return uS7_(x) if x < uNe else 18446744073709551615

    def uT7_(o: Nat, r: Nat, z: Nat, w: Nat) -> Nat:
        return z + w if z + w <= min(r, 128) and (z + w + 128 <= r or uR7_(o + z + w - 1) <= uR7_(o + 128 + r - z - w)) else z

    @table(uNe)
    def uS8_(x: Nat) -> Nat:
        r = x % 256
        o = x - r
        z = uT7_(o, r, uT7_(o, r, uT7_(o, r, uT7_(o, r, uT7_(o, r, uT7_(o, r, uT7_(o, r, uT7_(o, r, 0, 128), 64), 32), 16), 8), 4), 2), 1)
        return uR7_(o + r) if z == 128 else uR7_(o + z) if r - z == 128 else min(uR7_(o + z), uR7_(o + 128 + r - z))

    def uR8_(x: Nat) -> Nat:
        return uS8_(x) if x < uNe else 18446744073709551615

    def uT8_(o: Nat, r: Nat, z: Nat, w: Nat) -> Nat:
        return z + w if z + w <= min(r, 256) and (z + w + 256 <= r or uR8_(o + z + w - 1) <= uR8_(o + 256 + r - z - w)) else z

    @table(uNe)
    def uS9_(x: Nat) -> Nat:
        r = x % 512
        o = x - r
        z = uT8_(o, r, uT8_(o, r, uT8_(o, r, uT8_(o, r, uT8_(o, r, uT8_(o, r, uT8_(o, r, uT8_(o, r, uT8_(o, r, 0, 256), 128), 64), 32), 16), 8), 4), 2), 1)
        return uR8_(o + r) if z == 256 else uR8_(o + z) if r - z == 256 else min(uR8_(o + z), uR8_(o + 256 + r - z))

    def uR9_(x: Nat) -> Nat:
        return uS9_(x) if x < uNe else 18446744073709551615

    def uT9_(o: Nat, r: Nat, z: Nat, w: Nat) -> Nat:
        return z + w if z + w <= min(r, 512) and (z + w + 512 <= r or uR9_(o + z + w - 1) <= uR9_(o + 512 + r - z - w)) else z

    @table(uNe)
    def uS10_(x: Nat) -> Nat:
        r = x % 1024
        o = x - r
        z = uT9_(o, r, uT9_(o, r, uT9_(o, r, uT9_(o, r, uT9_(o, r, uT9_(o, r, uT9_(o, r, uT9_(o, r, uT9_(o, r, uT9_(o, r, 0, 512), 256), 128), 64), 32), 16), 8), 4), 2), 1)
        return uR9_(o + r) if z == 512 else uR9_(o + z) if r - z == 512 else min(uR9_(o + z), uR9_(o + 512 + r - z))

    def uR10_(x: Nat) -> Nat:
        return uS10_(x) if x < uNe else 18446744073709551615

    def uT10_(o: Nat, r: Nat, z: Nat, w: Nat) -> Nat:
        return z + w if z + w <= min(r, 1024) and (z + w + 1024 <= r or uR10_(o + z + w - 1) <= uR10_(o + 1024 + r - z - w)) else z

    @table(uNe)
    def uS11_(x: Nat) -> Nat:
        r = x % 2048
        o = x - r
        z = uT10_(o, r, uT10_(o, r, uT10_(o, r, uT10_(o, r, uT10_(o, r, uT10_(o, r, uT10_(o, r, uT10_(o, r, uT10_(o, r, uT10_(o, r, uT10_(o, r, 0, 1024), 512), 256), 128), 64), 32), 16), 8), 4), 2), 1)
        return uR10_(o + r) if z == 1024 else uR10_(o + z) if r - z == 1024 else min(uR10_(o + z), uR10_(o + 1024 + r - z))

    def uR11_(x: Nat) -> Nat:
        return uS11_(x) if x < uNe else 18446744073709551615

    def uT11_(o: Nat, r: Nat, z: Nat, w: Nat) -> Nat:
        return z + w if z + w <= min(r, 2048) and (z + w + 2048 <= r or uR11_(o + z + w - 1) <= uR11_(o + 2048 + r - z - w)) else z

    @table(uNe)
    def uS12_(x: Nat) -> Nat:
        r = x % 4096
        o = x - r
        z = uT11_(o, r, uT11_(o, r, uT11_(o, r, uT11_(o, r, uT11_(o, r, uT11_(o, r, uT11_(o, r, uT11_(o, r, uT11_(o, r, uT11_(o, r, uT11_(o, r, uT11_(o, r, 0, 2048), 1024), 512), 256), 128), 64), 32), 16), 8), 4), 2), 1)
        return uR11_(o + r) if z == 2048 else uR11_(o + z) if r - z == 2048 else min(uR11_(o + z), uR11_(o + 2048 + r - z))

    def uR12_(x: Nat) -> Nat:
        return uS12_(x) if x < uNe else 18446744073709551615

    def uT12_(o: Nat, r: Nat, z: Nat, w: Nat) -> Nat:
        return z + w if z + w <= min(r, 4096) and (z + w + 4096 <= r or uR12_(o + z + w - 1) <= uR12_(o + 4096 + r - z - w)) else z

    @table(uNe)
    def uS13_(x: Nat) -> Nat:
        r = x % 8192
        o = x - r
        z = uT12_(o, r, uT12_(o, r, uT12_(o, r, uT12_(o, r, uT12_(o, r, uT12_(o, r, uT12_(o, r, uT12_(o, r, uT12_(o, r, uT12_(o, r, uT12_(o, r, uT12_(o, r, uT12_(o, r, 0, 4096), 2048), 1024), 512), 256), 128), 64), 32), 16), 8), 4), 2), 1)
        return uR12_(o + r) if z == 4096 else uR12_(o + z) if r - z == 4096 else min(uR12_(o + z), uR12_(o + 4096 + r - z))

    def uR13_(x: Nat) -> Nat:
        return uS13_(x) if x < uNe else 18446744073709551615

    def uT13_(o: Nat, r: Nat, z: Nat, w: Nat) -> Nat:
        return z + w if z + w <= min(r, 8192) and (z + w + 8192 <= r or uR13_(o + z + w - 1) <= uR13_(o + 8192 + r - z - w)) else z

    @table(uNe)
    def uS14_(x: Nat) -> Nat:
        r = x % 16384
        o = x - r
        z = uT13_(o, r, uT13_(o, r, uT13_(o, r, uT13_(o, r, uT13_(o, r, uT13_(o, r, uT13_(o, r, uT13_(o, r, uT13_(o, r, uT13_(o, r, uT13_(o, r, uT13_(o, r, uT13_(o, r, uT13_(o, r, 0, 8192), 4096), 2048), 1024), 512), 256), 128), 64), 32), 16), 8), 4), 2), 1)
        return uR13_(o + r) if z == 8192 else uR13_(o + z) if r - z == 8192 else min(uR13_(o + z), uR13_(o + 8192 + r - z))

    def uR14_(x: Nat) -> Nat:
        return uS14_(x) if x < uNe else 18446744073709551615

    def uT14_(o: Nat, r: Nat, z: Nat, w: Nat) -> Nat:
        return z + w if z + w <= min(r, 16384) and (z + w + 16384 <= r or uR14_(o + z + w - 1) <= uR14_(o + 16384 + r - z - w)) else z

    @table(uNe)
    def uS15_(x: Nat) -> Nat:
        r = x % 32768
        o = x - r
        z = uT14_(o, r, uT14_(o, r, uT14_(o, r, uT14_(o, r, uT14_(o, r, uT14_(o, r, uT14_(o, r, uT14_(o, r, uT14_(o, r, uT14_(o, r, uT14_(o, r, uT14_(o, r, uT14_(o, r, uT14_(o, r, uT14_(o, r, 0, 16384), 8192), 4096), 2048), 1024), 512), 256), 128), 64), 32), 16), 8), 4), 2), 1)
        return uR14_(o + r) if z == 16384 else uR14_(o + z) if r - z == 16384 else min(uR14_(o + z), uR14_(o + 16384 + r - z))

    def uR15_(x: Nat) -> Nat:
        return uS15_(x) if x < uNe else 18446744073709551615

    def uT15_(o: Nat, r: Nat, z: Nat, w: Nat) -> Nat:
        return z + w if z + w <= min(r, 32768) and (z + w + 32768 <= r or uR15_(o + z + w - 1) <= uR15_(o + 32768 + r - z - w)) else z

    @table(uNe)
    def uS16_(x: Nat) -> Nat:
        r = x % 65536
        o = x - r
        z = uT15_(o, r, uT15_(o, r, uT15_(o, r, uT15_(o, r, uT15_(o, r, uT15_(o, r, uT15_(o, r, uT15_(o, r, uT15_(o, r, uT15_(o, r, uT15_(o, r, uT15_(o, r, uT15_(o, r, uT15_(o, r, uT15_(o, r, uT15_(o, r, 0, 32768), 16384), 8192), 4096), 2048), 1024), 512), 256), 128), 64), 32), 16), 8), 4), 2), 1)
        return uR15_(o + r) if z == 32768 else uR15_(o + z) if r - z == 32768 else min(uR15_(o + z), uR15_(o + 32768 + r - z))

    def uR16_(x: Nat) -> Nat:
        return uS16_(x) if x < uNe else 18446744073709551615

    def uT16_(o: Nat, r: Nat, z: Nat, w: Nat) -> Nat:
        return z + w if z + w <= min(r, 65536) and (z + w + 65536 <= r or uR16_(o + z + w - 1) <= uR16_(o + 65536 + r - z - w)) else z

    @table(uNe)
    def uS17_(x: Nat) -> Nat:
        r = x % 131072
        o = x - r
        z = uT16_(o, r, uT16_(o, r, uT16_(o, r, uT16_(o, r, uT16_(o, r, uT16_(o, r, uT16_(o, r, uT16_(o, r, uT16_(o, r, uT16_(o, r, uT16_(o, r, uT16_(o, r, uT16_(o, r, uT16_(o, r, uT16_(o, r, uT16_(o, r, uT16_(o, r, 0, 65536), 32768), 16384), 8192), 4096), 2048), 1024), 512), 256), 128), 64), 32), 16), 8), 4), 2), 1)
        return uR16_(o + r) if z == 65536 else uR16_(o + z) if r - z == 65536 else min(uR16_(o + z), uR16_(o + 65536 + r - z))

    def uR17_(x: Nat) -> Nat:
        return uS17_(x) if x < uNe else 18446744073709551615

    def uT17_(o: Nat, r: Nat, z: Nat, w: Nat) -> Nat:
        return z + w if z + w <= min(r, 131072) and (z + w + 131072 <= r or uR17_(o + z + w - 1) <= uR17_(o + 131072 + r - z - w)) else z

    @table(uNe)
    def uS18_(x: Nat) -> Nat:
        r = x % 262144
        o = x - r
        z = uT17_(o, r, uT17_(o, r, uT17_(o, r, uT17_(o, r, uT17_(o, r, uT17_(o, r, uT17_(o, r, uT17_(o, r, uT17_(o, r, uT17_(o, r, uT17_(o, r, uT17_(o, r, uT17_(o, r, uT17_(o, r, uT17_(o, r, uT17_(o, r, uT17_(o, r, uT17_(o, r, 0, 131072), 65536), 32768), 16384), 8192), 4096), 2048), 1024), 512), 256), 128), 64), 32), 16), 8), 4), 2), 1)
        return uR17_(o + r) if z == 131072 else uR17_(o + z) if r - z == 131072 else min(uR17_(o + z), uR17_(o + 131072 + r - z))

    def uR18_(x: Nat) -> Nat:
        return uS18_(x) if x < uNe else 18446744073709551615

    def uT18_(o: Nat, r: Nat, z: Nat, w: Nat) -> Nat:
        return z + w if z + w <= min(r, 262144) and (z + w + 262144 <= r or uR18_(o + z + w - 1) <= uR18_(o + 262144 + r - z - w)) else z

    @table(uNe)
    def uS19_(x: Nat) -> Nat:
        r = x % 524288
        o = x - r
        z = uT18_(o, r, uT18_(o, r, uT18_(o, r, uT18_(o, r, uT18_(o, r, uT18_(o, r, uT18_(o, r, uT18_(o, r, uT18_(o, r, uT18_(o, r, uT18_(o, r, uT18_(o, r, uT18_(o, r, uT18_(o, r, uT18_(o, r, uT18_(o, r, uT18_(o, r, uT18_(o, r, uT18_(o, r, 0, 262144), 131072), 65536), 32768), 16384), 8192), 4096), 2048), 1024), 512), 256), 128), 64), 32), 16), 8), 4), 2), 1)
        return uR18_(o + r) if z == 262144 else uR18_(o + z) if r - z == 262144 else min(uR18_(o + z), uR18_(o + 262144 + r - z))

    def uR19_(x: Nat) -> Nat:
        return uS19_(x) if x < uNe else 18446744073709551615

    def uT19_(o: Nat, r: Nat, z: Nat, w: Nat) -> Nat:
        return z + w if z + w <= min(r, 524288) and (z + w + 524288 <= r or uR19_(o + z + w - 1) <= uR19_(o + 524288 + r - z - w)) else z

    @table(uNe)
    def uS20_(x: Nat) -> Nat:
        r = x % 1048576
        o = x - r
        z = uT19_(o, r, uT19_(o, r, uT19_(o, r, uT19_(o, r, uT19_(o, r, uT19_(o, r, uT19_(o, r, uT19_(o, r, uT19_(o, r, uT19_(o, r, uT19_(o, r, uT19_(o, r, uT19_(o, r, uT19_(o, r, uT19_(o, r, uT19_(o, r, uT19_(o, r, uT19_(o, r, uT19_(o, r, uT19_(o, r, 0, 524288), 262144), 131072), 65536), 32768), 16384), 8192), 4096), 2048), 1024), 512), 256), 128), 64), 32), 16), 8), 4), 2), 1)
        return uR19_(o + r) if z == 524288 else uR19_(o + z) if r - z == 524288 else min(uR19_(o + z), uR19_(o + 524288 + r - z))

    def uR20_(x: Nat) -> Nat:
        return uS20_(x) if x < uNe else 18446744073709551615

    def uT20_(o: Nat, r: Nat, z: Nat, w: Nat) -> Nat:
        return z + w if z + w <= min(r, 1048576) and (z + w + 1048576 <= r or uR20_(o + z + w - 1) <= uR20_(o + 1048576 + r - z - w)) else z

    @table(uNe)
    def uS21_(x: Nat) -> Nat:
        r = x % 2097152
        o = x - r
        z = uT20_(o, r, uT20_(o, r, uT20_(o, r, uT20_(o, r, uT20_(o, r, uT20_(o, r, uT20_(o, r, uT20_(o, r, uT20_(o, r, uT20_(o, r, uT20_(o, r, uT20_(o, r, uT20_(o, r, uT20_(o, r, uT20_(o, r, uT20_(o, r, uT20_(o, r, uT20_(o, r, uT20_(o, r, uT20_(o, r, uT20_(o, r, 0, 1048576), 524288), 262144), 131072), 65536), 32768), 16384), 8192), 4096), 2048), 1024), 512), 256), 128), 64), 32), 16), 8), 4), 2), 1)
        return uR20_(o + r) if z == 1048576 else uR20_(o + z) if r - z == 1048576 else min(uR20_(o + z), uR20_(o + 1048576 + r - z))

    def uR21_(x: Nat) -> Nat:
        return uS21_(x) if x < uNe else 18446744073709551615

    def uT21_(o: Nat, r: Nat, z: Nat, w: Nat) -> Nat:
        return z + w if z + w <= min(r, 2097152) and (z + w + 2097152 <= r or uR21_(o + z + w - 1) <= uR21_(o + 2097152 + r - z - w)) else z

    @table(uNe)
    def uS22_(x: Nat) -> Nat:
        r = x % 4194304
        o = x - r
        z = uT21_(o, r, uT21_(o, r, uT21_(o, r, uT21_(o, r, uT21_(o, r, uT21_(o, r, uT21_(o, r, uT21_(o, r, uT21_(o, r, uT21_(o, r, uT21_(o, r, uT21_(o, r, uT21_(o, r, uT21_(o, r, uT21_(o, r, uT21_(o, r, uT21_(o, r, uT21_(o, r, uT21_(o, r, uT21_(o, r, uT21_(o, r, uT21_(o, r, 0, 2097152), 1048576), 524288), 262144), 131072), 65536), 32768), 16384), 8192), 4096), 2048), 1024), 512), 256), 128), 64), 32), 16), 8), 4), 2), 1)
        return uR21_(o + r) if z == 2097152 else uR21_(o + z) if r - z == 2097152 else min(uR21_(o + z), uR21_(o + 2097152 + r - z))

    def uR22_(x: Nat) -> Nat:
        return uS22_(x) if x < uNe else 18446744073709551615

    def uT22_(o: Nat, r: Nat, z: Nat, w: Nat) -> Nat:
        return z + w if z + w <= min(r, 4194304) and (z + w + 4194304 <= r or uR22_(o + z + w - 1) <= uR22_(o + 4194304 + r - z - w)) else z

    @table(uNe)
    def uS23_(x: Nat) -> Nat:
        r = x % 8388608
        o = x - r
        z = uT22_(o, r, uT22_(o, r, uT22_(o, r, uT22_(o, r, uT22_(o, r, uT22_(o, r, uT22_(o, r, uT22_(o, r, uT22_(o, r, uT22_(o, r, uT22_(o, r, uT22_(o, r, uT22_(o, r, uT22_(o, r, uT22_(o, r, uT22_(o, r, uT22_(o, r, uT22_(o, r, uT22_(o, r, uT22_(o, r, uT22_(o, r, uT22_(o, r, uT22_(o, r, 0, 4194304), 2097152), 1048576), 524288), 262144), 131072), 65536), 32768), 16384), 8192), 4096), 2048), 1024), 512), 256), 128), 64), 32), 16), 8), 4), 2), 1)
        return uR22_(o + r) if z == 4194304 else uR22_(o + z) if r - z == 4194304 else min(uR22_(o + z), uR22_(o + 4194304 + r - z))

    def uR23_(x: Nat) -> Nat:
        return uS23_(x) if x < uNe else 18446744073709551615

    def uT23_(o: Nat, r: Nat, z: Nat, w: Nat) -> Nat:
        return z + w if z + w <= min(r, 8388608) and (z + w + 8388608 <= r or uR23_(o + z + w - 1) <= uR23_(o + 8388608 + r - z - w)) else z

    @table(uNe)
    def uS24_(x: Nat) -> Nat:
        r = x % 16777216
        o = x - r
        z = uT23_(o, r, uT23_(o, r, uT23_(o, r, uT23_(o, r, uT23_(o, r, uT23_(o, r, uT23_(o, r, uT23_(o, r, uT23_(o, r, uT23_(o, r, uT23_(o, r, uT23_(o, r, uT23_(o, r, uT23_(o, r, uT23_(o, r, uT23_(o, r, uT23_(o, r, uT23_(o, r, uT23_(o, r, uT23_(o, r, uT23_(o, r, uT23_(o, r, uT23_(o, r, uT23_(o, r, 0, 8388608), 4194304), 2097152), 1048576), 524288), 262144), 131072), 65536), 32768), 16384), 8192), 4096), 2048), 1024), 512), 256), 128), 64), 32), 16), 8), 4), 2), 1)
        return uR23_(o + r) if z == 8388608 else uR23_(o + z) if r - z == 8388608 else min(uR23_(o + z), uR23_(o + 8388608 + r - z))

    def uR24_(x: Nat) -> Nat:
        return uS24_(x) if x < uNe else 18446744073709551615

    def uT24_(o: Nat, r: Nat, z: Nat, w: Nat) -> Nat:
        return z + w if z + w <= min(r, 16777216) and (z + w + 16777216 <= r or uR24_(o + z + w - 1) <= uR24_(o + 16777216 + r - z - w)) else z

    @table(uNe)
    def uS25_(x: Nat) -> Nat:
        r = x % 33554432
        o = x - r
        z = uT24_(o, r, uT24_(o, r, uT24_(o, r, uT24_(o, r, uT24_(o, r, uT24_(o, r, uT24_(o, r, uT24_(o, r, uT24_(o, r, uT24_(o, r, uT24_(o, r, uT24_(o, r, uT24_(o, r, uT24_(o, r, uT24_(o, r, uT24_(o, r, uT24_(o, r, uT24_(o, r, uT24_(o, r, uT24_(o, r, uT24_(o, r, uT24_(o, r, uT24_(o, r, uT24_(o, r, uT24_(o, r, 0, 16777216), 8388608), 4194304), 2097152), 1048576), 524288), 262144), 131072), 65536), 32768), 16384), 8192), 4096), 2048), 1024), 512), 256), 128), 64), 32), 16), 8), 4), 2), 1)
        return uR24_(o + r) if z == 16777216 else uR24_(o + z) if r - z == 16777216 else min(uR24_(o + z), uR24_(o + 16777216 + r - z))

    def uSort_(x: Nat) -> Nat:
        return uS25_(x)

    @table(4, uNd)
    def uNz_(b: Nat, d: Nat) -> Nat:
        return 0 if uCi(d, b) == 0 else 1

    def uTop_d_(P: Nat, Q: Nat) -> Real:
        return boys(uPl(P) + uPl(Q), uArg(P, Q))

    def uTop_k0_(k0: Nat, k1: Nat) -> Nat:
        return triI(uNP, k0, k1)

    def uTop_k1_(k0: Nat, k1: Nat) -> Nat:
        return triJ(uNP, k0, k1)

    def uTop_g_(P: Nat, Q: Nat) -> Nat:
        return 1 if 0 == 0 else 0

    @table((uNP + 1) // 2, uNP + 1)
    def uTop_t_(k0: Nat, k1: Nat) -> Real:
        return uTop_d_(uTop_k0_(k0, k1), uTop_k1_(k0, k1)) if uTop_g_(uTop_k0_(k0, k1), uTop_k1_(k0, k1)) == 1 else 0

    def uTop_l_(P: Nat, Q: Nat, k0: Nat, k1: Nat) -> Real:
        return uTop_t_(k0, k1) if uTop_k0_(k0, k1) == P and uTop_k1_(k0, k1) == Q and (uTop_g_(P, Q) == 1) else uTop_d_(P, Q)

    def uTop_(P: Nat, Q: Nat) -> Real:
        return uTop_l_(P, Q, triA(uNP, P), triB(uNP, P, Q))

    def uF_d_(P: Nat, Q: Nat, n: Nat) -> Real:
        x = uArg(P, Q)
        return 2 * pi ** 2 * sqrt(pi / (uPe(P) + uPe(Q))) / (uPe(P) * uPe(Q)) * ((-2 * uMu(P, Q)) ** n * (qm_boys_down(n, uPl(P) + uPl(Q) - n, x, exp(-x), uTop_(P, Q)) if n <= uPl(P) + uPl(Q) else boys(n, x)))

    def uF_k0_(k0: Nat, k1: Nat, k2: Nat) -> Nat:
        return triI(uNP, k0, k1)

    def uF_k1_(k0: Nat, k1: Nat, k2: Nat) -> Nat:
        return triJ(uNP, k0, k1)

    def uF_k2_(k0: Nat, k1: Nat, k2: Nat) -> Nat:
        return k2

    def uF_g_(P: Nat, Q: Nat, n: Nat) -> Nat:
        return 1 if n <= uPl(P) + uPl(Q) else 0

    @table((uNP + 1) // 2, uNP + 1, 13)
    def uF_t_(k0: Nat, k1: Nat, k2: Nat) -> Real:
        return uF_d_(uF_k0_(k0, k1, k2), uF_k1_(k0, k1, k2), uF_k2_(k0, k1, k2)) if uF_g_(uF_k0_(k0, k1, k2), uF_k1_(k0, k1, k2), uF_k2_(k0, k1, k2)) == 1 else 0

    def uF_l_(P: Nat, Q: Nat, n: Nat, k0: Nat, k1: Nat, k2: Nat) -> Real:
        return uF_t_(k0, k1, k2) if uF_k0_(k0, k1, k2) == P and uF_k1_(k0, k1, k2) == Q and (uF_k2_(k0, k1, k2) == n) and (uF_g_(P, Q, n) == 1) else uF_d_(P, Q, n)

    def uF_(P: Nat, Q: Nat, n: Nat) -> Real:
        return uF_l_(P, Q, n, triA(uNP, P), triB(uNP, P, Q), n)

    def uTm_(t: Nat, n: Nat, x: Real, y: Real) -> Real:
        return y if t == 0 else x * y if t == 1 else uCo(t, t - n) * x ** (t - 2 * n) * y

    def uHH_d_(g: Nat, h: Nat) -> Real:
        x = uPc(uHp(g), 0) - uPc(uHp(h), 0)
        y = uPc(uHp(g), 1) - uPc(uHp(h), 1)
        z = uPc(uHp(g), 2) - uPc(uHp(h), 2)
        t = uHt(g, 0) + uHt(h, 0)
        u = uHt(g, 1) + uHt(h, 1)
        v = uHt(g, 2) + uHt(h, 2)
        return (-1) ** (uHt(h, 0) + uHt(h, 1) + uHt(h, 2)) * sum((uTm_(t, i, x, sum((uTm_(u, j, y, sum((uTm_(v, k, z, uF_(uHp(g), uHp(h), t - i + (u - j) + (v - k))) for k in range(v // 2 + 1)))) for j in range(u // 2 + 1)))) for i in range(t // 2 + 1)))

    def uHH_k0_(k0: Nat, k1: Nat) -> Nat:
        return triI(uNH, k0, k1)

    def uHH_k1_(k0: Nat, k1: Nat) -> Nat:
        return triJ(uNH, k0, k1)

    def uHH_g_(g: Nat, h: Nat) -> Nat:
        return 1 if 0 == 0 else 0

    @table((uNH + 1) // 2, uNH + 1)
    def uHH_t_(k0: Nat, k1: Nat) -> Real:
        return uHH_d_(uHH_k0_(k0, k1), uHH_k1_(k0, k1)) if uHH_g_(uHH_k0_(k0, k1), uHH_k1_(k0, k1)) == 1 else 0

    def uHH_l_(g: Nat, h: Nat, k0: Nat, k1: Nat) -> Real:
        return uHH_t_(k0, k1) if uHH_k0_(k0, k1) == g and uHH_k1_(k0, k1) == h and (uHH_g_(g, h) == 1) else uHH_d_(g, h)

    def uHH_(g: Nat, h: Nat) -> Real:
        return uHH_l_(g, h, triA(uNH, g), triB(uNH, g, h))

    def uXa_d_(h: Nat, i: Nat, j: Nat) -> Real:
        return sum((uTc(i, a) * sum((uTc(j, b) * sum((uE(uTs(i, a), uTs(j, b), 0, uTl(i, a, 0), uTl(j, b, 0), t) * sum((uE(uTs(i, a), uTs(j, b), 1, uTl(i, a, 1), uTl(j, b, 1), u) * sum((uE(uTs(i, a), uTs(j, b), 2, uTl(i, a, 2), uTl(j, b, 2), v) * uHH_(max(h, uHi(uTs(i, a), uTs(j, b), t, u, v)), min(h, uHi(uTs(i, a), uTs(j, b), t, u, v))) for v in range(uTl(i, a, 2) + uTl(j, b, 2) + 1))) for u in range(uTl(i, a, 1) + uTl(j, b, 1) + 1))) for t in range(uTl(i, a, 0) + uTl(j, b, 0) + 1))) for b in range(uTn(j)))) for a in range(uTn(i))))

    def uXa_k0_(k0: Nat, k1: Nat) -> Nat:
        return k0

    def uXa_k1_(k0: Nat, k1: Nat) -> Nat:
        return uD2(k1, 0)

    def uXa_k2_(k0: Nat, k1: Nat) -> Nat:
        return uD2(k1, 1)

    def uXa_g_(h: Nat, i: Nat, j: Nat) -> Nat:
        return 1 if 0 == 0 else 0

    @table(uNH, 5202)
    def uXa_t_(k0: Nat, k1: Nat) -> Real:
        return uXa_d_(uXa_k0_(k0, k1), uXa_k1_(k0, k1), uXa_k2_(k0, k1)) if uXa_g_(uXa_k0_(k0, k1), uXa_k1_(k0, k1), uXa_k2_(k0, k1)) == 1 else 0

    def uXa_l_(h: Nat, i: Nat, j: Nat, k0: Nat, k1: Nat) -> Real:
        return uXa_t_(k0, k1) if uXa_k0_(k0, k1) == h and uXa_k1_(k0, k1) == i and (uXa_k2_(k0, k1) == j) and (uXa_g_(h, i, j) == 1) else uXa_d_(h, i, j)

    def uXa_(h: Nat, i: Nat, j: Nat) -> Real:
        return uXa_l_(h, i, j, h, uI2(i, j))

    def uG0_d_(k: Nat, l: Nat, i: Nat, j: Nat) -> Real:
        return sum((uTc(i, a) * sum((uTc(j, b) * sum((uE(uTs(i, a), uTs(j, b), 0, uTl(i, a, 0), uTl(j, b, 0), t) * sum((uE(uTs(i, a), uTs(j, b), 1, uTl(i, a, 1), uTl(j, b, 1), u) * sum((uE(uTs(i, a), uTs(j, b), 2, uTl(i, a, 2), uTl(j, b, 2), v) * uXa_(uHi(uTs(i, a), uTs(j, b), t, u, v), k, l) for v in range(uTl(i, a, 2) + uTl(j, b, 2) + 1))) for u in range(uTl(i, a, 1) + uTl(j, b, 1) + 1))) for t in range(uTl(i, a, 0) + uTl(j, b, 0) + 1))) for b in range(uTn(j)))) for a in range(uTn(i))))

    def uG0_k0_(k0: Nat, k1: Nat) -> Nat:
        return uD2(k0, 0)

    def uG0_k1_(k0: Nat, k1: Nat) -> Nat:
        return uD2(k0, 1)

    def uG0_k2_(k0: Nat, k1: Nat) -> Nat:
        return uDu((uPar(uD2(k0, 0)) + uPar(uD2(k0, 1))) % 2, k1, 0)

    def uG0_k3_(k0: Nat, k1: Nat) -> Nat:
        return uDu((uPar(uD2(k0, 0)) + uPar(uD2(k0, 1))) % 2, k1, 1)

    def uG0_g_(k: Nat, l: Nat, i: Nat, j: Nat) -> Nat:
        return 1 if i < 101 and uI2(i, j) <= uI2(k, l) else 0

    @table(5202, 2907)
    def uG0_t_(k0: Nat, k1: Nat) -> Real:
        return uG0_d_(uG0_k0_(k0, k1), uG0_k1_(k0, k1), uG0_k2_(k0, k1), uG0_k3_(k0, k1)) if uG0_g_(uG0_k0_(k0, k1), uG0_k1_(k0, k1), uG0_k2_(k0, k1), uG0_k3_(k0, k1)) == 1 else 0

    def uG0_l_(k: Nat, l: Nat, i: Nat, j: Nat, k0: Nat, k1: Nat) -> Real:
        return uG0_t_(k0, k1) if uG0_k0_(k0, k1) == k and uG0_k1_(k0, k1) == l and (uG0_k2_(k0, k1) == i) and (uG0_k3_(k0, k1) == j) and (uG0_g_(k, l, i, j) == 1) else uG0_d_(k, l, i, j)

    def uG0_(k: Nat, l: Nat, i: Nat, j: Nat) -> Real:
        return uG0_l_(k, l, i, j, uI2(k, l), uIu(i, j))

    def uGs_(k: Nat, l: Nat, i: Nat, j: Nat) -> Real:
        return uG0_(k, l, i, j) if uI2(i, j) <= uI2(k, l) else uG0_(i, j, k, l)

    def uG1_d_(k: Nat, l: Nat, i: Nat, j: Nat) -> Real:
        return sum((uU(uPar(j), j - 67 * uPar(j), p) * uGs_(k, l, max(i, 67 * uPar(j) + p), min(i, 67 * uPar(j) + p)) for p in range(uLen(uPar(j)))))

    def uG1_k0_(k0: Nat, k1: Nat) -> Nat:
        return uD2(k0, 0)

    def uG1_k1_(k0: Nat, k1: Nat) -> Nat:
        return uD2(k0, 1)

    def uG1_k2_(k0: Nat, k1: Nat) -> Nat:
        return uDo((uPar(uD2(k0, 0)) + uPar(uD2(k0, 1))) % 2, k1, 0)

    def uG1_k3_(k0: Nat, k1: Nat) -> Nat:
        return uDo((uPar(uD2(k0, 0)) + uPar(uD2(k0, 1))) % 2, k1, 1)

    def uG1_g_(k: Nat, l: Nat, i: Nat, j: Nat) -> Nat:
        return 1 if i < 101 else 0

    @table(5202, 5645)
    def uG1_t_(k0: Nat, k1: Nat) -> Real:
        return uG1_d_(uG1_k0_(k0, k1), uG1_k1_(k0, k1), uG1_k2_(k0, k1), uG1_k3_(k0, k1)) if uG1_g_(uG1_k0_(k0, k1), uG1_k1_(k0, k1), uG1_k2_(k0, k1), uG1_k3_(k0, k1)) == 1 else 0

    def uG1_l_(k: Nat, l: Nat, i: Nat, j: Nat, k0: Nat, k1: Nat) -> Real:
        return uG1_t_(k0, k1) if uG1_k0_(k0, k1) == k and uG1_k1_(k0, k1) == l and (uG1_k2_(k0, k1) == i) and (uG1_k3_(k0, k1) == j) and (uG1_g_(k, l, i, j) == 1) else uG1_d_(k, l, i, j)

    def uG1_(k: Nat, l: Nat, i: Nat, j: Nat) -> Real:
        return uG1_l_(k, l, i, j, uI2(k, l), uIo(i, j))

    def uG2_d_(k: Nat, l: Nat, i: Nat, j: Nat) -> Real:
        return sum((uU(uPar(i), i - 67 * uPar(i), p) * uG1_(k, l, 67 * uPar(i) + p, j) for p in range(uLen(uPar(i)))))

    def uG2_k0_(k0: Nat, k1: Nat) -> Nat:
        return uD2(k0, 0)

    def uG2_k1_(k0: Nat, k1: Nat) -> Nat:
        return uD2(k0, 1)

    def uG2_k2_(k0: Nat, k1: Nat) -> Nat:
        return uDu((uPar(uD2(k0, 0)) + uPar(uD2(k0, 1))) % 2, k1, 0)

    def uG2_k3_(k0: Nat, k1: Nat) -> Nat:
        return uDu((uPar(uD2(k0, 0)) + uPar(uD2(k0, 1))) % 2, k1, 1)

    def uG2_g_(k: Nat, l: Nat, i: Nat, j: Nat) -> Nat:
        return 1 if i < 101 else 0

    @table(5202, 2907)
    def uG2_t_(k0: Nat, k1: Nat) -> Real:
        return uG2_d_(uG2_k0_(k0, k1), uG2_k1_(k0, k1), uG2_k2_(k0, k1), uG2_k3_(k0, k1)) if uG2_g_(uG2_k0_(k0, k1), uG2_k1_(k0, k1), uG2_k2_(k0, k1), uG2_k3_(k0, k1)) == 1 else 0

    def uG2_l_(k: Nat, l: Nat, i: Nat, j: Nat, k0: Nat, k1: Nat) -> Real:
        return uG2_t_(k0, k1) if uG2_k0_(k0, k1) == k and uG2_k1_(k0, k1) == l and (uG2_k2_(k0, k1) == i) and (uG2_k3_(k0, k1) == j) and (uG2_g_(k, l, i, j) == 1) else uG2_d_(k, l, i, j)

    def uG2_(k: Nat, l: Nat, i: Nat, j: Nat) -> Real:
        return uG2_l_(k, l, i, j, uI2(k, l), uIu(i, j))

    def uG3_d_(k: Nat, l: Nat, i: Nat, j: Nat) -> Real:
        return sum((uU(uPar(j), j - 67 * uPar(j), p) * uG2_(max(i, 67 * uPar(j) + p), min(i, 67 * uPar(j) + p), k, l) for p in range(uLen(uPar(j)))))

    def uG3_k0_(k0: Nat, k1: Nat) -> Nat:
        return uD2(k0, 0)

    def uG3_k1_(k0: Nat, k1: Nat) -> Nat:
        return uD2(k0, 1)

    def uG3_k2_(k0: Nat, k1: Nat) -> Nat:
        return uDo((uPar(uD2(k0, 0)) + uPar(uD2(k0, 1))) % 2, k1, 0)

    def uG3_k3_(k0: Nat, k1: Nat) -> Nat:
        return uDo((uPar(uD2(k0, 0)) + uPar(uD2(k0, 1))) % 2, k1, 1)

    def uG3_g_(k: Nat, l: Nat, i: Nat, j: Nat) -> Nat:
        return 1 if i < 101 and j <= k and (uPar(i) <= uPar(k)) else 0

    @table(5202, 5645)
    def uG3_t_(k0: Nat, k1: Nat) -> Real:
        return uG3_d_(uG3_k0_(k0, k1), uG3_k1_(k0, k1), uG3_k2_(k0, k1), uG3_k3_(k0, k1)) if uG3_g_(uG3_k0_(k0, k1), uG3_k1_(k0, k1), uG3_k2_(k0, k1), uG3_k3_(k0, k1)) == 1 else 0

    def uG3_l_(k: Nat, l: Nat, i: Nat, j: Nat, k0: Nat, k1: Nat) -> Real:
        return uG3_t_(k0, k1) if uG3_k0_(k0, k1) == k and uG3_k1_(k0, k1) == l and (uG3_k2_(k0, k1) == i) and (uG3_k3_(k0, k1) == j) and (uG3_g_(k, l, i, j) == 1) else uG3_d_(k, l, i, j)

    def uG3_(k: Nat, l: Nat, i: Nat, j: Nat) -> Real:
        return uG3_l_(k, l, i, j, uI2(k, l), uIo(i, j))

    def uG4_d_(k: Nat, l: Nat, i: Nat, j: Nat) -> Real:
        return sum((uU(uPar(i), i - 67 * uPar(i), p) * uG3_(k, l, 67 * uPar(i) + p, j) for p in range(uLen(uPar(i))))) + ((uHm(k, l) if i == j else 0) + (uHm(i, j) if k == l else 0)) / 9

    def uG4_k0_(k0: Nat, k1: Nat) -> Nat:
        return uD2(k0, 0)

    def uG4_k1_(k0: Nat, k1: Nat) -> Nat:
        return uD2(k0, 1)

    def uG4_k2_(k0: Nat, k1: Nat) -> Nat:
        return uDu((uPar(uD2(k0, 0)) + uPar(uD2(k0, 1))) % 2, k1, 0)

    def uG4_k3_(k0: Nat, k1: Nat) -> Nat:
        return uDu((uPar(uD2(k0, 0)) + uPar(uD2(k0, 1))) % 2, k1, 1)

    def uG4_g_(k: Nat, l: Nat, i: Nat, j: Nat) -> Nat:
        return 1 if i < 101 and i <= k else 0

    @table(5202, 2907)
    def uG4_t_(k0: Nat, k1: Nat) -> Real:
        return uG4_d_(uG4_k0_(k0, k1), uG4_k1_(k0, k1), uG4_k2_(k0, k1), uG4_k3_(k0, k1)) if uG4_g_(uG4_k0_(k0, k1), uG4_k1_(k0, k1), uG4_k2_(k0, k1), uG4_k3_(k0, k1)) == 1 else 0

    def uG4_l_(k: Nat, l: Nat, i: Nat, j: Nat, k0: Nat, k1: Nat) -> Real:
        return uG4_t_(k0, k1) if uG4_k0_(k0, k1) == k and uG4_k1_(k0, k1) == l and (uG4_k2_(k0, k1) == i) and (uG4_k3_(k0, k1) == j) and (uG4_g_(k, l, i, j) == 1) else uG4_d_(k, l, i, j)

    def uG4_(k: Nat, l: Nat, i: Nat, j: Nat) -> Real:
        return uG4_l_(k, l, i, j, uI2(k, l), uIu(i, j))

    def uG5_d_(k: Nat, l: Nat, i: Nat, j: Nat) -> Real:
        return uG4_(k, l, i, j) if i <= k else uG4_(i, j, k, l)

    def uG5_k0_(k0: Nat, k1: Nat) -> Nat:
        return uD2(k0, 0)

    def uG5_k1_(k0: Nat, k1: Nat) -> Nat:
        return uD2(k0, 1)

    def uG5_k2_(k0: Nat, k1: Nat) -> Nat:
        return uDu((uPar(uD2(k0, 0)) + uPar(uD2(k0, 1))) % 2, k1, 0)

    def uG5_k3_(k0: Nat, k1: Nat) -> Nat:
        return uDu((uPar(uD2(k0, 0)) + uPar(uD2(k0, 1))) % 2, k1, 1)

    def uG5_g_(k: Nat, l: Nat, i: Nat, j: Nat) -> Nat:
        return 1 if i < 101 else 0

    @table(5202, 2907)
    def uG5_t_(k0: Nat, k1: Nat) -> Real:
        return uG5_d_(uG5_k0_(k0, k1), uG5_k1_(k0, k1), uG5_k2_(k0, k1), uG5_k3_(k0, k1)) if uG5_g_(uG5_k0_(k0, k1), uG5_k1_(k0, k1), uG5_k2_(k0, k1), uG5_k3_(k0, k1)) == 1 else 0

    def uG5_l_(k: Nat, l: Nat, i: Nat, j: Nat, k0: Nat, k1: Nat) -> Real:
        return uG5_t_(k0, k1) if uG5_k0_(k0, k1) == k and uG5_k1_(k0, k1) == l and (uG5_k2_(k0, k1) == i) and (uG5_k3_(k0, k1) == j) and (uG5_g_(k, l, i, j) == 1) else uG5_d_(k, l, i, j)

    def uG5_(k: Nat, l: Nat, i: Nat, j: Nat) -> Real:
        return uG5_l_(k, l, i, j, uI2(k, l), uIu(i, j))

    def uG6_(k: Nat, l: Nat, i: Nat, j: Nat) -> Real:
        return uG5_(max(k, l), min(k, l), max(i, j), min(i, j))

    def uGa_(p: Nat, r: Nat, q: Nat, s: Nat) -> Real:
        return (uG6_(p % 101, q % 101, r % 101, s % 101) - uG6_(p % 101, s % 101, r % 101, q % 101) if p // 101 == r // 101 else uG6_(p % 101, q % 101, r % 101, s % 101)) if p // 101 == q // 101 and r // 101 == s // 101 else -uG6_(p % 101, s % 101, r % 101, q % 101) if p // 101 == s // 101 and r // 101 == q // 101 else 0

    @table(uNe)
    def uEn_(x: Nat) -> Nat:
        return uSort_(x) % 33554432

    @table(uNe)
    def uK_(x: Nat) -> Nat:
        return uKey(uEn_(x))

    def uHs_(x: Nat) -> Nat:
        return uK_(x) % 549755813881

    @table(uNe)
    def uEp_(x: Nat) -> Nat:
        return uO(uEn_(x) // 45, uPi(uEn_(x) % 45))

    @table(uNe)
    def uEr_(x: Nat) -> Nat:
        return uO(uEn_(x) // 45, uPj(uEn_(x) % 45))

    @table(4, uNd, 2)
    def uCs_(b: Nat, d: Nat, z: Nat) -> Real:
        return uCi(d, b) / 131072 * (-1) ** z

    @table(uNe)
    def uEs_(x: Nat) -> Nat:
        return (uPi(uEn_(x) % 45) + uPj(uEn_(x) % 45)) % 2

    def uEc_(b: Nat, x: Nat) -> Real:
        return uCs_(b, uEn_(x) // 45, uEs_(x))

    @table(uNe)
    def uLo_(x: Nat) -> Nat:
        z14 = 0
        z13 = z14 + 8192 if z14 + 8192 <= x and uHs_(x - (z14 + 8192)) == uHs_(x) else z14
        z12 = z13 + 4096 if z13 + 4096 <= x and uHs_(x - (z13 + 4096)) == uHs_(x) else z13
        z11 = z12 + 2048 if z12 + 2048 <= x and uHs_(x - (z12 + 2048)) == uHs_(x) else z12
        z10 = z11 + 1024 if z11 + 1024 <= x and uHs_(x - (z11 + 1024)) == uHs_(x) else z11
        z9 = z10 + 512 if z10 + 512 <= x and uHs_(x - (z10 + 512)) == uHs_(x) else z10
        z8 = z9 + 256 if z9 + 256 <= x and uHs_(x - (z9 + 256)) == uHs_(x) else z9
        z7 = z8 + 128 if z8 + 128 <= x and uHs_(x - (z8 + 128)) == uHs_(x) else z8
        z6 = z7 + 64 if z7 + 64 <= x and uHs_(x - (z7 + 64)) == uHs_(x) else z7
        z5 = z6 + 32 if z6 + 32 <= x and uHs_(x - (z6 + 32)) == uHs_(x) else z6
        z4 = z5 + 16 if z5 + 16 <= x and uHs_(x - (z5 + 16)) == uHs_(x) else z5
        z3 = z4 + 8 if z4 + 8 <= x and uHs_(x - (z4 + 8)) == uHs_(x) else z4
        z2 = z3 + 4 if z3 + 4 <= x and uHs_(x - (z3 + 4)) == uHs_(x) else z3
        z1 = z2 + 2 if z2 + 2 <= x and uHs_(x - (z2 + 2)) == uHs_(x) else z2
        z0 = z1 + 1 if z1 + 1 <= x and uHs_(x - (z1 + 1)) == uHs_(x) else z1
        return z0

    @table(4, uNe)
    def uSig_(b: Nat, x: Nat) -> Real:
        return uGa_(uEp_(x), uEr_(x), uEp_(x), uEr_(x)) * uEc_(b, x) / 2 + sum((uGa_(uEp_(x), uEr_(x), uEp_(x - 1 - y), uEr_(x - 1 - y)) * uCs_(b, uEn_(x - 1 - y) // 45, uEs_(x - 1 - y)) if uK_(x) == uK_(x - 1 - y) and uNz_(b, uEn_(x - 1 - y) // 45) == 1 else 0 for y in range(uLo_(x))))

    @table(4, 4)
    def uHalf_(a: Nat, b: Nat) -> Real:
        return sum((uEc_(a, x) * uSig_(b, x) for x in range(uNe)))

    def uSp_(x: Nat, y: Nat) -> Real:
        return (uSg(uEp_(x), uEr_(x), uEp_(y), uEr_(y)) - uSg(uEp_(x), uEr_(x), uEr_(y), uEp_(y)) - (uSg(uEr_(x), uEp_(x), uEp_(y), uEr_(y)) - uSg(uEr_(x), uEp_(x), uEr_(y), uEp_(y)))) * sum((uEc_(b, x) * uEc_(b, y) for b in range(4))) if uEp_(x) + uEr_(x) == uEp_(y) + uEr_(y) and uK_(x) == uK_(y) else 0

    @table(4, 4)
    def uOl_(a: Nat, b: Nat) -> Real:
        return sum((uCs_(a, d, 0) * uCs_(b, d, 0) for d in range(uNd)))

    def uMat_(k: Nat, a: Nat, b: Nat) -> Real:
        return uLev(k) * uOl_(a, b) - (nucE * uOl_(a, b) + (uHalf_(a, b) + uHalf_(b, a))) - (1e-09 if a == b else 0)

    def uOk_() -> Nat:
        return 1 if all((uEn_(x) < uNe and (uLo_(x) == x or (uLo_(x) < x and uHs_(x - 1 - uLo_(x)) < uHs_(x))) for x in range(uNe))) and all((uHs_(x) < uHs_(x + 1) or (uHs_(x) == uHs_(x + 1) and uEn_(x) < uEn_(x + 1)) for x in range(uNe - 1))) and (0 < uOl_(0, 0) and all((show(sum(((abs(uMat_(k, a, b)) + abs(uMat_(k, b, a))) / 2 for b in range(k + 1)))) <= 2 * show(uMat_(k, a, a)) for k in range(4) for a in range(k + 1)))) and (show(sum((uSp_(x, x) / 2 + sum((uSp_(x, x - 1 - y) for y in range(uLo_(x)))) for x in range(uNe)))) == 0) else 0
    return uOk_()
assert uAll() == 1

def hEx_d(e: Nat) -> Real:
    return 0.035 * real(2) ** e
def hEx_k0(k0: Nat) -> Nat:
    return k0
def hEx_g(e: Nat) -> Nat:
    return 1 if 0 == 0 else 0
@table(64)
def hEx_t(k0: Nat) -> Real:
    return hEx_d(hEx_k0(k0)) if hEx_g(hEx_k0(k0)) == 1 else 0
def hEx_l(e: Nat, k0: Nat) -> Real:
    return hEx_t(k0) if hEx_k0(k0) == e and hEx_g(e) == 1 else hEx_d(e)
def hEx(e: Nat) -> Real:
    return hEx_l(e, e)
@table(64)
def hNu(n: Nat) -> Real:
    return 1 if n == 0 else 0 if n == 1 else (n - 1) * hNu(n - 2)
@table(32, 32)
def hCh(n: Nat, k: Nat) -> Real:
    return choose(n, k)
@table(14, 14, 14)
def hLeg(n: Nat, j: Nat, k: Nat) -> Real:
    return 0 if j < 2 * k else prod((2 * real(i) + 1 for i in range(n))) if j == 0 else (2 * real(j) + 2 * real(n) - 1) * hLeg(n, j - 1, k) - (0 if k == 0 else (real(j) - 1) * (real(j) + 2 * real(n) - 1) * hLeg(n, j - 2, k - 1))
def hAbs(l: Nat, m: Nat) -> Nat:
    return min(m, 2 * l) - l + (l - m)
def hPh(l: Nat, m: Nat, t: Nat) -> Real:
    return (-1) ** (t // 2) if t % 2 == (0 if l <= m else 1) else 0
def hY_d(z: Nat, l: Nat, m: Nat, i: Nat, j: Nat) -> Real:
    return sqrt((2 * real(l) + 1) * factorial(l - hAbs(l, m)) / ((real(4) if hAbs(l, m) == 0 else 2) * pi * factorial(l + hAbs(l, m)))) / factorial(l - hAbs(l, m)) * sum((hLeg(hAbs(l, m), l - hAbs(l, m), k) * sum((hCh(k + z, a) * sum((hCh(a, b) * sum((hCh(hAbs(l, m), t) * hPh(l, m, t) * (real(1) if i == 2 * b + (hAbs(l, m) - t) and j == 2 * (a - b) + t else 0) for t in range(hAbs(l, m) + 1))) for b in range(a + 1))) for a in range(k + z + 1))) for k in range((l - hAbs(l, m)) // 2 + 1)))
def hY_k0(k0: Nat, k1: Nat, k2: Nat, k3: Nat, k4: Nat) -> Nat:
    return k0
def hY_k1(k0: Nat, k1: Nat, k2: Nat, k3: Nat, k4: Nat) -> Nat:
    return k1
def hY_k2(k0: Nat, k1: Nat, k2: Nat, k3: Nat, k4: Nat) -> Nat:
    return k2
def hY_k3(k0: Nat, k1: Nat, k2: Nat, k3: Nat, k4: Nat) -> Nat:
    return k3
def hY_k4(k0: Nat, k1: Nat, k2: Nat, k3: Nat, k4: Nat) -> Nat:
    return k4
def hY_g(z: Nat, l: Nat, m: Nat, i: Nat, j: Nat) -> Nat:
    return 1 if 0 == 0 else 0
@table(2, 11, 21, 13, 13)
def hY_t(k0: Nat, k1: Nat, k2: Nat, k3: Nat, k4: Nat) -> Real:
    return hY_d(hY_k0(k0, k1, k2, k3, k4), hY_k1(k0, k1, k2, k3, k4), hY_k2(k0, k1, k2, k3, k4), hY_k3(k0, k1, k2, k3, k4), hY_k4(k0, k1, k2, k3, k4)) if hY_g(hY_k0(k0, k1, k2, k3, k4), hY_k1(k0, k1, k2, k3, k4), hY_k2(k0, k1, k2, k3, k4), hY_k3(k0, k1, k2, k3, k4), hY_k4(k0, k1, k2, k3, k4)) == 1 else 0
def hY_l(z: Nat, l: Nat, m: Nat, i: Nat, j: Nat, k0: Nat, k1: Nat, k2: Nat, k3: Nat, k4: Nat) -> Real:
    return hY_t(k0, k1, k2, k3, k4) if hY_k0(k0, k1, k2, k3, k4) == z and hY_k1(k0, k1, k2, k3, k4) == l and (hY_k2(k0, k1, k2, k3, k4) == m) and (hY_k3(k0, k1, k2, k3, k4) == i) and (hY_k4(k0, k1, k2, k3, k4) == j) and (hY_g(z, l, m, i, j) == 1) else hY_d(z, l, m, i, j)
def hY(z: Nat, l: Nat, m: Nat, i: Nat, j: Nat) -> Real:
    return hY_l(z, l, m, i, j, z, l, m, i, j)
def hGm(n: Nat, p: Real) -> Real:
    return sqrt(pi / p) * hNu(n) * (1 / sqrt(2 * p)) ** n
def hDl(p: Nat, q: Nat) -> Real:
    return real(1) if p == q else 0
def hLo(l: Nat) -> Nat:
    ...
def hLen(l: Nat) -> Nat:
    ...

def vCo(c: Nat, j: Nat) -> Real:
    ...
def vEx(d: Nat, j: Nat) -> Real:
    ...
def vHardy(c: Nat) -> Real:
    ...
def rT(c: Nat) -> Real:
    ...
def rG(c: Nat, l: Nat, i: Nat) -> Real:
    ...
def rZ(c: Nat, l: Nat, k: Nat, e: Nat) -> Real:
    ...
def rPar(c: Nat, l: Nat, i: Nat) -> Real:
    ...
def vN(c: Nat) -> Nat:
    ...
def rL(c: Nat) -> Nat:
    ...
def rK(c: Nat, l: Nat) -> Nat:
    ...
def rLo(c: Nat, l: Nat) -> Nat:
    ...
def rLen(c: Nat, l: Nat) -> Nat:
    ...
def vA(c: Nat, j: Nat) -> Real:
    return abs(vEx(min(c, 1), j))
def rLow(x: Real, p: Real, n: Nat, a: Real, b: Real) -> Real:
    return min(x * (a ** n * exp(-p * b ** 2)), x * (b ** n * exp(-p * a ** 2)))
def rP(c: Nat) -> Real:
    return rT(c) / 2 - 4 * 0.0001
def rWv(c: Nat, l: Nat, k: Nat, s: Real, a: Real) -> Real:
    return sum((s * rZ(c, l, k, e) * (a ** (l + 2) * exp(-hEx(rLo(c, l) + e) * a ** 2)) for e in range(rLen(c, l))))
def rD2(x: Real, p: Real, l: Nat, a: Real, b: Real) -> Real:
    return -(rLow(-(x * ((real(l) + 2) * (real(l) + 1))), p, l, a, b) + rLow(x * (2 * p * (2 * real(l) + 5)), p, l + 2, a, b) + rLow(-(x * (4 * p ** 2)), p, l + 4, a, b))
def rWl(c: Nat, l: Nat, k: Nat, s: Real, a: Real, b: Real) -> Real:
    return min(rWv(c, l, k, s, a), rWv(c, l, k, s, b)) - max(0, sum((rD2(s * rZ(c, l, k, e), hEx(rLo(c, l) + e), l, a, b) for e in range(rLen(c, l))))) * (b - a) ** 2 / 8
def rVv(c: Nat, a: Real) -> Real:
    return sum((vCo(c, j) * (a ** (0 + 2) * exp(-vA(c, j) * a ** 2)) for j in range(vN(c))))
def rQ(c: Nat, l: Nat, a: Real, b: Real) -> Real:
    return rP(c) * (real(l) * (real(l) + 1)) + 0.0001 + max(sum((min(vCo(c, j) * 0, vCo(c, j) * (b ** 2 / (1 + vA(c, j) * b ** 2))) for j in range(vN(c)))), min(rVv(c, a), rVv(c, b)) - max(0, sum((rD2(vCo(c, j), vA(c, j), 0, a, b) for j in range(vN(c))))) * (b - a) ** 2 / 8)
def rMid(c: Nat, l: Nat, k: Nat, a: Real, b: Real) -> Real:
    return (rWl(c, l, k, 1, a, b) - rWl(c, l, k, -1, a, b)) / 2
def rErr(c: Nat, l: Nat, k: Nat, a: Real, b: Real) -> Real:
    return -(rWl(c, l, k, 1, a, b) + rWl(c, l, k, -1, a, b)) / 2
def rN(c: Nat, l: Nat) -> Nat:
    ...
def rW_d(c: Nat, l: Nat, k: Nat, i: Nat) -> Real:
    return rMid(c, l, k, rG(c, l, i), rG(c, l, i + 1))
def rW_k0(k0: Nat, k1: Nat, k2: Nat, k3: Nat) -> Nat:
    return k0
def rW_k1(k0: Nat, k1: Nat, k2: Nat, k3: Nat) -> Nat:
    return k1
def rW_k2(k0: Nat, k1: Nat, k2: Nat, k3: Nat) -> Nat:
    return k2
def rW_k3(k0: Nat, k1: Nat, k2: Nat, k3: Nat) -> Nat:
    return k3
def rW_g(c: Nat, l: Nat, k: Nat, i: Nat) -> Nat:
    return 1 if l <= rL(c) and k < rK(c, l) and (i < rN(c, l)) else 0
@table(5, 9, 12, 2000)
def rW_t(k0: Nat, k1: Nat, k2: Nat, k3: Nat) -> Real:
    return rW_d(rW_k0(k0, k1, k2, k3), rW_k1(k0, k1, k2, k3), rW_k2(k0, k1, k2, k3), rW_k3(k0, k1, k2, k3)) if rW_g(rW_k0(k0, k1, k2, k3), rW_k1(k0, k1, k2, k3), rW_k2(k0, k1, k2, k3), rW_k3(k0, k1, k2, k3)) == 1 else 0
def rW_l(c: Nat, l: Nat, k: Nat, i: Nat, k0: Nat, k1: Nat, k2: Nat, k3: Nat) -> Real:
    return rW_t(k0, k1, k2, k3) if rW_k0(k0, k1, k2, k3) == c and rW_k1(k0, k1, k2, k3) == l and (rW_k2(k0, k1, k2, k3) == k) and (rW_k3(k0, k1, k2, k3) == i) and (rW_g(c, l, k, i) == 1) else rW_d(c, l, k, i)
def rW(c: Nat, l: Nat, k: Nat, i: Nat) -> Real:
    return rW_l(c, l, k, i, c, l, k, i)
def rH(c: Nat, l: Nat, i: Nat) -> Real:
    return rG(c, l, i + 1) - rG(c, l, i)
def rM(c: Nat, l: Nat, i: Nat) -> Real:
    return rPar(c, l, 1) * rG(c, l, i) / (1 + (rG(c, l, i) / rPar(c, l, 2)) ** 2) + rPar(c, l, 0) * (1 + 100 * rG(c, l, i) ** 2)
def rQ0(c: Nat, l: Nat, i: Nat) -> Real:
    return rQ(c, l, rG(c, l, i), rG(c, l, i + 1)) - rM(c, l, i)
def rS(c: Nat, l: Nat, i: Nat) -> Real:
    return rP(c) * rG(c, l, i) ** 2 / rH(c, l, i) - (33 * abs(rQ0(c, l, i)) + 1000 * rM(c, l, i)) * rH(c, l, i)
def rVt(c: Nat, l: Nat) -> Real:
    return sum((vCo(c, j) if vA(c, j) == 0 else min(0, vCo(c, j) * exp(-vA(c, j) * rG(c, l, rN(c, l)) ** 2)) for j in range(vN(c))))
def rE0(c: Nat, l: Nat) -> Real:
    return sum(((abs(rMid(c, l, k, 0, rG(c, l, 0))) + rErr(c, l, k, 0, rG(c, l, 0))) ** 2 for k in range(rK(c, l))))
def rB(c: Nat, l: Nat, k: Nat) -> Real:
    return sum((abs(rZ(c, l, k, e)) * (factorial(l + 2) * exp((2 - hEx(rLo(c, l) + e) * rG(c, l, rN(c, l))) * rG(c, l, rN(c, l)))) for e in range(rLen(c, l))))
def rKap_d(c: Nat, l: Nat) -> Real:
    return 1 - rG(c, l, 0) * rE0(c, l) / rQ(c, l, 0, rG(c, l, 0)) - sum((rB(c, l, k) ** 2 for k in range(rK(c, l)))) / rVt(c, l) - sum((rH(c, l, i) * (sum((rErr(c, l, k, rG(c, l, i), rG(c, l, i + 1)) ** 2 for k in range(rK(c, l)))) / rM(c, l, i) + sum((abs(rW(c, l, k, i)) ** 2 for k in range(rK(c, l)))) / (1000 * rM(c, l, i))) for i in range(rN(c, l))))
def rKap_k0(k0: Nat, k1: Nat) -> Nat:
    return k0
def rKap_k1(k0: Nat, k1: Nat) -> Nat:
    return k1
def rKap_g(c: Nat, l: Nat) -> Nat:
    return 1 if l <= rL(c) else 0
@table(5, 9)
def rKap_t(k0: Nat, k1: Nat) -> Real:
    return rKap_d(rKap_k0(k0, k1), rKap_k1(k0, k1)) if rKap_g(rKap_k0(k0, k1), rKap_k1(k0, k1)) == 1 else 0
def rKap_l(c: Nat, l: Nat, k0: Nat, k1: Nat) -> Real:
    return rKap_t(k0, k1) if rKap_k0(k0, k1) == c and rKap_k1(k0, k1) == l and (rKap_g(c, l) == 1) else rKap_d(c, l)
def rKap(c: Nat, l: Nat) -> Real:
    return rKap_l(c, l, c, l)
def rHW_d(c: Nat, l: Nat, k: Nat, i: Nat) -> Real:
    return rH(c, l, i) * rW(c, l, k, i)
def rHW_k0(k0: Nat, k1: Nat, k2: Nat, k3: Nat) -> Nat:
    return k0
def rHW_k1(k0: Nat, k1: Nat, k2: Nat, k3: Nat) -> Nat:
    return k1
def rHW_k2(k0: Nat, k1: Nat, k2: Nat, k3: Nat) -> Nat:
    return k3
def rHW_k3(k0: Nat, k1: Nat, k2: Nat, k3: Nat) -> Nat:
    return k2
def rHW_g(c: Nat, l: Nat, k: Nat, i: Nat) -> Nat:
    return 1 if l <= rL(c) and k < rK(c, l) and (i < rN(c, l)) else 0
@table(5, 9, 2000, 12)
def rHW_t(k0: Nat, k1: Nat, k2: Nat, k3: Nat) -> Real:
    return rHW_d(rHW_k0(k0, k1, k2, k3), rHW_k1(k0, k1, k2, k3), rHW_k2(k0, k1, k2, k3), rHW_k3(k0, k1, k2, k3)) if rHW_g(rHW_k0(k0, k1, k2, k3), rHW_k1(k0, k1, k2, k3), rHW_k2(k0, k1, k2, k3), rHW_k3(k0, k1, k2, k3)) == 1 else 0
def rHW_l(c: Nat, l: Nat, k: Nat, i: Nat, k0: Nat, k1: Nat, k2: Nat, k3: Nat) -> Real:
    return rHW_t(k0, k1, k2, k3) if rHW_k0(k0, k1, k2, k3) == c and rHW_k1(k0, k1, k2, k3) == l and (rHW_k2(k0, k1, k2, k3) == k) and (rHW_k3(k0, k1, k2, k3) == i) and (rHW_g(c, l, k, i) == 1) else rHW_d(c, l, k, i)
def rHW(c: Nat, l: Nat, k: Nat, i: Nat) -> Real:
    return rHW_l(c, l, k, i, c, l, i, k)
def rMat(c: Nat, l: Nat, i: Nat, j: Nat) -> Real:
    return ((rS(c, l, i) + rH(c, l, i) * (rQ0(c, l, i) - abs(rQ0(c, l, i)) / 32) if i == j else 0) - (2 * rS(c, l, i) if i + 1 == j else 0) + (rKap(c, l) * sum((rHW(c, l, k, i) * rHW(c, l, k, j) for k in range(rK(c, l)))) if j < rN(c, l) else 0) if i < rN(c, l) else 0) + ((0 if i == 0 else rS(c, l, i - 1)) if i == j else 0)
assert all((0 <= rP(c) and rK(c, rL(c)) == 0 and all((0 <= rG(c, l, 0) and 1 <= rG(c, l, rN(c, l)) and (0 < rQ(c, l, 0, rG(c, l, 0))) and (0 < rVt(c, l)) and all((2 <= hEx(rLo(c, l) + e) * rG(c, l, rN(c, l)) for e in range(rLen(c, l)))) and all((0 <= rG(c, l, i) and rG(c, l, i) < rG(c, l, i + 1) and (0 < rM(c, l, i)) and (0 <= rS(c, l, i)) for i in range(rN(c, l)))) and psd(rN(c, l) + 1, lambda i, j: rMat(c, l, i, j)) for l in range(rL(c) + 1))) for c in range(5)))

def oWa(v: Nat) -> Real:
    ...
def oPar(i: Nat) -> Real:
    ...
def aC(p: Nat, t: Nat) -> Real:
    ...
def aV(a: Nat, m: Nat) -> Real:
    ...
def aR(r: Nat, e: Nat) -> Real:
    ...
def aH(p: Nat, q: Nat) -> Real:
    ...
def oEta(i: Nat, k: Nat) -> Real:
    ...
def oXi(i: Nat, k: Nat) -> Real:
    ...
def oY(i: Nat, j: Nat) -> Real:
    ...
def kB(l: Nat, i: Nat, e: Nat) -> Real:
    ...
def kX(l: Nat, i: Nat, e: Nat) -> Real:
    ...
def oSz(i: Nat) -> Nat:
    ...
def oWc(v: Nat) -> Nat:
    ...
def oWi(c: Nat, j: Nat, k: Nat) -> Nat:
    ...
def oS1(s: Nat) -> Nat:
    ...
def oS1d(i: Nat) -> Nat:
    ...
def oRo(i: Nat, j: Nat) -> Nat:
    ...
def oRd(k: Nat, z: Nat) -> Nat:
    ...
def oS3(c: Nat, e: Nat) -> Nat:
    ...
def oS3d(i: Nat, z: Nat) -> Nat:
    ...
def oMo(w: Nat, i: Nat, j: Nat) -> Nat:
    ...
def oMd(k: Nat, z: Nat) -> Nat:
    ...
def oTet(t: Nat, u: Nat, v: Nat) -> Nat:
    ...
def oTd(k: Nat, z: Nat) -> Nat:
    ...
def oId(z: Nat, c: Nat, l: Nat, m: Nat, e: Nat) -> Nat:
    ...
def oDe(k: Nat, z: Nat) -> Nat:
    ...
def oU(k: Nat, z: Nat) -> Nat:
    ...
def aNt(p: Nat) -> Nat:
    ...
def aAn(p: Nat, t: Nat) -> Nat:
    ...
def aRa(p: Nat, t: Nat) -> Nat:
    ...
def aL(p: Nat, t: Nat) -> Nat:
    ...
def oZ(i: Nat, z: Nat) -> Nat:
    ...
def oZi(c: Nat, l: Nat, m: Nat, k: Nat) -> Nat:
    ...
def oB(a: Nat, z: Nat) -> Nat:
    ...
def oBi(l: Nat, m: Nat, i: Nat) -> Nat:
    ...
aM = oSz(0)
oNp = oSz(1)
oNm = oSz(2)
oNe = oNp + oNm
oNU = oSz(3)
oNw = oSz(4)
oNi = oSz(5)
oNb = oSz(6)
oTh = oPar(0)
oEps = oPar(1)
oDel = oPar(2)
oT = sum((rT(c) for c in range(5)))
def oCv_d(i: Nat) -> Real:
    return real(-0.048) if i == 0 else real(-1.2) if i == 1 else real(1.104) if i == 2 else real(1.68)
def oCv_k0(k0: Nat) -> Nat:
    return k0
def oCv_g(i: Nat) -> Nat:
    return 1 if 0 == 0 else 0
@table(4)
def oCv_t(k0: Nat) -> Real:
    return oCv_d(oCv_k0(k0)) if oCv_g(oCv_k0(k0)) == 1 else 0
def oCv_l(i: Nat, k0: Nat) -> Real:
    return oCv_t(k0) if oCv_k0(k0) == i and oCv_g(i) == 1 else oCv_d(i)
def oCv(i: Nat) -> Real:
    return oCv_l(i, i)
def oCi(a: Nat, k: Nat) -> Nat:
    return 0 if a == 0 else (2 if k == 1 else 1) if a == 1 else (2 if k == 0 else 1) if a == 2 else 3 if a == 3 else 2 if k == 2 else 1
assert all((oWa(oWi(c, j, k)) == vA(c, j) and oWc(oWi(c, j, k)) == oCi(c, k) for c in range(5) for j in range(vN(c)) for k in range(3)))
def oGi(t: Nat, a: Real, A: Real, b: Real, B: Real, c: Real, C: Real, d: Real, D: Real) -> Real:
    p = a + b + c + d
    u = (b * (B - A) + c * (C - A) + d * (D - A)) / p
    w = 1 / (2 * p)
    return exp(p * u ** 2 - (b * (B - A) ** 2 + c * (C - A) ** 2 + d * (D - A) ** 2)) * sqrt(pi / p) * sum((0 if (t - k) % 2 == 1 else hCh(t, k) * u ** k * (hNu(t - k) * w ** ((t - k) // 2)) for k in range(t + 1)))
def oGs(s: Nat, r: Nat, t: Nat, c: Real, C: Real, d: Real, D: Real) -> Real:
    return oGi(t, hEx(s // 4), oCv(s % 4), hEx(r // 4), oCv(r % 4), c, C, d, D)
def oT0_d(s: Nat, r: Nat, t: Nat) -> Real:
    return oGs(s, r, t, 0, 0, 0, 0)
def oT0_k0(k0: Nat, k1: Nat, k2: Nat) -> Nat:
    return oS1d(k0)
def oT0_k1(k0: Nat, k1: Nat, k2: Nat) -> Nat:
    return oS1d(k1)
def oT0_k2(k0: Nat, k1: Nat, k2: Nat) -> Nat:
    return k2
def oT0_g(s: Nat, r: Nat, t: Nat) -> Nat:
    return 1 if 0 == 0 else 0
@table(oSz(7), oSz(7), 25)
def oT0_t(k0: Nat, k1: Nat, k2: Nat) -> Real:
    return oT0_d(oT0_k0(k0, k1, k2), oT0_k1(k0, k1, k2), oT0_k2(k0, k1, k2)) if oT0_g(oT0_k0(k0, k1, k2), oT0_k1(k0, k1, k2), oT0_k2(k0, k1, k2)) == 1 else 0
def oT0_l(s: Nat, r: Nat, t: Nat, k0: Nat, k1: Nat, k2: Nat) -> Real:
    return oT0_t(k0, k1, k2) if oT0_k0(k0, k1, k2) == s and oT0_k1(k0, k1, k2) == r and (oT0_k2(k0, k1, k2) == t) and (oT0_g(s, r, t) == 1) else oT0_d(s, r, t)
def oT0(s: Nat, r: Nat, t: Nat) -> Real:
    return oT0_l(s, r, t, oS1(s), oS1(r), t)
def oT1_d(s: Nat, r: Nat, t: Nat, v: Nat) -> Real:
    return oGs(s, r, t, oWa(v), oCv(oWc(v)), 0, 0)
def oT1_k0(k0: Nat, k1: Nat, k2: Nat, k3: Nat) -> Nat:
    return oS1d(k0)
def oT1_k1(k0: Nat, k1: Nat, k2: Nat, k3: Nat) -> Nat:
    return oS1d(k1)
def oT1_k2(k0: Nat, k1: Nat, k2: Nat, k3: Nat) -> Nat:
    return k2
def oT1_k3(k0: Nat, k1: Nat, k2: Nat, k3: Nat) -> Nat:
    return k3
def oT1_g(s: Nat, r: Nat, t: Nat, v: Nat) -> Nat:
    return 1 if t <= (10 if s % 4 == 0 and s < 76 else 6 if s < 44 else 2) + (7 if r % 4 == 0 and r < 76 else 4 if r < 44 else 0) else 0
@table(oSz(7), oSz(7), 18, oNw)
def oT1_t(k0: Nat, k1: Nat, k2: Nat, k3: Nat) -> Real:
    return oT1_d(oT1_k0(k0, k1, k2, k3), oT1_k1(k0, k1, k2, k3), oT1_k2(k0, k1, k2, k3), oT1_k3(k0, k1, k2, k3)) if oT1_g(oT1_k0(k0, k1, k2, k3), oT1_k1(k0, k1, k2, k3), oT1_k2(k0, k1, k2, k3), oT1_k3(k0, k1, k2, k3)) == 1 else 0
def oT1_l(s: Nat, r: Nat, t: Nat, v: Nat, k0: Nat, k1: Nat, k2: Nat, k3: Nat) -> Real:
    return oT1_t(k0, k1, k2, k3) if oT1_k0(k0, k1, k2, k3) == s and oT1_k1(k0, k1, k2, k3) == r and (oT1_k2(k0, k1, k2, k3) == t) and (oT1_k3(k0, k1, k2, k3) == v) and (oT1_g(s, r, t, v) == 1) else oT1_d(s, r, t, v)
def oT1(s: Nat, r: Nat, t: Nat, v: Nat) -> Real:
    return oT1_l(s, r, t, v, oS1(s), oS1(r), t, v)
def oR0(i: Nat, j: Nat) -> Nat:
    ...
def oR0d(k: Nat, z: Nat) -> Nat:
    ...
def oR1(i: Nat, j: Nat) -> Nat:
    ...
def oR1d(k: Nat, z: Nat) -> Nat:
    ...
def oRn(i: Nat) -> Nat:
    ...
def oTa_d(s: Nat, r: Nat, v: Nat, w: Nat) -> Real:
    return oGs(s, r, 0, oWa(v), oCv(oWc(v)), oWa(w), oCv(oWc(w)))
def oTa_k0(k0: Nat, k1: Nat, k2: Nat) -> Nat:
    return oR0d(k0, 0)
def oTa_k1(k0: Nat, k1: Nat, k2: Nat) -> Nat:
    return oR0d(k0, 1)
def oTa_k2(k0: Nat, k1: Nat, k2: Nat) -> Nat:
    return triI(oNw, k1, k2)
def oTa_k3(k0: Nat, k1: Nat, k2: Nat) -> Nat:
    return triJ(oNw, k1, k2)
def oTa_g(s: Nat, r: Nat, v: Nat, w: Nat) -> Nat:
    return 1 if 0 == 0 else 0
@table(oRn(0), (oNw + 1) // 2, oNw + 1)
def oTa_t(k0: Nat, k1: Nat, k2: Nat) -> Real:
    return oTa_d(oTa_k0(k0, k1, k2), oTa_k1(k0, k1, k2), oTa_k2(k0, k1, k2), oTa_k3(k0, k1, k2)) if oTa_g(oTa_k0(k0, k1, k2), oTa_k1(k0, k1, k2), oTa_k2(k0, k1, k2), oTa_k3(k0, k1, k2)) == 1 else 0
def oTa_l(s: Nat, r: Nat, v: Nat, w: Nat, k0: Nat, k1: Nat, k2: Nat) -> Real:
    return oTa_t(k0, k1, k2) if oTa_k0(k0, k1, k2) == s and oTa_k1(k0, k1, k2) == r and (oTa_k2(k0, k1, k2) == v) and (oTa_k3(k0, k1, k2) == w) and (oTa_g(s, r, v, w) == 1) else oTa_d(s, r, v, w)
def oTa(s: Nat, r: Nat, v: Nat, w: Nat) -> Real:
    return oTa_l(s, r, v, w, oR0(oS1(s), oS1(r)), triA(oNw, v), triB(oNw, v, w))
def oGp(t: Nat, a: Real, A: Real, b: Real, B: Real, c: Real, C: Real, d: Real, D: Real) -> Real:
    p = a + b + c + d
    u = (b * (B - A) + c * (C - A) + d * (D - A)) / p
    w = 1 / (2 * p)
    return sum((0 if (t - k) % 2 == 1 else hCh(t, k) * u ** k * (hNu(t - k) * w ** ((t - k) // 2)) for k in range(t + 1)))
def oTb_d(s: Nat, r: Nat, t: Nat, v: Nat, w: Nat) -> Real:
    return oTa(s, r, v, w) * oGp(t, hEx(s // 4), oCv(s % 4), hEx(r // 4), oCv(r % 4), oWa(v), oCv(oWc(v)), oWa(w), oCv(oWc(w)))
def oTb_k0(k0: Nat, k1: Nat, k2: Nat) -> Nat:
    return oR1d(k0, 0)
def oTb_k1(k0: Nat, k1: Nat, k2: Nat) -> Nat:
    return oR1d(k0, 1)
def oTb_k2(k0: Nat, k1: Nat, k2: Nat) -> Nat:
    return oR1d(k0, 2)
def oTb_k3(k0: Nat, k1: Nat, k2: Nat) -> Nat:
    return triI(oNw, k1, k2)
def oTb_k4(k0: Nat, k1: Nat, k2: Nat) -> Nat:
    return triJ(oNw, k1, k2)
def oTb_g(s: Nat, r: Nat, t: Nat, v: Nat, w: Nat) -> Nat:
    return 1 if 0 == 0 else 0
@table(oRn(1), (oNw + 1) // 2, oNw + 1)
def oTb_t(k0: Nat, k1: Nat, k2: Nat) -> Real:
    return oTb_d(oTb_k0(k0, k1, k2), oTb_k1(k0, k1, k2), oTb_k2(k0, k1, k2), oTb_k3(k0, k1, k2), oTb_k4(k0, k1, k2)) if oTb_g(oTb_k0(k0, k1, k2), oTb_k1(k0, k1, k2), oTb_k2(k0, k1, k2), oTb_k3(k0, k1, k2), oTb_k4(k0, k1, k2)) == 1 else 0
def oTb_l(s: Nat, r: Nat, t: Nat, v: Nat, w: Nat, k0: Nat, k1: Nat, k2: Nat) -> Real:
    return oTb_t(k0, k1, k2) if oTb_k0(k0, k1, k2) == s and oTb_k1(k0, k1, k2) == r and (oTb_k2(k0, k1, k2) == t) and (oTb_k3(k0, k1, k2) == v) and (oTb_k4(k0, k1, k2) == w) and (oTb_g(s, r, t, v, w) == 1) else oTb_d(s, r, t, v, w)
def oTb(s: Nat, r: Nat, t: Nat, v: Nat, w: Nat) -> Real:
    return oTb_l(s, r, t, v, w, oR1(oS1(s), oS1(r)) + t - 1, triA(oNw, v), triB(oNw, v, w))
def oT2(s: Nat, r: Nat, t: Nat, v: Nat, w: Nat) -> Real:
    return oTa(s, r, v, w) if t == 0 else oTb(s, r, t, v, w)
def oF2(c: Nat, e: Nat, d: Nat, f: Nat, k: Nat, t: Nat, a: Nat, i: Nat, b: Nat, j: Nat) -> Real:
    return oT2(e * 4 + oCi(c, k), f * 4 + oCi(d, k), t, max(oWi(a, i, k), oWi(b, j, k)), min(oWi(a, i, k), oWi(b, j, k)))
def oP2(c: Nat, e: Nat, d: Nat, f: Nat, t: Nat, u: Nat, v: Nat, a: Nat, b: Nat) -> Real:
    return sum((vCo(a, i) * sum((vCo(b, j) * (oF2(c, e, d, f, 0, t, a, i, b, j) * oF2(c, e, d, f, 1, u, a, i, b, j) * oF2(c, e, d, f, 2, v, a, i, b, j)) for j in range(vN(b)))) for i in range(vN(a))))
def oF1(c: Nat, e: Nat, d: Nat, f: Nat, k: Nat, t: Nat, a: Nat, i: Nat) -> Real:
    return oT1(e * 4 + oCi(c, k), f * 4 + oCi(d, k), t, oWi(a, i, k))
def oF0(c: Nat, e: Nat, d: Nat, f: Nat, k: Nat, t: Nat) -> Real:
    return oT0(e * 4 + oCi(c, k), f * 4 + oCi(d, k), t)
def oKy(c: Nat, d: Nat, k: Nat, t: Nat) -> Nat:
    return (oCi(c, k) * 4 + oCi(d, k)) * 32 + t
def oMl(k: Nat, z: Nat) -> Nat:
    return oTd(k - oMo(oMd(k, 0), oMd(k, 1), oMd(k, 2)), z)
def oMom_d(w: Nat, c: Nat, e: Nat, d: Nat, f: Nat, t: Nat, u: Nat, v: Nat) -> Real:
    return oF0(c, e, d, f, 0, t) * oF0(c, e, d, f, 1, u) * oF0(c, e, d, f, 2, v) if w == 0 else sum((vCo(a, i) * (oF1(c, e, d, f, 0, t, a, i) * oF1(c, e, d, f, 1, u, a, i) * oF1(c, e, d, f, 2, v, a, i)) for a in range(5) for i in range(vN(a)))) if w == 1 else sum((oP2(c, e, d, f, t, u, v, a, a) + 2 * sum((oP2(c, e, d, f, t, u, v, a, b) for b in range(a))) for a in range(5)))
def oMom_k0(k0: Nat) -> Nat:
    return oMd(k0, 0)
def oMom_k1(k0: Nat) -> Nat:
    return oS3d(oMd(k0, 1), 0)
def oMom_k2(k0: Nat) -> Nat:
    return oS3d(oMd(k0, 1), 1)
def oMom_k3(k0: Nat) -> Nat:
    return oS3d(oMd(k0, 2), 0)
def oMom_k4(k0: Nat) -> Nat:
    return oS3d(oMd(k0, 2), 1)
def oMom_k5(k0: Nat) -> Nat:
    return oMl(k0, 0)
def oMom_k6(k0: Nat) -> Nat:
    return oMl(k0, 1)
def oMom_k7(k0: Nat) -> Nat:
    return oMl(k0, 2)
def oMom_g(w: Nat, c: Nat, e: Nat, d: Nat, f: Nat, t: Nat, u: Nat, v: Nat) -> Nat:
    return 1 if oKy(c, d, 0, t) <= oKy(c, d, 1, u) and oKy(c, d, 1, u) <= oKy(c, d, 2, v) else 0
@table(oSz(9))
def oMom_t(k0: Nat) -> Real:
    return oMom_d(oMom_k0(k0), oMom_k1(k0), oMom_k2(k0), oMom_k3(k0), oMom_k4(k0), oMom_k5(k0), oMom_k6(k0), oMom_k7(k0)) if oMom_g(oMom_k0(k0), oMom_k1(k0), oMom_k2(k0), oMom_k3(k0), oMom_k4(k0), oMom_k5(k0), oMom_k6(k0), oMom_k7(k0)) == 1 else 0
def oMom_l(w: Nat, c: Nat, e: Nat, d: Nat, f: Nat, t: Nat, u: Nat, v: Nat, k0: Nat) -> Real:
    return oMom_t(k0) if oMom_k0(k0) == w and oMom_k1(k0) == c and (oMom_k2(k0) == e) and (oMom_k3(k0) == d) and (oMom_k4(k0) == f) and (oMom_k5(k0) == t) and (oMom_k6(k0) == u) and (oMom_k7(k0) == v) and (oMom_g(w, c, e, d, f, t, u, v) == 1) else oMom_d(w, c, e, d, f, t, u, v)
def oMom(w: Nat, c: Nat, e: Nat, d: Nat, f: Nat, t: Nat, u: Nat, v: Nat) -> Real:
    return oMom_l(w, c, e, d, f, t, u, v, oMo(w, oS3(c, e), oS3(d, f)) + oTet(t, u, v))
def oSw(z: Nat, c: Nat) -> Nat:
    return z if c == 1 else 1 if c == z else c
def oM1(w: Nat, c: Nat, e: Nat, d: Nat, f: Nat, t: Nat, u: Nat, v: Nat) -> Real:
    return oMom(w, c, e, d, f, t, u, v) if oKy(c, d, 0, t) <= oKy(c, d, 1, u) else oMom(w, oSw(2, c), e, oSw(2, d), f, u, t, v)
def oM2(w: Nat, c: Nat, e: Nat, d: Nat, f: Nat, t: Nat, u: Nat, v: Nat) -> Real:
    return oM1(w, c, e, d, f, t, u, v) if oKy(c, d, 1, u) <= oKy(c, d, 2, v) else oM1(w, oSw(4, c), e, oSw(4, d), f, t, v, u)
def oM3_d(w: Nat, c: Nat, e: Nat, d: Nat, f: Nat, t: Nat, u: Nat, v: Nat) -> Real:
    return (oM2(w, c, e, d, f, t, u, v) if oKy(c, d, 0, t) <= oKy(c, d, 1, u) else oM2(w, oSw(2, c), e, oSw(2, d), f, u, t, v)) if c < 5 and d < 5 else oMom(w, c, e, d, f, t, u, v)
def oM3_k0(k0: Nat) -> Nat:
    return oMd(k0, 0)
def oM3_k1(k0: Nat) -> Nat:
    return oS3d(oMd(k0, 1), 0)
def oM3_k2(k0: Nat) -> Nat:
    return oS3d(oMd(k0, 1), 1)
def oM3_k3(k0: Nat) -> Nat:
    return oS3d(oMd(k0, 2), 0)
def oM3_k4(k0: Nat) -> Nat:
    return oS3d(oMd(k0, 2), 1)
def oM3_k5(k0: Nat) -> Nat:
    return oMl(k0, 0)
def oM3_k6(k0: Nat) -> Nat:
    return oMl(k0, 1)
def oM3_k7(k0: Nat) -> Nat:
    return oMl(k0, 2)
def oM3_g(w: Nat, c: Nat, e: Nat, d: Nat, f: Nat, t: Nat, u: Nat, v: Nat) -> Nat:
    return 1 if 0 == 0 else 0
@table(oSz(9))
def oM3_t(k0: Nat) -> Real:
    return oM3_d(oM3_k0(k0), oM3_k1(k0), oM3_k2(k0), oM3_k3(k0), oM3_k4(k0), oM3_k5(k0), oM3_k6(k0), oM3_k7(k0)) if oM3_g(oM3_k0(k0), oM3_k1(k0), oM3_k2(k0), oM3_k3(k0), oM3_k4(k0), oM3_k5(k0), oM3_k6(k0), oM3_k7(k0)) == 1 else 0
def oM3_l(w: Nat, c: Nat, e: Nat, d: Nat, f: Nat, t: Nat, u: Nat, v: Nat, k0: Nat) -> Real:
    return oM3_t(k0) if oM3_k0(k0) == w and oM3_k1(k0) == c and (oM3_k2(k0) == e) and (oM3_k3(k0) == d) and (oM3_k4(k0) == f) and (oM3_k5(k0) == t) and (oM3_k6(k0) == u) and (oM3_k7(k0) == v) and (oM3_g(w, c, e, d, f, t, u, v) == 1) else oM3_d(w, c, e, d, f, t, u, v)
def oM3(w: Nat, c: Nat, e: Nat, d: Nat, f: Nat, t: Nat, u: Nat, v: Nat) -> Real:
    return oM3_l(w, c, e, d, f, t, u, v, oMo(w, oS3(c, e), oS3(d, f)) + oTet(t, u, v))
@table(5, 5, 3, 13, 13)
def oBin(c: Nat, d: Nat, k: Nat, j: Nat, n: Nat) -> Real:
    return (nucX(c, k) - nucX(d, k)) ** (j - n) * hCh(j, n)
def oCart(w: Nat, c: Nat, e: Nat, d: Nat, f: Nat, t: Nat, u: Nat, v: Nat, x: Nat, y: Nat, z: Nat) -> Real:
    return oM3(w, c, e, d, f, t + x, u + y, v + z) if c == d else sum((oBin(c, d, 0, x, i) * sum((oBin(c, d, 1, y, j) * sum((oBin(c, d, 2, z, k) * oM3(w, c, e, d, f, t + i, u + j, v + k) for k in range(z + 1))) for j in range(y + 1))) for i in range(x + 1)))
@table(2, 11, 21, 13, 13)
def hZ(z: Nat, l: Nat, m: Nat, i: Nat, j: Nat) -> Nat:
    return 0 if hY(z, l, m, i, j) == 0 else 1
def oEl_d(z: Nat, c: Nat, l: Nat, m: Nat, e: Nat, y: Nat, d: Nat, k: Nat, n: Nat, f: Nat) -> Real:
    return sum((0 if hZ(z % 2, l, m, i, j) == 0 else hY(z % 2, l, m, i, j) * sum((0 if hZ(y % 2, k, n, a, b) == 0 else hY(y % 2, k, n, a, b) * oCart(z // 2 + y // 2, c, e, d, f, i, j, l + 2 * (z % 2) - i - j, a, b, k + 2 * (y % 2) - a - b) for a in range(k + 2 * (y % 2) + 1) for b in range(k + 2 * (y % 2) + 1 - a))) for i in range(l + 2 * (z % 2) + 1) for j in range(l + 2 * (z % 2) + 1 - i)))
def oEl_k0(k0: Nat, k1: Nat) -> Nat:
    return oDe(triI(oNi, k0, k1), 0)
def oEl_k1(k0: Nat, k1: Nat) -> Nat:
    return oDe(triI(oNi, k0, k1), 1)
def oEl_k2(k0: Nat, k1: Nat) -> Nat:
    return oDe(triI(oNi, k0, k1), 2)
def oEl_k3(k0: Nat, k1: Nat) -> Nat:
    return oDe(triI(oNi, k0, k1), 3)
def oEl_k4(k0: Nat, k1: Nat) -> Nat:
    return oDe(triI(oNi, k0, k1), 4)
def oEl_k5(k0: Nat, k1: Nat) -> Nat:
    return oDe(triJ(oNi, k0, k1), 0)
def oEl_k6(k0: Nat, k1: Nat) -> Nat:
    return oDe(triJ(oNi, k0, k1), 1)
def oEl_k7(k0: Nat, k1: Nat) -> Nat:
    return oDe(triJ(oNi, k0, k1), 2)
def oEl_k8(k0: Nat, k1: Nat) -> Nat:
    return oDe(triJ(oNi, k0, k1), 3)
def oEl_k9(k0: Nat, k1: Nat) -> Nat:
    return oDe(triJ(oNi, k0, k1), 4)
def oEl_g(z: Nat, c: Nat, l: Nat, m: Nat, e: Nat, y: Nat, d: Nat, k: Nat, n: Nat, f: Nat) -> Nat:
    return 1 if 0 == 0 else 0
@table((oNi + 1) // 2, oNi + 1)
def oEl_t(k0: Nat, k1: Nat) -> Real:
    return oEl_d(oEl_k0(k0, k1), oEl_k1(k0, k1), oEl_k2(k0, k1), oEl_k3(k0, k1), oEl_k4(k0, k1), oEl_k5(k0, k1), oEl_k6(k0, k1), oEl_k7(k0, k1), oEl_k8(k0, k1), oEl_k9(k0, k1)) if oEl_g(oEl_k0(k0, k1), oEl_k1(k0, k1), oEl_k2(k0, k1), oEl_k3(k0, k1), oEl_k4(k0, k1), oEl_k5(k0, k1), oEl_k6(k0, k1), oEl_k7(k0, k1), oEl_k8(k0, k1), oEl_k9(k0, k1)) == 1 else 0
def oEl_l(z: Nat, c: Nat, l: Nat, m: Nat, e: Nat, y: Nat, d: Nat, k: Nat, n: Nat, f: Nat, k0: Nat, k1: Nat) -> Real:
    return oEl_t(k0, k1) if oEl_k0(k0, k1) == z and oEl_k1(k0, k1) == c and (oEl_k2(k0, k1) == l) and (oEl_k3(k0, k1) == m) and (oEl_k4(k0, k1) == e) and (oEl_k5(k0, k1) == y) and (oEl_k6(k0, k1) == d) and (oEl_k7(k0, k1) == k) and (oEl_k8(k0, k1) == n) and (oEl_k9(k0, k1) == f) and (oEl_g(z, c, l, m, e, y, d, k, n, f) == 1) else oEl_d(z, c, l, m, e, y, d, k, n, f)
def oEl(z: Nat, c: Nat, l: Nat, m: Nat, e: Nat, y: Nat, d: Nat, k: Nat, n: Nat, f: Nat) -> Real:
    return oEl_l(z, c, l, m, e, y, d, k, n, f, triA(oNi, oId(z, c, l, m, e)), triB(oNi, oId(z, c, l, m, e), oId(y, d, k, n, f)))
def oEs(z: Nat, c: Nat, l: Nat, m: Nat, e: Nat, y: Nat, d: Nat, k: Nat, n: Nat, f: Nat) -> Real:
    return oEl(z, c, l, m, e, y, d, k, n, f) if oId(y, d, k, n, f) <= oId(z, c, l, m, e) else oEl(y, d, k, n, f, z, c, l, m, e)
def oTt(o: Nat) -> Real:
    return 0 if o == 0 else oTh if o == 1 else oT
@table(3, 3, oNU)
def oAl(o: Nat, z: Nat, k: Nat) -> Real:
    return oTt(o) * (hEx(oU(k, 3)) * (2 * real(oU(k, 1)) + 3)) + (1 if o == 0 else oEps if o == 1 else 0) if z == 0 else oTt(o) * (-2 * hEx(oU(k, 3)) ** 2) if z == 1 else 1
def oUP_d(o: Nat, k: Nat, z: Nat, c: Nat, l: Nat, m: Nat, e: Nat) -> Real:
    return sum((oAl(o, y, k) * oEs(z, c, l, m, e, y, oU(k, 0), oU(k, 1), oU(k, 2), oU(k, 3)) for y in range(o + 1)))
def oUP_k0(k0: Nat, k1: Nat, k2: Nat) -> Nat:
    return k0
def oUP_k1(k0: Nat, k1: Nat, k2: Nat) -> Nat:
    return k1
def oUP_k2(k0: Nat, k1: Nat, k2: Nat) -> Nat:
    return oDe(k2, 0)
def oUP_k3(k0: Nat, k1: Nat, k2: Nat) -> Nat:
    return oDe(k2, 1)
def oUP_k4(k0: Nat, k1: Nat, k2: Nat) -> Nat:
    return oDe(k2, 2)
def oUP_k5(k0: Nat, k1: Nat, k2: Nat) -> Nat:
    return oDe(k2, 3)
def oUP_k6(k0: Nat, k1: Nat, k2: Nat) -> Nat:
    return oDe(k2, 4)
def oUP_g(o: Nat, k: Nat, z: Nat, c: Nat, l: Nat, m: Nat, e: Nat) -> Nat:
    return 1 if 0 == 0 else 0
@table(3, oNU, oNi)
def oUP_t(k0: Nat, k1: Nat, k2: Nat) -> Real:
    return oUP_d(oUP_k0(k0, k1, k2), oUP_k1(k0, k1, k2), oUP_k2(k0, k1, k2), oUP_k3(k0, k1, k2), oUP_k4(k0, k1, k2), oUP_k5(k0, k1, k2), oUP_k6(k0, k1, k2)) if oUP_g(oUP_k0(k0, k1, k2), oUP_k1(k0, k1, k2), oUP_k2(k0, k1, k2), oUP_k3(k0, k1, k2), oUP_k4(k0, k1, k2), oUP_k5(k0, k1, k2), oUP_k6(k0, k1, k2)) == 1 else 0
def oUP_l(o: Nat, k: Nat, z: Nat, c: Nat, l: Nat, m: Nat, e: Nat, k0: Nat, k1: Nat, k2: Nat) -> Real:
    return oUP_t(k0, k1, k2) if oUP_k0(k0, k1, k2) == o and oUP_k1(k0, k1, k2) == k and (oUP_k2(k0, k1, k2) == z) and (oUP_k3(k0, k1, k2) == c) and (oUP_k4(k0, k1, k2) == l) and (oUP_k5(k0, k1, k2) == m) and (oUP_k6(k0, k1, k2) == e) and (oUP_g(o, k, z, c, l, m, e) == 1) else oUP_d(o, k, z, c, l, m, e)
def oUP(o: Nat, k: Nat, z: Nat, c: Nat, l: Nat, m: Nat, e: Nat) -> Real:
    return oUP_l(o, k, z, c, l, m, e, o, k, oId(z, c, l, m, e))
@table(3, oNU, 3, oNU)
def oUU(o: Nat, k: Nat, w: Nat, j: Nat) -> Real:
    return sum((oAl(w, z, j) * oUP(o, k, z, oU(j, 0), oU(j, 1), oU(j, 2), oU(j, 3)) for z in range(w + 1)))
@table(3, oNe, oNU)
def oEU(o: Nat, i: Nat, k: Nat) -> Real:
    return (sum((aC(i, t) * sum((aR(aRa(i, t), e) * sum((aV(aAn(i, t), m) * oUP(o, k, 0, 0, aL(i, t), m, hLo(aL(i, t)) + e) for m in range(2 * aL(i, t) + 1))) for e in range(hLen(aL(i, t))))) for t in range(aNt(i)))) if i < aM else sum((rZ(oZ(i, 0), oZ(i, 1), oZ(i, 3), e) * oUP(o, k, 0, oZ(i, 0), oZ(i, 1), oZ(i, 2), rLo(oZ(i, 0), oZ(i, 1)) + e) for e in range(rLen(oZ(i, 0), oZ(i, 1)))))) if i < oNp else sum((oEta(i - oNp, j) * oUU(o, k, 1, j) for j in range(oNU)))
def oEP_d(i: Nat, d: Nat, k: Nat, n: Nat, f: Nat) -> Real:
    return sum((aC(i, t) * sum((aR(aRa(i, t), e) * sum((aV(aAn(i, t), m) * oEs(0, 0, aL(i, t), m, hLo(aL(i, t)) + e, 0, d, k, n, f) for m in range(2 * aL(i, t) + 1))) for e in range(hLen(aL(i, t))))) for t in range(aNt(i)))) if i < aM else sum((rZ(oZ(i, 0), oZ(i, 1), oZ(i, 3), e) * oEs(0, oZ(i, 0), oZ(i, 1), oZ(i, 2), rLo(oZ(i, 0), oZ(i, 1)) + e, 0, d, k, n, f) for e in range(rLen(oZ(i, 0), oZ(i, 1)))))
def oEP_k0(k0: Nat, k1: Nat) -> Nat:
    return k0
def oEP_k1(k0: Nat, k1: Nat) -> Nat:
    return oDe(k1, 1)
def oEP_k2(k0: Nat, k1: Nat) -> Nat:
    return oDe(k1, 2)
def oEP_k3(k0: Nat, k1: Nat) -> Nat:
    return oDe(k1, 3)
def oEP_k4(k0: Nat, k1: Nat) -> Nat:
    return oDe(k1, 4)
def oEP_g(i: Nat, d: Nat, k: Nat, n: Nat, f: Nat) -> Nat:
    return 1 if 0 == 0 else 0
@table(oNp, oNi)
def oEP_t(k0: Nat, k1: Nat) -> Real:
    return oEP_d(oEP_k0(k0, k1), oEP_k1(k0, k1), oEP_k2(k0, k1), oEP_k3(k0, k1), oEP_k4(k0, k1)) if oEP_g(oEP_k0(k0, k1), oEP_k1(k0, k1), oEP_k2(k0, k1), oEP_k3(k0, k1), oEP_k4(k0, k1)) == 1 else 0
def oEP_l(i: Nat, d: Nat, k: Nat, n: Nat, f: Nat, k0: Nat, k1: Nat) -> Real:
    return oEP_t(k0, k1) if oEP_k0(k0, k1) == i and oEP_k1(k0, k1) == d and (oEP_k2(k0, k1) == k) and (oEP_k3(k0, k1) == n) and (oEP_k4(k0, k1) == f) and (oEP_g(i, d, k, n, f) == 1) else oEP_d(i, d, k, n, f)
def oEP(i: Nat, d: Nat, k: Nat, n: Nat, f: Nat) -> Real:
    return oEP_l(i, d, k, n, f, i, oId(0, d, k, n, f))
@table(oNe, oNe)
def oEE(j: Nat, i: Nat) -> Real:
    return ((sum((aC(i, t) * sum((aR(aRa(i, t), e) * sum((aV(aAn(i, t), m) * oEP(j, 0, aL(i, t), m, hLo(aL(i, t)) + e) for m in range(2 * aL(i, t) + 1))) for e in range(hLen(aL(i, t))))) for t in range(aNt(i)))) if i < aM else sum((rZ(oZ(i, 0), oZ(i, 1), oZ(i, 3), e) * oEP(j, oZ(i, 0), oZ(i, 1), oZ(i, 2), rLo(oZ(i, 0), oZ(i, 1)) + e) for e in range(rLen(oZ(i, 0), oZ(i, 1)))))) if j < oNp else sum((oEta(j - oNp, k) * oEU(1, i, k) for k in range(oNU)))) if i < oNp else sum((oEta(i - oNp, k) * oEU(1, j, k) for k in range(oNU)))
def oEX(o: Nat, i: Nat, j: Nat) -> Real:
    return sum((oXi(j, k) * oEU(2 * o, i, k) for k in range(oNU)))
@table(oNU, oNU)
def oHG(k: Nat, j: Nat) -> Real:
    return oUU(0, k, 2, j) + oUU(2, k, 2, j) / oDel
@table(oNe, oNU)
def oHU(i: Nat, k: Nat) -> Real:
    return sum((oXi(i, j) * oHG(k, j) for j in range(oNU)))
def oHX(i: Nat, j: Nat) -> Real:
    return sum((oXi(j, k) * oHU(i, k) for k in range(oNU)))
@table(oNe, oNe)
def oRE(i: Nat, j: Nat) -> Real:
    return sum((oY(i, k) * oEE(j, k) for k in range(oNe))) - 2 * oEX(1, j, i)
def oRR(i: Nat, j: Nat) -> Real:
    return sum((oY(j, k) * oRE(i, k) for k in range(oNe)))
def oZd_d(k: Nat, i: Nat) -> Real:
    return hDl(k, i) - oEX(0, k, i)
def oZd_k0(k0: Nat, k1: Nat) -> Nat:
    return k1
def oZd_k1(k0: Nat, k1: Nat) -> Nat:
    return k0
def oZd_g(k: Nat, i: Nat) -> Nat:
    return 1 if aM <= k else 0
@table(oNe, oNp)
def oZd_t(k0: Nat, k1: Nat) -> Real:
    return oZd_d(oZd_k0(k0, k1), oZd_k1(k0, k1)) if oZd_g(oZd_k0(k0, k1), oZd_k1(k0, k1)) == 1 else 0
def oZd_l(k: Nat, i: Nat, k0: Nat, k1: Nat) -> Real:
    return oZd_t(k0, k1) if oZd_k0(k0, k1) == k and oZd_k1(k0, k1) == i and (oZd_g(k, i) == 1) else oZd_d(k, i)
def oZd(k: Nat, i: Nat) -> Real:
    return oZd_l(k, i, i, k)
def oSy(i: Nat, j: Nat) -> Real:
    return oHX(i, j) + sum((oZd(oZi(c, l, m, k), i) * oZd(oZi(c, l, m, k), j) for c in range(5) for l in range(rL(c)) for m in range(2 * l + 1) for k in range(rK(c, l))))
def oMx(i: Nat, j: Nat) -> Real:
    return 2 * oY(i, j) - oRR(i, j) / oDel - (2 * oSy(i, j) if j < i else oSy(i, j) if i == j else 0)
assert 0 <= oTh and 0 < oEps and (0 < oDel) and (aM <= oNp)
assert all((aM <= oZi(c, l, m, k) and oZi(c, l, m, k) < oNp and (oZ(oZi(c, l, m, k), 0) == c) and (oZ(oZi(c, l, m, k), 1) == l) and (oZ(oZi(c, l, m, k), 2) == m) and (oZ(oZi(c, l, m, k), 3) == k) for c in range(5) for l in range(rL(c)) for m in range(2 * l + 1) for k in range(rK(c, l))))
assert psd(oNe, lambda i, j: oMx(i, j) + (hDl(i, j) if oNp <= i else 0) - ((aH(i, j) if j < aM else 0) if i < aM else 0))
@table(60)
def kA(e: Nat) -> Real:
    return 0.004 * 1.32 ** e
def kRad(l: Nat, z: Nat, p: Real) -> Real:
    return hGm(2 * (l + 1 + z), p) / 2
def kTp(l: Nat, e: Nat, z: Nat, b: Real) -> Real:
    return kA(e) * (2 * real(l) + 3) * kRad(l, z, kA(e) + b) + -2 * kA(e) ** 2 * kRad(l, z + 1, kA(e) + b)
def kTq(l: Nat, i: Nat, z: Nat, b: Real) -> Real:
    return sum((kX(l, i, e) * kTp(l, e, z, b) for e in range(60)))
def kRq(l: Nat, i: Nat, z: Nat, b: Real) -> Real:
    return sum((kB(l, i, e) * kRad(l, z, hEx(hLo(l) + e) + b) for e in range(hLen(l)))) - oTh * kTq(l, i, z, b)
@table(11, 17, 3, 60)
def kH(l: Nat, i: Nat, z: Nat, e: Nat) -> Real:
    return kTq(l, i, 0, kA(e)) if z == 0 else kRq(l, i, 0, hEx(hLo(l) + e)) if z == 1 else kA(e) * (2 * real(l) + 3) * kRq(l, i, 0, kA(e)) + -2 * kA(e) ** 2 * kRq(l, i, 1, kA(e))
def kG(l: Nat, i: Nat, j: Nat) -> Real:
    return oTh * sum((kX(l, j, e) * kH(l, i, 0, e) for e in range(60))) + (sum((kB(l, j, e) * kH(l, i, 1, e) for e in range(hLen(l)))) - oTh * sum((kX(l, j, e) * kH(l, i, 2, e) for e in range(60)))) / oEps
@table(oNb, oNU)
def kBU(a: Nat, k: Nat) -> Real:
    return sum((kB(oB(a, 0), oB(a, 2), e) * oUP(0, k, 0, 0, oB(a, 0), oB(a, 1), hLo(oB(a, 0)) + e) for e in range(hLen(oB(a, 0)))))
def kGe(a: Nat, i: Nat) -> Real:
    return sum((oEta(i, k) * (kBU(a, k) if a < oNb else oEU(0, oNp + (a - oNb), k)) for k in range(oNU)))
def kGram(a: Nat, b: Nat) -> Real:
    return ((kG(oB(a, 0), oB(a, 2), oB(b, 2)) if oB(a, 0) == oB(b, 0) and oB(a, 1) == oB(b, 1) else 0) if a < oNb else kGe(b, a - oNb)) if b < oNb else kGe(a, b - oNb)
assert all((oB(a, 1) < 2 * oB(a, 0) + 1 for a in range(oNb)))
assert all((oBi(l, m, i) < oNb and oB(oBi(l, m, i), 0) == l and (oB(oBi(l, m, i), 1) == m) and (oB(oBi(l, m, i), 2) == i) for l in range(11) for m in range(2 * l + 1) for i in range(hLen(l))))
assert psd(oNb + oNm, lambda a, b: hDl(a, b) - kGram(a, b))
assert psd(aM, lambda a, b: hDl(a, b) - oEE(a, b))
assert vN(2) == vN(1) and vN(4) == vN(1) and all((vCo(2, j) == vCo(1, j) and vCo(4, j) == vCo(1, j) for j in range(vN(1))))

def pKc(k: Nat) -> Real:
    ...
def pKd(k: Nat) -> Real:
    ...
def pCd(g: Nat, l: Nat, k: Nat, m: Nat, n: Nat) -> Real:
    ...
def pSg(g: Nat) -> Real:
    ...
def pSu(u: Nat) -> Real:
    ...
def pX(u: Nat, l: Nat, k: Nat, i: Nat, j: Nat) -> Real:
    ...
def pB1(l: Nat, i: Nat, e: Nat) -> Real:
    ...
def pB2(l: Nat, i: Nat, e: Nat) -> Real:
    ...
def pSz(i: Nat) -> Nat:
    ...
def pKi(J: Nat, i: Nat, j: Nat) -> Nat:
    ...
def pKe(c: Nat, k: Nat, z: Nat) -> Nat:
    ...
def pRd(i: Nat, z: Nat) -> Nat:
    ...
def pPr(g: Nat, l: Nat, k: Nat) -> Nat:
    ...
def pGi(g: Nat, l: Nat, k: Nat) -> Nat:
    ...
def pGd(i: Nat, z: Nat) -> Nat:
    ...
def pUi(u: Nat, l: Nat, k: Nat) -> Nat:
    ...
def pUd(i: Nat, z: Nat) -> Nat:
    ...
def pSi(i: Nat, l: Nat, k: Nat) -> Nat:
    ...
def pSd(i: Nat, z: Nat) -> Nat:
    ...
def pMg(m: Nat) -> Nat:
    ...
def pMu(m: Nat) -> Nat:
    ...
def pIsq(i: Nat) -> Nat:
    return ((0 if i < 1 else 1) if i < 4 else 2 if i < 9 else 3 if i < 16 else 4) if i < 25 else (5 if i < 36 else 6 if i < 49 else 7) if i < 64 else 8 if i < 81 else 9 if i < 100 else 10
def pAi(l: Nat, a: Nat) -> Nat:
    return l * l + a // 2 if a % 2 == 0 else 121 + a // 2
def pAd(i: Nat, z: Nat) -> Nat:
    return (pIsq(i) if i < 121 else pIsq(i - 121) if i < 146 else 5 + (i - 146) % 6) if z == 0 else 2 * (i - pIsq(i) * pIsq(i)) if i < 121 else 2 * (i - 121) + 1
def pEi(e: Nat, f: Nat) -> Nat:
    return triA(18, e) * 19 + triB(18, e, f)
def pEd(k: Nat, z: Nat) -> Nat:
    return triI(18, k // 19, k % 19) if z == 0 else triJ(18, k // 19, k % 19)
def pNi(N: Nat, M: Nat, n: Nat) -> Nat:
    return (N * 6 + triA(12, M // 2)) * 13 + triB(12, M // 2, n)
def pNd(k: Nat, z: Nat) -> Nat:
    return k // 78 if z == 0 else 2 * triI(12, k // 13 % 6, k % 13) + k // 78 % 2 if z == 1 else triJ(12, k // 13 % 6, k % 13)
def pRi(l: Nat, r: Nat) -> Nat:
    return r
pNk = pSz(0)
pNa = pSz(1)
pNr = pSz(2)
pNg = pSz(3)
pNu = pSz(4)
pNm = pSz(5)
def pKa(k: Nat) -> Real:
    return abs(pKd(k))
def pPc_d(l: Nat, a: Nat, i: Nat, j: Nat) -> Real:
    return hY(0, l, a // 2, i, j) if a % 2 == 0 else sum((aV(a // 2, m) * hY(0, l, m, i, j) for m in range(2 * l + 1)))
def pPc_k0(k0: Nat, k1: Nat, k2: Nat) -> Nat:
    return pAd(k0, 0)
def pPc_k1(k0: Nat, k1: Nat, k2: Nat) -> Nat:
    return pAd(k0, 1)
def pPc_k2(k0: Nat, k1: Nat, k2: Nat) -> Nat:
    return k1
def pPc_k3(k0: Nat, k1: Nat, k2: Nat) -> Nat:
    return k2
def pPc_g(l: Nat, a: Nat, i: Nat, j: Nat) -> Nat:
    return 1 if 0 == 0 else 0
@table(121 + pNa, 11, 11)
def pPc_t(k0: Nat, k1: Nat, k2: Nat) -> Real:
    return pPc_d(pPc_k0(k0, k1, k2), pPc_k1(k0, k1, k2), pPc_k2(k0, k1, k2), pPc_k3(k0, k1, k2)) if pPc_g(pPc_k0(k0, k1, k2), pPc_k1(k0, k1, k2), pPc_k2(k0, k1, k2), pPc_k3(k0, k1, k2)) == 1 else 0
def pPc_l(l: Nat, a: Nat, i: Nat, j: Nat, k0: Nat, k1: Nat, k2: Nat) -> Real:
    return pPc_t(k0, k1, k2) if pPc_k0(k0, k1, k2) == l and pPc_k1(k0, k1, k2) == a and (pPc_k2(k0, k1, k2) == i) and (pPc_k3(k0, k1, k2) == j) and (pPc_g(l, a, i, j) == 1) else pPc_d(l, a, i, j)
def pPc(l: Nat, a: Nat, i: Nat, j: Nat) -> Real:
    return pPc_l(l, a, i, j, pAi(l, a), i, j)
def pPp_d(l: Nat, a: Nat, k: Nat, b: Nat, i: Nat, j: Nat) -> Real:
    return sum((sum((pPc(l, a, x, y) * pPc(k, b, i - x, j - y) if y <= j and i - x + (j - y) <= k else 0 for y in range(l + 1 - x))) if x <= i else 0 for x in range(l + 1)))
def pPp_k0(k0: Nat, k1: Nat, k2: Nat, k3: Nat) -> Nat:
    return pAd(k0, 0)
def pPp_k1(k0: Nat, k1: Nat, k2: Nat, k3: Nat) -> Nat:
    return pAd(k0, 1)
def pPp_k2(k0: Nat, k1: Nat, k2: Nat, k3: Nat) -> Nat:
    return pAd(k1, 0)
def pPp_k3(k0: Nat, k1: Nat, k2: Nat, k3: Nat) -> Nat:
    return pAd(k1, 1)
def pPp_k4(k0: Nat, k1: Nat, k2: Nat, k3: Nat) -> Nat:
    return k2
def pPp_k5(k0: Nat, k1: Nat, k2: Nat, k3: Nat) -> Nat:
    return k3
def pPp_g(l: Nat, a: Nat, k: Nat, b: Nat, i: Nat, j: Nat) -> Nat:
    return 1 if i + j <= l + k and b % 2 <= a % 2 else 0
@table(121 + pNa, 121 + pNa, 21, 21)
def pPp_t(k0: Nat, k1: Nat, k2: Nat, k3: Nat) -> Real:
    return pPp_d(pPp_k0(k0, k1, k2, k3), pPp_k1(k0, k1, k2, k3), pPp_k2(k0, k1, k2, k3), pPp_k3(k0, k1, k2, k3), pPp_k4(k0, k1, k2, k3), pPp_k5(k0, k1, k2, k3)) if pPp_g(pPp_k0(k0, k1, k2, k3), pPp_k1(k0, k1, k2, k3), pPp_k2(k0, k1, k2, k3), pPp_k3(k0, k1, k2, k3), pPp_k4(k0, k1, k2, k3), pPp_k5(k0, k1, k2, k3)) == 1 else 0
def pPp_l(l: Nat, a: Nat, k: Nat, b: Nat, i: Nat, j: Nat, k0: Nat, k1: Nat, k2: Nat, k3: Nat) -> Real:
    return pPp_t(k0, k1, k2, k3) if pPp_k0(k0, k1, k2, k3) == l and pPp_k1(k0, k1, k2, k3) == a and (pPp_k2(k0, k1, k2, k3) == k) and (pPp_k3(k0, k1, k2, k3) == b) and (pPp_k4(k0, k1, k2, k3) == i) and (pPp_k5(k0, k1, k2, k3) == j) and (pPp_g(l, a, k, b, i, j) == 1) else pPp_d(l, a, k, b, i, j)
def pPp(l: Nat, a: Nat, k: Nat, b: Nat, i: Nat, j: Nat) -> Real:
    return pPp_l(l, a, k, b, i, j, pAi(l, a), pAi(k, b), i, j)
def pFl_d(l: Nat, a: Nat, k: Nat, b: Nat, x: Nat, y: Nat) -> Nat:
    return 0 if sum((abs(pPp(l, a, k, b, i, j) if i % 2 == x and j % 2 == y else 0) for i in range(l + k + 1) for j in range(l + k + 1 - i))) == 0 else 1
def pFl_k0(k0: Nat, k1: Nat, k2: Nat, k3: Nat) -> Nat:
    return pAd(k0, 0)
def pFl_k1(k0: Nat, k1: Nat, k2: Nat, k3: Nat) -> Nat:
    return pAd(k0, 1)
def pFl_k2(k0: Nat, k1: Nat, k2: Nat, k3: Nat) -> Nat:
    return pAd(k1, 0)
def pFl_k3(k0: Nat, k1: Nat, k2: Nat, k3: Nat) -> Nat:
    return pAd(k1, 1)
def pFl_k4(k0: Nat, k1: Nat, k2: Nat, k3: Nat) -> Nat:
    return k2
def pFl_k5(k0: Nat, k1: Nat, k2: Nat, k3: Nat) -> Nat:
    return k3
def pFl_g(l: Nat, a: Nat, k: Nat, b: Nat, x: Nat, y: Nat) -> Nat:
    return 1 if 0 == 0 else 0
@table(121, 121, 2, 2)
def pFl_t(k0: Nat, k1: Nat, k2: Nat, k3: Nat) -> Nat:
    return pFl_d(pFl_k0(k0, k1, k2, k3), pFl_k1(k0, k1, k2, k3), pFl_k2(k0, k1, k2, k3), pFl_k3(k0, k1, k2, k3), pFl_k4(k0, k1, k2, k3), pFl_k5(k0, k1, k2, k3)) if pFl_g(pFl_k0(k0, k1, k2, k3), pFl_k1(k0, k1, k2, k3), pFl_k2(k0, k1, k2, k3), pFl_k3(k0, k1, k2, k3), pFl_k4(k0, k1, k2, k3), pFl_k5(k0, k1, k2, k3)) == 1 else 0
def pFl_l(l: Nat, a: Nat, k: Nat, b: Nat, x: Nat, y: Nat, k0: Nat, k1: Nat, k2: Nat, k3: Nat) -> Nat:
    return pFl_t(k0, k1, k2, k3) if pFl_k0(k0, k1, k2, k3) == l and pFl_k1(k0, k1, k2, k3) == a and (pFl_k2(k0, k1, k2, k3) == k) and (pFl_k3(k0, k1, k2, k3) == b) and (pFl_k4(k0, k1, k2, k3) == x) and (pFl_k5(k0, k1, k2, k3) == y) and (pFl_g(l, a, k, b, x, y) == 1) else pFl_d(l, a, k, b, x, y)
def pFl(l: Nat, a: Nat, k: Nat, b: Nat, x: Nat, y: Nat) -> Nat:
    return pFl_l(l, a, k, b, x, y, pAi(l, a), pAi(k, b), x, y)
def pH1_d(l: Nat, a: Nat, k: Nat, b: Nat, J: Nat, x: Nat, y: Nat) -> Real:
    return sum((0 if (i + x) % 2 == 1 else hNu(i + x) * sum((0 if (j + y) % 2 == 1 else hNu(j + y) * (hNu(l + k - i - j + (J - x - y)) * pPp(l, a, k, b, i, j)) for j in range(l + k + 1 - i))) for i in range(l + k + 1)))
def pH1_k0(k0: Nat, k1: Nat, k2: Nat) -> Nat:
    return pAd(k0, 0)
def pH1_k1(k0: Nat, k1: Nat, k2: Nat) -> Nat:
    return pAd(k0, 1)
def pH1_k2(k0: Nat, k1: Nat, k2: Nat) -> Nat:
    return pAd(k1, 0)
def pH1_k3(k0: Nat, k1: Nat, k2: Nat) -> Nat:
    return pAd(k1, 1)
def pH1_k4(k0: Nat, k1: Nat, k2: Nat) -> Nat:
    return pKe((pAd(k0, 0) + pAd(k1, 0)) % 2, k2, 0)
def pH1_k5(k0: Nat, k1: Nat, k2: Nat) -> Nat:
    return pKe((pAd(k0, 0) + pAd(k1, 0)) % 2, k2, 1)
def pH1_k6(k0: Nat, k1: Nat, k2: Nat) -> Nat:
    return pKe((pAd(k0, 0) + pAd(k1, 0)) % 2, k2, 2)
def pH1_g(l: Nat, a: Nat, k: Nat, b: Nat, J: Nat, x: Nat, y: Nat) -> Nat:
    return 1 if b % 2 == 1 and a % 2 == 1 or (b % 2 == 0 and (J <= 12 + k if a % 2 == 1 else J <= l + k + 2 and pFl(l, a, k, b, x % 2, y % 2) == 1)) else 0
@table(121 + pNa, 121 + pNa, 946)
def pH1_t(k0: Nat, k1: Nat, k2: Nat) -> Real:
    return pH1_d(pH1_k0(k0, k1, k2), pH1_k1(k0, k1, k2), pH1_k2(k0, k1, k2), pH1_k3(k0, k1, k2), pH1_k4(k0, k1, k2), pH1_k5(k0, k1, k2), pH1_k6(k0, k1, k2)) if pH1_g(pH1_k0(k0, k1, k2), pH1_k1(k0, k1, k2), pH1_k2(k0, k1, k2), pH1_k3(k0, k1, k2), pH1_k4(k0, k1, k2), pH1_k5(k0, k1, k2), pH1_k6(k0, k1, k2)) == 1 else 0
def pH1_l(l: Nat, a: Nat, k: Nat, b: Nat, J: Nat, x: Nat, y: Nat, k0: Nat, k1: Nat, k2: Nat) -> Real:
    return pH1_t(k0, k1, k2) if pH1_k0(k0, k1, k2) == l and pH1_k1(k0, k1, k2) == a and (pH1_k2(k0, k1, k2) == k) and (pH1_k3(k0, k1, k2) == b) and (pH1_k4(k0, k1, k2) == J) and (pH1_k5(k0, k1, k2) == x) and (pH1_k6(k0, k1, k2) == y) and (pH1_g(l, a, k, b, J, x, y) == 1) else pH1_d(l, a, k, b, J, x, y)
def pH1(l: Nat, a: Nat, k: Nat, b: Nat, J: Nat, x: Nat, y: Nat) -> Real:
    return pH1_l(l, a, k, b, J, x, y, pAi(l, a), pAi(k, b), pKi(J, x, y))
@table(21, 21)
def pCn(i: Nat, x: Nat) -> Real:
    return hCh(i, x) * hNu(i - x)
def pH2_d(l: Nat, a: Nat, k: Nat, b: Nat, J: Nat, x: Nat, y: Nat) -> Real:
    return sum((0 if i < x or (i - x) % 2 == 1 else pCn(i, x) * sum((0 if j < y or (j - y) % 2 == 1 else pCn(j, y) * (pCn(l + k - i - j, J - x - y) * pPp(l, a, k, b, i, j)) for j in range(l + k + 1 - i))) for i in range(l + k + 1)))
def pH2_k0(k0: Nat, k1: Nat, k2: Nat) -> Nat:
    return pAd(k0, 0)
def pH2_k1(k0: Nat, k1: Nat, k2: Nat) -> Nat:
    return pAd(k0, 1)
def pH2_k2(k0: Nat, k1: Nat, k2: Nat) -> Nat:
    return pAd(k1, 0)
def pH2_k3(k0: Nat, k1: Nat, k2: Nat) -> Nat:
    return pAd(k1, 1)
def pH2_k4(k0: Nat, k1: Nat, k2: Nat) -> Nat:
    return pKe((pAd(k0, 0) + pAd(k1, 0)) % 2, k2, 0)
def pH2_k5(k0: Nat, k1: Nat, k2: Nat) -> Nat:
    return pKe((pAd(k0, 0) + pAd(k1, 0)) % 2, k2, 1)
def pH2_k6(k0: Nat, k1: Nat, k2: Nat) -> Nat:
    return pKe((pAd(k0, 0) + pAd(k1, 0)) % 2, k2, 2)
def pH2_g(l: Nat, a: Nat, k: Nat, b: Nat, J: Nat, x: Nat, y: Nat) -> Nat:
    return 1 if J <= l + k and b % 2 <= a % 2 and (a % 2 == 1 or pFl(l, a, k, b, x % 2, y % 2) == 1) else 0
@table(121 + pNa, 121 + pNa, 946)
def pH2_t(k0: Nat, k1: Nat, k2: Nat) -> Real:
    return pH2_d(pH2_k0(k0, k1, k2), pH2_k1(k0, k1, k2), pH2_k2(k0, k1, k2), pH2_k3(k0, k1, k2), pH2_k4(k0, k1, k2), pH2_k5(k0, k1, k2), pH2_k6(k0, k1, k2)) if pH2_g(pH2_k0(k0, k1, k2), pH2_k1(k0, k1, k2), pH2_k2(k0, k1, k2), pH2_k3(k0, k1, k2), pH2_k4(k0, k1, k2), pH2_k5(k0, k1, k2), pH2_k6(k0, k1, k2)) == 1 else 0
def pH2_l(l: Nat, a: Nat, k: Nat, b: Nat, J: Nat, x: Nat, y: Nat, k0: Nat, k1: Nat, k2: Nat) -> Real:
    return pH2_t(k0, k1, k2) if pH2_k0(k0, k1, k2) == l and pH2_k1(k0, k1, k2) == a and (pH2_k2(k0, k1, k2) == k) and (pH2_k3(k0, k1, k2) == b) and (pH2_k4(k0, k1, k2) == J) and (pH2_k5(k0, k1, k2) == x) and (pH2_k6(k0, k1, k2) == y) and (pH2_g(l, a, k, b, J, x, y) == 1) else pH2_d(l, a, k, b, J, x, y)
def pH2(l: Nat, a: Nat, k: Nat, b: Nat, J: Nat, x: Nat, y: Nat) -> Real:
    return pH2_l(l, a, k, b, J, x, y, pAi(l, a), pAi(k, b), pKi(J, x, y))
def pNj(N: Nat, M: Nat) -> Nat:
    return M // 2 + 1 if (N + M) % 2 == 0 else 0
def pRa_d(e: Nat, f: Nat, g: Nat, h: Nat, t: Nat, k: Nat) -> Real:
    P = hEx(e) + hEx(f) + (hEx(g) + hEx(h)) * pKa(k) / (hEx(g) + hEx(h) + pKa(k))
    return sqrt(pi / P) ** 3 * (1 / (2 * P)) ** t
def pRa_k0(k0: Nat, k1: Nat, k2: Nat, k3: Nat) -> Nat:
    return pEd(k0, 0)
def pRa_k1(k0: Nat, k1: Nat, k2: Nat, k3: Nat) -> Nat:
    return pEd(k0, 1)
def pRa_k2(k0: Nat, k1: Nat, k2: Nat, k3: Nat) -> Nat:
    return pEd(k1, 0)
def pRa_k3(k0: Nat, k1: Nat, k2: Nat, k3: Nat) -> Nat:
    return pEd(k1, 1)
def pRa_k4(k0: Nat, k1: Nat, k2: Nat, k3: Nat) -> Nat:
    return k2
def pRa_k5(k0: Nat, k1: Nat, k2: Nat, k3: Nat) -> Nat:
    return k3
def pRa_g(e: Nat, f: Nat, g: Nat, h: Nat, t: Nat, k: Nat) -> Nat:
    return 1 if 0 < f and 0 < h else 0
@table(171, 171, 21, pNk)
def pRa_t(k0: Nat, k1: Nat, k2: Nat, k3: Nat) -> Real:
    return pRa_d(pRa_k0(k0, k1, k2, k3), pRa_k1(k0, k1, k2, k3), pRa_k2(k0, k1, k2, k3), pRa_k3(k0, k1, k2, k3), pRa_k4(k0, k1, k2, k3), pRa_k5(k0, k1, k2, k3)) if pRa_g(pRa_k0(k0, k1, k2, k3), pRa_k1(k0, k1, k2, k3), pRa_k2(k0, k1, k2, k3), pRa_k3(k0, k1, k2, k3), pRa_k4(k0, k1, k2, k3), pRa_k5(k0, k1, k2, k3)) == 1 else 0
def pRa_l(e: Nat, f: Nat, g: Nat, h: Nat, t: Nat, k: Nat, k0: Nat, k1: Nat, k2: Nat, k3: Nat) -> Real:
    return pRa_t(k0, k1, k2, k3) if pRa_k0(k0, k1, k2, k3) == e and pRa_k1(k0, k1, k2, k3) == f and (pRa_k2(k0, k1, k2, k3) == g) and (pRa_k3(k0, k1, k2, k3) == h) and (pRa_k4(k0, k1, k2, k3) == t) and (pRa_k5(k0, k1, k2, k3) == k) and (pRa_g(e, f, g, h, t, k) == 1) else pRa_d(e, f, g, h, t, k)
def pRa(e: Nat, f: Nat, g: Nat, h: Nat, t: Nat, k: Nat) -> Real:
    return pRa_l(e, f, g, h, t, k, pEi(e, f), pEi(g, h), t, k)
def pRb_d(g: Nat, h: Nat, J: Nat, n: Nat, k: Nat) -> Real:
    s = hEx(g) + hEx(h) + pKa(k)
    return pKc(k) * (sqrt(pi / s) ** 3 * (1 / (2 * s)) ** n * (pKa(k) / s) ** J)
def pRb_k0(k0: Nat, k1: Nat, k2: Nat, k3: Nat) -> Nat:
    return pEd(k0, 0)
def pRb_k1(k0: Nat, k1: Nat, k2: Nat, k3: Nat) -> Nat:
    return pEd(k0, 1)
def pRb_k2(k0: Nat, k1: Nat, k2: Nat, k3: Nat) -> Nat:
    return k1
def pRb_k3(k0: Nat, k1: Nat, k2: Nat, k3: Nat) -> Nat:
    return k2
def pRb_k4(k0: Nat, k1: Nat, k2: Nat, k3: Nat) -> Nat:
    return k3
def pRb_g(g: Nat, h: Nat, J: Nat, n: Nat, k: Nat) -> Nat:
    return 1 if 0 == 0 else 0
@table(171, 21, 11, pNk)
def pRb_t(k0: Nat, k1: Nat, k2: Nat, k3: Nat) -> Real:
    return pRb_d(pRb_k0(k0, k1, k2, k3), pRb_k1(k0, k1, k2, k3), pRb_k2(k0, k1, k2, k3), pRb_k3(k0, k1, k2, k3), pRb_k4(k0, k1, k2, k3)) if pRb_g(pRb_k0(k0, k1, k2, k3), pRb_k1(k0, k1, k2, k3), pRb_k2(k0, k1, k2, k3), pRb_k3(k0, k1, k2, k3), pRb_k4(k0, k1, k2, k3)) == 1 else 0
def pRb_l(g: Nat, h: Nat, J: Nat, n: Nat, k: Nat, k0: Nat, k1: Nat, k2: Nat, k3: Nat) -> Real:
    return pRb_t(k0, k1, k2, k3) if pRb_k0(k0, k1, k2, k3) == g and pRb_k1(k0, k1, k2, k3) == h and (pRb_k2(k0, k1, k2, k3) == J) and (pRb_k3(k0, k1, k2, k3) == n) and (pRb_k4(k0, k1, k2, k3) == k) and (pRb_g(g, h, J, n, k) == 1) else pRb_d(g, h, J, n, k)
def pRb(g: Nat, h: Nat, J: Nat, n: Nat, k: Nat) -> Real:
    return pRb_l(g, h, J, n, k, pEi(g, h), J, n, k)
def pR0_d(N: Nat, M: Nat, n: Nat, e: Nat, f: Nat, g: Nat, h: Nat) -> Real:
    return sum((pRa(e, f, g, h, (N + (M - 2 * n)) // 2, k) * pRb(g, h, M - 2 * n, n, k) for k in range(pNk)))
def pR0_k0(k0: Nat, k1: Nat, k2: Nat) -> Nat:
    return pNd(k0, 0)
def pR0_k1(k0: Nat, k1: Nat, k2: Nat) -> Nat:
    return pNd(k0, 1)
def pR0_k2(k0: Nat, k1: Nat, k2: Nat) -> Nat:
    return pNd(k0, 2)
def pR0_k3(k0: Nat, k1: Nat, k2: Nat) -> Nat:
    return pEd(k1, 0)
def pR0_k4(k0: Nat, k1: Nat, k2: Nat) -> Nat:
    return pEd(k1, 1)
def pR0_k5(k0: Nat, k1: Nat, k2: Nat) -> Nat:
    return pEd(k2, 0)
def pR0_k6(k0: Nat, k1: Nat, k2: Nat) -> Nat:
    return pEd(k2, 1)
def pR0_g(N: Nat, M: Nat, n: Nat, e: Nat, f: Nat, g: Nat, h: Nat) -> Nat:
    return 1 if M < 21 and 0 < f and (0 < h) and (N < 13 or (1 < f and e < 16)) and (M < 13 or (1 < h and g < 16)) and (N < 15 or 2 < f) and (M < 15 or 2 < h) else 0
@table(1638, 171, 171)
def pR0_t(k0: Nat, k1: Nat, k2: Nat) -> Real:
    return pR0_d(pR0_k0(k0, k1, k2), pR0_k1(k0, k1, k2), pR0_k2(k0, k1, k2), pR0_k3(k0, k1, k2), pR0_k4(k0, k1, k2), pR0_k5(k0, k1, k2), pR0_k6(k0, k1, k2)) if pR0_g(pR0_k0(k0, k1, k2), pR0_k1(k0, k1, k2), pR0_k2(k0, k1, k2), pR0_k3(k0, k1, k2), pR0_k4(k0, k1, k2), pR0_k5(k0, k1, k2), pR0_k6(k0, k1, k2)) == 1 else 0
def pR0_l(N: Nat, M: Nat, n: Nat, e: Nat, f: Nat, g: Nat, h: Nat, k0: Nat, k1: Nat, k2: Nat) -> Real:
    return pR0_t(k0, k1, k2) if pR0_k0(k0, k1, k2) == N and pR0_k1(k0, k1, k2) == M and (pR0_k2(k0, k1, k2) == n) and (pR0_k3(k0, k1, k2) == e) and (pR0_k4(k0, k1, k2) == f) and (pR0_k5(k0, k1, k2) == g) and (pR0_k6(k0, k1, k2) == h) and (pR0_g(N, M, n, e, f, g, h) == 1) else pR0_d(N, M, n, e, f, g, h)
def pR0(N: Nat, M: Nat, n: Nat, e: Nat, f: Nat, g: Nat, h: Nat) -> Real:
    return pR0_l(N, M, n, e, f, g, h, pNi(N, M, n), pEi(e, f), pEi(g, h))
def pRad(N: Nat, M: Nat, n: Nat, e: Nat, f: Nat, g: Nat, h: Nat) -> Real:
    return pR0(N, M, n, max(e, f), min(e, f), max(g, h), min(g, h))
def pLive(l: Nat, a: Nat, k: Nat, b: Nat, L: Nat, A: Nat, K: Nat, B: Nat, x: Nat, y: Nat) -> Nat:
    return 1 if a % 2 == 1 else pFl(l, a, L, A, x, y) * pFl(k, b, K, B, x, y)
def pRow(l: Nat, a: Nat, k: Nat, b: Nat, L: Nat, A: Nat, K: Nat, B: Nat, J: Nat, x: Nat, u: Nat, v: Nat) -> Real:
    return 0 if u == 0 and v == 0 else sum((0 if (u if y % 2 == 0 else v) == 0 else pH1(l, a, L, A, J, x, y) * pH2(k, b, K, B, J, x, y) for y in range(J + 1 - x)))
def pRows(l: Nat, a: Nat, k: Nat, b: Nat, L: Nat, A: Nat, K: Nat, B: Nat, J: Nat, u: Nat, v: Nat, s: Nat, t: Nat) -> Real:
    return sum((pRow(l, a, k, b, L, A, K, B, J, x, u, v) if x % 2 == 0 else pRow(l, a, k, b, L, A, K, B, J, x, s, t) for x in range(J + 1)))
def pAng(l: Nat, a: Nat, k: Nat, b: Nat, L: Nat, A: Nat, K: Nat, B: Nat, n: Nat) -> Real:
    return pRows(l, a, k, b, L, A, K, B, k + K - 2 * n, pLive(l, a, k, b, L, A, K, B, 0, 0), pLive(l, a, k, b, L, A, K, B, 0, 1), pLive(l, a, k, b, L, A, K, B, 1, 0), pLive(l, a, k, b, L, A, K, B, 1, 1))
def pOrd(l: Nat, a: Nat) -> Nat:
    return l + (0 if a < 51 else 11 if a < 87 else 22)
def pQi(a: Nat, b: Nat) -> Nat:
    ...
def pQd(i: Nat, z: Nat) -> Nat:
    ...
def pAA_d(l: Nat, a: Nat, k: Nat, b: Nat, L: Nat, A: Nat, K: Nat, B: Nat, n: Nat) -> Real:
    return pAng(l, a, k, b, L, A, K, B, n)
def pAA_k0(k0: Nat, k1: Nat, k2: Nat) -> Nat:
    return pQd(k0, 0)
def pAA_k1(k0: Nat, k1: Nat, k2: Nat) -> Nat:
    return pQd(k0, 1)
def pAA_k2(k0: Nat, k1: Nat, k2: Nat) -> Nat:
    return pQd(k1, 0)
def pAA_k3(k0: Nat, k1: Nat, k2: Nat) -> Nat:
    return pQd(k1, 1)
def pAA_k4(k0: Nat, k1: Nat, k2: Nat) -> Nat:
    return pQd(k0, 2)
def pAA_k5(k0: Nat, k1: Nat, k2: Nat) -> Nat:
    return pQd(k0, 3)
def pAA_k6(k0: Nat, k1: Nat, k2: Nat) -> Nat:
    return pQd(k1, 2)
def pAA_k7(k0: Nat, k1: Nat, k2: Nat) -> Nat:
    return pQd(k1, 3)
def pAA_k8(k0: Nat, k1: Nat, k2: Nat) -> Nat:
    return k2
def pAA_g(l: Nat, a: Nat, k: Nat, b: Nat, L: Nat, A: Nat, K: Nat, B: Nat, n: Nat) -> Nat:
    return 1 if n < pNj(l + L, k + K) and pOrd(L, A) <= pOrd(l, a) and (pOrd(K, B) <= pOrd(k, b)) else 0
@table(pSz(9), pSz(9), 11)
def pAA_t(k0: Nat, k1: Nat, k2: Nat) -> Real:
    return pAA_d(pAA_k0(k0, k1, k2), pAA_k1(k0, k1, k2), pAA_k2(k0, k1, k2), pAA_k3(k0, k1, k2), pAA_k4(k0, k1, k2), pAA_k5(k0, k1, k2), pAA_k6(k0, k1, k2), pAA_k7(k0, k1, k2), pAA_k8(k0, k1, k2)) if pAA_g(pAA_k0(k0, k1, k2), pAA_k1(k0, k1, k2), pAA_k2(k0, k1, k2), pAA_k3(k0, k1, k2), pAA_k4(k0, k1, k2), pAA_k5(k0, k1, k2), pAA_k6(k0, k1, k2), pAA_k7(k0, k1, k2), pAA_k8(k0, k1, k2)) == 1 else 0
def pAA_l(l: Nat, a: Nat, k: Nat, b: Nat, L: Nat, A: Nat, K: Nat, B: Nat, n: Nat, k0: Nat, k1: Nat, k2: Nat) -> Real:
    return pAA_t(k0, k1, k2) if pAA_k0(k0, k1, k2) == l and pAA_k1(k0, k1, k2) == a and (pAA_k2(k0, k1, k2) == k) and (pAA_k3(k0, k1, k2) == b) and (pAA_k4(k0, k1, k2) == L) and (pAA_k5(k0, k1, k2) == A) and (pAA_k6(k0, k1, k2) == K) and (pAA_k7(k0, k1, k2) == B) and (pAA_k8(k0, k1, k2) == n) and (pAA_g(l, a, k, b, L, A, K, B, n) == 1) else pAA_d(l, a, k, b, L, A, K, B, n)
def pAA(l: Nat, a: Nat, k: Nat, b: Nat, L: Nat, A: Nat, K: Nat, B: Nat, n: Nat) -> Real:
    return pAA_l(l, a, k, b, L, A, K, B, n, pQi(a, A), pQi(b, B), n)
def pHalf_d(l: Nat, r: Nat, L: Nat, R: Nat, M: Nat, n: Nat, g: Nat, h: Nat) -> Real:
    return sum((aR(r, e) * sum((aR(R, f) * pRad(l + L, M, n, hLo(l) + e, hLo(L) + f, g, h) for f in range(hLen(L)))) for e in range(hLen(l))))
def pHalf_k0(k0: Nat, k1: Nat, k2: Nat, k3: Nat, k4: Nat) -> Nat:
    return pRd(triI(pNr, k0, k1), 0)
def pHalf_k1(k0: Nat, k1: Nat, k2: Nat, k3: Nat, k4: Nat) -> Nat:
    return pRd(triI(pNr, k0, k1), 1)
def pHalf_k2(k0: Nat, k1: Nat, k2: Nat, k3: Nat, k4: Nat) -> Nat:
    return pRd(triJ(pNr, k0, k1), 0)
def pHalf_k3(k0: Nat, k1: Nat, k2: Nat, k3: Nat, k4: Nat) -> Nat:
    return pRd(triJ(pNr, k0, k1), 1)
def pHalf_k4(k0: Nat, k1: Nat, k2: Nat, k3: Nat, k4: Nat) -> Nat:
    return 2 * k2 + (pRd(triI(pNr, k0, k1), 0) + pRd(triJ(pNr, k0, k1), 0)) % 2
def pHalf_k5(k0: Nat, k1: Nat, k2: Nat, k3: Nat, k4: Nat) -> Nat:
    return k3
def pHalf_k6(k0: Nat, k1: Nat, k2: Nat, k3: Nat, k4: Nat) -> Nat:
    return pEd(k4, 0)
def pHalf_k7(k0: Nat, k1: Nat, k2: Nat, k3: Nat, k4: Nat) -> Nat:
    return pEd(k4, 1)
def pHalf_g(l: Nat, r: Nat, L: Nat, R: Nat, M: Nat, n: Nat, g: Nat, h: Nat) -> Nat:
    return 1 if 0 < h and M < 21 and (2 * n <= M) and (M < 13 or (1 < h and g < 16)) and (M < 15 or 2 < h) else 0
@table((pNr + 1) // 2, pNr + 1, 11, 11, 171)
def pHalf_t(k0: Nat, k1: Nat, k2: Nat, k3: Nat, k4: Nat) -> Real:
    return pHalf_d(pHalf_k0(k0, k1, k2, k3, k4), pHalf_k1(k0, k1, k2, k3, k4), pHalf_k2(k0, k1, k2, k3, k4), pHalf_k3(k0, k1, k2, k3, k4), pHalf_k4(k0, k1, k2, k3, k4), pHalf_k5(k0, k1, k2, k3, k4), pHalf_k6(k0, k1, k2, k3, k4), pHalf_k7(k0, k1, k2, k3, k4)) if pHalf_g(pHalf_k0(k0, k1, k2, k3, k4), pHalf_k1(k0, k1, k2, k3, k4), pHalf_k2(k0, k1, k2, k3, k4), pHalf_k3(k0, k1, k2, k3, k4), pHalf_k4(k0, k1, k2, k3, k4), pHalf_k5(k0, k1, k2, k3, k4), pHalf_k6(k0, k1, k2, k3, k4), pHalf_k7(k0, k1, k2, k3, k4)) == 1 else 0
def pHalf_l(l: Nat, r: Nat, L: Nat, R: Nat, M: Nat, n: Nat, g: Nat, h: Nat, k0: Nat, k1: Nat, k2: Nat, k3: Nat, k4: Nat) -> Real:
    return pHalf_t(k0, k1, k2, k3, k4) if pHalf_k0(k0, k1, k2, k3, k4) == l and pHalf_k1(k0, k1, k2, k3, k4) == r and (pHalf_k2(k0, k1, k2, k3, k4) == L) and (pHalf_k3(k0, k1, k2, k3, k4) == R) and (pHalf_k4(k0, k1, k2, k3, k4) == M) and (pHalf_k5(k0, k1, k2, k3, k4) == n) and (pHalf_k6(k0, k1, k2, k3, k4) == g) and (pHalf_k7(k0, k1, k2, k3, k4) == h) and (pHalf_g(l, r, L, R, M, n, g, h) == 1) else pHalf_d(l, r, L, R, M, n, g, h)
def pHalf(l: Nat, r: Nat, L: Nat, R: Nat, M: Nat, n: Nat, g: Nat, h: Nat) -> Real:
    return pHalf_l(l, r, L, R, M, n, g, h, triA(pNr, pRi(l, r)), triB(pNr, pRi(l, r), pRi(L, R)), M // 2, n, pEi(g, h))
def pRR_d(l: Nat, r: Nat, L: Nat, R: Nat, k: Nat, s: Nat, K: Nat, S: Nat, n: Nat) -> Real:
    return sum((aR(s, g) * sum((aR(S, h) * pHalf(l, r, L, R, k + K, n, max(hLo(k) + g, hLo(K) + h), min(hLo(k) + g, hLo(K) + h)) for h in range(hLen(K)))) for g in range(hLen(k))))
def pRR_k0(k0: Nat, k1: Nat, k2: Nat, k3: Nat, k4: Nat) -> Nat:
    return pRd(triI(pNr, k0, k1), 0)
def pRR_k1(k0: Nat, k1: Nat, k2: Nat, k3: Nat, k4: Nat) -> Nat:
    return pRd(triI(pNr, k0, k1), 1)
def pRR_k2(k0: Nat, k1: Nat, k2: Nat, k3: Nat, k4: Nat) -> Nat:
    return pRd(triJ(pNr, k0, k1), 0)
def pRR_k3(k0: Nat, k1: Nat, k2: Nat, k3: Nat, k4: Nat) -> Nat:
    return pRd(triJ(pNr, k0, k1), 1)
def pRR_k4(k0: Nat, k1: Nat, k2: Nat, k3: Nat, k4: Nat) -> Nat:
    return pRd(triI(pNr, k2, k3), 0)
def pRR_k5(k0: Nat, k1: Nat, k2: Nat, k3: Nat, k4: Nat) -> Nat:
    return pRd(triI(pNr, k2, k3), 1)
def pRR_k6(k0: Nat, k1: Nat, k2: Nat, k3: Nat, k4: Nat) -> Nat:
    return pRd(triJ(pNr, k2, k3), 0)
def pRR_k7(k0: Nat, k1: Nat, k2: Nat, k3: Nat, k4: Nat) -> Nat:
    return pRd(triJ(pNr, k2, k3), 1)
def pRR_k8(k0: Nat, k1: Nat, k2: Nat, k3: Nat, k4: Nat) -> Nat:
    return k4
def pRR_g(l: Nat, r: Nat, L: Nat, R: Nat, k: Nat, s: Nat, K: Nat, S: Nat, n: Nat) -> Nat:
    return 1 if n < pNj(l + L, k + K) else 0
@table((pNr + 1) // 2, pNr + 1, (pNr + 1) // 2, pNr + 1, 11)
def pRR_t(k0: Nat, k1: Nat, k2: Nat, k3: Nat, k4: Nat) -> Real:
    return pRR_d(pRR_k0(k0, k1, k2, k3, k4), pRR_k1(k0, k1, k2, k3, k4), pRR_k2(k0, k1, k2, k3, k4), pRR_k3(k0, k1, k2, k3, k4), pRR_k4(k0, k1, k2, k3, k4), pRR_k5(k0, k1, k2, k3, k4), pRR_k6(k0, k1, k2, k3, k4), pRR_k7(k0, k1, k2, k3, k4), pRR_k8(k0, k1, k2, k3, k4)) if pRR_g(pRR_k0(k0, k1, k2, k3, k4), pRR_k1(k0, k1, k2, k3, k4), pRR_k2(k0, k1, k2, k3, k4), pRR_k3(k0, k1, k2, k3, k4), pRR_k4(k0, k1, k2, k3, k4), pRR_k5(k0, k1, k2, k3, k4), pRR_k6(k0, k1, k2, k3, k4), pRR_k7(k0, k1, k2, k3, k4), pRR_k8(k0, k1, k2, k3, k4)) == 1 else 0
def pRR_l(l: Nat, r: Nat, L: Nat, R: Nat, k: Nat, s: Nat, K: Nat, S: Nat, n: Nat, k0: Nat, k1: Nat, k2: Nat, k3: Nat, k4: Nat) -> Real:
    return pRR_t(k0, k1, k2, k3, k4) if pRR_k0(k0, k1, k2, k3, k4) == l and pRR_k1(k0, k1, k2, k3, k4) == r and (pRR_k2(k0, k1, k2, k3, k4) == L) and (pRR_k3(k0, k1, k2, k3, k4) == R) and (pRR_k4(k0, k1, k2, k3, k4) == k) and (pRR_k5(k0, k1, k2, k3, k4) == s) and (pRR_k6(k0, k1, k2, k3, k4) == K) and (pRR_k7(k0, k1, k2, k3, k4) == S) and (pRR_k8(k0, k1, k2, k3, k4) == n) and (pRR_g(l, r, L, R, k, s, K, S, n) == 1) else pRR_d(l, r, L, R, k, s, K, S, n)
def pRR(l: Nat, r: Nat, L: Nat, R: Nat, k: Nat, s: Nat, K: Nat, S: Nat, n: Nat) -> Real:
    return pRR_l(l, r, L, R, k, s, K, S, n, triA(pNr, pRi(l, r)), triB(pNr, pRi(l, r), pRi(L, R)), triA(pNr, pRi(k, s)), triB(pNr, pRi(k, s), pRi(K, S)), n)
def pE0(l: Nat, a: Nat, r: Nat, L: Nat, A: Nat, R: Nat, k: Nat, b: Nat, s: Nat, K: Nat, B: Nat, S: Nat) -> Real:
    return sum((pAA(l, 2 * a + 1, k, 2 * b + 1, L, 2 * A + 1, K, 2 * B + 1, n) * pRR(l, r, L, R, k, s, K, S, n) for n in range(pNj(l + L, k + K))))
def pE1(l: Nat, a: Nat, r: Nat, L: Nat, A: Nat, R: Nat, k: Nat, b: Nat, s: Nat, K: Nat, B: Nat, S: Nat) -> Real:
    return pE0(l, a, r, L, A, R, k, b, s, K, B, S) if pRi(K, S) <= pRi(k, s) else pE0(l, a, r, L, A, R, K, B, S, k, b, s)
def pE2(l: Nat, a: Nat, r: Nat, L: Nat, A: Nat, R: Nat, k: Nat, b: Nat, s: Nat, K: Nat, B: Nat, S: Nat) -> Real:
    return pE1(l, a, r, L, A, R, k, b, s, K, B, S) if pRi(L, R) <= pRi(l, r) else pE1(L, A, R, l, a, r, k, b, s, K, B, S)
def pR4_d(p: Nat, r: Nat, q: Nat, s: Nat) -> Real:
    return sum((aC(p, t) * sum((aC(r, u) * sum((aC(q, v) * sum((aC(s, w) * pE2(aL(p, t), aAn(p, t), aRa(p, t), aL(r, u), aAn(r, u), aRa(r, u), aL(q, v), aAn(q, v), aRa(q, v), aL(s, w), aAn(s, w), aRa(s, w)) for w in range(aNt(s)))) for v in range(aNt(q)))) for u in range(aNt(r)))) for t in range(aNt(p))))
def pR4_k0(k0: Nat, k1: Nat, k2: Nat, k3: Nat) -> Nat:
    return triI(aM, k0, k1)
def pR4_k1(k0: Nat, k1: Nat, k2: Nat, k3: Nat) -> Nat:
    return triJ(aM, k0, k1)
def pR4_k2(k0: Nat, k1: Nat, k2: Nat, k3: Nat) -> Nat:
    return triI(aM, k2, k3)
def pR4_k3(k0: Nat, k1: Nat, k2: Nat, k3: Nat) -> Nat:
    return triJ(aM, k2, k3)
def pR4_g(p: Nat, r: Nat, q: Nat, s: Nat) -> Nat:
    return 1 if 0 == 0 else 0
@table((aM + 1) // 2, aM + 1, (aM + 1) // 2, aM + 1)
def pR4_t(k0: Nat, k1: Nat, k2: Nat, k3: Nat) -> Real:
    return pR4_d(pR4_k0(k0, k1, k2, k3), pR4_k1(k0, k1, k2, k3), pR4_k2(k0, k1, k2, k3), pR4_k3(k0, k1, k2, k3)) if pR4_g(pR4_k0(k0, k1, k2, k3), pR4_k1(k0, k1, k2, k3), pR4_k2(k0, k1, k2, k3), pR4_k3(k0, k1, k2, k3)) == 1 else 0
def pR4_l(p: Nat, r: Nat, q: Nat, s: Nat, k0: Nat, k1: Nat, k2: Nat, k3: Nat) -> Real:
    return pR4_t(k0, k1, k2, k3) if pR4_k0(k0, k1, k2, k3) == p and pR4_k1(k0, k1, k2, k3) == r and (pR4_k2(k0, k1, k2, k3) == q) and (pR4_k3(k0, k1, k2, k3) == s) and (pR4_g(p, r, q, s) == 1) else pR4_d(p, r, q, s)
def pR4(p: Nat, r: Nat, q: Nat, s: Nat) -> Real:
    return pR4_l(p, r, q, s, triA(aM, p), triB(aM, p, r), triA(aM, q), triB(aM, q, s))
def pR(p: Nat, q: Nat, r: Nat, s: Nat) -> Real:
    return pR4(max(p, r), min(p, r), max(q, s), min(q, s))
def pC(g: Nat, l: Nat, k: Nat, m: Nat, n: Nat) -> Real:
    return 0 if pPr(g, l, k) == 0 else pCd(g, l, k, m, n)
@table(pSz(7), 11, 11, 21, 21)
def pCz(g: Nat, l: Nat, k: Nat, m: Nat, n: Nat) -> Nat:
    return 0 if pC(g, l, k, m, n) == 0 else 1
def pX0(u: Nat, l: Nat, k: Nat, e: Nat, f: Nat) -> Real:
    return sum((pX(u, l, k, i, j) * (pB1(l, i, e) * pB2(k, j, f)) for i in range(hLen(l)) for j in range(hLen(k))))
def pXp_d(u: Nat, l: Nat, k: Nat, e: Nat, f: Nat) -> Real:
    return pX0(u, l, k, e, f) + pSu(u) * pX0(u, k, l, f, e)
def pXp_k0(k0: Nat, k1: Nat, k2: Nat) -> Nat:
    return pUd(k0, 0)
def pXp_k1(k0: Nat, k1: Nat, k2: Nat) -> Nat:
    return pUd(k0, 1)
def pXp_k2(k0: Nat, k1: Nat, k2: Nat) -> Nat:
    return pUd(k0, 2)
def pXp_k3(k0: Nat, k1: Nat, k2: Nat) -> Nat:
    return k1
def pXp_k4(k0: Nat, k1: Nat, k2: Nat) -> Nat:
    return k2
def pXp_g(u: Nat, l: Nat, k: Nat, e: Nat, f: Nat) -> Nat:
    return 1 if e < hLen(l) and f < hLen(k) else 0
@table(pNu, 17, 17)
def pXp_t(k0: Nat, k1: Nat, k2: Nat) -> Real:
    return pXp_d(pXp_k0(k0, k1, k2), pXp_k1(k0, k1, k2), pXp_k2(k0, k1, k2), pXp_k3(k0, k1, k2), pXp_k4(k0, k1, k2)) if pXp_g(pXp_k0(k0, k1, k2), pXp_k1(k0, k1, k2), pXp_k2(k0, k1, k2), pXp_k3(k0, k1, k2), pXp_k4(k0, k1, k2)) == 1 else 0
def pXp_l(u: Nat, l: Nat, k: Nat, e: Nat, f: Nat, k0: Nat, k1: Nat, k2: Nat) -> Real:
    return pXp_t(k0, k1, k2) if pXp_k0(k0, k1, k2) == u and pXp_k1(k0, k1, k2) == l and (pXp_k2(k0, k1, k2) == k) and (pXp_k3(k0, k1, k2) == e) and (pXp_k4(k0, k1, k2) == f) and (pXp_g(u, l, k, e, f) == 1) else pXp_d(u, l, k, e, f)
def pXp(u: Nat, l: Nat, k: Nat, e: Nat, f: Nat) -> Real:
    return pXp_l(u, l, k, e, f, pUi(u, l, k), e, f)
def pSig_d(u: Nat, L: Nat, K: Nat, l: Nat, k: Nat, n: Nat, e: Nat, g: Nat) -> Real:
    return sum((pXp(u, L, K, f, h) * pRad(l + L, k + K, n, hLo(l) + e, hLo(L) + f, hLo(k) + g, hLo(K) + h) for f in range(hLen(L)) for h in range(hLen(K))))
def pSig_k0(k0: Nat, k1: Nat, k2: Nat) -> Nat:
    return pUd(pSd(k0, 0), 0)
def pSig_k1(k0: Nat, k1: Nat, k2: Nat) -> Nat:
    return pUd(pSd(k0, 0), 1)
def pSig_k2(k0: Nat, k1: Nat, k2: Nat) -> Nat:
    return pUd(pSd(k0, 0), 2)
def pSig_k3(k0: Nat, k1: Nat, k2: Nat) -> Nat:
    return pSd(k0, 1)
def pSig_k4(k0: Nat, k1: Nat, k2: Nat) -> Nat:
    return pSd(k0, 2)
def pSig_k5(k0: Nat, k1: Nat, k2: Nat) -> Nat:
    return pSd(k0, 3)
def pSig_k6(k0: Nat, k1: Nat, k2: Nat) -> Nat:
    return k1
def pSig_k7(k0: Nat, k1: Nat, k2: Nat) -> Nat:
    return k2
def pSig_g(u: Nat, L: Nat, K: Nat, l: Nat, k: Nat, n: Nat, e: Nat, g: Nat) -> Nat:
    return 1 if e < hLen(l) and g < hLen(k) else 0
@table(pSz(8), 17, 17)
def pSig_t(k0: Nat, k1: Nat, k2: Nat) -> Real:
    return pSig_d(pSig_k0(k0, k1, k2), pSig_k1(k0, k1, k2), pSig_k2(k0, k1, k2), pSig_k3(k0, k1, k2), pSig_k4(k0, k1, k2), pSig_k5(k0, k1, k2), pSig_k6(k0, k1, k2), pSig_k7(k0, k1, k2)) if pSig_g(pSig_k0(k0, k1, k2), pSig_k1(k0, k1, k2), pSig_k2(k0, k1, k2), pSig_k3(k0, k1, k2), pSig_k4(k0, k1, k2), pSig_k5(k0, k1, k2), pSig_k6(k0, k1, k2), pSig_k7(k0, k1, k2)) == 1 else 0
def pSig_l(u: Nat, L: Nat, K: Nat, l: Nat, k: Nat, n: Nat, e: Nat, g: Nat, k0: Nat, k1: Nat, k2: Nat) -> Real:
    return pSig_t(k0, k1, k2) if pSig_k0(k0, k1, k2) == u and pSig_k1(k0, k1, k2) == L and (pSig_k2(k0, k1, k2) == K) and (pSig_k3(k0, k1, k2) == l) and (pSig_k4(k0, k1, k2) == k) and (pSig_k5(k0, k1, k2) == n) and (pSig_k6(k0, k1, k2) == e) and (pSig_k7(k0, k1, k2) == g) and (pSig_g(u, L, K, l, k, n, e, g) == 1) else pSig_d(u, L, K, l, k, n, e, g)
def pSig(u: Nat, L: Nat, K: Nat, l: Nat, k: Nat, n: Nat, e: Nat, g: Nat) -> Real:
    return pSig_l(u, L, K, l, k, n, e, g, pSi(pUi(u, L, K), l, k) + n, e, g)
def pAg(g: Nat, L: Nat, K: Nat, l: Nat, a: Nat, k: Nat, b: Nat, n: Nat) -> Real:
    return sum((0 if pCz(g, L, K, x, y) == 0 else pC(g, L, K, x, y) * pAng(l, a, k, b, L, 2 * x, K, 2 * y, n) for x in range(2 * L + 1) for y in range(2 * K + 1)))
def pAgA_d(g: Nat, L: Nat, K: Nat, l: Nat, a: Nat, k: Nat, b: Nat, n: Nat) -> Real:
    return pAg(g, L, K, l, a, k, b, n)
def pAgA_k0(k0: Nat, k1: Nat, k2: Nat, k3: Nat) -> Nat:
    return pGd(k0, 0)
def pAgA_k1(k0: Nat, k1: Nat, k2: Nat, k3: Nat) -> Nat:
    return pGd(k0, 1)
def pAgA_k2(k0: Nat, k1: Nat, k2: Nat, k3: Nat) -> Nat:
    return pGd(k0, 2)
def pAgA_k3(k0: Nat, k1: Nat, k2: Nat, k3: Nat) -> Nat:
    return pAd(k1 + 121, 0)
def pAgA_k4(k0: Nat, k1: Nat, k2: Nat, k3: Nat) -> Nat:
    return pAd(k1 + 121, 1)
def pAgA_k5(k0: Nat, k1: Nat, k2: Nat, k3: Nat) -> Nat:
    return pAd(k2 + 121, 0)
def pAgA_k6(k0: Nat, k1: Nat, k2: Nat, k3: Nat) -> Nat:
    return pAd(k2 + 121, 1)
def pAgA_k7(k0: Nat, k1: Nat, k2: Nat, k3: Nat) -> Nat:
    return k3
def pAgA_g(g: Nat, L: Nat, K: Nat, l: Nat, a: Nat, k: Nat, b: Nat, n: Nat) -> Nat:
    return 1 if n < pNj(l + L, k + K) and k <= l else 0
@table(pNg, pNa, pNa, 11)
def pAgA_t(k0: Nat, k1: Nat, k2: Nat, k3: Nat) -> Real:
    return pAgA_d(pAgA_k0(k0, k1, k2, k3), pAgA_k1(k0, k1, k2, k3), pAgA_k2(k0, k1, k2, k3), pAgA_k3(k0, k1, k2, k3), pAgA_k4(k0, k1, k2, k3), pAgA_k5(k0, k1, k2, k3), pAgA_k6(k0, k1, k2, k3), pAgA_k7(k0, k1, k2, k3)) if pAgA_g(pAgA_k0(k0, k1, k2, k3), pAgA_k1(k0, k1, k2, k3), pAgA_k2(k0, k1, k2, k3), pAgA_k3(k0, k1, k2, k3), pAgA_k4(k0, k1, k2, k3), pAgA_k5(k0, k1, k2, k3), pAgA_k6(k0, k1, k2, k3), pAgA_k7(k0, k1, k2, k3)) == 1 else 0
def pAgA_l(g: Nat, L: Nat, K: Nat, l: Nat, a: Nat, k: Nat, b: Nat, n: Nat, k0: Nat, k1: Nat, k2: Nat, k3: Nat) -> Real:
    return pAgA_t(k0, k1, k2, k3) if pAgA_k0(k0, k1, k2, k3) == g and pAgA_k1(k0, k1, k2, k3) == L and (pAgA_k2(k0, k1, k2, k3) == K) and (pAgA_k3(k0, k1, k2, k3) == l) and (pAgA_k4(k0, k1, k2, k3) == a) and (pAgA_k5(k0, k1, k2, k3) == k) and (pAgA_k6(k0, k1, k2, k3) == b) and (pAgA_k7(k0, k1, k2, k3) == n) and (pAgA_g(g, L, K, l, a, k, b, n) == 1) else pAgA_d(g, L, K, l, a, k, b, n)
def pAgA(g: Nat, L: Nat, K: Nat, l: Nat, a: Nat, k: Nat, b: Nat, n: Nat) -> Real:
    return pAgA_l(g, L, K, l, a, k, b, n, pGi(g, L, K), pAi(l, a) - 121, pAi(k, b) - 121, n)
def pZA_d(u: Nat, L: Nat, K: Nat, l: Nat, r: Nat, k: Nat, s: Nat, n: Nat) -> Real:
    return sum((aR(r, e) * sum((aR(s, g) * pSig(u, L, K, l, k, n, e, g) for g in range(hLen(k)))) for e in range(hLen(l))))
def pZA_k0(k0: Nat, k1: Nat, k2: Nat, k3: Nat) -> Nat:
    return pUd(k0, 0)
def pZA_k1(k0: Nat, k1: Nat, k2: Nat, k3: Nat) -> Nat:
    return pUd(k0, 1)
def pZA_k2(k0: Nat, k1: Nat, k2: Nat, k3: Nat) -> Nat:
    return pUd(k0, 2)
def pZA_k3(k0: Nat, k1: Nat, k2: Nat, k3: Nat) -> Nat:
    return pRd(k1, 0)
def pZA_k4(k0: Nat, k1: Nat, k2: Nat, k3: Nat) -> Nat:
    return pRd(k1, 1)
def pZA_k5(k0: Nat, k1: Nat, k2: Nat, k3: Nat) -> Nat:
    return pRd(k2, 0)
def pZA_k6(k0: Nat, k1: Nat, k2: Nat, k3: Nat) -> Nat:
    return pRd(k2, 1)
def pZA_k7(k0: Nat, k1: Nat, k2: Nat, k3: Nat) -> Nat:
    return k3
def pZA_g(u: Nat, L: Nat, K: Nat, l: Nat, r: Nat, k: Nat, s: Nat, n: Nat) -> Nat:
    return 1 if n < pNj(l + L, k + K) and k <= l else 0
@table(pNu, pNr, pNr, 11)
def pZA_t(k0: Nat, k1: Nat, k2: Nat, k3: Nat) -> Real:
    return pZA_d(pZA_k0(k0, k1, k2, k3), pZA_k1(k0, k1, k2, k3), pZA_k2(k0, k1, k2, k3), pZA_k3(k0, k1, k2, k3), pZA_k4(k0, k1, k2, k3), pZA_k5(k0, k1, k2, k3), pZA_k6(k0, k1, k2, k3), pZA_k7(k0, k1, k2, k3)) if pZA_g(pZA_k0(k0, k1, k2, k3), pZA_k1(k0, k1, k2, k3), pZA_k2(k0, k1, k2, k3), pZA_k3(k0, k1, k2, k3), pZA_k4(k0, k1, k2, k3), pZA_k5(k0, k1, k2, k3), pZA_k6(k0, k1, k2, k3), pZA_k7(k0, k1, k2, k3)) == 1 else 0
def pZA_l(u: Nat, L: Nat, K: Nat, l: Nat, r: Nat, k: Nat, s: Nat, n: Nat, k0: Nat, k1: Nat, k2: Nat, k3: Nat) -> Real:
    return pZA_t(k0, k1, k2, k3) if pZA_k0(k0, k1, k2, k3) == u and pZA_k1(k0, k1, k2, k3) == L and (pZA_k2(k0, k1, k2, k3) == K) and (pZA_k3(k0, k1, k2, k3) == l) and (pZA_k4(k0, k1, k2, k3) == r) and (pZA_k5(k0, k1, k2, k3) == k) and (pZA_k6(k0, k1, k2, k3) == s) and (pZA_k7(k0, k1, k2, k3) == n) and (pZA_g(u, L, K, l, r, k, s, n) == 1) else pZA_d(u, L, K, l, r, k, s, n)
def pZA(u: Nat, L: Nat, K: Nat, l: Nat, r: Nat, k: Nat, s: Nat, n: Nat) -> Real:
    return pZA_l(u, L, K, l, r, k, s, n, pUi(u, L, K), pRi(l, r), pRi(k, s), n)
def pC0(m: Nat, l: Nat, a: Nat, r: Nat, k: Nat, b: Nat, s: Nat) -> Real:
    return sum((0 if pPr(pMg(m), L, K) == 0 else sum((pAgA(pMg(m), L, K, l, 2 * a + 1, k, 2 * b + 1, n) * pZA(pMu(m), L, K, l, r, k, s, n) for n in range(pNj(l + L, k + K)))) for L in range(11) for K in range(11)))
def pSm(m: Nat) -> Real:
    return pSu(pMu(m)) * pSg(pMg(m))
def pC1(m: Nat, l: Nat, a: Nat, r: Nat, k: Nat, b: Nat, s: Nat) -> Real:
    return pC0(m, l, a, r, k, b, s) if k <= l else pSm(m) * pC0(m, k, b, s, l, a, r)
@table(pNm, aM, aM)
def pCx(m: Nat, p: Nat, q: Nat) -> Real:
    return sum((aC(p, t) * aC(q, v) * pC1(m, aL(p, t), aAn(p, t), aRa(p, t), aL(q, v), aAn(q, v), aRa(q, v)) for t in range(aNt(p)) for v in range(aNt(q))))
def pAgG_d(g: Nat, L: Nat, K: Nat, h: Nat, l: Nat, k: Nat, n: Nat) -> Real:
    return sum((0 if pCz(h, l, k, x, y) == 0 else pC(h, l, k, x, y) * pAg(g, L, K, l, 2 * x, k, 2 * y, n) for x in range(2 * l + 1) for y in range(2 * k + 1)))
def pAgG_k0(k0: Nat, k1: Nat, k2: Nat) -> Nat:
    return pGd(k0, 0)
def pAgG_k1(k0: Nat, k1: Nat, k2: Nat) -> Nat:
    return pGd(k0, 1)
def pAgG_k2(k0: Nat, k1: Nat, k2: Nat) -> Nat:
    return pGd(k0, 2)
def pAgG_k3(k0: Nat, k1: Nat, k2: Nat) -> Nat:
    return pGd(k1, 0)
def pAgG_k4(k0: Nat, k1: Nat, k2: Nat) -> Nat:
    return pGd(k1, 1)
def pAgG_k5(k0: Nat, k1: Nat, k2: Nat) -> Nat:
    return pGd(k1, 2)
def pAgG_k6(k0: Nat, k1: Nat, k2: Nat) -> Nat:
    return k2
def pAgG_g(g: Nat, L: Nat, K: Nat, h: Nat, l: Nat, k: Nat, n: Nat) -> Nat:
    return 1 if n < pNj(l + L, k + K) and k <= l else 0
@table(pNg, pNg, 11)
def pAgG_t(k0: Nat, k1: Nat, k2: Nat) -> Real:
    return pAgG_d(pAgG_k0(k0, k1, k2), pAgG_k1(k0, k1, k2), pAgG_k2(k0, k1, k2), pAgG_k3(k0, k1, k2), pAgG_k4(k0, k1, k2), pAgG_k5(k0, k1, k2), pAgG_k6(k0, k1, k2)) if pAgG_g(pAgG_k0(k0, k1, k2), pAgG_k1(k0, k1, k2), pAgG_k2(k0, k1, k2), pAgG_k3(k0, k1, k2), pAgG_k4(k0, k1, k2), pAgG_k5(k0, k1, k2), pAgG_k6(k0, k1, k2)) == 1 else 0
def pAgG_l(g: Nat, L: Nat, K: Nat, h: Nat, l: Nat, k: Nat, n: Nat, k0: Nat, k1: Nat, k2: Nat) -> Real:
    return pAgG_t(k0, k1, k2) if pAgG_k0(k0, k1, k2) == g and pAgG_k1(k0, k1, k2) == L and (pAgG_k2(k0, k1, k2) == K) and (pAgG_k3(k0, k1, k2) == h) and (pAgG_k4(k0, k1, k2) == l) and (pAgG_k5(k0, k1, k2) == k) and (pAgG_k6(k0, k1, k2) == n) and (pAgG_g(g, L, K, h, l, k, n) == 1) else pAgG_d(g, L, K, h, l, k, n)
def pAgG(g: Nat, L: Nat, K: Nat, h: Nat, l: Nat, k: Nat, n: Nat) -> Real:
    return pAgG_l(g, L, K, h, l, k, n, pGi(g, L, K), pGi(h, l, k), n)
def pZG_d(u: Nat, L: Nat, K: Nat, v: Nat, l: Nat, k: Nat, n: Nat) -> Real:
    return sum((pXp(v, l, k, e, g) * pSig(u, L, K, l, k, n, e, g) for e in range(hLen(l)) for g in range(hLen(k))))
def pZG_k0(k0: Nat, k1: Nat, k2: Nat) -> Nat:
    return pUd(k0, 0)
def pZG_k1(k0: Nat, k1: Nat, k2: Nat) -> Nat:
    return pUd(k0, 1)
def pZG_k2(k0: Nat, k1: Nat, k2: Nat) -> Nat:
    return pUd(k0, 2)
def pZG_k3(k0: Nat, k1: Nat, k2: Nat) -> Nat:
    return pUd(k1, 0)
def pZG_k4(k0: Nat, k1: Nat, k2: Nat) -> Nat:
    return pUd(k1, 1)
def pZG_k5(k0: Nat, k1: Nat, k2: Nat) -> Nat:
    return pUd(k1, 2)
def pZG_k6(k0: Nat, k1: Nat, k2: Nat) -> Nat:
    return k2
def pZG_g(u: Nat, L: Nat, K: Nat, v: Nat, l: Nat, k: Nat, n: Nat) -> Nat:
    return 1 if n < pNj(l + L, k + K) and k <= l else 0
@table(pNu, pNu, 11)
def pZG_t(k0: Nat, k1: Nat, k2: Nat) -> Real:
    return pZG_d(pZG_k0(k0, k1, k2), pZG_k1(k0, k1, k2), pZG_k2(k0, k1, k2), pZG_k3(k0, k1, k2), pZG_k4(k0, k1, k2), pZG_k5(k0, k1, k2), pZG_k6(k0, k1, k2)) if pZG_g(pZG_k0(k0, k1, k2), pZG_k1(k0, k1, k2), pZG_k2(k0, k1, k2), pZG_k3(k0, k1, k2), pZG_k4(k0, k1, k2), pZG_k5(k0, k1, k2), pZG_k6(k0, k1, k2)) == 1 else 0
def pZG_l(u: Nat, L: Nat, K: Nat, v: Nat, l: Nat, k: Nat, n: Nat, k0: Nat, k1: Nat, k2: Nat) -> Real:
    return pZG_t(k0, k1, k2) if pZG_k0(k0, k1, k2) == u and pZG_k1(k0, k1, k2) == L and (pZG_k2(k0, k1, k2) == K) and (pZG_k3(k0, k1, k2) == v) and (pZG_k4(k0, k1, k2) == l) and (pZG_k5(k0, k1, k2) == k) and (pZG_k6(k0, k1, k2) == n) and (pZG_g(u, L, K, v, l, k, n) == 1) else pZG_d(u, L, K, v, l, k, n)
def pZG(u: Nat, L: Nat, K: Nat, v: Nat, l: Nat, k: Nat, n: Nat) -> Real:
    return pZG_l(u, L, K, v, l, k, n, pUi(u, L, K), pUi(v, l, k), n)
def pG0(m: Nat, w: Nat, l: Nat, k: Nat) -> Real:
    return sum((0 if pPr(pMg(m), L, K) == 0 else sum((pAgG(pMg(m), L, K, pMg(w), l, k, n) * pZG(pMu(m), L, K, pMu(w), l, k, n) for n in range(pNj(l + L, k + K)))) for L in range(11) for K in range(11)))
@table(pNm, pNm)
def pGG(w: Nat, m: Nat) -> Real:
    return sum((0 if pPr(pMg(w), l, k) == 0 else pG0(m, w, l, k) if k <= l else pSm(w) * pSm(m) * pG0(m, w, k, l) for l in range(11) for k in range(11)))
assert all((pSu(pMu(m)) * pSu(pMu(m)) == 1 and pSg(pMg(m)) * pSg(pMg(m)) == 1 and all((pC(pMg(m), k, l, y, x) == pSg(pMg(m)) * pC(pMg(m), l, k, x, y) for l in range(11) for k in range(11) for x in range(2 * l + 1) for y in range(2 * k + 1))) for m in range(pNm)))

def lU(i: Nat, p: Nat) -> Real:
    ...
def lZd(m: Nat, i: Nat, j: Nat) -> Real:
    ...
def lOd(l: Nat, i: Nat, k: Nat, j: Nat) -> Real:
    ...
def bN(b: Nat) -> Nat:
    ...
def bP(b: Nat, i: Nat) -> Nat:
    ...
def bQ(b: Nat, i: Nat) -> Nat:
    ...
def bB(p: Nat, q: Nat) -> Nat:
    ...
def bI(p: Nat, q: Nat) -> Nat:
    ...
def bYo(b: Nat) -> Nat:
    ...
def bYd(z: Nat, k: Nat) -> Nat:
    ...
def bSh(b: Nat, i: Nat) -> Nat:
    ...
bMax = max(max(bN(0), bN(1)), max(bN(2), bN(3)))
bAll = sum((bN(b) for b in range(4)))
assert all((bP(b, i) < aM and bQ(b, i) < aM and (bB(bP(b, i), bQ(b, i)) == b) and (bI(bP(b, i), bQ(b, i)) == i) for b in range(4) for i in range(bN(b))))
assert all((bB(p, q) < 4 and bI(p, q) < bN(bB(p, q)) and (bP(bB(p, q), bI(p, q)) == p) and (bQ(bB(p, q), bI(p, q)) == q) for p in range(aM) for q in range(aM)))
def bS(b: Nat, i: Nat) -> Nat:
    return 0 if bQ(b, i) <= bP(b, i) else 1
def bSg(b: Nat, i: Nat) -> Real:
    return real(1) if bQ(b, i) <= bP(b, i) else -1
def bWt(b: Nat, i: Nat) -> Real:
    return real(1) / 4 if bP(b, i) == bQ(b, i) else real(1) / 2
def bKF(b: Nat, i: Nat, c: Nat, j: Nat) -> Real:
    return 2 * (pR(bP(b, i), bQ(b, i), bP(c, j), bQ(c, j)) + bSg(c, j) * pR(bP(b, i), bQ(b, i), bQ(c, j), bP(c, j))) if bS(b, i) == bS(c, j) else 0
def bStep(y: Real, z: Nat, w: Nat) -> Nat:
    return z + w if real(z + w) < y else z
def bRound(y: Real) -> Nat:
    return bStep(y, bStep(y, bStep(y, bStep(y, bStep(y, bStep(y, bStep(y, bStep(y, bStep(y, bStep(y, bStep(y, bStep(y, bStep(y, bStep(y, bStep(y, bStep(y, bStep(y, bStep(y, bStep(y, bStep(y, bStep(y, bStep(y, bStep(y, bStep(y, bStep(y, bStep(y, bStep(y, bStep(y, bStep(y, bStep(y, bStep(y, bStep(y, bStep(y, bStep(y, bStep(y, bStep(y, bStep(y, bStep(y, bStep(y, bStep(y, bStep(y, bStep(y, 2251799813685248 - 2199023255552, 2199023255552), 1099511627776), 549755813888), 274877906944), 137438953472), 68719476736), 34359738368), 17179869184), 8589934592), 4294967296), 2147483648), 1073741824), 536870912), 268435456), 134217728), 67108864), 33554432), 16777216), 8388608), 4194304), 2097152), 1048576), 524288), 262144), 131072), 65536), 32768), 16384), 8192), 4096), 2048), 1024), 512), 256), 128), 64), 32), 16), 8), 4), 2), 1)
@table(4, bMax, bMax)
def bR0(b: Nat, i: Nat, j: Nat) -> Nat:
    return bRound(bKF(b, i, b, j) * 4294967296 + (2251799813685248 + (bAll if i == j else 0)) + 0.5) if j <= i and i < bN(b) else 0
@table(4, bMax, bMax)
def bRn(b: Nat, i: Nat, j: Nat) -> Nat:
    return bR0(b, max(i, j), min(i, j))
def bUnzip(o: Nat, z: Nat, s: Nat) -> Nat:
    return o + z // 2 * s if z % 2 == 0 else o - (z + 1) // 2 * s
def bYz(k: Nat) -> Nat:
    return bYd(0, k) + 256 * bYd(1, k) + 65536 * bYd(2, k)
@table(4, bMax, bMax)
def bYn(b: Nat, i: Nat, j: Nat) -> Nat:
    return bUnzip(1048576, bYz(bYo(b) + i * bN(b) + j), bSh(b, i)) if max(i, j) < bN(b) else 0
@table(4, bMax, bMax + 1)
def bPos(b: Nat, i: Nat, k: Nat) -> Nat:
    return 0 if k == 0 else bPos(b, i, k - 1) + (0 if bN(b) <= i or bYn(b, i, k - 1) == 1048576 else 1)
def bNz(b: Nat, i: Nat) -> Nat:
    return bPos(b, i, bN(b))
def bFind(b: Nat, i: Nat, t: Nat, z: Nat, w: Nat) -> Nat:
    return z + w if z + w < bN(b) and bPos(b, i, z + w) <= t else z
@table(4, bMax, bMax)
def bIx(b: Nat, i: Nat, t: Nat) -> Nat:
    return bFind(b, i, t, bFind(b, i, t, bFind(b, i, t, bFind(b, i, t, bFind(b, i, t, bFind(b, i, t, bFind(b, i, t, bFind(b, i, t, bFind(b, i, t, bFind(b, i, t, bFind(b, i, t, bFind(b, i, t, 0, 2048), 1024), 512), 256), 128), 64), 32), 16), 8), 4), 2), 1) if t < bNz(b, i) else 0
@table(4, bMax, bMax)
def bYv(b: Nat, i: Nat, t: Nat) -> Nat:
    return bYn(b, i, bIx(b, i, t))
@table(4, bMax)
def bYs(b: Nat, i: Nat) -> Nat:
    return sum((bYv(b, i, k) for k in range(bNz(b, i))))
@table(4, bMax, bMax)
def bRs(b: Nat, j: Nat, i: Nat) -> Nat:
    return sum((bRn(b, j, bIx(b, i, k)) for k in range(bNz(b, i))))
def bDot(n: Nat, hi: Nat, lo: Nat, x: Nat, y: Nat) -> Real:
    return 67108864 * real(hi) + real(lo) - 1048576 * real(x) - 2251799813685248 * (real(y) - 1048576 * real(n))
@table(4, bMax, bMax, 2)
def bRY(b: Nat, j: Nat, i: Nat, z: Nat) -> Nat:
    return (sum((bYv(b, i, k) * (bRn(b, j, bIx(b, i, k)) // 67108864) for k in range(bNz(b, i)))) if z == 0 else sum((bYv(b, i, k) * (bRn(b, j, bIx(b, i, k)) % 67108864) for k in range(bNz(b, i))))) if max(i, j) < bN(b) else 0
@table(4, bMax, bMax)
def bXn(b: Nat, i: Nat, j: Nat) -> Nat:
    return (bRY(b, j, i, 0) % 67108864 * 67108864 + bRY(b, j, i, 1) + (4294967296 - bRs(b, j, i) % 4294967296) * 1048576 + (bYs(b, i) + 1) % 2 * 2251799813685248) % 4503599627370496
assert all((real(bXn(b, i, j)) - 2251799813685248 == bDot(bNz(b, i), bRY(b, j, i, 0), bRY(b, j, i, 1), bRs(b, j, i), bYs(b, i)) for b in range(4) for i in range(bN(b)) for j in range(bN(b))))
def bXs(b: Nat, i: Nat, j: Nat) -> Nat:
    return sum((bXn(b, j, bIx(b, i, k)) for k in range(bNz(b, i))))
def bYRY(b: Nat, i: Nat, j: Nat) -> Real:
    return bDot(bNz(b, i), sum((bYv(b, i, k) * (bXn(b, j, bIx(b, i, k)) // 67108864) for k in range(bNz(b, i)))), sum((bYv(b, i, k) * (bXn(b, j, bIx(b, i, k)) % 67108864) for k in range(bNz(b, i)))), bXs(b, i, j), bYs(b, i)) / 1152921504606846976
def bY(b: Nat, i: Nat, j: Nat) -> Real:
    return (real(bYn(b, i, j)) - 1048576) / 16384
def bRh(b: Nat, i: Nat, j: Nat) -> Real:
    return (real(bRn(b, i, j)) - 2251799813685248) / 4294967296
assert all((abs(bKF(b, i, c, j) - (bRh(b, i, j) - (bAll * (real(1) / 4294967296) if i == j else 0) if b == c else 0)) <= real(1) / 4294967296 for b in range(4) for i in range(bN(b)) for c in range(4) for j in range(bN(c))))
def lZ(m: Nat, P: Nat) -> Real:
    return lZd(m, P // 6, P % 6)
assert all((lZd(m, j, i) == pSm(m) * lZd(m, i, j) for m in range(pNm) for i in range(6) for j in range(6)))
assert psd(6, lambda i, j: hDl(i, j) - sum((lU(i, p) * lU(j, q) * oEE(p, q) for p in range(aM) for q in range(aM))))
@table(11, 17, 11, 17)
def lOm(l: Nat, i: Nat, k: Nat, j: Nat) -> Real:
    return exp(lOd(l, i, k, j))
@table(pNm, pNm, 11, 11)
def lAC(m: Nat, w: Nat, l: Nat, k: Nat) -> Real:
    return sum((pC(pMg(m), l, k, x, y) * pC(pMg(w), l, k, x, y) for x in range(2 * l + 1) for y in range(2 * k + 1)))
@table(2, 11, 17, pNm, pNm)
def lGw(z: Nat, l: Nat, i: Nat, m: Nat, w: Nat) -> Real:
    return sum((lAC(m, w, l, k) * sum((pX(pMu(m), l, k, i, j) * pX(pMu(w), l, k, i, j) / lOm(l, i, k, j) ** z for j in range(hLen(k)))) for k in range(11)))
@table(11, 17, 36, 36)
def lG3(l: Nat, i: Nat, P: Nat, Q: Nat) -> Real:
    return sum((lZ(m, P) * sum((lGw(1, l, i, m, w) * lZ(w, Q) for w in range(pNm))) for m in range(pNm)))
@table(11, 17)
def lCA(l: Nat, i: Nat) -> Real:
    return sum((2 * abs(lG3(l, i, P, Q)) + abs(lG3(l, i, P, Q) - lG3(l, i, P, Q % 6 * 6 + Q // 6)) for P in range(6 * 6) for Q in range(6 * 6)))
@table(11, 17)
def lBe(k: Nat, j: Nat) -> Real:
    return sum((lCA(l, i) * lOm(l, i, k, j) for l in range(11) for i in range(hLen(l))))
assert all((psd(hLen(l), lambda i, j: hDl(i, j) - sum((pB2(l, i, e) * pB2(l, j, f) * kRad(l, 0, hEx(hLo(l) + e) + hEx(hLo(l) + f)) for e in range(hLen(l)) for f in range(hLen(l))))) for l in range(11)))
assert all((psd(hLen(l), lambda e, f: sum((kB(l, i, e) * kB(l, i, f) - pB1(l, i, e) * pB1(l, i, f) - lBe(l, i) * (pB2(l, i, e) * pB2(l, i, f)) for i in range(hLen(l))))) for l in range(11)))
@table(pNm, pNm)
def lRG(m: Nat, w: Nat) -> Real:
    return pGG(m, w) + 2 * sum((lGw(0, l, i, m, w) for l in range(11) for i in range(hLen(l))))
@table(4, bMax, 36)
def lF(b: Nat, i: Nat, P: Nat) -> Real:
    return bWt(b, i) * (lU(P // 6, bP(b, i)) * lU(P % 6, bQ(b, i)) + bSg(b, i) * (lU(P // 6, bQ(b, i)) * lU(P % 6, bP(b, i))))
@table(4, bMax, pNm)
def lZF(b: Nat, i: Nat, m: Nat) -> Real:
    return sum((lZ(m, P) * lF(b, i, P) for P in range(36)))
@table(4, pNm, bMax)
def lCF(b: Nat, m: Nat, i: Nat) -> Real:
    return pCx(m, bP(b, i), bQ(b, i)) + bSg(b, i) * pCx(m, bQ(b, i), bP(b, i))
def lXi_d(b: Nat, i: Nat, m: Nat) -> Real:
    return 2 * sum((0 if bYn(b, i, j) == 1048576 else bY(b, i, j) * lCF(b, m, j) for j in range(bN(b)))) + sum((lRG(w, m) * lZF(b, i, w) for w in range(pNm)))
def lXi_k0(k0: Nat, k1: Nat, k2: Nat) -> Nat:
    return k0
def lXi_k1(k0: Nat, k1: Nat, k2: Nat) -> Nat:
    return k2
def lXi_k2(k0: Nat, k1: Nat, k2: Nat) -> Nat:
    return k1
def lXi_g(b: Nat, i: Nat, m: Nat) -> Nat:
    return 1 if i < bN(b) else 0
@table(4, pNm, bMax)
def lXi_t(k0: Nat, k1: Nat, k2: Nat) -> Real:
    return lXi_d(lXi_k0(k0, k1, k2), lXi_k1(k0, k1, k2), lXi_k2(k0, k1, k2)) if lXi_g(lXi_k0(k0, k1, k2), lXi_k1(k0, k1, k2), lXi_k2(k0, k1, k2)) == 1 else 0
def lXi_l(b: Nat, i: Nat, m: Nat, k0: Nat, k1: Nat, k2: Nat) -> Real:
    return lXi_t(k0, k1, k2) if lXi_k0(k0, k1, k2) == b and lXi_k1(k0, k1, k2) == i and (lXi_k2(k0, k1, k2) == m) and (lXi_g(b, i, m) == 1) else lXi_d(b, i, m)
def lXi(b: Nat, i: Nat, m: Nat) -> Real:
    return lXi_l(b, i, m, b, m, i)
def lLow(b: Nat, i: Nat, c: Nat, j: Nat) -> Real:
    return sum((lXi(b, i, m) * lZF(c, j, m) for m in range(pNm)))
def bYYt_d(b: Nat, i: Nat, j: Nat) -> Real:
    return bYRY(b, j, i)
def bYYt_k0(k0: Nat, k1: Nat, k2: Nat) -> Nat:
    return k0
def bYYt_k1(k0: Nat, k1: Nat, k2: Nat) -> Nat:
    return triI(bMax, k1, k2)
def bYYt_k2(k0: Nat, k1: Nat, k2: Nat) -> Nat:
    return triJ(bMax, k1, k2)
def bYYt_g(b: Nat, i: Nat, j: Nat) -> Nat:
    return 1 if i < bN(b) else 0
@table(4, (bMax + 1) // 2, bMax + 1)
def bYYt_t(k0: Nat, k1: Nat, k2: Nat) -> Real:
    return bYYt_d(bYYt_k0(k0, k1, k2), bYYt_k1(k0, k1, k2), bYYt_k2(k0, k1, k2)) if bYYt_g(bYYt_k0(k0, k1, k2), bYYt_k1(k0, k1, k2), bYYt_k2(k0, k1, k2)) == 1 else 0
def bYYt_l(b: Nat, i: Nat, j: Nat, k0: Nat, k1: Nat, k2: Nat) -> Real:
    return bYYt_t(k0, k1, k2) if bYYt_k0(k0, k1, k2) == b and bYYt_k1(k0, k1, k2) == i and (bYYt_k2(k0, k1, k2) == j) and (bYYt_g(b, i, j) == 1) else bYYt_d(b, i, j)
def bYYt(b: Nat, i: Nat, j: Nat) -> Real:
    return bYYt_l(b, i, j, b, triA(bMax, i), triB(bMax, i, j))
def bW_d(b: Nat, i: Nat, c: Nat, j: Nat) -> Real:
    return (2 * bY(b, i, j) - bYYt(b, max(i, j), min(i, j)) if b == c else 0) - lLow(b, i, c, j)
def bW_k0(k0: Nat, k1: Nat, k2: Nat) -> Nat:
    return k0
def bW_k1(k0: Nat, k1: Nat, k2: Nat) -> Nat:
    return k1
def bW_k2(k0: Nat, k1: Nat, k2: Nat) -> Nat:
    return k0
def bW_k3(k0: Nat, k1: Nat, k2: Nat) -> Nat:
    return k2
def bW_g(b: Nat, i: Nat, c: Nat, j: Nat) -> Nat:
    return 1 if i < bN(b) and j < bN(b) else 0
@table(4, bMax, bMax)
def bW_t(k0: Nat, k1: Nat, k2: Nat) -> Real:
    return bW_d(bW_k0(k0, k1, k2), bW_k1(k0, k1, k2), bW_k2(k0, k1, k2), bW_k3(k0, k1, k2)) if bW_g(bW_k0(k0, k1, k2), bW_k1(k0, k1, k2), bW_k2(k0, k1, k2), bW_k3(k0, k1, k2)) == 1 else 0
def bW_l(b: Nat, i: Nat, c: Nat, j: Nat, k0: Nat, k1: Nat, k2: Nat) -> Real:
    return bW_t(k0, k1, k2) if bW_k0(k0, k1, k2) == b and bW_k1(k0, k1, k2) == i and (bW_k2(k0, k1, k2) == c) and (bW_k3(k0, k1, k2) == j) and (bW_g(b, i, c, j) == 1) else bW_d(b, i, c, j)
def bW(b: Nat, i: Nat, c: Nat, j: Nat) -> Real:
    return bW_l(b, i, c, j, b, i, j)
assert all((b == c or bS(b, i) != bS(c, j) or abs(bW(b, i, c, j)) <= 3e-11 for b in range(4) for i in range(bN(b)) for c in range(4) for j in range(bN(c))))
assert all((all((bIx(b, i, t) < bN(b) and bPos(b, i, bIx(b, i, t)) == t for t in range(bNz(b, i)))) and all((bYn(b, i, k) == 1048576 or (bPos(b, i, k) < bNz(b, i) and bIx(b, i, bPos(b, i, k)) == k) for k in range(bN(b)))) for b in range(4) for i in range(bN(b))))

def sPc(x: Nat) -> Real:
    ...
def sPu(x: Nat, i: Nat) -> Real:
    ...
def sPw(x: Nat, P: Nat) -> Real:
    ...
def sRm(x: Nat, p: Nat, q: Nat) -> Real:
    ...
def sLev(x: Nat) -> Real:
    ...
def sNn(x: Nat) -> Nat:
    ...
def sCl(p: Nat, q: Nat) -> Nat:
    ...
def sPs(p: Nat, q: Nat) -> Nat:
    ...
def sRows(c: Nat) -> Nat:
    ...
def sRk(x: Nat, t: Nat, y: Nat) -> Nat:
    ...
def sOf(x: Nat, t: Nat, y: Nat, i: Nat) -> Nat:
    ...
def sRi(c: Nat, i: Nat, z: Nat) -> Nat:
    ...
def sMul(x: Nat, t: Nat, c: Nat, i: Nat, z: Nat) -> Nat:
    ...
def sSgn(c: Nat, i: Nat, z: Nat) -> Nat:
    ...
def sDat(z: Nat, k: Nat) -> Nat:
    ...
def sLd(x: Nat, t: Nat, p: Nat, q: Nat) -> Nat:
    ...
def sRank(x: Nat, t: Nat, c: Nat) -> Nat:
    return sRk(x, t, 2) + sRk(x, t, c)
def sZz(k: Nat) -> Nat:
    return sDat(0, k) + 256 * sDat(1, k) + 65536 * sDat(2, k)
def sL1(x: Nat, t: Nat, c: Nat, i: Nat, z: Nat, k: Nat) -> Nat:
    v = bUnzip(8388608, sZz(sOf(x, t, 2 if z == 0 else c, sRi(c, i, z)) + k), sMul(x, t, c, i, z))
    return v if sSgn(c, i, z) == 0 else 16777216 - v
@table(2, 3, 2, sRows(0), sRows(2))
def sL(x: Nat, t: Nat, c: Nat, i: Nat, k: Nat) -> Nat:
    return (sL1(x, t, c, i, 0, k) if k < sRk(x, t, 2) else sL1(x, t, c, i, 1, k - sRk(x, t, 2))) if i < sRows(c) and k < sRank(x, t, c) else 0
@table(2, 3, 2, sRows(0))
def sSum(x: Nat, t: Nat, c: Nat, i: Nat) -> Nat:
    return sum((sL(x, t, c, i, k) for k in range(sRank(x, t, c))))
sNr = sRows(0)
def sDot_d(x: Nat, t: Nat, c: Nat, i: Nat, j: Nat) -> Nat:
    return sum((sL(x, t, c, i, k) * sL(x, t, c, j, k) for k in range(sRank(x, t, c)))) + sRank(x, t, c) * 70368744177664
def sDot_k0(k0: Nat, k1: Nat, k2: Nat, k3: Nat, k4: Nat) -> Nat:
    return k0
def sDot_k1(k0: Nat, k1: Nat, k2: Nat, k3: Nat, k4: Nat) -> Nat:
    return k1
def sDot_k2(k0: Nat, k1: Nat, k2: Nat, k3: Nat, k4: Nat) -> Nat:
    return k2
def sDot_k3(k0: Nat, k1: Nat, k2: Nat, k3: Nat, k4: Nat) -> Nat:
    return triI(sNr, k3, k4)
def sDot_k4(k0: Nat, k1: Nat, k2: Nat, k3: Nat, k4: Nat) -> Nat:
    return triJ(sNr, k3, k4)
def sDot_g(x: Nat, t: Nat, c: Nat, i: Nat, j: Nat) -> Nat:
    return 1 if i < sRows(c) else 0
@table(2, 3, 2, (sNr + 1) // 2, sNr + 1)
def sDot_t(k0: Nat, k1: Nat, k2: Nat, k3: Nat, k4: Nat) -> Nat:
    return sDot_d(sDot_k0(k0, k1, k2, k3, k4), sDot_k1(k0, k1, k2, k3, k4), sDot_k2(k0, k1, k2, k3, k4), sDot_k3(k0, k1, k2, k3, k4), sDot_k4(k0, k1, k2, k3, k4)) if sDot_g(sDot_k0(k0, k1, k2, k3, k4), sDot_k1(k0, k1, k2, k3, k4), sDot_k2(k0, k1, k2, k3, k4), sDot_k3(k0, k1, k2, k3, k4), sDot_k4(k0, k1, k2, k3, k4)) == 1 else 0
def sDot_l(x: Nat, t: Nat, c: Nat, i: Nat, j: Nat, k0: Nat, k1: Nat, k2: Nat, k3: Nat, k4: Nat) -> Nat:
    return sDot_t(k0, k1, k2, k3, k4) if sDot_k0(k0, k1, k2, k3, k4) == x and sDot_k1(k0, k1, k2, k3, k4) == t and (sDot_k2(k0, k1, k2, k3, k4) == c) and (sDot_k3(k0, k1, k2, k3, k4) == i) and (sDot_k4(k0, k1, k2, k3, k4) == j) and (sDot_g(x, t, c, i, j) == 1) else sDot_d(x, t, c, i, j)
def sDot(x: Nat, t: Nat, c: Nat, i: Nat, j: Nat) -> Nat:
    return sDot_l(x, t, c, i, j, x, t, c, triA(sNr, i), triB(sNr, i, j))
def sZ(z: Nat, x: Nat, t: Nat, p: Nat, q: Nat, r: Nat, s: Nat) -> Nat:
    return (sDot(x, t, sCl(p, q) % 2, max(sPs(p, q), sPs(r, s)), min(sPs(p, q), sPs(r, s))) if z == 0 else 8388608 * (sSum(x, t, sCl(p, q) % 2, sPs(p, q)) + sSum(x, t, sCl(p, q) % 2, sPs(r, s)))) if sCl(p, q) % 2 == sCl(r, s) % 2 else 0
def sLam(z: Nat, x: Nat, t: Nat, p: Nat, q: Nat) -> Nat:
    return sLd(x, t, max(p, q), min(p, q)) * 4096 if z == 0 else 281474976710656
def sVal(a: Nat, b: Nat) -> Real:
    return (real(a) - real(b)) / 68719476736
def sZr(x: Nat, t: Nat, p: Nat, q: Nat, r: Nat, s: Nat) -> Real:
    return sVal(sZ(0, x, t, p, q, r, s), sZ(1, x, t, p, q, r, s))
def sLr(x: Nat, t: Nat, p: Nat, q: Nat) -> Real:
    return sVal(sLam(0, x, t, p, q), sLam(1, x, t, p, q))
def sT(z: Nat, y: Nat, x: Nat, a: Nat, b: Nat, c: Nat, d: Nat) -> Nat:
    return sZ(z, x, 0, a, c, d, b) + sZ(y, x, 1, a, c, d, b) + 2 * sZ(y, x, 1, a, d, c, b) + sZ(z, x, 2, a, b, c, d) + (sLam(y, x, 0, a, c) + sLam(y, x, 1, a, c) + sLam(z, x, 2, a, c) + (y * sNn(x) if a == c else 0) if b == d else 0) + (sLam(y, x, 0, a, d) + sLam(z, x, 1, a, d) if b == c else 0)
def sT4(z: Nat, y: Nat, u: Nat, v: Nat, x: Nat, p: Nat, q: Nat, r: Nat, s: Nat) -> Nat:
    return sT(z, y, x, p, q, r, s) + sT(z, y, x, q, p, s, r) + sT(u, v, x, p, q, s, r) + sT(u, v, x, q, p, r, s)
@table(2, 4, bMax, 36)
def sWF(x: Nat, b: Nat, i: Nat, P: Nat) -> Real:
    return sPw(x, P) * lF(b, i, P)
@table(4, bMax)
def sWt(b: Nat, i: Nat) -> Real:
    return bWt(b, i)
def sTF(x: Nat, b: Nat, i: Nat, c: Nat, j: Nat) -> Real:
    return sWt(b, i) * sWt(c, j) * sVal(sT4(0, 1, bS(b, i), 1 - bS(b, i), x, bP(b, i), bQ(b, i), bP(c, j), bQ(c, j)), sT4(1, 0, 1 - bS(b, i), bS(b, i), x, bP(b, i), bQ(b, i), bP(c, j), bQ(c, j))) + sum((sWF(x, b, i, u * 6 + v) * lF(c, j, u * 6 + v) for u in range(6) for v in range(u + 1)))
assert all((psd(aM, lambda p, q: sLr(x, t, p, q)) for x in range(2) for t in range(3)))
@table(2, aM, aM)
def sRes(x: Nat, p: Nat, r: Nat) -> Real:
    return 2 * aH(p, r) + 18 * sVal(sNn(x), 0) * hDl(p, r) - (sum((sZr(x, 0, p, q, r, q) + 3 * sZr(x, 1, p, q, r, q) - 2 * sZr(x, 2, p, q, r, q) + sZr(x, 2, p, q, q, r) + sZr(x, 2, q, p, r, q) - 2 * sZr(x, 2, q, p, q, r) for q in range(aM))) + 6 * sLr(x, 0, p, r) + 12 * sLr(x, 1, p, r) - 9 * sLr(x, 2, p, r) - 2 * sum((sLr(x, 2, q, q) for q in range(aM))) * hDl(p, r) + sum((sPu(x, i) * (lU(i, p) * lU(i, r)) for i in range(6))))
assert all((psd(aM, lambda p, q: sRm(x, p, q)) and psd(aM, lambda p, q: sRes(x, p, q) + sRm(x, p, q)) for x in range(2)))
assert all((sLev(x) <= show(-(4 * sum((sZr(x, 2, p, q, p, q) for p in range(aM) for q in range(aM))) - 2 * sum((sZr(x, 2, p, q, q, p) for p in range(aM) for q in range(aM))) + 20 * sum((sLr(x, 2, q, q) for q in range(aM))) + 90 * sVal(sNn(x), 0) + sPc(x) + 2 * sum((sRm(x, q, q) for q in range(aM))))) for x in range(2)))
def sSel(x0: Nat, x1: Nat, x2: Nat, x3: Nat, x4: Nat, x5: Nat, i: Nat) -> Nat:
    return x0 if i == 0 else x1 if i == 1 else x2 if i == 2 else x3 if i == 3 else x4 if i == 4 else x5
assert all((10 < x0 + x1 + x2 + x3 + x4 + x5 or (x0 + x1 + x2 + x3 == 8 and x4 + x5 == 2 and (x5 < x) and (x5 < 2)) or 0 <= sPc(x) + sum((sPu(x, i) * sSel(x0, x1, x2, x3, x4, x5, i) + sum(((sPw(x, i * 6 + j) if j < i + 1 else 0) * (sSel(x0, x1, x2, x3, x4, x5, i) * (sSel(x0, x1, x2, x3, x4, x5, j) - hDl(i, j))) for j in range(6))) for i in range(6))) for x in range(2) for x0 in range(3) for x1 in range(3) for x2 in range(3) for x3 in range(3) for x4 in range(3) for x5 in range(3)))
assert all((psd(bN(b), lambda i, j: bW(b, i, b, j) - sTF(x, b, i, b, j) - (bAll * 3e-11 if i == j else 0)) for x in range(2) for b in range(4)))
assert all((b == c or bS(b, i) != bS(c, j) or sTF(x, b, i, c, j) == 0 for x in range(2) for b in range(4) for i in range(bN(b)) for c in range(4) for j in range(bN(c))))

def qWc(j: Nat) -> Real:
    ...
def qWa(j: Nat) -> Real:
    ...
def qQ(c: Nat) -> Real:
    ...
def qE(c: Nat) -> Real:
    ...
def qMesh(i: Nat) -> Real:
    ...
def qKm(i: Nat) -> Real:
    ...
def qC0(i: Nat) -> Real:
    ...
def qSz(i: Nat) -> Nat:
    ...
def qP(c: Nat, r: Real, s: Real, k: Nat) -> Real:
    return qm_below_poles(vHardy(c), -nucZ(c), 6, r, s, k) + sum((qm_below_gaussian(qQ(c) * qWc(j), qWa(j), 6, r, s, k) for j in range(3))) + sum((qm_below_gaussian(-vCo(c, j), vA(c, j), 6, r, s, k) for j in range(vN(c))))
assert all((0 <= qWc(j) and 0 <= qWa(j) for j in range(3)))
assert 0 < qSz(0) and qMesh(0) == 0 and (qMesh(qSz(0)) == 0)
assert all((0 < vHardy(c) and all((-qE(c) <= qP(c, qMesh(i), qMesh(i + 1), 0) + sum((min(0, qP(c, qMesh(i), qMesh(i + 1), k + 1)) for k in range(6))) for i in range(qSz(0)))) for c in range(5)))
def qWL(r: Real) -> Real:
    return sum((qWc(j) * exp(-qWa(j) * r ** 2) for j in range(3)))
def qLin(c: Real, k: Nat, x: Real) -> Real:
    return c * x if k == 0 else c if k == 1 else 0
def qKp(t: Real, r: Real, s: Real, k: Nat) -> Real:
    return sum((qm_below_gaussian(pKc(i) * (3 * t / 2 + qC0(0)), pKa(i), 6, r, s, k) + (qm_cell(6, r, s, k, qLin(-pKc(i) * (t ** 3 / 2), k, r ** 2), 0) if pKa(i) == 0 else qm_below_shell(-pKc(i) * (t ** 3 / 2), pKa(i), 6, r, s, k)) + sum((qm_below_gaussian(-pKc(i) * qWc(j), pKa(i) + qWa(j), 6, r, s, k) for j in range(3))) for i in range(pNk)))
def qT(i: Nat) -> Real:
    return 2 / (max(qKm(i), 0.9 * qKm(i + 1)) + qKm(i + 1))
qEnd = qKm(qSz(1))
assert 0 < qSz(1) and qKm(0) == 0 and (0 <= qEnd) and (0 < qC0(0) - qWL(qEnd)) and (1 <= sum((pKc(i) if pKa(i) == 0 else min(0, pKc(i) * exp(-pKa(i) * qEnd ** 2)) for i in range(pNk))) * (qC0(0) - qWL(qEnd)))
assert all((0 <= qKm(i) and qKm(i) < qKm(i + 1) and (0 < 3 * qT(i) / 2 + qC0(0) - qT(i) ** 3 / 2 * qKm(i + 1) ** 2 - qWL(qKm(i))) and (1 <= qKp(qT(i), qKm(i), qKm(i + 1), 0) + sum((min(0, qKp(qT(i), qKm(i), qKm(i + 1), k + 1)) for k in range(6)))) for i in range(qSz(1))))
assert oT + oTh + 8 * sum((vHardy(c) for c in range(5))) <= 1
qRho = sum((qE(c) for c in range(5))) + oDel + oEps
qE0 = show(nucE - sum((qQ(a) * qWL(sqrt(sum((abs(nucX(a, k) - nucX(b, k)) ** 2 for k in range(3))))) * qQ(b) for a in range(5) for b in range(5))) / 2 - 5 * qWL(0) - 45 * qC0(0) - 10 * qRho)

assert all((show(qE0 + sLev(x) / 2) <= 0 for x in range(2)))
assert -76.6753 <= show(qE0 + (sLev(0) + 3 * sLev(1)) / 8)
assert (uLev(0) + uLev(1) + uLev(2) + uLev(3)) / 4 <= -76.1571
```

## Proof

Comments that start with `-->` or `/->` are Lean's own output: what is new in the first goal and its hypotheses before the next tactic, apart from very long entries. In them, … is a subterm that hasn't changed since that goal or hypothesis was last shown.

```lean
-- Left out here: 1433 repetitive declarations (Config, unit, unitOf, …, Facts).
section
open Numerics in
theorem uE_eq (s r k i j t : ℕ) : uE s r k i j t = uE_d s r k i j t := by
  have H : ∀ k0 k1 k2 k3 k4 k5, uE_l s r k i j t k0 k1 k2 k3 k4 k5 = uE_d s r k i j t := by
    intro k0 k1 k2 k3 k4 k5
    --> k0 k1 k2 k3 k4 k5 : ℕ
    unfold uE_l
    --> ⊢ (if uE_k0 k0 k1 k2 k3 k4 k5 = s ∧ uE_k1 k0 k1 k2 k3 k4 k5 = r ∧ uE_k2 k0 k1 k2 k3 k4 k5 = k ∧ uE_k3 k0 k1 k2 k3 k4 k5 = i ∧ uE_k4 k0 k1 k2 k3 k4 k5 = j ∧ uE_k5 k0 k1 k2 k3 k4 k5 = t ∧ uE_g s r k i j t = 1 then uE_t k0 k1 k2 k3 k4 k5 else uE_d s r k i j t) = uE_d s r k i j t
    split
    --> h✝ : uE_k0 k0 k1 k2 k3 k4 k5 = s ∧ uE_k1 k0 k1 k2 k3 k4 k5 = r ∧ uE_k2 k0 k1 k2 k3 k4 k5 = k ∧ uE_k3 k0 k1 k2 k3 k4 k5 = i ∧ uE_k4 k0 k1 k2 k3 k4 k5 = j ∧ uE_k5 k0 k1 k2 k3 k4 k5 = t ∧ uE_g s r k i j t = 1
    --> ⊢ uE_t k0 k1 k2 k3 k4 k5 = uE_d s r k i j t
    · rename_i hh
      --> hh : uE_k0 k0 k1 k2 k3 k4 k5 = s ∧ uE_k1 k0 k1 k2 k3 k4 k5 = r ∧ uE_k2 k0 k1 k2 k3 k4 k5 = k ∧ uE_k3 k0 k1 k2 k3 k4 k5 = i ∧ uE_k4 k0 k1 k2 k3 k4 k5 = j ∧ uE_k5 k0 k1 k2 k3 k4 k5 = t ∧ uE_g s r k i j t = 1
      obtain ⟨hh0, hh1, hh2, hh3, hh4, hh5, hh6⟩ := hh
      --> hh0 : uE_k0 k0 k1 k2 k3 k4 k5 = s;  hh1 : uE_k1 k0 k1 k2 k3 k4 k5 = r
      --> hh2 : uE_k2 k0 k1 k2 k3 k4 k5 = k;  hh3 : uE_k3 k0 k1 k2 k3 k4 k5 = i
      --> hh4 : uE_k4 k0 k1 k2 k3 k4 k5 = j;  hh5 : uE_k5 k0 k1 k2 k3 k4 k5 = t;  hh6 : uE_g s r k i j t = 1
      simp only [uE_t, hh0, hh1, hh2, hh3, hh4, hh5, hh6, if_true]
    --> h✝ : ¬(uE_k0 k0 k1 k2 k3 k4 k5 = s ∧ uE_k1 k0 k1 k2 k3 k4 k5 = r ∧ uE_k2 k0 k1 k2 k3 k4 k5 = k ∧ uE_k3 k0 k1 k2 k3 k4 k5 = i ∧ uE_k4 k0 k1 k2 k3 k4 k5 = j ∧ uE_k5 k0 k1 k2 k3 k4 k5 = t ∧ uE_g s r k i j t = 1)
    --> ⊢ uE_d s r k i j t = uE_d s r k i j t
    · rfl
  exact H ..
open Numerics in
theorem uTop_eq (P Q : ℕ) : uTop P Q = uTop_d P Q := by
  have H : ∀ k0 k1, uTop_l P Q k0 k1 = uTop_d P Q := by
    intro k0 k1
    --> k0 k1 : ℕ
    unfold uTop_l
    --> ⊢ (if uTop_k0 k0 k1 = P ∧ uTop_k1 k0 k1 = Q ∧ uTop_g P Q = 1 then uTop_t k0 k1 else uTop_d P Q) = uTop_d P Q
    split
    --> h✝ : uTop_k0 k0 k1 = P ∧ uTop_k1 k0 k1 = Q ∧ uTop_g P Q = 1  ⊢ uTop_t k0 k1 = uTop_d P Q
    · rename_i hh
      --> hh : uTop_k0 k0 k1 = P ∧ uTop_k1 k0 k1 = Q ∧ uTop_g P Q = 1
      obtain ⟨hh0, hh1, hh2⟩ := hh
      --> hh0 : uTop_k0 k0 k1 = P;  hh1 : uTop_k1 k0 k1 = Q;  hh2 : uTop_g P Q = 1
      simp only [uTop_t, hh0, hh1, hh2, if_true]
    --> h✝ : ¬(uTop_k0 k0 k1 = P ∧ uTop_k1 k0 k1 = Q ∧ uTop_g P Q = 1)  ⊢ uTop_d P Q = uTop_d P Q
    · rfl
  exact H ..
open Numerics in
theorem uF_eq (P Q n : ℕ) : uF P Q n = uF_d P Q n := by
  have H : ∀ k0 k1 k2, uF_l P Q n k0 k1 k2 = uF_d P Q n := by
    intro k0 k1 k2
    --> k0 k1 k2 : ℕ
    unfold uF_l
    --> ⊢ (if uF_k0 k0 k1 k2 = P ∧ uF_k1 k0 k1 k2 = Q ∧ uF_k2 k0 k1 k2 = n ∧ uF_g P Q n = 1 then uF_t k0 k1 k2 else uF_d P Q n) = uF_d P Q n
    split
    --> h✝ : uF_k0 k0 k1 k2 = P ∧ uF_k1 k0 k1 k2 = Q ∧ uF_k2 k0 k1 k2 = n ∧ uF_g P Q n = 1
    --> ⊢ uF_t k0 k1 k2 = uF_d P Q n
    · rename_i hh
      --> hh : uF_k0 k0 k1 k2 = P ∧ uF_k1 k0 k1 k2 = Q ∧ uF_k2 k0 k1 k2 = n ∧ uF_g P Q n = 1
      obtain ⟨hh0, hh1, hh2, hh3⟩ := hh
      --> hh0 : uF_k0 k0 k1 k2 = P;  hh1 : uF_k1 k0 k1 k2 = Q;  hh2 : uF_k2 k0 k1 k2 = n;  hh3 : uF_g P Q n = 1
      simp only [uF_t, hh0, hh1, hh2, hh3, if_true]
    --> h✝ : ¬(uF_k0 k0 k1 k2 = P ∧ uF_k1 k0 k1 k2 = Q ∧ uF_k2 k0 k1 k2 = n ∧ uF_g P Q n = 1)
    --> ⊢ uF_d P Q n = uF_d P Q n
    · rfl
  exact H ..
open Numerics in
theorem uHH_eq (g h : ℕ) : uHH g h = uHH_d g h := by
  have H : ∀ k0 k1, uHH_l g h k0 k1 = uHH_d g h := by
    intro k0 k1
    --> k0 k1 : ℕ
    unfold uHH_l
    --> ⊢ (if uHH_k0 k0 k1 = g ∧ uHH_k1 k0 k1 = h ∧ uHH_g g h = 1 then uHH_t k0 k1 else uHH_d g h) = uHH_d g h
    split
    --> h✝ : uHH_k0 k0 k1 = g ∧ uHH_k1 k0 k1 = h ∧ uHH_g g h = 1  ⊢ uHH_t k0 k1 = uHH_d g h
    · rename_i hh
      --> hh : uHH_k0 k0 k1 = g ∧ uHH_k1 k0 k1 = h ∧ uHH_g g h = 1
      obtain ⟨hh0, hh1, hh2⟩ := hh
      --> hh0 : uHH_k0 k0 k1 = g;  hh1 : uHH_k1 k0 k1 = h;  hh2 : uHH_g g h = 1
      simp only [uHH_t, hh0, hh1, hh2, if_true]
    --> h✝ : ¬(uHH_k0 k0 k1 = g ∧ uHH_k1 k0 k1 = h ∧ uHH_g g h = 1)  ⊢ uHH_d g h = uHH_d g h
    · rfl
  exact H ..
open Numerics in
theorem uXa_eq (h i j : ℕ) : uXa h i j = uXa_d h i j := by
  have H : ∀ k0 k1, uXa_l h i j k0 k1 = uXa_d h i j := by
    intro k0 k1
    --> k0 k1 : ℕ
    unfold uXa_l
    --> ⊢ (if uXa_k0 k0 k1 = h ∧ uXa_k1 k0 k1 = i ∧ uXa_k2 k0 k1 = j ∧ uXa_g h i j = 1 then uXa_t k0 k1 else uXa_d h i j) = uXa_d h i j
    split
    --> h✝ : uXa_k0 k0 k1 = h ∧ uXa_k1 k0 k1 = i ∧ uXa_k2 k0 k1 = j ∧ uXa_g h i j = 1
    --> ⊢ uXa_t k0 k1 = uXa_d h i j
    · rename_i hh
      --> hh : uXa_k0 k0 k1 = h ∧ uXa_k1 k0 k1 = i ∧ uXa_k2 k0 k1 = j ∧ uXa_g h i j = 1
      obtain ⟨hh0, hh1, hh2, hh3⟩ := hh
      --> hh0 : uXa_k0 k0 k1 = h;  hh1 : uXa_k1 k0 k1 = i;  hh2 : uXa_k2 k0 k1 = j;  hh3 : uXa_g h i j = 1
      simp only [uXa_t, hh0, hh1, hh2, hh3, if_true]
    --> h✝ : ¬(uXa_k0 k0 k1 = h ∧ uXa_k1 k0 k1 = i ∧ uXa_k2 k0 k1 = j ∧ uXa_g h i j = 1)
    --> ⊢ uXa_d h i j = uXa_d h i j
    · rfl
  exact H ..
open Numerics in
theorem uG0_eq (k l i j : ℕ) : uG0 k l i j = uG0_d k l i j := by
  have H : ∀ k0 k1, uG0_l k l i j k0 k1 = uG0_d k l i j := by
    intro k0 k1
    --> k0 k1 : ℕ
    unfold uG0_l
    --> ⊢ (if uG0_k0 k0 k1 = k ∧ uG0_k1 k0 k1 = l ∧ uG0_k2 k0 k1 = i ∧ uG0_k3 k0 k1 = j ∧ uG0_g k l i j = 1 then uG0_t k0 k1 else uG0_d k l i j) = uG0_d k l i j
    split
    --> h✝ : uG0_k0 k0 k1 = k ∧ uG0_k1 k0 k1 = l ∧ uG0_k2 k0 k1 = i ∧ uG0_k3 k0 k1 = j ∧ uG0_g k l i j = 1
    --> ⊢ uG0_t k0 k1 = uG0_d k l i j
    · rename_i hh
      --> hh : uG0_k0 k0 k1 = k ∧ uG0_k1 k0 k1 = l ∧ uG0_k2 k0 k1 = i ∧ uG0_k3 k0 k1 = j ∧ uG0_g k l i j = 1
      obtain ⟨hh0, hh1, hh2, hh3, hh4⟩ := hh
      --> hh0 : uG0_k0 k0 k1 = k;  hh1 : uG0_k1 k0 k1 = l;  hh2 : uG0_k2 k0 k1 = i;  hh3 : uG0_k3 k0 k1 = j
      --> hh4 : uG0_g k l i j = 1
      simp only [uG0_t, hh0, hh1, hh2, hh3, hh4, if_true]
    --> h✝ : ¬(uG0_k0 k0 k1 = k ∧ uG0_k1 k0 k1 = l ∧ uG0_k2 k0 k1 = i ∧ uG0_k3 k0 k1 = j ∧ uG0_g k l i j = 1)
    --> ⊢ uG0_d k l i j = uG0_d k l i j
    · rfl
  exact H ..
open Numerics in
theorem uG1_eq (k l i j : ℕ) : uG1 k l i j = uG1_d k l i j := …  -- left out, as it's much like another proof
open Numerics in
theorem uG2_eq (k l i j : ℕ) : uG2 k l i j = uG2_d k l i j := …  -- left out, as it's much like another proof
open Numerics in
theorem uG3_eq (k l i j : ℕ) : uG3 k l i j = uG3_d k l i j := …  -- left out, as it's much like another proof
open Numerics in
theorem uG4_eq (k l i j : ℕ) : uG4 k l i j = uG4_d k l i j := …  -- left out, as it's much like another proof
open Numerics in
theorem uG5_eq (k l i j : ℕ) : uG5 k l i j = uG5_d k l i j := …  -- left out, as it's much like another proof
end

-- Module UpInt
section
noncomputable section -- .
open QM Numerics Finset

theorem nuclei_eq : nuclei = nucleiOf 5 nucZ nucX := rfl
def nucP (a : ℕ) : Space := !₂[nucX a 0, nucX a 1, nucX a 2]
def vNuc (y : Space) : ℝ := -∑ a ∈ range 5, nucZ a / ‖y - nucP a‖
@[fun_prop] theorem weight_vNuc : Weight vNuc := by unfold vNuc; /-> ⊢ Weight fun y => -∑ a ∈ range 5, nucZ a / ‖y - nucP a‖ -/ fun_prop
theorem vNuc_eq (y : Space) : -(nuclei.map fun n => n.1 / ‖y - n.2‖).sum = vNuc y := by
  rw [nuclei_eq, sum_nucleiOf]; /-> ⊢ -∑ a ∈ range 5, (nucZ a, !₂[nucX a 0, nucX a 1, nucX a 2]).1 / ‖y - (nucZ a, !₂[nucX a 0, nucX a 1, nucX a 2]).2‖ = vNuc y -/ rfl
theorem nucE_eq : nuclearRepulsion nuclei = nucE := by
  rw [nuclei_eq, nuclearRepulsion_nucleiOf]; /-> ⊢ ∑ a ∈ range 5, ∑ b ∈ range a, nucZ a * nucZ b / √(∑ k ∈ range 3, (nucX a k - nucX b k) ^ 2) = nucE -/ rfl

namespace Up
def cen (s : ℕ) : Space := .toLp 2 fun k => uX s k
def pcen (s : ℕ) : Space := .toLp 2 fun k => uPc s k
theorem apos (s) : 0 < uA s := Real.exp_pos _
theorem appos (s r) : 0 < uA s + uA r := add_pos (apos _) (apos _)
theorem ppos (P) : 0 < uPe P := appos _ _
def prim (i a : ℕ) : Space → ℝ := gto (uA (uTs i a)) (cen (uTs i a)) fun k => uTl i a k
def hf (h : ℕ) (x : Space) : ℝ := hermiteGauss (uPe (uHp h)) ![uHt h 0, uHt h 1, uHt h 2] (pcen (uHp h) - x)
def ao (i : ℕ) : Space → ℝ := fun x => ∑ a ∈ range (uTn i), uTc i a * prim i a x
def mo (i : ℕ) : Space → ℝ := fun x => ∑ p ∈ range (uLen (uPar i)), uU (uPar i) (i - 67 * uPar i) p * ao (67 * uPar i + p) x
@[fun_prop] theorem tprim (i a) : Trial (prim i a) := by
  have := apos (uTs i a); unfold prim; /-> this : 0 < uA (uTs i a)  ⊢ Trial (gto (uA (uTs i a)) (cen (uTs i a)) fun k => uTl i a ↑k) -/ fun_prop (disch := assumption)
@[fun_prop] theorem thf (h) : Trial (hf h) := by
  have := ppos (uHp h); unfold hf; /-> this : 0 < uPe (uHp h)  ⊢ Trial fun x => hermiteGauss (uPe (uHp h)) ![uHt h 0, uHt h 1, uHt h 2] (pcen (uHp h) - x) -/ fun_prop (disch := assumption)
@[fun_prop] theorem tao (i) : Trial (ao i) := by unfold ao; /-> ⊢ Trial fun x => ∑ a ∈ range (uTn i), uTc i a * prim i a x -/ fun_prop
@[fun_prop] theorem tmo (i) : Trial (mo i) := by unfold mo; /-> ⊢ Trial fun x => ∑ p ∈ range (uLen (uPar i)), uU (uPar i) (i - 67 * uPar i) p * ao (67 * uPar i + p) x -/ fun_prop

def Lin (Λ : (Space → ℝ) → ℝ) : Prop := ∀ (s : Finset ℕ) (c : ℕ → ℝ) (f : ℕ → Space → ℝ), (∀ i, Rapid (f i)) →
  Λ (fun x => ∑ i ∈ s, c i * f i x) = ∑ i ∈ s, c i * Λ (f i)
theorem Lin.go {Λ} (h : Lin Λ) {n : ℕ} {c v : ℕ → ℝ} {f : ℕ → Space → ℝ} (hv : ∀ i < n, Λ (f i) = v i)
    (hf : ∀ i, Rapid (f i)) : Λ (fun x => ∑ i ∈ range n, c i * f i x) = ∑ i ∈ range n, c i * v i := by
  rw [h _ _ _ hf]; /-> ⊢ ∑ i ∈ range n, c i * Λ (f i) = ∑ i ∈ range n, c i * v i -/ exact sum_congr rfl fun i hi => by rw [hv i (mem_range.1 hi)]
def coul (ρ σ : Space → ℝ) : ℝ := ∫ y, ∫ z, ρ y * σ z / ‖y - z‖
theorem coul_comm {ρ σ} (h : Rapid ρ) (k : Rapid σ) : coul ρ σ = coul σ ρ := by
  simpa [coul] using (posKernel_coulomb (u := fun b : Bool => if b then ρ else σ) (by simp [h, k])).symm true false
theorem lin_coul {ρ} (h : Rapid ρ) : Lin (coul ρ) := by
  intro s c f hf
  --> s : Finset ℕ;  c : ℕ → ℝ;  f : ℕ → Space → ℝ;  hf : ∀ (i : ℕ), Rapid (f i)
  --> ⊢ (coul ρ fun x => ∑ i ∈ s, c i * f i x) = ∑ i ∈ s, c i * coul ρ (f i)
  simpa [coul, div_eq_mul_inv] using interaction_sum_sum (K := fun x => 1 / ‖x‖) (ρ := fun _ : ℕ => ρ) (by fun_prop) {0} s (fun _ => 1) c (fun _ _ => h) (fun i _ => hf i)
theorem lin_pot : Lin fun f => ∫ x, vNuc x * f x := by
  intro s c f hf
  --> s : Finset ℕ;  c : ℕ → ℝ;  f : ℕ → Space → ℝ;  hf : ∀ (i : ℕ), Rapid (f i)
  --> ⊢ ((fun f => ∫ (x : Space), vNuc x * f x) fun x => ∑ i ∈ s, c i * f i x) = ∑ i ∈ s, c i * (fun f => ∫ (x : Space), vNuc x * f x) (f i)
  simp only [mul_sum, mul_left_comm (vNuc _), ← integral_const_mul]
  --> ⊢ ∫ (x : Space), ∑ x_1 ∈ s, c x_1 * (vNuc x * f x_1 x) = ∑ x ∈ s, ∫ (a : Space), c x * (vNuc a * f x a)
  exact integral_finsetSum _ fun i _ => by have := hf i; /-> i : ℕ;  x✝ : i ∈ s;  this : Rapid (f i)  ⊢ Integrable (fun x => c i * (vNuc x * f i x)) volume -/ fun_prop

def hsum (i a j b : ℕ) (F : ℕ → ℝ) : ℝ :=
  ∑ t ∈ range (uTl i a 0 + uTl j b 0 + 1), uE (uTs i a) (uTs j b) 0 (uTl i a 0) (uTl j b 0) t *
  ∑ u ∈ range (uTl i a 1 + uTl j b 1 + 1), uE (uTs i a) (uTs j b) 1 (uTl i a 1) (uTl j b 1) u *
  ∑ v ∈ range (uTl i a 2 + uTl j b 2 + 1), uE (uTs i a) (uTs j b) 2 (uTl i a 2) (uTl j b 2) v * F (uHi (uTs i a) (uTs j b) t u v)

theorem coef_zero {t n} (x : ℝ) (h : t < n ∨ 2 * n < t) : qm_gauss_coefficient t n x = 0 := by
  rw [qm_gauss_coefficient.eq_def, if_pos h]
theorem coef_pow (n t : ℕ) (x : ℝ) : qm_gauss_coefficient t n x = qm_gauss_coefficient t n 1 * x ^ (2 * n - t) := …  -- left out, as it's proved elsewhere
theorem tm_sum (t : ℕ) (x : ℝ) (F : ℕ → ℝ) :
    ∑ i ∈ range (t + 1), qm_gauss_coefficient t i x * F i = ∑ i ∈ range (t / 2 + 1), uTm t i x (F (t - i)) := by
  rw [← sum_range_reflect, ← sum_subset (s₁ := range (t / 2 + 1)) (range_subset_range.2 (by omega))]
  --> ⊢ ∑ x_1 ∈ range (t / 2 + 1), qm_gauss_coefficient t (t + 1 - 1 - x_1) x * F (t + 1 - 1 - x_1) = …
  · refine sum_congr rfl fun i hi => ?_
    --> i : ℕ;  hi : i ∈ range (t / 2 + 1)
    --> ⊢ qm_gauss_coefficient t (t + 1 - 1 - i) x * F (t + 1 - 1 - i) = uTm t i x (F (t - i))
    rw [mem_range] at hi
    --> hi : i < t / 2 + 1
    unfold uTm
    --> ⊢ … = if t = 0 then F (t - i) else if t = 1 then x * F (t - i) else uCo t (t - i) * x ^ (t - 2 * i) * F (t - i)
    split_ifs with h h
    --> h : t = 0  ⊢ qm_gauss_coefficient t (t + 1 - 1 - i) x * F (t + 1 - 1 - i) = F (t - i)
    · subst h; /-> hi : i < 0 / 2 + 1  ⊢ qm_gauss_coefficient 0 (0 + 1 - 1 - i) x * F (0 + 1 - 1 - i) = F (0 - i) -/ simp [qm_gauss_coefficient.eq_def 0 0]
    --> h✝ : ¬t = 0;  h : t = 1
    --> ⊢ qm_gauss_coefficient t (t + 1 - 1 - i) x * F (t + 1 - 1 - i) = x * F (t - i)
    · subst h; obtain rfl : i = 0 := by omega
      --> h : ¬1 = 0  ⊢ qm_gauss_coefficient 1 (1 + 1 - 1 - 0) x * F (1 + 1 - 1 - 0) = x * F (1 - 0)
      simp [qm_gauss_coefficient.eq_def 0 0, qm_gauss_coefficient.eq_def 1 1]
    --> h✝ : ¬t = 0;  h : ¬t = 1
    --> ⊢ qm_gauss_coefficient t (t + 1 - 1 - i) x * F (t + 1 - 1 - i) = uCo t (t - i) * x ^ (t - 2 * i) * F (t - i)
    · rw [coef_pow, Nat.add_sub_cancel, show 2 * (t - i) - t = t - 2 * i by omega]; /-> ⊢ qm_gauss_coefficient t (t - i) 1 * x ^ (t - 2 * i) * F (t - i) = uCo t (t - i) * x ^ (t - 2 * i) * F (t - i) -/ rfl
  --> ⊢ ∀ x_1 ∈ range (t + 1), x_1 ∉ range (t / 2 + 1) → qm_gauss_coefficient t (t + 1 - 1 - x_1) x * F (t + 1 - 1 - x_1) = 0
  · intro i h k
    --> i : ℕ;  h : i ∈ range (t + 1);  k : i ∉ range (t / 2 + 1)
    --> ⊢ qm_gauss_coefficient t (t + 1 - 1 - i) x * F (t + 1 - 1 - i) = 0
    simp only [mem_range] at h k
    --> h : i < t + 1;  k : ¬i < t / 2 + 1
    rw [coef_zero _ (by omega), zero_mul]
theorem tm_mul (t i x c y) : uTm t i x (c * y) = c * uTm t i x y := by unfold uTm; /-> ⊢ (if t = 0 then c * y else if t = 1 then x * (c * y) else uCo t (t - i) * x ^ (t - 2 * i) * (c * y)) = c * if t = 0 then y else if t = 1 then x * y else uCo t (t - i) * x ^ (t - 2 * i) * y -/ split_ifs <;> ring
theorem hh_eq (g h) : uHH g h = coul (hf g) (hf h) := by
  have F (P Q n) : uF P Q n = 2 * Real.pi ^ 2 * √(Real.pi / (uPe P + uPe Q)) / (uPe P * uPe Q) * id ((-2 * uMu P Q) ^ n * boys n (uArg P Q)) := by
    simp only [uF_eq, uF_d, uTop_eq, uTop_d]
    --> ⊢ … * ((-2 * uMu P Q) ^ n * if n ≤ uPl P + uPl Q then qm_boys_down n (uPl P + uPl Q - n) (uArg P Q) (Real.exp (-uArg P Q)) (boys (uPl P + uPl Q) (uArg P Q)) else boys n (uArg P Q)) = 2 * Real.pi ^ 2 * √(Real.pi / (uPe P + uPe Q)) / (uPe P * uPe Q) * …
    split_ifs with h
    --> h : n ≤ uPl P + uPl Q  ⊢ … * ((-2 * uMu P Q) ^ n * …) = …
    · rw [boys_down h]; /-> ⊢ … * … = 2 * Real.pi ^ 2 * √(Real.pi / (uPe P + uPe Q)) / (uPe P * uPe Q) * id ((-2 * uMu P Q) ^ n * boys n (uArg P Q)) -/ rfl
    --> h : ¬n ≤ uPl P + uPl Q
    --> ⊢ … * … = 2 * Real.pi ^ 2 * √(Real.pi / (uPe P + uPe Q)) / (uPe P * uPe Q) * id ((-2 * uMu P Q) ^ n * boys n (uArg P Q))
    · rfl
  unfold coul hf
  --> ⊢ uHH g h = ∫ (y : Space) (z : Space), hermiteGauss (uPe (uHp g)) ![uHt g 0, uHt g 1, uHt g 2] (pcen (uHp g) - y) * hermiteGauss (uPe (uHp h)) ![uHt h 0, uHt h 1, uHt h 2] (pcen (uHp h) - z) / ‖y - z‖
  rw [hermiteGauss_repulsion (ppos _) (ppos _), hermiteCoulomb_eq_sum]
  simp only [tm_sum, zero_add]
  conv_lhs => simp only [uHH_eq, uHH_d, F, tm_mul, ← mul_sum]
  rw [mul_left_comm]; rfl
theorem hn_eq (h) : ∫ x, vNuc x * hf h x = uHn h := by
  have (x : Space) : vNuc x * hf h x = -∑ a ∈ range 5, nucZ a * (1 / ‖x - nucP a‖ * hf h x) := by
    simp only [vNuc, neg_mul, sum_mul]; congr 2; ext; /-> ⊢ nucZ x✝ / ‖x - nucP x✝‖ * hf h x = nucZ x✝ * (1 / ‖x - nucP x✝‖ * hf h x) -/ ring
  simp only [this, integral_neg]
  --> ⊢ -∫ (a : Space), ∑ a_1 ∈ range 5, nucZ a_1 * (1 / ‖a - nucP a_1‖ * hf h a) = uHn h
  rw [integral_finsetSum _ fun a _ => by fun_prop]
  --> ⊢ -∑ i ∈ range 5, ∫ (a : Space), nucZ i * (1 / ‖a - nucP i‖ * hf h a) = uHn h
  simp only [integral_const_mul, hf, hermiteGauss_coulomb (ppos _), hermiteCoulomb_eq]; /-> ⊢ -∑ i ∈ range 5, nucZ i * (2 * Real.pi / uPe (uHp h) * qm_hermite_coulomb (uPe (uHp h)) (![uHt h 0, uHt h 1, uHt h 2] 0) (![uHt h 0, uHt h 1, uHt h 2] 1) (![uHt h 0, uHt h 1, uHt h 2] 2) ((pcen (uHp h) - nucP i).ofLp 0) ((pcen (uHp h) - nucP i).ofLp 1) ((pcen (uHp h) - nucP i).ofLp 2)) = uHn h -/ rfl
theorem maxmin {α} (f : ℕ → ℕ → α) (h : ∀ i j, f i j = f j i) (i j) : f (max i j) (min i j) = f i j := by
  rcases le_total i j with k | k <;> simp [k, h j i]
theorem mm (f : ℕ → Space → ℝ) (i j) : f (max i j) * f (min i j) = f i * f j :=
  maxmin (fun i j => f i * f j) (fun _ _ => mul_comm _ _) i j
theorem rp {f g : Space → ℝ} (h : Trial f) (k : Trial g) : Rapid (f * g) := by
  show Rapid fun x => f x * g x
  fun_prop
theorem inr {i p} (h : p < uLen (uPar i)) : 67 * uPar i + p < 101 ∧ uPar (67 * uPar i + p) = uPar i := by
  unfold uLen uPar at *; /-> h : p < if (if i < 67 then 0 else 1) = 0 then 67 else 34  ⊢ (67 * if i < 67 then 0 else 1) + p < 101 ∧ (if (67 * if i < 67 then 0 else 1) + p < 67 then 0 else 1) = if i < 67 then 0 else 1 -/ grind
def mir (r : Space) : Space := !₂[r 0, r 2, r 1]
theorem int_mir (f : Space → ℝ) : ∫ x, f (mir x) = ∫ x, f x := by
  let e := LinearIsometryEquiv.piLpCongrLeft 2 ℝ ℝ (Equiv.swap (1 : Fin 3) 2)
  have hm (x : Space) : mir x = e x := by ext k; /-> k : Fin 3  ⊢ (mir x).ofLp k = (e x).ofLp k -/ fin_cases k <;> rfl
  simp only [hm]
  --> ⊢ ∫ (x : Space), f (e x) = ∫ (x : Space), f x
  exact e.measurePreserving.integral_comp e.toHomeomorph.measurableEmbedding f

variable (H : NUp.Facts)
include H
theorem lin_prim {Λ} (L : Lin Λ) {F : ℕ → ℝ} (hF : ∀ h, Λ (hf h) = F h) {i j a b} (hi : i < 101) (hj : j < 101) (ha : a < uTn i) (hb : b < uTn j) :
    Λ (fun x => prim i a x * prim j b x) = hsum i a j b F := by
  have p := appos (uTs i a) (uTs j b)
  --> p : 0 < uA (uTs i a) + uA (uTs j b)
  simp only [prim, gto_mul p, hermiteSum, hsum, uE_eq]
  obtain ⟨a1, a2⟩ := H.2.1 i hi a ha
  --> a1 : uTs i a < uNs;  a2 : uTl i a 0 + uTl i a 1 + uTl i a 2 ≤ uL (uTs i a)  ⊢ (long)
  obtain ⟨b1, b2⟩ := H.2.1 j hj b hb
  --> b1 : uTs j b < uNs;  b2 : uTl j b 0 + uTl j b 1 + uTl j b 2 ≤ uL (uTs j b)  ⊢ (long)
  refine L.go (fun t ht => L.go (fun u hu => L.go (fun v hv => ?_) ?_) ?_) ?_
  --> t : ℕ;  ht : t < uTl i a ↑0 + uTl j b ↑0 + 1;  u : ℕ;  hu : u < uTl i a ↑1 + uTl j b ↑1 + 1;  v : ℕ
  --> hv : v < uTl i a ↑2 + uTl j b ↑2 + 1
  --> ⊢ (Λ fun x => hermiteGauss (uA (uTs i a) + uA (uTs j b)) ![t, u, v] (productCentre (uA (uTs i a)) (cen (uTs i a)) (uA (uTs j b)) (cen (uTs j b)) - x)) = F (uHi (uTs i a) (uTs j b) t u v)
  · change t < uTl i a 0 + uTl j b 0 + 1 at ht
    change u < uTl i a 1 + uTl j b 1 + 1 at hu
    change v < uTl i a 2 + uTl j b 2 + 1 at hv
    obtain ⟨h1, h2, h3, h4, h5⟩ := H.1 _ a1 _ b1 t (by omega) u (by omega) v (by omega)
    --> h1 : uPs (uHp (uHi (uTs i a) (uTs j b) t u v)) 0 = max (uTs i a) (uTs j b)
    --> h2 : uPs (uHp (uHi (uTs i a) (uTs j b) t u v)) 1 = min (uTs i a) (uTs j b)
    --> h3 : uHt (uHi (uTs i a) (uTs j b) t u v) 0 = t;  h4 : uHt (uHi (uTs i a) (uTs j b) t u v) 1 = u
    --> h5 : uHt (uHi (uTs i a) (uTs j b) t u v) 2 = v
    rw [← hF]; unfold hf
    --> ⊢ … = Λ fun x => hermiteGauss (uPe (uHp (uHi (uTs i a) (uTs j b) t u v))) ![uHt (uHi (uTs i a) (uTs j b) t u v) 0, uHt (uHi (uTs i a) (uTs j b) t u v) 1, uHt (uHi (uTs i a) (uTs j b) t u v) 2] (pcen (uHp (uHi (uTs i a) (uTs j b) t u v)) - x)
    simp only [h1, h2, h3, h4, h5, uPe, pcen, uPc, productCentre, cen]
    rcases le_total (uTs i a) (uTs j b) with k | k <;> simp [k, add_comm]
  --> t : ℕ;  ht : t < uTl i a ↑0 + uTl j b ↑0 + 1;  u : ℕ;  hu : u < uTl i a ↑1 + uTl j b ↑1 + 1
  --> ⊢ ∀ (i_1 : ℕ), Rapid fun x => hermiteGauss (uA (uTs i a) + uA (uTs j b)) ![t, u, i_1] (productCentre (uA (uTs i a)) (cen (uTs i a)) (uA (uTs j b)) (cen (uTs j b)) - x)
  all_goals intro _; fun_prop (disch := assumption)
theorem lin_ao {Λ} (L : Lin Λ) {F : ℕ → ℝ} (hF : ∀ h, Λ (hf h) = F h) {i j} (hi : i < 101) (hj : j < 101) :
    Λ (ao i * ao j) = ∑ a ∈ range (uTn i), uTc i a * ∑ b ∈ range (uTn j), uTc j b * hsum i a j b F := by
  have : ao i * ao j = fun x => ∑ a ∈ range (uTn i), uTc i a * ∑ b ∈ range (uTn j), uTc j b * (prim i a x * prim j b x) := by
    ext x; simp only [Pi.mul_apply, ao, sum_mul]; simp only [mul_sum]; congr! 2; /-> x : Space;  a✝¹ : x✝¹ ∈ range (uTn i);  a✝ : x✝ ∈ range (uTn j)  ⊢ uTc i x✝¹ * prim i x✝¹ x * (uTc j x✝ * prim j x✝ x) = uTc i x✝¹ * (uTc j x✝ * (prim i x✝¹ x * prim j x✝ x)) -/ ring
  rw [this]
  --> ⊢ (Λ fun x => ∑ a ∈ range (uTn i), uTc i a * ∑ b ∈ range (uTn j), uTc j b * (prim i a x * prim j b x)) = …
  refine L.go (fun a ha => L.go (fun b hb => lin_prim H L hF hi hj ha hb) ?_) ?_ <;> intro _ <;> fun_prop
theorem g0_eq {k l i j} (hk : k < 101) (hl : l < 101) (hi : i < 101) (hj : j < 101) :
    uG0 k l i j = coul (ao k * ao l) (ao i * ao j) := by
  rw [uG0_eq, lin_ao H (lin_coul (rp (tao _) (tao _))) (F := fun h => uXa h k l) _ hi hj]; /-> ⊢ uG0_d k l i j = ∑ a ∈ range (uTn i), uTc i a * ∑ b ∈ range (uTn j), uTc j b * hsum i a j b fun h => uXa h k l -/ rfl
  --> ⊢ ∀ (h : ℕ), coul (ao k * ao l) (hf h) = uXa h k l
  intro h
  --> h : ℕ
  rw [coul_comm (rp (tao _) (tao _)) (thf h).rapid, uXa_eq,
    lin_ao H (lin_coul (thf h).rapid) (F := fun g => uHH (max h g) (min h g)) _ hk hl]; /-> ⊢ (∑ a ∈ range (uTn k), uTc k a * ∑ b ∈ range (uTn l), uTc l b * hsum k a l b fun g => uHH (max h g) (min h g)) = uXa_d h k l -/ rfl
  --> ⊢ ∀ (h_1 : ℕ), coul (hf h) (hf h_1) = uHH (max h h_1) (min h h_1)
  intro g
  --> g : ℕ  ⊢ coul (hf h) (hf g) = uHH (max h g) (min h g)
  rw [hh_eq]; /-> ⊢ coul (hf h) (hf g) = coul (hf (max h g)) (hf (min h g)) -/ exact (maxmin (fun a b => coul (hf a) (hf b)) (fun _ _ => coul_comm (thf _).rapid (thf _).rapid) _ _).symm
omit H in
theorem step {ρ f} (hρ : Rapid ρ) (hf : Trial f) {j} {v : ℕ → ℝ} (h : ∀ p < 101, v p = coul ρ (f * ao p)) :
    ∑ p ∈ range (uLen (uPar j)), uU (uPar j) (j - 67 * uPar j) p * v (67 * uPar j + p) = coul ρ (f * mo j) := by
  rw [← (lin_coul hρ).go (f := fun p => f * ao (67 * uPar j + p)) (fun p hp => (h _ (inr hp).1).symm) fun _ => rp hf (tao _)]
  --> ⊢ (coul ρ fun x => ∑ i ∈ range (uLen (uPar j)), uU (uPar j) (j - 67 * uPar j) i * (f * ao (67 * uPar j + i)) x) = coul ρ (f * mo j)
  congr 1; ext x; /-> x : Space  ⊢ ∑ i ∈ range (uLen (uPar j)), uU (uPar j) (j - 67 * uPar j) i * (f * ao (67 * uPar j + i)) x = (f * mo j) x -/ simp only [Pi.mul_apply, mo, mul_sum, mul_left_comm]
theorem g2_eq {k l} (hk : k < 101) (hl : l < 101) (i j) : uG2 k l i j = coul (ao k * ao l) (mo i * mo j) := by
  have R := rp (tao k) (tao l)
  --> R : Rapid (ao k * ao l)
  rw [uG2_eq, mul_comm (mo i)]
  --> ⊢ uG2_d k l i j = coul (ao k * ao l) (mo j * mo i)
  refine step R (tmo j) (v := fun p => uG1 k l p j) fun p hp => ?_
  --> p : ℕ;  hp : p < 101  ⊢ uG1 k l p j = coul (ao k * ao l) (mo j * ao p)
  rw [uG1_eq, mul_comm (mo j)]
  --> ⊢ uG1_d k l p j = coul (ao k * ao l) (ao p * mo j)
  refine step R (tao p) (v := fun q => uGs k l (max p q) (min p q)) fun q hq => ?_
  --> q : ℕ;  hq : q < 101  ⊢ uGs k l (max p q) (min p q) = coul (ao k * ao l) (ao p * ao q)
  unfold uGs; split
  --> h✝ : uI2 (max p q) (min p q) ≤ uI2 k l
  --> ⊢ uG0 k l (max p q) (min p q) = coul (ao k * ao l) (ao p * ao q)
  · rw [g0_eq H hk hl (by omega) (by omega), mm]
  --> h✝ : ¬uI2 (max p q) (min p q) ≤ uI2 k l
  --> ⊢ uG0 (max p q) (min p q) k l = coul (ao k * ao l) (ao p * ao q)
  · rw [g0_eq H (by omega) (by omega) hk hl, mm, coul_comm R (rp (tao _) (tao _))]
theorem hm_eq (i j) : uHm i j = form₁ vNuc (mo i) (mo j) := by
  unfold mo
  --> ⊢ uHm i j = form₁ vNuc (fun x => ∑ p ∈ range (uLen (uPar i)), uU (uPar i) (i - 67 * uPar i) p * ao (67 * uPar i + p) x) fun x => ∑ p ∈ range (uLen (uPar j)), uU (uPar j) (j - 67 * uPar j) p * ao (67 * uPar j + p) x
  rw [form₁_sum_sum weight_vNuc _ _ _ _ (fun _ _ => tao _) (fun _ _ => tao _)]
  --> ⊢ uHm i j = ∑ i_1 ∈ range (uLen (uPar i)), ∑ j_1 ∈ range (uLen (uPar j)), uU (uPar i) (i - 67 * uPar i) i_1 * form₁ vNuc (ao (67 * uPar i + i_1)) (ao (67 * uPar j + j_1)) * uU (uPar j) (j - 67 * uPar j) j_1
  refine sum_congr rfl fun p hp => sum_congr rfl fun q hq => ?_
  --> p : ℕ;  hp : p ∈ range (uLen (uPar i));  q : ℕ;  hq : q ∈ range (uLen (uPar j))
  --> ⊢ uV i p * uH1 (67 * uPar i + p) (67 * uPar j + q) * uV j q = uU (uPar i) (i - 67 * uPar i) p * form₁ vNuc (ao (67 * uPar i + p)) (ao (67 * uPar j + q)) * uU (uPar j) (j - 67 * uPar j) q
  congr 2
  --> ⊢ uH1 (67 * uPar i + p) (67 * uPar j + q) = form₁ vNuc (ao (67 * uPar i + p)) (ao (67 * uPar j + q))
  unfold ao
  --> ⊢ … = form₁ vNuc (fun x => ∑ a ∈ range (uTn (67 * uPar i + p)), uTc (67 * uPar i + p) a * prim (67 * uPar i + p) a x) fun x => ∑ a ∈ range (uTn (67 * uPar j + q)), uTc (67 * uPar j + q) a * prim (67 * uPar j + q) a x
  rw [form₁_sum_sum weight_vNuc _ _ _ _ (fun _ _ => tprim _ _) (fun _ _ => tprim _ _)]
  --> ⊢ … = ∑ i_1 ∈ range (uTn (67 * uPar i + p)), ∑ j_1 ∈ range (uTn (67 * uPar j + q)), uTc (67 * uPar i + p) i_1 * form₁ vNuc (prim (67 * uPar i + p) i_1) (prim (67 * uPar j + q) j_1) * uTc (67 * uPar j + q) j_1
  refine sum_congr rfl fun a ha => sum_congr rfl fun b hb => ?_
  --> a : ℕ;  ha : a ∈ range (uTn (67 * uPar i + p));  b : ℕ;  hb : b ∈ range (uTn (67 * uPar j + q))
  --> ⊢ (long)
  rw [mem_range] at hp hq ha hb
  --> hp : p < uLen (uPar i);  hq : q < uLen (uPar j);  ha : a < uTn (67 * uPar i + p)
  --> hb : b < uTn (67 * uPar j + q)  ⊢ (long)
  rw [form₁_eq weight_vNuc (tprim _ _) (tprim _ _), lin_prim H lin_pot hn_eq (inr hp).1 (inr hq).1 ha hb]
  congr 3
  --> ⊢ (∑ m ∈ range 3, ∏ k ∈ range 3, if k = m then uSl (67 * uPar i + p) a (67 * uPar j + q) b k else uOv (67 * uPar i + p) a (67 * uPar j + q) b k) / 2 = ∑ k, (∫ (x : Space), pd (unit k) (prim (67 * uPar i + p) a) x * pd (unit k) (prim (67 * uPar j + q) b) x) / 2
  simp only [prim, gto_slopes (appos _ _), Finset.sum_range, Finset.prod_range, Fin.val_inj, sum_div]
  rfl
def gg (k l i j : ℕ) : ℝ := coul (mo k * mo l) (mo i * mo j) +
  ((if i = j then form₁ vNuc (mo k) (mo l) else 0) + (if k = l then form₁ vNuc (mo i) (mo j) else 0)) / 9
omit H in
theorem gg_swap (k l i j) : gg k l i j = gg i j k l := by
  unfold gg; rw [coul_comm (rp (tmo _) (tmo _)) (rp (tmo _) (tmo _))]; /-> ⊢ coul (mo i * mo j) (mo k * mo l) + ((if i = j then form₁ vNuc (mo k) (mo l) else 0) + if k = l then form₁ vNuc (mo i) (mo j) else 0) / 9 = coul (mo i * mo j) (mo k * mo l) + ((if k = l then form₁ vNuc (mo i) (mo j) else 0) + if i = j then form₁ vNuc (mo k) (mo l) else 0) / 9 -/ ring
omit H in
theorem gg_comm (k l i j) : gg k l i j = gg k l j i := by
  simp only [gg, mul_comm (mo i) (mo j), @eq_comm _ i j]; /-> ⊢ coul (mo k * mo l) (mo j * mo i) + ((if j = i then form₁ vNuc (mo k) (mo l) else 0) + if k = l then form₁ vNuc (mo i) (mo j) else 0) / 9 = coul (mo k * mo l) (mo j * mo i) + ((if j = i then form₁ vNuc (mo k) (mo l) else 0) + if k = l then form₁ vNuc (mo j) (mo i) else 0) / 9 -/ rw [form₁_comm (φ := mo i)]
theorem g6_eq (k l i j) : uG6 k l i j = gg k l i j := by
  have this (k l i j : ℕ) : uG4 k l i j = gg k l i j := by
    have R := rp (tmo k) (tmo l)
    --> R : Rapid (mo k * mo l)
    simp only [uG4_eq, uG4_d, gg, hm_eq H]
    --> ⊢ ∑ p ∈ range (uLen (uPar i)), uU (uPar i) (i - 67 * uPar i) p * uG3 k l (67 * uPar i + p) j + ((if i = j then form₁ vNuc (mo k) (mo l) else 0) + if k = l then form₁ vNuc (mo i) (mo j) else 0) / 9 = coul (mo k * mo l) (mo i * mo j) + ((if i = j then form₁ vNuc (mo k) (mo l) else 0) + if k = l then form₁ vNuc (mo i) (mo j) else 0) / 9
    congr 1
    --> ⊢ … = coul (mo k * mo l) (mo i * mo j)
    rw [mul_comm (mo i)]
    --> ⊢ … = coul (mo k * mo l) (mo j * mo i)
    refine step R (tmo j) (v := fun p => uG3 k l p j) fun p hp => ?_
    --> p : ℕ;  hp : p < 101  ⊢ uG3 k l p j = coul (mo k * mo l) (mo j * ao p)
    rw [uG3_eq, mul_comm (mo j)]
    --> ⊢ uG3_d k l p j = coul (mo k * mo l) (ao p * mo j)
    refine step R (tao p) (v := fun q => uG2 (max p q) (min p q) k l) fun q hq => ?_
    --> q : ℕ;  hq : q < 101  ⊢ uG2 (max p q) (min p q) k l = coul (mo k * mo l) (ao p * ao q)
    rw [g2_eq H (by omega) (by omega), mm, coul_comm R (rp (tao _) (tao _))]
  have this (k l i j : ℕ) : uG5 k l i j = gg k l i j := by simp [uG5_eq, uG5_d, this, gg_swap i j k l]
  rw [uG6, this, maxmin _ (gg_comm _ _), gg_swap, maxmin _ (gg_comm _ _), gg_swap]
theorem ao_mir {i} (hi : i < 101) (x) : ao i (mir x) = (-1) ^ uPar i * ao i x := by
  have h := H.2.2.1 i hi
  --> h : ∀ a < uTn i, uTp i a < uTn i ∧ uTp i (uTp i a) = a ∧ uTc i a = (-1) ^ uPar i * uTc i (uTp i a) ∧ uLog (uTs i (uTp i a)) = uLog (uTs i a) ∧ ∀ k < 3, uTl i (uTp i a) k = uTl i a (2 * k % 3) ∧ uX (uTs i (uTp i a)) k = uX (uTs i a) (2 * k % 3)
  simp only [ao, mul_sum]
  --> ⊢ ∑ a ∈ range (uTn i), uTc i a * prim i a (mir x) = ∑ i_1 ∈ range (uTn i), (-1) ^ uPar i * (uTc i i_1 * prim i i_1 x)
  refine sum_nbij' (uTp i) (uTp i) ?_ ?_ ?_ ?_ ?_ <;> simp only [mem_range] <;> intro a ha <;>
    obtain ⟨h1, h2, h3, h4, h5⟩ := h a ha <;> try assumption
  --> a : ℕ;  ha : a < uTn i;  h1 : uTp i a < uTn i;  h2 : uTp i (uTp i a) = a
  --> h3 : uTc i a = (-1) ^ uPar i * uTc i (uTp i a);  h4 : uLog (uTs i (uTp i a)) = uLog (uTs i a)
  --> h5 : ∀ k < 3, uTl i (uTp i a) k = uTl i a (2 * k % 3) ∧ uX (uTs i (uTp i a)) k = uX (uTs i a) (2 * k % 3)
  --> ⊢ uTc i a * prim i a (mir x) = (-1) ^ uPar i * (uTc i (uTp i a) * prim i (uTp i a) x)
  rw [h3, mul_assoc]; congr 2
  --> ⊢ prim i a (mir x) = prim i (uTp i a) x
  simp [prim, gto, uA, h4, Fin.prod_univ_three, EuclideanSpace.norm_sq_eq, Fin.sum_univ_three, cen, mir, h5]
  rw [add_right_comm, mul_right_comm (_ ^ _)]
theorem mo_mir (i x) : mo i (mir x) = (-1) ^ uPar i * mo i x := by
  simp only [mo, mul_sum]
  --> ⊢ ∑ p ∈ range (uLen (uPar i)), uU (uPar i) (i - 67 * uPar i) p * ao (67 * uPar i + p) (mir x) = ∑ i_1 ∈ range (uLen (uPar i)), (-1) ^ uPar i * (uU (uPar i) (i - 67 * uPar i) i_1 * ao (67 * uPar i + i_1) x)
  refine sum_congr rfl fun p hp => ?_
  --> p : ℕ;  hp : p ∈ range (uLen (uPar i))
  --> ⊢ … = (-1) ^ uPar i * (uU (uPar i) (i - 67 * uPar i) p * ao (67 * uPar i + p) x)
  have := inr (mem_range.1 hp)
  --> this : 67 * uPar i + p < 101 ∧ uPar (67 * uPar i + p) = uPar i
  rw [ao_mir H this.1, this.2]; /-> ⊢ uU (uPar i) (i - 67 * uPar i) p * ((-1) ^ uPar i * ao (67 * uPar i + p) x) = … -/ ring
theorem mo_orth {i j} (hi : i < 101) (hj : j < 101) : ∫ x, mo i x * mo j x = if i = j then 1 else 0 := by
  by_cases e : uPar i = uPar j
  --> e : uPar i = uPar j
  · have O := orbitals_of_gramSchmidt (n := uLen (uPar j)) (M := uLen (uPar j)) (b := fun p => ao (67 * uPar j + p)) (fun _ _ => tao _)
      (fun p q => uS (67 * uPar j + p) (67 * uPar j + q)) (uC (uPar j)) (uW (uPar j)) (U := uU (uPar j)) ?_
      (fun _ _ _ _ => by rw [uW.eq_def]) (fun _ _ => by rw [uU.eq_def]) (H.2.2.2.1 _ (by unfold uPar; /-> ⊢ (if j < 67 then 0 else 1) < 2 -/ grind))
    --> O : Orbitals (uLen (uPar j)) (combine (uLen (uPar j)) (fun p => ao (67 * uPar j + p)) (uU (uPar j)))
    · have := O.overlap (i - 67 * uPar j) (by unfold uLen uPar at *; grind) (j - 67 * uPar j) (by unfold uLen uPar; /-> ⊢ (j - 67 * if j < 67 then 0 else 1) < if (if j < 67 then 0 else 1) = 0 then 67 else 34 -/ grind)
      --> this : ∫ (y : Space), combine (uLen (uPar j)) (fun p => ao (67 * uPar j + p)) (uU (uPar j)) (i - 67 * uPar j) y * combine (uLen (uPar j)) (fun p => ao (67 * uPar j + p)) (uU (uPar j)) (j - 67 * uPar j) y = if i - 67 * uPar j = j - 67 * uPar j then 1 else 0
      simp only [mo, e]
      --> ⊢ ∫ (x : Space), (∑ x_1 ∈ range (uLen (uPar j)), uU (uPar j) (i - 67 * uPar j) x_1 * ao (67 * uPar j + x_1) x) * ∑ p ∈ range (uLen (uPar j)), uU (uPar j) (j - 67 * uPar j) p * ao (67 * uPar j + p) x = if i = j then 1 else 0
      refine this.trans (if_congr ?_ rfl rfl)
      --> ⊢ i - 67 * uPar j = j - 67 * uPar j ↔ i = j
      clear this O; unfold uPar at *; /-> e : (if i < 67 then 0 else 1) = if j < 67 then 0 else 1  ⊢ ((i - 67 * if j < 67 then 0 else 1) = j - 67 * if j < 67 then 0 else 1) ↔ i = j -/ grind
    --> ⊢ ∀ p < uLen (uPar j), ∀ q < uLen (uPar j), ∫ (y : Space), ao (67 * uPar j + p) y * ao (67 * uPar j + q) y = uS (67 * uPar j + p) (67 * uPar j + q)
    · intro p _ q _
      --> p : ℕ;  a✝¹ : p < uLen (uPar j);  q : ℕ;  a✝ : q < uLen (uPar j)
      unfold ao
      --> ⊢ ∫ (y : Space), (∑ a ∈ range (uTn (67 * uPar j + p)), uTc (67 * uPar j + p) a * prim (67 * uPar j + p) a y) * ∑ a ∈ range (uTn (67 * uPar j + q)), uTc (67 * uPar j + q) a * prim (67 * uPar j + q) a y = …
      rw [integral_sum_mul_sum _ _ _ _ fun _ _ _ _ => by fun_prop]
      --> ⊢ ∑ i ∈ range (uTn (67 * uPar j + p)), ∑ j_1 ∈ range (uTn (67 * uPar j + q)), (uTc (67 * uPar j + p) i * ∫ (x : Space), prim (67 * uPar j + p) i x * prim (67 * uPar j + q) j_1 x) * uTc (67 * uPar j + q) j_1 = …
      simp only [prim, gto_overlap (appos _ _), uS, Finset.prod_range]; rfl
  --> e : ¬uPar i = uPar j
  · have := int_mir fun x => mo i x * mo j x
    --> this : ∫ (x : Space), mo i (mir x) * mo j (mir x) = ∫ (x : Space), mo i x * mo j x
    have s : (-1 : ℝ) ^ uPar i * (-1) ^ uPar j = -1 := by unfold uPar at *; /-> e : ¬(if i < 67 then 0 else 1) = if j < 67 then 0 else 1  ⊢ (((-1) ^ if i < 67 then 0 else 1) * (-1) ^ if j < 67 then 0 else 1) = -1 -/ split_ifs at e ⊢ <;> simp_all
    simp only [mo_mir H] at this
    --> this : ∫ (x : Space), (-1) ^ uPar i * mo i x * ((-1) ^ uPar j * mo j x) = ∫ (x : Space), mo i x * mo j x
    simp only [mul_mul_mul_comm _ (mo i _), s, integral_const_mul] at this
    --> this : -1 * ∫ (a : Space), mo i a * mo j a = ∫ (x : Space), mo i x * mo j x
    rw [if_neg (by grind)]; /-> ⊢ ∫ (x : Space), mo i x * mo j x = 0 -/ linarith
end Up
end
end

-- Module UpCI
section
noncomputable section
open QM QM.CI Finset
namespace Up
def MM : ℕ := (⟨202, rfl⟩ : ∃ n : ℕ, n = 202).choose
theorem MM_eq : MM = 202 := (⟨202, rfl⟩ : ∃ n : ℕ, n = 202).choose_spec
theorem rMM : range MM = range 202 := by rw [MM_eq]
theorem dcre {p} (h : p < 202) (u v : CI.Vec) : dot MM (cre p u) v = dot MM u (ann p v) := dot_cre (MM_eq ▸ h) u v
def DD (u v : CI.Vec) (p r q s : ℕ) : ℝ := dot MM (ann r (ann p u)) (ann s (ann q v))
def two (g : ℕ → ℕ → ℕ → ℕ → ℝ) (u v : CI.Vec) : ℝ :=
  ∑ p ∈ range 202, ∑ r ∈ range 202, ∑ q ∈ range 202, ∑ s ∈ range 202, g p r q s * DD u v p r q s
def sk (i k : ℕ) : ℕ := if k < i then k else k + 1
def pI (t : ℕ) : ℕ := if t % 9 < t / 9 then t / 9 else 9 - t / 9
def pJ (t : ℕ) : ℕ := if t % 9 < t / 9 then t % 9 else t % 9 - t / 9
def kt (n : ℕ) (a : ℕ → ℕ) : CI.Vec := ket fun i : Fin n => a i
theorem sum_ann (n) (a : ℕ → ℕ) (ha : ∀ i < n + 1, a i < 202) (L : ℕ → CI.Vec →ₗ[ℝ] ℝ) :
    ∑ p ∈ range 202, L p (ann p (kt (n + 1) a)) = ∑ i ∈ range (n + 1), (-1) ^ i * L (a i) (kt n fun k => a (sk i k)) := by
  simp only [kt, ann_ket, map_sum]
  --> ⊢ ∑ x ∈ range 202, ∑ x_1, (L x) (if x = a ↑x_1 then (-1) ^ ↑x_1 • ket ((fun i => a ↑i) ∘ x_1.succAbove) else 0) = ∑ i ∈ range (n + 1), (-1) ^ i * (L (a i)) (ket fun i_1 => a (sk i ↑i_1))
  rw [sum_comm, sum_range]
  --> ⊢ ∑ y, ∑ x ∈ range 202, (L x) (if x = a ↑y then (-1) ^ ↑y • ket ((fun i => a ↑i) ∘ y.succAbove) else 0) = ∑ i, (-1) ^ ↑i * (L (a ↑i)) (ket fun i_1 => a (sk ↑i ↑i_1))
  refine sum_congr rfl fun i _ => ?_
  --> i : Fin (n + 1);  x✝ : i ∈ univ
  --> ⊢ ∑ x ∈ range 202, (L x) (if x = a ↑i then (-1) ^ ↑i • ket ((fun i => a ↑i) ∘ i.succAbove) else 0) = …
  rw [sum_eq_single_of_mem (a i) (mem_range.2 (ha _ i.2)) (by intro b _ h; /-> b : ℕ;  a✝ : b ∈ range 202;  h : b ≠ a ↑i  ⊢ (L b) (if b = a ↑i then (-1) ^ ↑i • ket ((fun i => a ↑i) ∘ i.succAbove) else 0) = 0 -/ simp [h])]
  --> ⊢ (L (a ↑i)) (if a ↑i = a ↑i then … else 0) = …
  simp only [if_true, map_smul, smul_eq_mul]
  --> ⊢ (-1) ^ ↑i * (L (a ↑i)) (ket ((fun i => a ↑i) ∘ i.succAbove)) = …
  congr 3; ext k; simp only [Function.comp, sk, Fin.succAbove, Fin.lt_def, Fin.val_castSucc]; /-> k : Fin n  ⊢ a ↑(if ↑k < ↑i then k.castSucc else k.succ) = a (if ↑k < ↑i then ↑k else ↑k + 1) -/ split <;> rfl
theorem fold45 (f : ℕ → ℕ → ℝ) : ∑ i ∈ range 10, ∑ j ∈ range 9, f i j = ∑ t ∈ range 45, (f (pI t) (pJ t) + f (pJ t) (pI t - 1)) := by
  simp [sum_range_succ, pI, pJ]; ring
theorem pIJ : ∀ t < 45, pJ t < pI t ∧ pI t < 10 := by decide
def rest (a : ℕ → ℕ) (t k : ℕ) : ℕ := a (sk (pI t) (sk (pJ t) k))
theorem sum_ann2 (a : ℕ → ℕ) (ha : ∀ i < 10, a i < 202) (L : ℕ → ℕ → CI.Vec →ₗ[ℝ] ℝ) :
    ∑ p ∈ range 202, ∑ r ∈ range 202, L p r (ann r (ann p (kt 10 a))) =
      ∑ t ∈ range 45, (-1) ^ (pI t + pJ t) * (L (a (pI t)) (a (pJ t)) - L (a (pJ t)) (a (pI t))) (kt 8 (rest a t)) := by
  have := sum_ann 9 a ha fun p => ∑ r ∈ range 202, L p r ∘ₗ ann r
  --> this : ∑ p ∈ range 202, (∑ r ∈ range 202, L p r ∘ₗ ann r) ((ann p) (kt (9 + 1) a)) = ∑ i ∈ range (9 + 1), (-1) ^ i * (∑ r ∈ range 202, L (a i) r ∘ₗ ann r) (kt 9 fun k => a (sk i k))
  simp only [LinearMap.sum_apply, LinearMap.comp_apply] at this
  --> this : ∑ x ∈ range 202, ∑ x_1 ∈ range 202, (L x x_1) ((ann x_1) ((ann x) (kt (9 + 1) a))) = ∑ x ∈ range (9 + 1), (-1) ^ x * ∑ x_1 ∈ range 202, (L (a x) x_1) ((ann x_1) (kt 9 fun k => a (sk x k)))
  rw [this]
  --> ⊢ ∑ x ∈ range (9 + 1), (-1) ^ x * ∑ x_1 ∈ range 202, (L (a x) x_1) ((ann x_1) (kt 9 fun k => a (sk x k))) = …
  have this (i : ℕ) := sum_ann 8 (fun k => a (sk i k)) (fun k hk => ha _ (by unfold sk; grind)) (L (a i))
  --> this : ∀ (i : ℕ), ∑ p ∈ range 202, (L (a i) p) ((ann p) (kt (8 + 1) fun k => a (sk i k))) = ∑ i_1 ∈ range (8 + 1), (-1) ^ i_1 * (L (a i) (a (sk i i_1))) (kt 8 fun k => a (sk i (sk i_1 k)))
  simp only [Nat.reduceAdd] at this
  --> this : ∀ (i : ℕ), ∑ x ∈ range 202, (L (a i) x) ((ann x) (kt 9 fun k => a (sk i k))) = ∑ i_1 ∈ range 9, …
  simp only [this]; simp only [mul_sum]
  --> ⊢ ∑ x ∈ range (9 + 1), ∑ i ∈ range 9, (-1) ^ x * ((-1) ^ i * (L (a x) (a (sk x i))) (kt 8 fun k => a (sk x (sk i k)))) = …
  rw [fold45]
  --> ⊢ ∑ t ∈ range 45, ((-1) ^ pI t * ((-1) ^ pJ t * (L (a (pI t)) (a (sk (pI t) (pJ t)))) (kt 8 fun k => a (sk (pI t) (sk (pJ t) k)))) + (-1) ^ pJ t * ((-1) ^ (pI t - 1) * (L (a (pJ t)) (a (sk (pJ t) (pI t - 1)))) (kt 8 fun k => a (sk (pJ t) (sk (pI t - 1) k))))) = …
  refine sum_congr rfl fun t ht => ?_
  --> t : ℕ;  ht : t ∈ range 45
  --> ⊢ (-1) ^ pI t * ((-1) ^ pJ t * (L (a (pI t)) (a (sk (pI t) (pJ t)))) (kt 8 fun k => a (sk (pI t) (sk (pJ t) k)))) + (-1) ^ pJ t * ((-1) ^ (pI t - 1) * (L (a (pJ t)) (a (sk (pJ t) (pI t - 1)))) (kt 8 fun k => a (sk (pJ t) (sk (pI t - 1) k)))) = (-1) ^ (pI t + pJ t) * (L (a (pI t)) (a (pJ t)) - L (a (pJ t)) (a (pI t))) (kt 8 (rest a t))
  obtain ⟨h, -⟩ := pIJ t (mem_range.1 ht)
  --> h : pJ t < pI t
  unfold rest
  --> ⊢ … = (-1) ^ (pI t + pJ t) * … (kt 8 fun k => a (sk (pI t) (sk (pJ t) k)))
  generalize pI t = i at *; generalize pJ t = j at *
  --> i j : ℕ;  h : j < i
  --> ⊢ (-1) ^ i * ((-1) ^ j * (L (a i) (a (sk i j))) (kt 8 fun k => a (sk i (sk j k)))) + (-1) ^ j * ((-1) ^ (i - 1) * (L (a j) (a (sk j (i - 1)))) (kt 8 fun k => a (sk j (sk (i - 1) k)))) = (-1) ^ (i + j) * (L (a i) (a j) - L (a j) (a i)) (kt 8 fun k => a (sk i (sk j k)))
  obtain ⟨i, rfl⟩ : ∃ k, i = k + 1 := ⟨i - 1, by omega⟩
  --> ⊢ (-1) ^ (i + 1) * ((-1) ^ j * (L (a (i + 1)) (a (sk (i + 1) j))) (kt 8 fun k => a (sk (i + 1) (sk j k)))) + (-1) ^ j * ((-1) ^ (i + 1 - 1) * (L (a j) (a (sk j (i + 1 - 1)))) (kt 8 fun k => a (sk j (sk (i + 1 - 1) k)))) = (-1) ^ (i + 1 + j) * (L (a (i + 1)) (a j) - L (a j) (a (i + 1))) (kt 8 fun k => a (sk (i + 1) (sk j k)))
  have e (k : ℕ) : sk j (sk i k) = sk (i + 1) (sk j k) := by unfold sk; /-> ⊢ (if (if k < i then k else k + 1) < j then if k < i then k else k + 1 else (if k < i then k else k + 1) + 1) = if (if k < j then k else k + 1) < i + 1 then if k < j then k else k + 1 else (if k < j then k else k + 1) + 1 -/ split_ifs <;> omega
  simp only [Nat.add_sub_cancel, e, show sk (i + 1) j = j from if_pos h, show sk j i = i + 1 from if_neg (by omega), LinearMap.sub_apply]
  --> ⊢ (-1) ^ (i + 1) * ((-1) ^ j * (L (a (i + 1)) (a j)) …) + (-1) ^ j * ((-1) ^ i * (L (a j) (a (i + 1))) …) = (-1) ^ (i + 1 + j) * ((L (a (i + 1)) (a j)) (kt 8 fun k => a (sk (i + 1) (sk j k))) - (L (a j) (a (i + 1))) (kt 8 fun k => a (sk (i + 1) (sk j k))))
  ring
theorem sum_dm (n m : ℕ) (f : ℕ → ℕ → ℝ) : ∑ p ∈ range (n * m), f (p / m) (p % m) = ∑ i ∈ range n, ∑ j ∈ range m, f i j :=
  sum_range_div_mod n m f
def vec (n : ℕ) (a : ℕ → ℕ → ℕ) (c : ℕ → ℝ) : CI.Vec := ∑ d ∈ range n, c d • kt 10 (a d)
def ec (c : ℕ → ℝ) (e : ℕ) : ℝ := c (e / 45) * (-1) ^ (pI (e % 45) + pJ (e % 45))
def ep (a : ℕ → ℕ → ℕ) (e : ℕ) := a (e / 45) (pI (e % 45))
def er (a : ℕ → ℕ → ℕ) (e : ℕ) := a (e / 45) (pJ (e % 45))
def ek (a : ℕ → ℕ → ℕ) (e : ℕ) := rest (a (e / 45)) (e % 45)
def asym (g : ℕ → ℕ → ℕ → ℕ → ℝ) (p r q s : ℕ) := g p r q s - g p r s q - (g r p q s - g r p s q)
variable {n : ℕ} {a : ℕ → ℕ → ℕ}
theorem vec_ann2 (ha : ∀ d < n, ∀ i < 10, a d i < 202) (c) (L : ℕ → ℕ → CI.Vec →ₗ[ℝ] ℝ) :
    ∑ p ∈ range 202, ∑ r ∈ range 202, L p r (ann r (ann p (vec n a c))) =
      ∑ e ∈ range (n * 45), ec c e * (L (ep a e) (er a e) - L (er a e) (ep a e)) (kt 8 (ek a e)) := by
  refine Eq.trans ?_ (sum_dm n 45 fun d t => c d * (-1) ^ (pI t + pJ t) * (L (a d (pI t)) (a d (pJ t)) - L (a d (pJ t)) (a d (pI t))) (kt 8 (rest (a d) t))).symm
  --> ⊢ … = ∑ i ∈ range n, ∑ j ∈ range 45, c i * (-1) ^ (pI j + pJ j) * (L (a i (pI j)) (a i (pJ j)) - L (a i (pJ j)) (a i (pI j))) (kt 8 (rest (a i) j))
  simp only [vec, map_sum, map_smul, smul_eq_mul]
  --> ⊢ ∑ x ∈ range 202, ∑ x_1 ∈ range 202, ∑ x_2 ∈ range n, c x_2 * (L x x_1) ((ann x_1) ((ann x) (kt 10 (a x_2)))) = …
  rw [sum_congr rfl fun _ _ => sum_comm, sum_comm]
  --> ⊢ ∑ y ∈ range n, ∑ x ∈ range 202, ∑ x_1 ∈ range 202, c y * (L x x_1) ((ann x_1) ((ann x) (kt 10 (a y)))) = …
  refine sum_congr rfl fun d hd => ?_
  --> d : ℕ;  hd : d ∈ range n
  --> ⊢ ∑ x ∈ range 202, ∑ x_1 ∈ range 202, c d * (L x x_1) ((ann x_1) ((ann x) (kt 10 (a d)))) = ∑ j ∈ range 45, c d * (-1) ^ (pI j + pJ j) * (L (a d (pI j)) (a d (pJ j)) - L (a d (pJ j)) (a d (pI j))) (kt 8 (rest (a d) j))
  simp only [mul_assoc, ← mul_sum, sum_ann2 _ (ha d (mem_range.1 hd))]
theorem two_vec (ha : ∀ d < n, ∀ i < 10, a d i < 202) (c c' g) : two g (vec n a c) (vec n a c') =
    ∑ e ∈ range (n * 45), ∑ f ∈ range (n * 45), ec c e * (asym g (ep a e) (er a e) (ep a f) (er a f) * ec c' f) *
      dot MM (kt 8 (ek a e)) (kt 8 (ek a f)) := by
  have := vec_ann2 ha c fun p r => ∑ q ∈ range 202, ∑ s ∈ range 202, g p r q s • (dot MM).flip (ann s (ann q (vec n a c')))
  have k (p r : ℕ) (u : CI.Vec) := vec_ann2 ha c' fun q s => g p r q s • dot MM u
  --> k : ∀ (p r : ℕ) (u : Vec), ∑ p_1 ∈ range 202, ∑ r_1 ∈ range 202, (g p r p_1 r_1 • (dot MM) u) ((ann r_1) ((ann p_1) (vec n a c'))) = ∑ e ∈ range (n * 45), ec c' e * (g p r (ep a e) (er a e) • (dot MM) u - g p r (er a e) (ep a e) • (dot MM) u) (kt 8 (ek a e))
  simp only [LinearMap.sum_apply, LinearMap.sub_apply, LinearMap.smul_apply, smul_eq_mul, LinearMap.BilinForm.flip_apply] at this k
  --> k : ∀ (p r : ℕ) (u : Vec), ∑ x ∈ range 202, ∑ x_1 ∈ range 202, g p r x x_1 * ((dot MM) u) ((ann x_1) ((ann x) (vec n a c'))) = ∑ x ∈ range (n * 45), ec c' x * (g p r (ep a x) (er a x) * ((dot MM) u) (kt 8 (ek a x)) - g p r (er a x) (ep a x) * ((dot MM) u) (kt 8 (ek a x)))
  refine this.trans (sum_congr rfl fun e _ => ?_)
  --> e : ℕ;  x✝ : e ∈ range (n * 45)
  --> ⊢ ec c e * (∑ d ∈ range 202, ∑ d_1 ∈ range 202, g (ep a e) (er a e) d d_1 * ((dot MM) (kt 8 (ek a e))) ((ann d_1) ((ann d) (vec n a c'))) - ∑ d ∈ range 202, ∑ d_1 ∈ range 202, g (er a e) (ep a e) d d_1 * ((dot MM) (kt 8 (ek a e))) ((ann d_1) ((ann d) (vec n a c')))) = …
  rw [k, k, ← sum_sub_distrib, mul_sum]
  --> ⊢ ∑ i ∈ range (n * 45), ec c e * (ec c' i * (g (ep a e) (er a e) (ep a i) (er a i) * ((dot MM) (kt 8 (ek a e))) (kt 8 (ek a i)) - g (ep a e) (er a e) (er a i) (ep a i) * ((dot MM) (kt 8 (ek a e))) (kt 8 (ek a i))) - ec c' i * (g (er a e) (ep a e) (ep a i) (er a i) * ((dot MM) (kt 8 (ek a e))) (kt 8 (ek a i)) - g (er a e) (ep a e) (er a i) (ep a i) * ((dot MM) (kt 8 (ek a e))) (kt 8 (ek a i)))) = …
  exact sum_congr rfl fun f _ => by unfold asym; /-> f : ℕ;  x✝ : f ∈ range (n * 45)  ⊢ (long) -/ ring
theorem dot_mono {m} {a e : Fin m → ℕ} (h : ∀ i, a i < 202) (ha : StrictMono a) (he : StrictMono e) :
    dot MM (ket a) (ket e) = if a = e then 1 else 0 := by
  have sub : univ.image a ⊆ range MM := by intro p; simp [MM_eq]; rintro i rfl; /-> i : Fin m  ⊢ a i < 202 -/ exact h i
  obtain ⟨t, ht, k⟩ := ket_eq ha.injective
  --> t : ℝ;  ht : t * t = 1;  k : ket a = t • basis (image a univ)
  split_ifs with q
  --> q : a = e  ⊢ ((dot MM) (ket a)) (ket e) = 1
  · subst q; simp only [k, map_smul, LinearMap.smul_apply, dot_basis sub]; /-> he : StrictMono a  ⊢ t • t • basis (image a univ) (image a univ) = 1 -/ simp [basis, ht]
  --> q : ¬a = e  ⊢ ((dot MM) (ket a)) (ket e) = 0
  obtain ⟨t', -, k'⟩ := ket_eq he.injective
  --> t' : ℝ;  k' : ket e = t' • basis (image e univ)
  have : univ.image a ≠ univ.image e := fun z => q ((ha.range_inj he).1 (by simpa using congrArg ((↑) : Finset ℕ → Set ℕ) z))
  simp only [k, k', map_smul, LinearMap.smul_apply, dot_basis sub]; /-> ⊢ t' • t • basis (image e univ) (image a univ) = 0 -/ simp [basis, this]
def Num (N : ℝ) (v : CI.Vec) : Prop := ∑ p ∈ range 202, cre p (ann p v) = N • v
theorem num_vec (ha : ∀ d < n, ∀ i < 10, a d i < 202) (c) : Num 10 (vec n a c) := by
  simp only [Num, vec, map_sum, map_smul, smul_sum]
  --> ⊢ ∑ x ∈ range 202, ∑ x_1 ∈ range n, c x_1 • (cre x) ((ann x) (kt 10 (a x_1))) = ∑ x ∈ range n, 10 • c x • kt 10 (a x)
  rw [sum_comm]
  --> ⊢ ∑ y ∈ range n, ∑ x ∈ range 202, c y • (cre x) ((ann x) (kt 10 (a y))) = ∑ x ∈ range n, 10 • c x • kt 10 (a x)
  refine sum_congr rfl fun d hd => ?_
  --> d : ℕ;  hd : d ∈ range n
  --> ⊢ ∑ x ∈ range 202, c d • (cre x) ((ann x) (kt 10 (a d))) = 10 • c d • kt 10 (a d)
  rw [← smul_sum, smul_comm]; congr 1
  --> ⊢ ∑ x ∈ range 202, (cre x) ((ann x) (kt 10 (a d))) = 10 • kt 10 (a d)
  simp only [kt, cre_ann_ket]
  --> ⊢ (∑ x ∈ range 202, ∑ i, if x = a d ↑i then ket (Function.update (fun i => a d ↑i) i x) else 0) = 10 • ket fun i => a d ↑i
  rw [sum_comm]
  --> ⊢ (∑ y, ∑ x ∈ range 202, if x = a d ↑y then ket (Function.update (fun i => a d ↑i) y x) else 0) = 10 • ket fun i => a d ↑i
  have this (i : Fin 10) := ha d (mem_range.1 hd) i i.2
  --> this : ∀ (i : Fin 10), a d ↑i < 202
  have u (i : Fin 10) := Function.update_eq_self i fun i : Fin 10 => a d i
  --> u : ∀ (i : Fin 10), Function.update (fun i => a d ↑i) i (a d ↑i) = fun i => a d ↑i
  simp only [sum_ite_eq', mem_range, this, if_true, u, sum_const, card_univ, Fintype.card_fin]
  --> ⊢ (10 • ket fun i => a d ↑i) = 10 • ket fun i => a d ↑i
  module
theorem Num.dot {N v} (h : Num N v) (u) : ∑ p ∈ range 202, CI.dot MM (ann p u) (ann p v) = N * CI.dot MM u v := by
  rw [← smul_eq_mul, ← map_smul, ← h, map_sum]
  --> ⊢ … = ∑ x ∈ range 202, ((CI.dot MM) u) ((cre x) ((ann x) v))
  exact sum_congr rfl fun p hp => by rw [dot_comm u, dcre (mem_range.1 hp), dot_comm]
theorem Num.ann {v q} (h : Num 10 v) (hq : q ∈ range 202) : Num 9 (CI.ann q v) := by
  have := congrArg (CI.ann q) h
  --> this : (CI.ann q) (∑ p ∈ range 202, (cre p) ((CI.ann p) v)) = (CI.ann q) (10 • v)
  simp only [map_sum, ann_cre, ann_ann q, map_neg, sub_neg_eq_add, sum_add_distrib, sum_ite_eq, hq, if_true, map_smul] at this
  --> this : (CI.ann q) v + ∑ x ∈ range 202, (cre x) ((CI.ann x) ((CI.ann q) v)) = 10 • (CI.ann q) v
  unfold Num; /-> ⊢ ∑ p ∈ range 202, (cre p) ((CI.ann p) ((CI.ann q) v)) = 9 • (CI.ann q) v -/ linear_combination (norm := module) this
theorem two_one {v} (h : Num 10 v) (u) (f : ℕ → ℕ → ℝ) : two (fun p r q s => if r = s then f p q else 0) u v =
    9 * ∑ p ∈ range 202, ∑ q ∈ range 202, f p q * dot MM (ann p u) (ann q v) := by
  simp only [two, mul_sum]
  --> ⊢ ∑ x ∈ range 202, ∑ x_1 ∈ range 202, ∑ x_2 ∈ range 202, ∑ x_3 ∈ range 202, (if x_1 = x_3 then f x x_2 else 0) * DD u v x x_1 x_2 x_3 = ∑ x ∈ range 202, ∑ i ∈ range 202, 9 * (f x i * ((dot MM) ((ann x) u)) ((ann i) v))
  refine sum_congr rfl fun p _ => sum_comm.trans (sum_congr rfl fun q hq => ?_)
  --> p : ℕ;  x✝ : p ∈ range 202;  q : ℕ;  hq : q ∈ range 202
  --> ⊢ ∑ x ∈ range 202, ∑ x_1 ∈ range 202, (if x = x_1 then f p q else 0) * DD u v p x q x_1 = 9 * (f p q * ((dot MM) ((ann p) u)) ((ann q) v))
  rw [mul_left_comm, ← (h.ann hq).dot, mul_sum]
  --> ⊢ … = ∑ i ∈ range 202, f p q * ((dot MM) ((ann i) ((ann p) u))) ((ann i) ((ann q) v))
  exact sum_congr rfl fun r hr => by simp only [ite_mul, zero_mul, sum_ite_eq, hr, if_true, DD]
theorem two_add (g k u v) (t : ℝ) : two (fun p r q s => g p r q s + t * k p r q s) u v = two g u v + t * two k u v := by
  simp only [two, add_mul, sum_add_distrib, mul_assoc, mul_sum]
def gfold (h : ℕ → ℕ → ℝ) (g : ℕ → ℕ → ℕ → ℕ → ℝ) (p r q s : ℕ) : ℝ :=
  (if p / 101 = q / 101 ∧ r / 101 = s / 101 then g p q r s else 0) + 2 / 9 * if r = s then (if p / 101 = q / 101 then h p q else 0) else 0
theorem element_two {v} (k : Num 10 v) (u c h g) : element MM (· / 101) c h g u v = c * dot MM u v + two (gfold h g) u v / 2 := by
  unfold gfold
  --> ⊢ … = c * ((dot MM) u) v + two (fun p r q s => (if p / 101 = q / 101 ∧ r / 101 = s / 101 then g p q r s else 0) + 2 / 9 * if r = s then if p / 101 = q / 101 then h p q else 0 else 0) u v / 2
  rw [two_add, two_one k, two, element, rMM]
  conv_rhs => enter [2, 1, 1, 2, p]; rw [sum_comm]
  unfold DD; ring

def Sp : Module.End ℝ CI.Vec := ∑ o ∈ range 101, cre o ∘ₗ ann (o + 101)
theorem sum202 {M} [AddCommMonoid M] (f : ℕ → M) : ∑ p ∈ range 202, f p = ∑ p ∈ range 101, f p + ∑ p ∈ range 101, f (p + 101) := by
  simpa only [add_comm 101] using sum_range_add f 101 101
def gS (p r q s : ℕ) : ℝ := (if r = s then (if p = q then (if p / 101 = 1 then 1 else 0) else 0) else 0) +
  (-9) * if p = s + 101 then (if q = r + 101 then 1 else 0) else 0
theorem sp_two {v} (k : Num 10 v) : two gS v v = 9 * dot MM (Sp v) (Sp v) := by
  have h1 : dot MM (Sp v) (Sp v) = ∑ o ∈ range 101, (dot MM (ann (o + 101) v) (ann (o + 101) v) - ∑ r ∈ range 101, DD v v (o + 101) r (r + 101) o) := by
    simp only [Sp, LinearMap.sum_apply, LinearMap.comp_apply, LinearMap.BilinForm.sum_left]
    --> ⊢ ∑ i ∈ range 101, ((dot MM) ((cre i) ((ann (i + 101)) v))) (∑ x ∈ range 101, (cre x) ((ann (x + 101)) v)) = …
    refine sum_congr rfl fun o ho => ?_
    --> o : ℕ;  ho : o ∈ range 101  ⊢ ((dot MM) ((cre o) ((ann (o + 101)) v))) … = … - …
    rw [dcre (by have := mem_range.1 ho; omega), map_sum]
    --> ⊢ ((dot MM) ((ann (o + 101)) v)) (∑ x ∈ range 101, (ann o) ((cre x) ((ann (x + 101)) v))) = …
    simp only [ann_cre, sum_sub_distrib, sum_ite_eq, ho, if_true, map_sub, map_sum]
    --> ⊢ … - ∑ x ∈ range 101, ((dot MM) ((ann (o + 101)) v)) ((cre x) ((ann o) ((ann (x + 101)) v))) = ((dot MM) ((ann (o + 101)) v)) ((ann (o + 101)) v) - …
    congr 1; refine sum_congr rfl fun r hr => ?_
    --> r : ℕ;  hr : r ∈ range 101
    --> ⊢ ((dot MM) ((ann (o + 101)) v)) ((cre r) ((ann o) ((ann (r + 101)) v))) = DD v v (o + 101) r (r + 101) o
    rw [dot_comm, dcre (by have := mem_range.1 hr; omega), dot_comm, DD]
  have cut (f : ℕ → ℝ) : ∑ s ∈ range 202, (if s + 101 ∈ range 202 then f s else 0) = ∑ s ∈ range 101, f s := by
    rw [← sum_filter]; refine sum_congr ?_ fun _ _ => rfl; ext; simp only [mem_filter, mem_range]; /-> a✝ : ℕ  ⊢ a✝ < 202 ∧ a✝ + 101 < 202 ↔ a✝ < 101 -/ omega
  unfold gS
  --> ⊢ two (fun p r q s => (if r = s then if p = q then if p / 101 = 1 then 1 else 0 else 0 else 0) + -9 * if p = s + 101 then if q = r + 101 then 1 else 0 else 0) v v = 9 * ((dot MM) (Sp v)) (Sp v)
  rw [two_add, two_one k, h1, sum_sub_distrib, mul_sub, neg_mul, ← sub_eq_add_neg]
  --> ⊢ 9 * ∑ p ∈ range 202, ∑ q ∈ range 202, (if p = q then if p / 101 = 1 then 1 else 0 else 0) * ((dot MM) ((ann p) v)) ((ann q) v) - 9 * two (fun p r q s => …) v v = 9 * ∑ x ∈ range 101, ((dot MM) ((ann (x + 101)) v)) ((ann (x + 101)) v) - 9 * ∑ x ∈ range 101, ∑ r ∈ range 101, DD v v (x + 101) r (r + 101) x
  refine congrArg₂ (fun x y : ℝ => 9 * x - 9 * y) ?_ ?_
  --> ⊢ ∑ p ∈ range 202, ∑ q ∈ range 202, (if p = q then if p / 101 = 1 then 1 else 0 else 0) * ((dot MM) ((ann p) v)) ((ann q) v) = ∑ x ∈ range 101, ((dot MM) ((ann (x + 101)) v)) ((ann (x + 101)) v)
  · simp +contextual only [ite_mul, zero_mul, sum_ite_eq, if_true, one_mul]
    --> ⊢ (∑ x ∈ range 202, if x / 101 = 1 then ((dot MM) ((ann x) v)) ((ann x) v) else 0) = …
    rw [sum202, sum_eq_zero fun p hp => if_neg (by have := mem_range.1 hp; omega), zero_add]
    --> ⊢ (∑ p ∈ range 101, if (p + 101) / 101 = 1 then ((dot MM) ((ann (p + 101)) v)) ((ann (p + 101)) v) else 0) = …
    exact sum_congr rfl fun p hp => if_pos (by have := mem_range.1 hp; /-> p : ℕ;  hp : p ∈ range 101;  this : p < 101  ⊢ (p + 101) / 101 = 1 -/ omega)
  --> ⊢ two (fun p r q s => if p = s + 101 then if q = r + 101 then 1 else 0 else 0) v v = ∑ x ∈ range 101, ∑ r ∈ range 101, DD v v (x + 101) r (r + 101) x
  · rw [two, sum_comm]
    --> ⊢ ∑ y ∈ range 202, ∑ x ∈ range 202, ∑ q ∈ range 202, ∑ s ∈ range 202, (if x = s + 101 then if q = y + 101 then 1 else 0 else 0) * DD v v x y q s = …
    conv_lhs => enter [2, r]; rw [sum_congr rfl fun _ _ => sum_comm, sum_comm]
    --> ⊢ ∑ r ∈ range 202, ∑ y ∈ range 202, ∑ x ∈ range 202, ∑ x_1 ∈ range 202, (if x = y + 101 then if x_1 = r + 101 then 1 else 0 else 0) * DD v v x r x_1 y = …
    simp only [ite_mul, zero_mul, one_mul, sum_ite_irrel, sum_const_zero, sum_ite_eq', cut]
    --> ⊢ ∑ s ∈ range 101, ∑ x ∈ range 101, DD v v (x + 101) s (s + 101) x = …
    exact sum_comm
def fld (φ : ℕ → Space → ℝ) (s : ℕ) (y : Space) : Module.End ℝ CI.Vec := ∑ o ∈ range 101, φ o y • ann (o + 101 * s)
def amp (φ : ℕ → Space → ℝ) : {m : ℕ} → (Fin m → ℕ) → (Fin m → Space) → CI.Vec →ₗ[ℝ] ℝ
  | 0, _, _ => dot MM (basis ∅)
  | _ + 1, s, x => amp φ (Fin.tail s) (Fin.tail x) ∘ₗ fld φ (s 0) (x 0)
variable {φ : ℕ → Space → ℝ}
theorem amp_dot {m} (s : Fin m → ℕ) (x) (hs : ∀ i, s i < 2) : ∃ w, ∀ v, amp φ s x v = dot MM w v := by
  induction m with
  --> s : Fin 0 → ℕ;  x : Fin 0 → Space;  hs : ∀ (i : Fin 0), s i < 2
  | zero => exact ⟨basis ∅, fun _ => by rw [amp]⟩
  | succ m ih =>
    --> ih : ∀ (s : Fin m → ℕ) (x : Fin m → Space), (∀ (i : Fin m), s i < 2) → ∃ w, ∀ (v : Vec), (amp φ s x) v = ((dot MM) w) v
    --> s : Fin (m + 1) → ℕ;  x : Fin (m + 1) → Space;  hs : ∀ (i : Fin (m + 1)), s i < 2
    obtain ⟨w, hw⟩ := ih (Fin.tail s) (Fin.tail x) fun _ => hs _
    --> w : Vec;  hw : ∀ (v : Vec), (amp φ (Fin.tail s) (Fin.tail x)) v = ((dot MM) w) v
    refine ⟨∑ o ∈ range 101, φ o (x 0) • cre (o + 101 * s 0) w, fun v => ?_⟩
    --> v : Vec  ⊢ (amp φ s x) v = ((dot MM) (∑ o ∈ range 101, φ o (x 0) • (cre (o + 101 * s 0)) w)) v
    simp only [amp, LinearMap.comp_apply, hw, fld, LinearMap.sum_apply, map_sum, map_smul, LinearMap.smul_apply]
    --> ⊢ ∑ x_1 ∈ range 101, φ x_1 (x 0) • ((dot MM) w) ((ann (x_1 + 101 * s 0)) v) = ∑ x_1 ∈ range 101, φ x_1 (x 0) • ((dot MM) ((cre (x_1 + 101 * s 0)) w)) v
    exact sum_congr rfl fun o ho => by rw [dcre (by have := mem_range.1 ho; have := hs 0; /-> o : ℕ;  ho : o ∈ range 101;  this✝ : o < 101;  this : s 0 < 2  ⊢ o + 101 * s 0 < 202 -/ omega)]
theorem amp_ket {m} (s : Fin m → ℕ) (x) (a : Fin m → ℕ) : amp φ s x (ket a) =
    (Matrix.of fun i k => (if s i = a k / 101 then 1 else 0) * φ (a k % 101) (x i)).det := by
  induction m with
  --> s : Fin 0 → ℕ;  x : Fin 0 → Space;  a : Fin 0 → ℕ
  | zero => rw [amp, ket, dot_basis (by simp)]; /-> ⊢ basis ∅ ∅ = (Matrix.of fun i k => (if s i = a k / 101 then 1 else 0) * φ (a k % 101) (x i)).det -/ simp [basis]
  | succ m ih =>
    --> ih : ∀ (s : Fin m → ℕ) (x : Fin m → Space) (a : Fin m → ℕ), (amp φ s x) (ket a) = (Matrix.of fun i k => (if s i = a k / 101 then 1 else 0) * φ (a k % 101) (x i)).det
    --> s : Fin (m + 1) → ℕ;  x : Fin (m + 1) → Space;  a : Fin (m + 1) → ℕ
    rw [Matrix.det_succ_row_zero]
    --> ⊢ (amp φ s x) (ket a) = ∑ j, (-1) ^ ↑j * Matrix.of (fun i k => …) 0 j * ((Matrix.of fun i k => (if s i = a k / 101 then 1 else 0) * φ (a k % 101) (x i)).submatrix Fin.succ j.succAbove).det
    simp only [amp, LinearMap.comp_apply, fld, LinearMap.sum_apply, LinearMap.smul_apply, ann_ket, map_sum, smul_sum]
    --> ⊢ ∑ x_1 ∈ range 101, ∑ x_2, (amp φ (Fin.tail s) (Fin.tail x)) (φ x_1 (x 0) • if x_1 + 101 * s 0 = a x_2 then (-1) ^ ↑x_2 • ket (a ∘ x_2.succAbove) else 0) = …
    rw [sum_comm]; refine sum_congr rfl fun k _ => ?_
    --> k : Fin (m + 1);  x✝ : k ∈ univ
    --> ⊢ ∑ x_1 ∈ range 101, (amp φ (Fin.tail s) (Fin.tail x)) (φ x_1 (x 0) • if x_1 + 101 * s 0 = a k then (-1) ^ ↑k • ket (a ∘ k.succAbove) else 0) = (-1) ^ ↑k * Matrix.of … 0 k * (… Fin.succ k.succAbove).det
    by_cases h : s 0 = a k / 101
    --> h : s 0 = a k / 101
    · rw [sum_eq_single_of_mem (a k % 101) (mem_range.2 (by omega)) fun o ho e => by rw [if_neg (by have := mem_range.1 ho; omega)]; /-> o : ℕ;  ho : o ∈ range 101;  e : o ≠ a k % 101  ⊢ (amp φ (Fin.tail s) (Fin.tail x)) (φ o (x 0) • 0) = 0 -/ simp]
      --> ⊢ (amp φ (Fin.tail s) (Fin.tail x)) (φ (a k % 101) (x 0) • if a k % 101 + 101 * s 0 = a k then (-1) ^ ↑k • ket (a ∘ k.succAbove) else 0) = …
      rw [if_pos (by omega), map_smul, map_smul, ih, Matrix.of_apply, if_pos h, one_mul, mul_assoc, mul_left_comm]; /-> ⊢ φ (a k % 101) (x 0) • (-1) ^ ↑k • (Matrix.of fun i k_1 => (if Fin.tail s i = (a ∘ k.succAbove) k_1 / 101 then 1 else 0) * φ ((a ∘ k.succAbove) k_1 % 101) (Fin.tail x i)).det = φ (a k % 101) (x 0) * ((-1) ^ ↑k * …) -/ rfl
    --> h : ¬s 0 = a k / 101
    · rw [sum_eq_zero fun o ho => by rw [if_neg (by have := mem_range.1 ho; omega)]; simp]; /-> ⊢ 0 = (-1) ^ ↑k * Matrix.of (fun i k => (if s i = a k / 101 then 1 else 0) * φ (a k % 101) (x i)) 0 k * ((Matrix.of fun i k => (if s i = a k / 101 then 1 else 0) * φ (a k % 101) (x i)).submatrix Fin.succ k.succAbove).det -/ simp [h]
theorem fld_sp (s y v) : fld φ s y (Sp v) = (if s = 0 then fld φ 1 y v else 0) + Sp (fld φ s y v) := by
  have this (p : ℕ) : ann p (Sp v) = (if p < 101 then ann (p + 101) v else 0) + Sp (ann p v) := by
    simp only [Sp, LinearMap.sum_apply, LinearMap.comp_apply, map_sum, ann_cre, ann_ann p, map_neg, sub_neg_eq_add, sum_add_distrib, sum_ite_eq, mem_range]
  simp only [fld, LinearMap.sum_apply, LinearMap.smul_apply, this, smul_add, sum_add_distrib, map_sum, map_smul, add_left_inj]
  --> ⊢ (∑ x ∈ range 101, φ x y • if x + 101 * s < 101 then (ann (x + 101 * s + 101)) v else 0) = if s = 0 then ∑ x ∈ range 101, φ x y • (ann (x + 101 * 1)) v else 0
  split
  --> h✝ : s = 0
  --> ⊢ (∑ x ∈ range 101, φ x y • if x + 101 * s < 101 then (ann (x + 101 * s + 101)) v else 0) = ∑ x ∈ range 101, φ x y • (ann (x + 101 * 1)) v
  · subst s; /-> ⊢ (∑ x ∈ range 101, φ x y • if x + 101 * 0 < 101 then (ann (x + 101 * 0 + 101)) v else 0) = … -/ exact sum_congr rfl fun o ho => by simp [mem_range.1 ho]
  --> h✝ : ¬s = 0
  --> ⊢ (∑ x ∈ range 101, φ x y • if x + 101 * s < 101 then (ann (x + 101 * s + 101)) v else 0) = 0
  · exact sum_eq_zero fun o _ => by rw [if_neg (by omega), smul_zero]
theorem amp_sp {m} (s : Fin m → ℕ) (x v) : amp φ s x (Sp v) = ∑ i, if s i = 0 then amp φ (Function.update s i 1) x v else 0 := by
  induction m generalizing v with
  --> s : Fin 0 → ℕ;  x : Fin 0 → Space
  | zero => rw [amp, dot_basis (by simp)]; /-> ⊢ Sp v ∅ = ∑ i, if s i = 0 then (amp φ (Function.update s i 1) x) v else 0 -/ simp [Sp, cre_apply]
  | succ m ih =>
    --> ih : ∀ (s : Fin m → ℕ) (x : Fin m → Space) (v : Vec), (amp φ s x) (Sp v) = ∑ i, if s i = 0 then (amp φ (Function.update s i 1) x) v else 0
    --> s : Fin (m + 1) → ℕ;  x : Fin (m + 1) → Space
    simp only [amp, LinearMap.comp_apply, fld_sp, map_add, ih, Fin.sum_univ_succ, Fin.tail_update_zero, Fin.tail_update_succ,
      Function.update_self, Function.update_of_ne (Fin.succ_ne_zero _).symm, apply_ite (amp φ _ _), map_zero]
    --> ⊢ ((if s 0 = 0 then (amp φ (Fin.tail s) (Fin.tail x)) ((fld φ 1 (x 0)) v) else 0) + ∑ i, if Fin.tail s i = 0 then (amp φ (Function.update (Fin.tail s) i 1) (Fin.tail x)) ((fld φ (s 0) (x 0)) v) else 0) = (if s 0 = 0 then (amp φ (Fin.tail s) (Fin.tail x)) ((fld φ 1 (x 0)) v) else 0) + ∑ x_1, if s x_1.succ = 0 then (amp φ (Function.update (Fin.tail s) x_1 1) (Fin.tail x)) ((fld φ (s 0) (x 0)) v) else 0
    rw [add_right_inj]; /-> ⊢ (∑ i, if Fin.tail s i = 0 then (amp φ (Function.update (Fin.tail s) i 1) (Fin.tail x)) ((fld φ (s 0) (x 0)) v) else 0) = ∑ x_1, if s x_1.succ = 0 then (amp φ (Function.update (Fin.tail s) x_1 1) (Fin.tail x)) ((fld φ (s 0) (x 0)) v) else 0 -/ exact sum_congr rfl fun i _ => if_congr Iff.rfl rfl rfl
def sl (φ : ℕ → Space → ℝ) (a : ℕ → ℕ) : Config 10 → ℝ := slater 5 fun i : Fin 10 => φ (a i % 101)
def wv (φ : ℕ → Space → ℝ) (n : ℕ) (a : ℕ → ℕ → ℕ) (c : ℕ → ℝ) (x : Config 10) : ℝ := ∑ d ∈ range n, c d * sl φ (a d) x
theorem wv_pure (ha : ∀ d < n, ∀ i < 10, a d i / 101 = i / 5) (c) (h : two gS (vec n a c) (vec n a c) = 0) : PureSpin 5 (wv φ n a c) := by
  rw [sp_two (num_vec (fun d hd i hi => by have := ha d hd i hi; omega) c), mul_eq_zero, or_iff_right (by norm_num), dot_apply,
    sum_mul_self_eq_zero_iff] at h
  --> h : ∀ i ∈ (range MM).powerset, Sp (vec n a c) i = 0
  intro j hj x
  --> j : Fin 10;  hj : 5 ≤ ↑j;  x : Fin 10 → Space
  --> ⊢ wv φ n a c x = ∑ i with ↑i < 5, wv φ n a c (x ∘ ⇑(Equiv.swap i j))
  let s0 : Fin 10 → ℕ := fun i => i / 5
  have W (x : Config 10) : wv φ n a c x = amp φ s0 x (vec n a c) / √(Slater.count 10 5) := by
    simp only [wv, vec, map_sum, map_smul, kt, amp_ket, sum_div, sl, slater, smul_eq_mul, mul_div_assoc]
    --> ⊢ ∑ d ∈ range n, c d * ((Matrix.of fun i k => sameSpin 5 i k * φ (a d ↑k % 101) (x i)).det / √(Slater.count 10 5)) = ∑ x_1 ∈ range n, c x_1 * ((Matrix.of fun i k => (if s0 i = a x_1 ↑k / 101 then 1 else 0) * φ (a x_1 ↑k % 101) (x i)).det / √(Slater.count 10 5))
    refine sum_congr rfl fun d hd => ?_
    --> d : ℕ;  hd : d ∈ range n
    --> ⊢ … = c d * ((Matrix.of fun i k => (if s0 i = a d ↑k / 101 then 1 else 0) * φ (a d ↑k % 101) (x i)).det / √(Slater.count 10 5))
    congr 3; ext i k
    --> i k : Fin 10  ⊢ Matrix.of (fun i k => …) i k = Matrix.of (fun i k => …) i k
    simp only [Matrix.of_apply, sameSpin, ha d (mem_range.1 hd) k k.2, s0]
    --> ⊢ (if ↑i < 5 ↔ ↑k < 5 then 1 else 0) * φ (a d ↑k % 101) (x i) = (if ↑i / 5 = ↑k / 5 then 1 else 0) * φ (a d ↑k % 101) (x i)
    congr 1; /-> ⊢ (if ↑i < 5 ↔ ↑k < 5 then 1 else 0) = if ↑i / 5 = ↑k / 5 then 1 else 0 -/ exact if_congr (by omega) rfl rfl
  have P (s : Fin 10 → ℕ) (x : Config 10) (σ : Equiv.Perm (Fin 10)) : amp φ (s ∘ σ) (x ∘ σ) (vec n a c) = Equiv.Perm.sign σ * amp φ s x (vec n a c) := by
    simp only [vec, map_sum, map_smul, kt, amp_ket, mul_sum, smul_eq_mul]
    --> ⊢ ∑ x_1 ∈ range n, c x_1 * (Matrix.of fun i k => (if (s ∘ ⇑σ) i = a x_1 ↑k / 101 then 1 else 0) * φ (a x_1 ↑k % 101) ((x ∘ ⇑σ) i)).det = ∑ i ∈ range n, ↑↑(Equiv.Perm.sign σ) * (c i * (Matrix.of fun i_1 k => (if s i_1 = a i ↑k / 101 then 1 else 0) * φ (a i ↑k % 101) (x i_1)).det)
    refine sum_congr rfl fun d _ => ?_
    --> d : ℕ;  x✝ : d ∈ range n
    --> ⊢ c d * (Matrix.of fun i k => (if (s ∘ ⇑σ) i = a d ↑k / 101 then 1 else 0) * φ (a d ↑k % 101) ((x ∘ ⇑σ) i)).det = ↑↑(Equiv.Perm.sign σ) * (c d * (Matrix.of fun i k => (if s i = a d ↑k / 101 then 1 else 0) * φ (a d ↑k % 101) (x i)).det)
    rw [mul_left_comm, ← Matrix.det_permute]; /-> ⊢ … = c d * (….submatrix (⇑σ) id).det -/ rfl
  obtain ⟨w, hw⟩ := amp_dot (φ := φ) (Function.update s0 j 0) x (fun i => by simp only [Function.update_apply, s0]; /-> i : Fin 10  ⊢ (if i = j then 0 else ↑i / 5) < 2 -/ split <;> omega)
  --> w : Vec;  hw : ∀ (v : Vec), (amp φ (Function.update s0 j 0) x) v = ((dot MM) w) v
  have Z := hw (Sp (vec n a c))
  --> Z : (amp φ (Function.update s0 j 0) x) (Sp (vec n a c)) = ((dot MM) w) (Sp (vec n a c))
  rw [dot_apply, sum_eq_zero fun A hA => by rw [h A hA, mul_zero], amp_sp] at Z
  --> Z : (∑ i, if Function.update s0 j 0 i = 0 then (amp φ (Function.update (Function.update s0 j 0) i 1) x) (vec n a c) else 0) = 0
  have T (i : Fin 10) : (if Function.update s0 j 0 i = 0 then amp φ (Function.update (Function.update s0 j 0) i 1) x (vec n a c) else 0) =
      (if i = j then amp φ s0 x (vec n a c) else 0) - if i.val < 5 then amp φ s0 (x ∘ Equiv.swap i j) (vec n a c) else 0 := by
    have sj : s0 j = 1 := by simp only [s0]; /-> ⊢ ↑j / 5 = 1 -/ omega
    by_cases e : i = j
    --> e : i = j
    · subst e; rw [Function.update_idem, ← sj]; simp [not_lt.2 hj]
    --> e : ¬i = j
    by_cases u : i.val < 5
    --> u : ↑i < 5
    · have si : s0 i = 0 := by simp only [s0]; /-> ⊢ ↑i / 5 = 0 -/ omega
      have : Function.update (Function.update s0 j 0) i 1 ∘ Equiv.swap i j = s0 := by
        ext k; simp only [Function.comp, Equiv.swap_apply_def, Function.update_apply]; clear * - si sj e; /-> k : Fin 10  ⊢ (if (if k = i then j else if k = j then i else k) = i then 1 else if (if k = i then j else if k = j then i else k) = j then 0 else s0 (if k = i then j else if k = j then i else k)) = s0 k -/ grind
      have Q := P (Function.update (Function.update s0 j 0) i 1) x (Equiv.swap i j)
      --> Q : (amp φ (Function.update (Function.update s0 j 0) i 1 ∘ ⇑(Equiv.swap i j)) (x ∘ ⇑(Equiv.swap i j))) (vec n a c) = ↑↑(Equiv.Perm.sign (Equiv.swap i j)) * (amp φ (Function.update (Function.update s0 j 0) i 1) x) (vec n a c)
      rw [this] at Q; /-> Q : (amp φ s0 (x ∘ ⇑(Equiv.swap i j))) (vec n a c) = … -/ simp [Q, e, u, si]
    --> u : ¬↑i < 5
    · simp [e, u, s0]
  simp only [T, sum_sub_distrib, sum_ite_eq', mem_univ, if_true, sub_eq_zero] at Z
  --> Z : (amp φ s0 x) (vec n a c) = ∑ x_1, if ↑x_1 < 5 then (amp φ s0 (x ∘ ⇑(Equiv.swap x_1 j))) (vec n a c) else 0
  simp only [W, ← sum_div]; /-> ⊢ (amp φ s0 x) (vec n a c) / √(Slater.count 10 5) = (∑ i with ↑i < 5, (amp φ s0 (x ∘ ⇑(Equiv.swap i j))) (vec n a c)) / √(Slater.count 10 5) -/ rw [sum_filter, ← Z]
theorem digits_inj (m : ℕ) (a b : ℕ → ℕ) (ha : ∀ k < m, a k < 256) (hb : ∀ k < m, b k < 256)
    (h : ∑ k ∈ range m, a k * 256 ^ k = ∑ k ∈ range m, b k * 256 ^ k) : ∀ k < m, a k = b k := by
  induction m generalizing a b with
  --> ha : ∀ k < 0, a k < 256;  hb : ∀ k < 0, b k < 256
  --> h : ∑ k ∈ range 0, a k * 256 ^ k = ∑ k ∈ range 0, b k * 256 ^ k  ⊢ ∀ k < 0, a k = b k
  | zero => simp
  | succ m ih =>
    --> ih : ∀ (a b : ℕ → ℕ), (∀ k < m, a k < 256) → (∀ k < m, b k < 256) → ∑ k ∈ range m, a k * 256 ^ k = ∑ k ∈ range m, b k * 256 ^ k → ∀ k < m, a k = b k
    --> ha : ∀ k < m + 1, a k < 256;  hb : ∀ k < m + 1, b k < 256
    --> h : ∑ k ∈ range (m + 1), a k * 256 ^ k = ∑ k ∈ range (m + 1), b k * 256 ^ k  ⊢ ∀ k < m + 1, a k = b k
    simp only [sum_range_succ', pow_succ, ← mul_assoc, ← sum_mul, pow_zero] at h
    --> h : (∑ i ∈ range m, a (i + 1) * 256 ^ i) * 256 + a 0 * 1 = (∑ i ∈ range m, b (i + 1) * 256 ^ i) * 256 + b 0 * 1
    have := ha 0 (by omega); have := hb 0 (by omega)
    --> this✝ : a 0 < 256;  this : b 0 < 256
    rintro (_ | k) hk
    --> hk : 0 < m + 1  ⊢ a 0 = b 0
    · omega
    --> k : ℕ;  hk : k + 1 < m + 1  ⊢ a (k + 1) = b (k + 1)
    exact ih (fun k => a (k + 1)) (fun k => b (k + 1)) (fun k _ => ha _ (by omega)) (fun k _ => hb _ (by omega)) (by omega) k (by omega)
theorem chain {α} [Preorder α] {n} {f : ℕ → α} (h : ∀ i < n - 1, f i < f (i + 1)) {i j} (hij : i < j) (hj : j < n) : f i < f j := by
  induction hij with
  --> hj : i.succ < n  ⊢ f i < f i.succ
  | refl => exact h _ (by omega)
  --> a✝ : i.succ.le m✝;  ih : m✝ < n → f i < f m✝;  hj : m✝.succ < n  ⊢ f i < f m✝.succ
  | step _ ih => exact (ih (by omega)).trans (h _ (by omega))
theorem chain_inj {α} [Preorder α] {n} {f : ℕ → α} (h : ∀ i < n - 1, f i < f (i + 1)) {i j} (hi : i < n) (hj : j < n) (e : f i = f j) : i = j := by
  rcases lt_trichotomy i j with k | k | k
  --> k : i < j
  exacts [absurd e (chain h k hj).ne, k, absurd e (chain h k hi).ne']
theorem grouped {n : ℕ} {en hs lo : ℕ → ℕ} (h1 : ∀ x < n, en x < n ∧ (lo x = x ∨ lo x < x ∧ hs (en (x - 1 - lo x)) < hs (en x)))
    (h2 : ∀ x < n - 1, hs (en x) < hs (en (x + 1)) ∨ hs (en x) = hs (en (x + 1)) ∧ en x < en (x + 1))
    (F : ℕ → ℕ → ℝ) (hF : ∀ e f, hs e ≠ hs f → F e f = 0) :
    ∑ e ∈ range n, ∑ f ∈ range n, F e f = ∑ x ∈ range n, (F (en x) (en x) + ∑ y ∈ range (lo x), (F (en x) (en (x - 1 - y)) + F (en (x - 1 - y)) (en x))) := by
  have c : ∀ x < n - 1, toLex (hs (en x), en x) < toLex (hs (en (x + 1)), en (x + 1)) := fun x hx => Prod.Lex.toLex_lt_toLex.2 (h2 x hx)
  have inj : Set.InjOn en (range n) := fun i hi j hj e => chain_inj (f := fun x => toLex (hs (en x), en x)) c (mem_range.1 hi) (mem_range.1 hj) (by simp only [e])
  have im : (range n).image en = range n := eq_of_subset_of_card_le (image_subset_iff.2 fun x hx => mem_range.2 (h1 x (mem_range.1 hx)).1) (card_image_of_injOn inj).ge
  have re (f : ℕ → ℝ) : ∑ e ∈ range n, f e = ∑ x ∈ range n, f (en x) := by rw [← sum_image inj, im]
  have tri (G : ℕ → ℕ → ℝ) (m : ℕ) : ∑ x ∈ range m, ∑ y ∈ range m, G x y = ∑ x ∈ range m, (G x x + ∑ y ∈ range x, (G x y + G y x)) := by
    induction m with
    --> ⊢ ∑ x ∈ range 0, ∑ y ∈ range 0, G x y = ∑ x ∈ range 0, (G x x + ∑ y ∈ range x, (G x y + G y x))
    | zero => simp
    --> ih : ∑ x ∈ range m, ∑ y ∈ range m, G x y = ∑ x ∈ range m, (G x x + ∑ y ∈ range x, (G x y + G y x))
    --> ⊢ ∑ x ∈ range (m + 1), ∑ y ∈ range (m + 1), G x y = ∑ x ∈ range (m + 1), …
    | succ m ih => simp only [sum_range_succ, sum_add_distrib] at ih ⊢; /-> ih : ∑ x ∈ range m, ∑ y ∈ range m, G x y = ∑ x ∈ range m, G x x + (∑ x ∈ range m, ∑ x_1 ∈ range x, G x x_1 + ∑ x ∈ range m, ∑ x_1 ∈ range x, G x_1 x)  ⊢ ∑ x ∈ range m, ∑ y ∈ range m, G x y + ∑ y ∈ range m, G m y + (∑ x ∈ range m, G x m + G m m) = ∑ x ∈ range m, G x x + G m m + (∑ x ∈ range m, ∑ x_1 ∈ range x, G x x_1 + ∑ y ∈ range m, G m y + (∑ x ∈ range m, ∑ x_1 ∈ range x, G x_1 x + ∑ x ∈ range m, G x m)) -/ linarith
  rw [re, sum_congr rfl fun _ _ => re _, tri]
  --> ⊢ ∑ x ∈ range n, (F (en x) (en x) + ∑ y ∈ range x, (F (en x) (en y) + F (en y) (en x))) = …
  refine sum_congr rfl fun x hx => ?_
  --> x : ℕ;  hx : x ∈ range n  ⊢ F (en x) (en x) + … = F (en x) (en x) + …
  rw [mem_range] at hx
  --> hx : x < n
  have := (h1 x hx).2
  --> this : lo x = x ∨ lo x < x ∧ hs (en (x - 1 - lo x)) < hs (en x)
  rw [← sum_range_reflect]; congr 1
  --> ⊢ ∑ j ∈ range x, (F (en x) (en (x - 1 - j)) + F (en (x - 1 - j)) (en x)) = …
  refine (sum_subset (range_subset_range.2 (by omega)) fun y a b => ?_).symm
  --> y : ℕ;  a : y ∈ range x;  b : y ∉ range (lo x)
  --> ⊢ F (en x) (en (x - 1 - y)) + F (en (x - 1 - y)) (en x) = 0
  rw [mem_range] at a b
  --> a : y < x;  b : ¬y < lo x
  have : hs (en (x - 1 - y)) ≤ hs (en (x - 1 - lo x)) := by
    by_cases e : y = lo x
    --> e : y = lo x
    · rw [e]
    --> e : ¬y = lo x
    have := Prod.Lex.toLex_lt_toLex.1 (chain (f := fun x => toLex (hs (en x), en x)) c (i := x - 1 - y) (j := x - 1 - lo x) (by omega) (by omega))
    --> this : (hs (en (x - 1 - y)), en (x - 1 - y)).1 < (hs (en (x - 1 - lo x)), en (x - 1 - lo x)).1 ∨ (hs (en (x - 1 - y)), en (x - 1 - y)).1 = (hs (en (x - 1 - lo x)), en (x - 1 - lo x)).1 ∧ (hs (en (x - 1 - y)), en (x - 1 - y)).2 < (hs (en (x - 1 - lo x)), en (x - 1 - lo x)).2
    simp only at this; /-> this : hs (en (x - 1 - y)) < hs (en (x - 1 - lo x)) ∨ hs (en (x - 1 - y)) = hs (en (x - 1 - lo x)) ∧ en (x - 1 - y) < en (x - 1 - lo x) -/ omega
  rw [hF _ _ (by omega), hF _ _ (by omega), add_zero]
end Up
end
end

-- Module Upper
section
noncomputable section
open QM QM.CI Finset Numerics
namespace Up
open Lean Meta Elab Tactic in
/-- Replaces the outermost `let f_` on the left of an equation by the equal top-level definition `f`. -/
elab "peel_let" : tactic => liftMetaTactic fun g => do
  let some (α, lhs, rhs) := (← instantiateMVars (← g.getType)).consumeMData.eq? | throwError "no equation"
  let .letE nm t v b _ := lhs.consumeMData | throwError "no let"
  let top := Lean.mkConst (Lean.Name.str `Numerics (String.ofList nm.getString!.toList.dropLast))
  let f := Lean.Expr.lam nm t b .default
  let next := b.instantiate1 top
  let m ← mkFreshExprSyntheticOpaqueMVar (mkApp3 (Lean.mkConst ``Eq [1]) α next rhs)
  g.assign (mkApp6 (Lean.mkConst ``Eq.trans [1]) α lhs next rhs
    (mkApp6 (Lean.mkConst ``congrArg [1, 1]) t α v top f (mkApp2 (Lean.mkConst ``Eq.refl [1]) t top)) m)
  return [m.mvarId!]
theorem all_ok : uAll = uOk := by
  delta uAll
  repeat peel_let
  --> ⊢ uOk = uOk
  exact Eq.refl uOk
def vv (b : ℕ) := vec uNd uO fun d => uCs b d 0
def psi (b : ℕ) := wv mo uNd uO fun d => uCs b d 0
variable (H : NUp.Facts)
include H
theorem o_spin : ∀ d < uNd, ∀ i < 10, uO d i / 101 = i / 5 := fun d hd => (H.2.2.2.2.1 d hd).2.1
theorem o_lt : ∀ d < uNd, ∀ i < 10, uO d i < 202 := fun d hd i hi => by have := o_spin H d hd i hi; /-> this : uO d i / 101 = i / 5  ⊢ uO d i < 202 -/ omega
theorem o_mono {d i j} (hd : d < uNd) (h : i < j) (hj : j < 10) : uO d i < uO d j := chain (n := 10) (H.2.2.2.2.1 d hd).1 h hj
theorem ok : uOk = 1 := all_ok ▸ H.2.2.2.2.2.2.1
omit H in
theorem of_ite {p : Prop} {_ : Decidable p} (h : (if p then 1 else 0 : ℕ) = 1) : p := by by_contra k; simp [k] at h
theorem dot_vv (a b) : dot MM (vv a) (vv b) = uOl a b := by
  simp only [vv, vec, LinearMap.BilinForm.sum_left]
  --> ⊢ ∑ i ∈ range uNd, ((dot MM) (uCs a i 0 • kt 10 (uO i))) (∑ x ∈ range uNd, uCs b x 0 • kt 10 (uO x)) = uOl a b
  refine sum_congr rfl fun d hd => ?_
  --> d : ℕ;  hd : d ∈ range uNd
  --> ⊢ ((dot MM) (uCs a d 0 • kt 10 (uO d))) (∑ x ∈ range uNd, uCs b x 0 • kt 10 (uO x)) = uCs a d 0 * uCs b d 0
  have hd' := mem_range.1 hd
  --> hd' : d < uNd
  have this (e : ℕ) (he : e ∈ range uNd) : dot MM (kt 10 (uO d)) (kt 10 (uO e)) = if d = e then 1 else 0 := by
    rw [mem_range] at he
    --> he : e < uNd
    rw [kt, kt, dot_mono (fun i => o_lt H d hd' _ i.2) (fun i j h => o_mono H hd' h j.2) (fun i j h => o_mono H he h j.2)]
    --> ⊢ (if (fun i => uO d ↑i) = fun i => uO e ↑i then 1 else 0) = if d = e then 1 else 0
    refine if_congr ⟨fun h => chain_inj H.2.2.2.2.2.1 hd' he (sum_congr rfl fun k hk => ?_), fun h => by rw [h]⟩ rfl rfl
    --> h : (fun i => uO d ↑i) = fun i => uO e ↑i;  k : ℕ;  hk : k ∈ range 10
    --> ⊢ ↑(uO d k) * 256 ^ (9 - k) = ↑(uO e k) * 256 ^ (9 - k)
    rw [show uO d k = uO e k from congrFun h ⟨k, mem_range.1 hk⟩]
  simp +contextual only [map_sum, map_smul, LinearMap.smul_apply, this]
  --> ⊢ (∑ x ∈ range uNd, uCs b x 0 • uCs a d 0 • if d = x then 1 else 0) = uCs a d 0 * uCs b d 0
  simp [hd', mul_comm]
theorem dot_key {e f} (he : e < uNd * 45) (hf : f < uNd * 45) : dot MM (kt 8 (ek uO e)) (kt 8 (ek uO f)) = if uKey e = uKey f then 1 else 0 := by
  have s (i j k : ℕ) (h : k < 8) : sk i (sk j k) < 10 := by unfold sk; /-> ⊢ (if (if k < j then k else k + 1) < i then if k < j then k else k + 1 else (if k < j then k else k + 1) + 1) < 10 -/ split_ifs <;> omega
  have l {e} (he : e < uNd * 45) (k) (hk : k < 8) : ek uO e k < 202 := o_lt H _ (by omega) _ (s _ _ _ hk)
  have m {e} (he : e < uNd * 45) : StrictMono fun k : Fin 8 => ek uO e k := fun i j h =>
    o_mono H (by omega) (by have : i.1 < j.1 := h; unfold sk; split_ifs <;> omega) (s _ _ _ j.2)
  rw [kt, kt, dot_mono (fun i => l he _ i.2) (m he) (m hf)]
  --> ⊢ (if (fun i => ek uO e ↑i) = fun k => ek uO f ↑k then 1 else 0) = if uKey e = uKey f then 1 else 0
  have K (e : ℕ) : uKey e = ∑ k ∈ range 8, ek uO e k * 256 ^ k := rfl
  refine if_congr ?_ rfl rfl
  --> ⊢ ((fun i => ek uO e ↑i) = fun k => ek uO f ↑k) ↔ uKey e = uKey f
  rw [K, K]
  --> ⊢ … ↔ ∑ k ∈ range 8, ek uO e k * 256 ^ k = ∑ k ∈ range 8, ek uO f k * 256 ^ k
  exact ⟨fun h => sum_congr rfl fun k hk => congrArg (· * _) (congrFun h ⟨k, mem_range.1 hk⟩),
    fun h => funext fun k => digits_inj 8 _ _ (fun k hk => (l he k hk).trans (by norm_num)) (fun k hk => (l hf k hk).trans (by norm_num)) h k k.2⟩
def half (G : ℕ → ℕ → ℕ → ℕ → ℝ) (a b : ℕ) : ℝ := ∑ x ∈ range uNe, uEc a x * (G (uEp x) (uEr x) (uEp x) (uEr x) * uEc b x / 2 +
  ∑ y ∈ range (uLo x), if uK x = uK (x - 1 - y) then G (uEp x) (uEr x) (uEp (x - 1 - y)) (uEr (x - 1 - y)) * uEc b (x - 1 - y) else 0)
theorem two_vv (g) (hg : ∀ p r q s, g p r q s = g q s p r) (a b) : two g (vv a) (vv b) = half (asym g) a b + half (asym g) b a := by
  have O := ok H
  --> O : uOk = 1
  unfold uOk at O
  --> O : (if (∀ x < uNe, uEn x < uNe ∧ (uLo x = x ∨ uLo x < x ∧ uHs (x - 1 - uLo x) < uHs x)) ∧ (∀ x < uNe - 1, uHs x < uHs (x + 1) ∨ uHs x = uHs (x + 1) ∧ uEn x < uEn (x + 1)) ∧ (0 < uOl 0 0 ∧ ∀ k < 4, ∀ a < k + 1, ∑ b ∈ range (k + 1), (|uMat k a b| + |uMat k b a|) / 2 ≤ 2 * uMat k a a) ∧ ∑ x ∈ range uNe, (uSp x x / 2 + ∑ y ∈ range (uLo x), uSp x (x - 1 - y)) = 0 then 1 else 0) = 1
  obtain ⟨h1, h2, -⟩ := of_ite O
  --> h1 : ∀ x < uNe, uEn x < uNe ∧ (uLo x = x ∨ uLo x < x ∧ uHs (x - 1 - uLo x) < uHs x)
  --> h2 : ∀ x < uNe - 1, uHs x < uHs (x + 1) ∨ uHs x = uHs (x + 1) ∧ uEn x < uEn (x + 1)
  rw [vv, vv, two_vec (o_lt H), sum_congr rfl fun e he => sum_congr rfl fun f hf => by rw [dot_key H (mem_range.1 he) (mem_range.1 hf)]]
  --> ⊢ (∑ e ∈ range (uNd * 45), ∑ f ∈ range (uNd * 45), ec (fun d => uCs a d 0) e * (asym g (ep uO e) (er uO e) (ep uO f) (er uO f) * ec (fun d => uCs b d 0) f) * if uKey e = uKey f then 1 else 0) = …
  refine (grouped (n := uNe) (en := uEn) (lo := uLo) (hs := fun e => uKey e % 549755813881) h1 h2 _ fun e f h => by
    --> e f : ℕ;  h : uKey e % 549755813881 ≠ uKey f % 549755813881
    --> ⊢ (… * if uKey e = uKey f then 1 else 0) = 0
    rw [if_neg fun k => h (by simp only [k]), mul_zero]).trans ?_
  have E (b x : ℕ) : ec (fun d => uCs b d 0) (uEn x) = uEc b x := by
    simp only [ec, uEc, uCs, uEs, pow_zero, mul_one]; rw [neg_one_pow_eq_pow_mod_two]; /-> ⊢ uCi (uEn x / 45) b / 131072 * (-1) ^ ((pI (uEn x % 45) + pJ (uEn x % 45)) % 2) = uCi (uEn x / 45) b / 131072 * (-1) ^ ((uPi (uEn x % 45) + uPj (uEn x % 45)) % 2) -/ rfl
  have P (x : ℕ) : ep uO (uEn x) = uEp x := rfl
  have R (x : ℕ) : er uO (uEn x) = uEr x := rfl
  have S (p r q s : ℕ) : asym g p r q s = asym g q s p r := by unfold asym; rw [hg p r q s, hg p r s q, hg r p q s, hg r p s q]; /-> ⊢ g q s p r - g s q p r - (g q s r p - g s q r p) = g q s p r - g q s r p - (g s q p r - g s q r p) -/ ring
  simp only [E, P, R, half, ← sum_add_distrib, if_true, ← uK.eq_1]
  refine sum_congr rfl fun x _ => ?_
  --> x : ℕ;  x✝ : x ∈ range uNe  ⊢ (long)
  rw [mul_add, mul_add, add_add_add_comm, mul_sum, mul_sum, ← sum_add_distrib]
  refine congrArg₂ _ (by ring) (sum_congr rfl fun y _ => ?_)
  --> y : ℕ;  x✝ : y ∈ range (uLo x)  ⊢ (long)
  simp only [@eq_comm _ (uK (x - 1 - y)) (uK x)]
  rw [S (uEp (x - 1 - y))]; split <;> ring
theorem psi_pure {b} (hb : b < 4) : PureSpin 5 (psi b) := by
  have O := ok H
  --> O : uOk = 1
  unfold uOk at O
  --> O : (if (∀ x < uNe, uEn x < uNe ∧ (uLo x = x ∨ uLo x < x ∧ uHs (x - 1 - uLo x) < uHs x)) ∧ (∀ x < uNe - 1, uHs x < uHs (x + 1) ∨ uHs x = uHs (x + 1) ∧ uEn x < uEn (x + 1)) ∧ (0 < uOl 0 0 ∧ ∀ k < 4, ∀ a < k + 1, ∑ b ∈ range (k + 1), (|uMat k a b| + |uMat k b a|) / 2 ≤ 2 * uMat k a a) ∧ ∑ x ∈ range uNe, (uSp x x / 2 + ∑ y ∈ range (uLo x), uSp x (x - 1 - y)) = 0 then 1 else 0) = 1
  obtain ⟨-, -, -, h⟩ := of_ite O
  --> h : ∑ x ∈ range uNe, (uSp x x / 2 + ∑ y ∈ range (uLo x), uSp x (x - 1 - y)) = 0
  clear O
  have G : gS = uSg := by clear h H; ext p r q s; unfold gS uSg; /-> p r q s : ℕ  ⊢ ((if r = s then if p = q then if p / 101 = 1 then 1 else 0 else 0 else 0) + -9 * if p = s + 101 then if q = r + 101 then 1 else 0 else 0) = (if p = q ∧ r = s ∧ p / 101 = 1 then 1 else 0) - if p = s + 101 ∧ q = r + 101 then 9 else 0 -/ grind
  have sy (p r q s : ℕ) : gS p r q s = gS q s p r := by clear h H G; unfold gS; /-> ⊢ ((if r = s then if p = q then if p / 101 = 1 then 1 else 0 else 0 else 0) + -9 * if p = s + 101 then if q = r + 101 then 1 else 0 else 0) = (if s = r then if q = p then if q / 101 = 1 then 1 else 0 else 0 else 0) + -9 * if q = r + 101 then if p = s + 101 then 1 else 0 else 0 -/ grind
  refine wv_pure (o_spin H) _ ((sum_eq_zero_iff_of_nonneg (s := range 4) (f := fun b => two gS (vv b) (vv b)) fun b _ => ?_).1 ?_ b (mem_range.2 hb))
  --> hb : b✝ < 4;  x✝ : b ∈ range 4  ⊢ 0 ≤ two gS (vv b) (vv b)
  · rw [vv, sp_two (num_vec (o_lt H) _), dot_apply]; /-> ⊢ 0 ≤ 9 * ∑ A ∈ (range MM).powerset, Sp (vec uNd uO fun d => uCs b d 0) A * Sp (vec uNd uO fun d => uCs b d 0) A -/ exact mul_nonneg (by norm_num) (sum_nonneg fun _ _ => mul_self_nonneg _)
  --> ⊢ ∑ i ∈ range 4, two gS (vv i) (vv i) = 0
  simp only [two_vv H _ sy, sum_add_distrib, add_self_eq_zero]
  --> ⊢ ∑ x ∈ range 4, half (asym gS) x x = 0
  have K (x y : ℕ) : uSp x y = ∑ b ∈ range 4, uEc b x * if uK x = uK y then asym uSg (uEp x) (uEr x) (uEp y) (uEr y) * uEc b y else 0 := by
    by_cases k : uK x = uK y; swap
    --> k : ¬uK x = uK y
    · simp [uSp, k]
    --> k : uK x = uK y
    simp only [uSp, k, and_true, if_true, mul_left_comm (uEc _ x), ← mul_sum]
    --> ⊢ (if uEp x + uEr x = uEp y + uEr y then (uSg (uEp x) (uEr x) (uEp y) (uEr y) - uSg (uEp x) (uEr x) (uEr y) (uEp y) - (uSg (uEr x) (uEp x) (uEp y) (uEr y) - uSg (uEr x) (uEp x) (uEr y) (uEp y))) * ∑ b ∈ range 4, uEc b x * uEc b y else 0) = … * ∑ i ∈ range 4, uEc i x * uEc i y
    split
    --> h✝ : uEp x + uEr x = uEp y + uEr y
    --> ⊢ (uSg (uEp x) (uEr x) (uEp y) (uEr y) - uSg (uEp x) (uEr x) (uEr y) (uEp y) - (uSg (uEr x) (uEp x) (uEp y) (uEr y) - uSg (uEr x) (uEp x) (uEr y) (uEp y))) * ∑ b ∈ range 4, uEc b x * uEc b y = asym uSg (uEp x) (uEr x) (uEp y) (uEr y) * ∑ i ∈ range 4, uEc i x * uEc i y
    · rfl
    --> h✝ : ¬uEp x + uEr x = uEp y + uEr y
    --> ⊢ 0 = asym uSg (uEp x) (uEr x) (uEp y) (uEr y) * ∑ i ∈ range 4, uEc i x * uEc i y
    have z (p r q s : ℕ) (h : p + r ≠ q + s) : uSg p r q s = 0 := by rw [uSg, if_neg (by omega), if_neg (by omega)]; /-> ⊢ 0 - 0 = 0 -/ simp
    rw [asym, z, z, z, z] <;> first | omega | simp
  rw [← h, G]; unfold half
  --> ⊢ ∑ x ∈ range 4, ∑ x_1 ∈ range uNe, uEc x x_1 * (asym uSg (uEp x_1) (uEr x_1) (uEp x_1) (uEr x_1) * uEc x x_1 / 2 + ∑ y ∈ range (uLo x_1), if uK x_1 = uK (x_1 - 1 - y) then asym uSg (uEp x_1) (uEr x_1) (uEp (x_1 - 1 - y)) (uEr (x_1 - 1 - y)) * uEc x (x_1 - 1 - y) else 0) = ∑ x ∈ range uNe, (uSp x x / 2 + ∑ y ∈ range (uLo x), uSp x (x - 1 - y))
  rw [sum_comm]; refine sum_congr rfl fun x _ => ?_
  --> x : ℕ;  x✝ : x ∈ range uNe
  --> ⊢ ∑ x_1 ∈ range 4, uEc x_1 x * (asym uSg (uEp x) (uEr x) (uEp x) (uEr x) * uEc x_1 x / 2 + ∑ y ∈ range (uLo x), if uK x = uK (x - 1 - y) then asym uSg (uEp x) (uEr x) (uEp (x - 1 - y)) (uEr (x - 1 - y)) * uEc x_1 (x - 1 - y) else 0) = uSp x x / 2 + …
  simp only [K, if_true, mul_add, sum_add_distrib, mul_sum, sum_div, mul_div_assoc]
  rw [sum_comm]
omit H in
theorem tsl (a) : Trial (sl mo a) := trial_slater fun _ => tmo _
theorem psi_admits {b} (hb : b < 4) : Admits states.Allowed (psi b) := by
  refine ((smoothable_pauli 5).and ((smoothable_spin 5).and (smoothable_sign (g := mir) 1 ?_))).admits
    (show Trial (psi b) by unfold psi wv; exact .sum _ fun _ _ => (tsl _).const_mul _) ⟨?_, psi_pure H hb, fun x => ?_⟩
  --> ⊢ ∀ (p q : Space), ∑ k, (mir p).ofLp k * (mir q).ofLp k = ∑ k, p.ofLp k * q.ofLp k
  · intro p q; simp [mir, Fin.sum_univ_three]; /-> p q : Space  ⊢ p.ofLp 0 * q.ofLp 0 + p.ofLp 2 * q.ofLp 2 + p.ofLp 1 * q.ofLp 1 = p.ofLp 0 * q.ofLp 0 + p.ofLp 1 * q.ofLp 1 + p.ofLp 2 * q.ofLp 2 -/ ring
  --> ⊢ Pauli 5 (psi b)
  · intro i j h k x; /-> i j : Fin 10;  h : i ≠ j;  k : ↑i < 5 ↔ ↑j < 5;  x : Fin 10 → Space  ⊢ psi b (x ∘ ⇑(Equiv.swap i j)) = -psi b x -/ simp only [psi, wv, sl, pauli_slater _ i j h k, mul_neg, sum_neg_distrib]
  --> x : Fin 10 → Space  ⊢ psi b (mir ∘ x) = 1 * psi b x
  rw [one_mul]; unfold psi wv; refine sum_congr rfl fun d hd => ?_
  --> d : ℕ;  hd : d ∈ range uNd
  --> ⊢ (fun d => uCs b d 0) d * sl mo (uO d) (mir ∘ x) = (fun d => uCs b d 0) d * sl mo (uO d) x
  rw [sl, slater_comp fun i y => mo_mir H _ y, prod_pow_eq_pow_sum, ← sum_range fun i => uPar (uO d i % 101),
    neg_one_pow_eq_pow_mod_two, (H.2.2.2.2.1 d (mem_range.1 hd)).2.2, pow_zero, one_mul]
theorem el_psi {B c h g} (E : Elements (N := 10) B c h g) (a b) :
    ∑ d ∈ range uNd, ∑ e ∈ range uNd, uCs a d 0 * B (sl mo (uO d)) (sl mo (uO e)) * uCs b e 0 =
    element MM (· / 101) c (fun p q => h (mo (p % 101)) (mo (q % 101))) (fun p q r s => g (mo (p % 101) * mo (q % 101)) (mo (r % 101) * mo (s % 101))) (vv a) (vv b) := by
  rw [vv, vv, vec, vec, element_sum]
  --> ⊢ … = ∑ i ∈ range uNd, ∑ j ∈ range uNd, uCs a i 0 * element MM (fun x => x / 101) c … … (kt 10 (uO i)) (kt 10 (uO j)) * uCs b j 0
  have L {d} (hd : d ∈ range uNd) : Lists MM 5 (· / 101) fun i : Fin 10 => uO d i :=
    ⟨fun i => (o_lt H d (mem_range.1 hd) i i.2).trans_eq MM_eq.symm, fun i => by simp only [o_spin H d (mem_range.1 hd) i i.2]; /-> d : ℕ;  hd : d ∈ range uNd;  i : Fin 10  ⊢ ↑i / 5 = if ↑i < 5 then 0 else 1 -/ split <;> omega⟩
  refine sum_congr rfl fun d hd => sum_congr rfl fun e he => ?_
  --> d : ℕ;  hd : d ∈ range uNd;  e : ℕ;  he : e ∈ range uNd
  --> ⊢ … = uCs a d 0 * element MM (fun x => x / 101) c … … (kt 10 (uO d)) (kt 10 (uO e)) * uCs b e 0
  rw [kt, kt, ← element_ket E (b := fun p => mo (p % 101)) ⟨fun _ _ => tmo _, fun p _ q _ k => by
    --> p : ℕ;  x✝¹ : p < MM;  q : ℕ;  x✝ : q < MM;  k : p / 101 = q / 101
    --> ⊢ ∫ (y : Space), mo (p % 101) y * mo (q % 101) y = if p = q then 1 else 0
    rw [mo_orth H (by omega) (by omega)]; exact if_congr (by omega) rfl rfl⟩ (L hd) (L he)]; /-> ⊢ … = uCs a d 0 * B (slater 5 fun i => mo (uO d ↑i % 101)) (slater 5 fun i => mo (uO e ↑i % 101)) * uCs b e 0 -/ rfl
theorem ov_psi (a b) : ∫ x, psi a x * psi b x = uOl a b := by
  unfold psi wv
  --> ⊢ ∫ (x : Config 10), (∑ d ∈ range uNd, (fun d => uCs a d 0) d * sl mo (uO d) x) * ∑ d ∈ range uNd, (fun d => uCs b d 0) d * sl mo (uO d) x = uOl a b
  rw [integral_sum_mul_sum _ _ _ _ fun d _ e _ => by have := tsl (uO d); have := tsl (uO e); /-> d : ℕ;  x✝¹ : d ∈ range uNd;  e : ℕ;  x✝ : e ∈ range uNd;  this✝ : Trial (sl mo (uO d));  this : Trial (sl mo (uO e))  ⊢ Integrable (fun x => sl mo (uO d) x * sl mo (uO e) x) volume -/ fun_prop]
  --> ⊢ ∑ i ∈ range uNd, ∑ j ∈ range uNd, (uCs a i 0 * ∫ (x : Config 10), sl mo (uO i) x * sl mo (uO j) x) * uCs b j 0 = uOl a b
  refine (el_psi H elements_overlap a b).trans ?_
  --> ⊢ element MM (fun x => x / 101) 1 (fun p q => 0 (mo (p % 101)) (mo (q % 101))) (fun p q r s => 0 (mo (p % 101) * mo (q % 101)) (mo (r % 101) * mo (s % 101))) (vv a) (vv b) = uOl a b
  simp [element, dot_vv H]
theorem form_psi (a b) : form states (psi a) (psi b) = nucE * uOl a b + (uHalf a b + uHalf b a) := by
  show form (molecule 10 5 nuclei) _ _ = _
  --> ⊢ form (molecule 10 5 nuclei) (psi a) (psi b) = nucE * uOl a b + (uHalf a b + uHalf b a)
  unfold psi wv
  --> ⊢ (form (molecule 10 5 nuclei) (fun x => ∑ d ∈ range uNd, (fun d => uCs a d 0) d * sl mo (uO d) x) fun x => ∑ d ∈ range uNd, (fun d => uCs b d 0) d * sl mo (uO d) x) = …
  rw [form_sum_sum (regular_molecule ..).weight _ _ _ _ (fun _ _ => tsl _) (fun _ _ => tsl _), el_psi H (elements_molecule ..),
    element_two (v := vv b) (num_vec (o_lt H) _), dot_vv H, nucE_eq]
  --> ⊢ nucE * uOl a b + two (gfold (fun p q => form₁ (fun y => -(List.map (fun n => n.1 / ‖y - n.2‖) nuclei).sum) (mo (p % 101)) (mo (q % 101))) fun p q r s => ∫ (y : Space) (z : Space), (mo (p % 101) * mo (q % 101)) y * (mo (r % 101) * mo (s % 101)) z / ‖y - z‖) (vv a) (vv b) / 2 = …
  simp only [vNuc_eq, ← coul.eq_1]
  --> ⊢ nucE * uOl a b + two (gfold (fun p q => form₁ (fun y => vNuc y) (mo (p % 101)) (mo (q % 101))) fun p q r s => coul (mo (p % 101) * mo (q % 101)) (mo (r % 101) * mo (s % 101))) (vv a) (vv b) / 2 = …
  set g := gfold _ _
  --> ⊢ nucE * uOl a b + two g (vv a) (vv b) / 2 = nucE * uOl a b + (uHalf a b + uHalf b a)
  have cc (i j k l : ℕ) := coul_comm (rp (tmo i) (tmo j)) (rp (tmo k) (tmo l))
  --> cc : ∀ (i j k l : ℕ), coul (mo i * mo j) (mo k * mo l) = coul (mo k * mo l) (mo i * mo j)
  have sy (p r q s : ℕ) : g p r q s = g q s p r := by
    simp only [g, gfold, mul_comm (mo (p % 101)) (mo (q % 101)), mul_comm (mo (r % 101)) (mo (s % 101)), @eq_comm _ r s, @eq_comm _ (p / 101) (q / 101), @eq_comm _ (r / 101) (s / 101)]
    rw [form₁_comm]
  have s2 (p r q s : ℕ) : g p r q s + g r p s q = 2 * if p / 101 = q / 101 ∧ r / 101 = s / 101 then uG6 (p % 101) (q % 101) (r % 101) (s % 101) else 0 := by
    have e1 : p = q ↔ p / 101 = q / 101 ∧ p % 101 = q % 101 := by omega
    have e2 : r = s ↔ r / 101 = s / 101 ∧ r % 101 = s % 101 := by omega
    simp only [g, gfold, g6_eq H, gg, cc (r % 101) (s % 101) (p % 101) (q % 101), e1, e2, ite_and]
    split_ifs <;> ring
  have as (p r q s : ℕ) : asym g p r q s = 2 * uGa p r q s := by
    rw [show asym g p r q s = (g p r q s + g r p s q) - (g p r s q + g r p q s) by unfold asym; ring, s2, s2, uGa]
    split_ifs <;> first | omega | (push_cast; ring1)
  have hh (a b : ℕ) : half (asym g) a b = 2 * uHalf a b := by
    rw [half, uHalf, mul_sum]; refine sum_congr rfl fun x _ => ?_
    --> x : ℕ;  x✝ : x ∈ range uNe
    --> ⊢ uEc a x * (asym g (uEp x) (uEr x) (uEp x) (uEr x) * uEc b x / 2 + ∑ y ∈ range (uLo x), if uK x = uK (x - 1 - y) then asym g (uEp x) (uEr x) (uEp (x - 1 - y)) (uEr (x - 1 - y)) * uEc b (x - 1 - y) else 0) = 2 * (uEc a x * uSig b x)
    rw [mul_left_comm, uSig, mul_add 2, mul_sum]; simp only [as]
    refine congrArg _ (congrArg₂ _ (by ring) (sum_congr rfl fun y _ => ?_))
    --> y : ℕ;  x✝ : y ∈ range (uLo x)
    --> ⊢ (if uK x = uK (x - 1 - y) then 2 * uGa (uEp x) (uEr x) (uEp (x - 1 - y)) (uEr (x - 1 - y)) * uEc b (x - 1 - y) else 0) = 2 * if uK x = uK (x - 1 - y) ∧ uNz b (uEn (x - 1 - y) / 45) = 1 then uGa (uEp x) (uEr x) (uEp (x - 1 - y)) (uEr (x - 1 - y)) * uCs b (uEn (x - 1 - y) / 45) (uEs (x - 1 - y)) else 0
    by_cases z : uCi (uEn (x - 1 - y) / 45) b = 0
    --> z : uCi (uEn (x - 1 - y) / 45) b = 0
    · simp [uEc, uCs, z]
    --> z : ¬uCi (uEn (x - 1 - y) / 45) b = 0
    · simp [uNz, z, uEc, mul_assoc]
  rw [two_vv H g sy, hh, hh]; /-> ⊢ nucE * uOl a b + (2 * uHalf a b + 2 * uHalf b a) / 2 = nucE * uOl a b + (uHalf a b + uHalf b a) -/ ring
theorem regular_states : Regular states := by
  have O := ok H
  --> O : uOk = 1
  unfold uOk at O
  --> O : (if (∀ x < uNe, uEn x < uNe ∧ (uLo x = x ∨ uLo x < x ∧ uHs (x - 1 - uLo x) < uHs x)) ∧ (∀ x < uNe - 1, uHs x < uHs (x + 1) ∨ uHs x = uHs (x + 1) ∧ uEn x < uEn (x + 1)) ∧ (0 < uOl 0 0 ∧ ∀ k < 4, ∀ a < k + 1, ∑ b ∈ range (k + 1), (|uMat k a b| + |uMat k b a|) / 2 ≤ 2 * uMat k a a) ∧ ∑ x ∈ range uNe, (uSp x x / 2 + ∑ y ∈ range (uLo x), uSp x (x - 1 - y)) = 0 then 1 else 0) = 1
  refine (regular_molecule 10 5 nuclei).restrict (psi_admits H (b := 0) (by norm_num)) ?_ ?_
  --> ⊢ 0 < ∫ (x : Config 10), psi 0 x ^ 2
  · simp only [sq, ov_psi H]; /-> ⊢ 0 < uOl 0 0 -/ exact (of_ite O).2.2.1.1
  --> ⊢ ∀ (t : ℝ) (f g : Config 10 → ℝ), Test f → Test g → PureSpin 5 f ∧ HasSign (fun r => !₂[r.ofLp 0, r.ofLp 2, r.ofLp 1]) 1 f → PureSpin 5 g ∧ HasSign (fun r => !₂[r.ofLp 0, r.ofLp 2, r.ofLp 1]) 1 g → (PureSpin 5 fun x => t * f x + g x) ∧ HasSign (fun r => !₂[r.ofLp 0, r.ofLp 2, r.ofLp 1]) 1 fun x => t * f x + g x
  · rintro t f g - - ⟨a, b⟩ ⟨c, d⟩
    --> t : ℝ;  f g : Config 10 → ℝ;  a : PureSpin 5 f
    --> b : HasSign (fun r => !₂[r.ofLp 0, r.ofLp 2, r.ofLp 1]) 1 f;  c : PureSpin 5 g
    --> d : HasSign (fun r => !₂[r.ofLp 0, r.ofLp 2, r.ofLp 1]) 1 g
    exact ⟨fun j hj x => by simp only [sum_add_distrib, ← mul_sum, ← a j hj x, ← c j hj x], fun x => by simp only [b x, d x, one_mul]⟩
theorem level_up {k} (hk : k < 4) : states.level k < uLev k := by
  have O := ok H
  --> O : uOk = 1
  unfold uOk at O
  --> O : (if (∀ x < uNe, uEn x < uNe ∧ (uLo x = x ∨ uLo x < x ∧ uHs (x - 1 - uLo x) < uHs x)) ∧ (∀ x < uNe - 1, uHs x < uHs (x + 1) ∨ uHs x = uHs (x + 1) ∧ uEn x < uEn (x + 1)) ∧ (0 < uOl 0 0 ∧ ∀ k < 4, ∀ a < k + 1, ∑ b ∈ range (k + 1), (|uMat k a b| + |uMat k b a|) / 2 ≤ 2 * uMat k a a) ∧ ∑ x ∈ range uNe, (uSp x x / 2 + ∑ y ∈ range (uLo x), uSp x (x - 1 - y)) = 0 then 1 else 0) = 1
  refine ((regular_states H).level_lt (u := psi) (ε := 0.000000001) (fun i hi => psi_admits H (by omega)) (by norm_num) ?_).1
  --> ⊢ psd (k + 1) fun i j => (uLev k * ∫ (x : Config 10), psi i x * psi j x) - form states (psi i) (psi j) - if i = j then 1e-9 else 0
  simp only [ov_psi H, form_psi H]
  --> ⊢ psd (k + 1) fun i j => uLev k * uOl i j - (nucE * uOl i j + (uHalf i j + uHalf j i)) - if i = j then 1e-9 else 0
  exact psd_of_dominant (A := uMat k) ((of_ite O).2.2.1.2 k hk)
end Up
end
end

-- Module NHarm
section
open Numerics in
theorem hEx_eq (e : ℕ) : hEx e = hEx_d e := by
  have H : ∀ k0, hEx_l e k0 = hEx_d e := by
    intro k0
    --> k0 : ℕ
    unfold hEx_l
    --> ⊢ (if hEx_k0 k0 = e ∧ hEx_g e = 1 then hEx_t k0 else hEx_d e) = hEx_d e
    split
    --> h✝ : hEx_k0 k0 = e ∧ hEx_g e = 1  ⊢ hEx_t k0 = hEx_d e
    · rename_i hh
      --> hh : hEx_k0 k0 = e ∧ hEx_g e = 1
      obtain ⟨hh0, hh1⟩ := hh
      --> hh0 : hEx_k0 k0 = e;  hh1 : hEx_g e = 1
      simp only [hEx_t, hh0, hh1, if_true]
    --> h✝ : ¬(hEx_k0 k0 = e ∧ hEx_g e = 1)  ⊢ hEx_d e = hEx_d e
    · rfl
  exact H ..
open Numerics in
theorem hY_eq (z l m i j : ℕ) : hY z l m i j = hY_d z l m i j := by
  have H : ∀ k0 k1 k2 k3 k4, hY_l z l m i j k0 k1 k2 k3 k4 = hY_d z l m i j := by
    intro k0 k1 k2 k3 k4
    --> k0 k1 k2 k3 k4 : ℕ
    unfold hY_l
    --> ⊢ (if hY_k0 k0 k1 k2 k3 k4 = z ∧ hY_k1 k0 k1 k2 k3 k4 = l ∧ hY_k2 k0 k1 k2 k3 k4 = m ∧ hY_k3 k0 k1 k2 k3 k4 = i ∧ hY_k4 k0 k1 k2 k3 k4 = j ∧ hY_g z l m i j = 1 then hY_t k0 k1 k2 k3 k4 else hY_d z l m i j) = hY_d z l m i j
    split
    --> h✝ : hY_k0 k0 k1 k2 k3 k4 = z ∧ hY_k1 k0 k1 k2 k3 k4 = l ∧ hY_k2 k0 k1 k2 k3 k4 = m ∧ hY_k3 k0 k1 k2 k3 k4 = i ∧ hY_k4 k0 k1 k2 k3 k4 = j ∧ hY_g z l m i j = 1
    --> ⊢ hY_t k0 k1 k2 k3 k4 = hY_d z l m i j
    · rename_i hh
      --> hh : hY_k0 k0 k1 k2 k3 k4 = z ∧ hY_k1 k0 k1 k2 k3 k4 = l ∧ hY_k2 k0 k1 k2 k3 k4 = m ∧ hY_k3 k0 k1 k2 k3 k4 = i ∧ hY_k4 k0 k1 k2 k3 k4 = j ∧ hY_g z l m i j = 1
      obtain ⟨hh0, hh1, hh2, hh3, hh4, hh5⟩ := hh
      --> hh0 : hY_k0 k0 k1 k2 k3 k4 = z;  hh1 : hY_k1 k0 k1 k2 k3 k4 = l;  hh2 : hY_k2 k0 k1 k2 k3 k4 = m
      --> hh3 : hY_k3 k0 k1 k2 k3 k4 = i;  hh4 : hY_k4 k0 k1 k2 k3 k4 = j;  hh5 : hY_g z l m i j = 1
      simp only [hY_t, hh0, hh1, hh2, hh3, hh4, hh5, if_true]
    --> h✝ : ¬(hY_k0 k0 k1 k2 k3 k4 = z ∧ hY_k1 k0 k1 k2 k3 k4 = l ∧ hY_k2 k0 k1 k2 k3 k4 = m ∧ hY_k3 k0 k1 k2 k3 k4 = i ∧ hY_k4 k0 k1 k2 k3 k4 = j ∧ hY_g z l m i j = 1)
    --> ⊢ hY_d z l m i j = hY_d z l m i j
    · rfl
  exact H ..
end

-- Module NCrude
def NCrude.Facts : Prop :=
  (∀ «c» : ℕ, «c» < (5 : ℕ) → (((0 : ℝ) ≤ (Numerics.«rP» «c»)) ∧ (((Numerics.«rK» «c» (Numerics.«rL» «c»)) = (0 : ℕ)) ∧ (∀ «l» : ℕ, «l» < ((Numerics.«rL» «c») + (1 : ℕ)) → (((0 : ℝ) ≤ (Numerics.«rG» «c» «l» (0 : ℕ))) ∧ (((1 : ℝ) ≤ (Numerics.«rG» «c» «l» (Numerics.«rN» «c» … (the rest restates the numerics in Lean)
section
open Numerics in
theorem rW_eq (c l k i : ℕ) : rW c l k i = rW_d c l k i := by
  have H : ∀ k0 k1 k2 k3, rW_l c l k i k0 k1 k2 k3 = rW_d c l k i := by
    intro k0 k1 k2 k3
    --> k0 k1 k2 k3 : ℕ
    unfold rW_l
    --> ⊢ (if rW_k0 k0 k1 k2 k3 = c ∧ rW_k1 k0 k1 k2 k3 = l ∧ rW_k2 k0 k1 k2 k3 = k ∧ rW_k3 k0 k1 k2 k3 = i ∧ rW_g c l k i = 1 then rW_t k0 k1 k2 k3 else rW_d c l k i) = rW_d c l k i
    split
    --> h✝ : rW_k0 k0 k1 k2 k3 = c ∧ rW_k1 k0 k1 k2 k3 = l ∧ rW_k2 k0 k1 k2 k3 = k ∧ rW_k3 k0 k1 k2 k3 = i ∧ rW_g c l k i = 1
    --> ⊢ rW_t k0 k1 k2 k3 = rW_d c l k i
    · rename_i hh
      --> hh : rW_k0 k0 k1 k2 k3 = c ∧ rW_k1 k0 k1 k2 k3 = l ∧ rW_k2 k0 k1 k2 k3 = k ∧ rW_k3 k0 k1 k2 k3 = i ∧ rW_g c l k i = 1
      obtain ⟨hh0, hh1, hh2, hh3, hh4⟩ := hh
      --> hh0 : rW_k0 k0 k1 k2 k3 = c;  hh1 : rW_k1 k0 k1 k2 k3 = l;  hh2 : rW_k2 k0 k1 k2 k3 = k
      --> hh3 : rW_k3 k0 k1 k2 k3 = i;  hh4 : rW_g c l k i = 1
      simp only [rW_t, hh0, hh1, hh2, hh3, hh4, if_true]
    --> h✝ : ¬(rW_k0 k0 k1 k2 k3 = c ∧ rW_k1 k0 k1 k2 k3 = l ∧ rW_k2 k0 k1 k2 k3 = k ∧ rW_k3 k0 k1 k2 k3 = i ∧ rW_g c l k i = 1)
    --> ⊢ rW_d c l k i = rW_d c l k i
    · rfl
  exact H ..
open Numerics in
theorem rKap_eq (c l : ℕ) : rKap c l = rKap_d c l := by
  have H : ∀ k0 k1, rKap_l c l k0 k1 = rKap_d c l := by
    intro k0 k1
    --> k0 k1 : ℕ
    unfold rKap_l
    --> ⊢ (if rKap_k0 k0 k1 = c ∧ rKap_k1 k0 k1 = l ∧ rKap_g c l = 1 then rKap_t k0 k1 else rKap_d c l) = rKap_d c l
    split
    --> h✝ : rKap_k0 k0 k1 = c ∧ rKap_k1 k0 k1 = l ∧ rKap_g c l = 1  ⊢ rKap_t k0 k1 = rKap_d c l
    · rename_i hh
      --> hh : rKap_k0 k0 k1 = c ∧ rKap_k1 k0 k1 = l ∧ rKap_g c l = 1
      obtain ⟨hh0, hh1, hh2⟩ := hh
      --> hh0 : rKap_k0 k0 k1 = c;  hh1 : rKap_k1 k0 k1 = l;  hh2 : rKap_g c l = 1
      simp only [rKap_t, hh0, hh1, hh2, if_true]
    --> h✝ : ¬(rKap_k0 k0 k1 = c ∧ rKap_k1 k0 k1 = l ∧ rKap_g c l = 1)  ⊢ rKap_d c l = rKap_d c l
    · rfl
  exact H ..
open Numerics in
theorem rHW_eq (c l k i : ℕ) : rHW c l k i = rHW_d c l k i := by
  have H : ∀ k0 k1 k2 k3, rHW_l c l k i k0 k1 k2 k3 = rHW_d c l k i := by
    intro k0 k1 k2 k3
    --> k0 k1 k2 k3 : ℕ
    unfold rHW_l
    --> ⊢ (if rHW_k0 k0 k1 k2 k3 = c ∧ rHW_k1 k0 k1 k2 k3 = l ∧ rHW_k2 k0 k1 k2 k3 = k ∧ rHW_k3 k0 k1 k2 k3 = i ∧ rHW_g c l k i = 1 then rHW_t k0 k1 k2 k3 else rHW_d c l k i) = rHW_d c l k i
    split
    --> h✝ : rHW_k0 k0 k1 k2 k3 = c ∧ rHW_k1 k0 k1 k2 k3 = l ∧ rHW_k2 k0 k1 k2 k3 = k ∧ rHW_k3 k0 k1 k2 k3 = i ∧ rHW_g c l k i = 1
    --> ⊢ rHW_t k0 k1 k2 k3 = rHW_d c l k i
    · rename_i hh
      --> hh : rHW_k0 k0 k1 k2 k3 = c ∧ rHW_k1 k0 k1 k2 k3 = l ∧ rHW_k2 k0 k1 k2 k3 = k ∧ rHW_k3 k0 k1 k2 k3 = i ∧ rHW_g c l k i = 1
      obtain ⟨hh0, hh1, hh2, hh3, hh4⟩ := hh
      --> hh0 : rHW_k0 k0 k1 k2 k3 = c;  hh1 : rHW_k1 k0 k1 k2 k3 = l;  hh2 : rHW_k2 k0 k1 k2 k3 = k
      --> hh3 : rHW_k3 k0 k1 k2 k3 = i;  hh4 : rHW_g c l k i = 1
      simp only [rHW_t, hh0, hh1, hh2, hh3, hh4, if_true]
    --> h✝ : ¬(rHW_k0 k0 k1 k2 k3 = c ∧ rHW_k1 k0 k1 k2 k3 = l ∧ rHW_k2 k0 k1 k2 k3 = k ∧ rHW_k3 k0 k1 k2 k3 = i ∧ rHW_g c l k i = 1)
    --> ⊢ rHW_d c l k i = rHW_d c l k i
    · rfl
  exact H ..
end

-- Module NOne
def NOne.Facts : Prop :=
  (∀ «c» : ℕ, «c» < (5 : ℕ) → (∀ «j» : ℕ, «j» < (Numerics.«vN» «c») → (∀ «k» : ℕ, «k» < (3 : ℕ) → (((Numerics.«oWa» (Numerics.«oWi» «c» «j» «k»)) = (Numerics.«vA» «c» «j»)) ∧ ((Numerics.«oWc» (Numerics.«oWi» «c» «j» «k»)) = (Numerics.«oCi» «c» «k»)))))) ∧
  (((0 : ℝ) ≤ … (the rest restates the numerics in Lean)
section
open Numerics in
theorem oCv_eq (i : ℕ) : oCv i = oCv_d i := by
  have H : ∀ k0, oCv_l i k0 = oCv_d i := by
    intro k0
    --> k0 : ℕ
    unfold oCv_l
    --> ⊢ (if oCv_k0 k0 = i ∧ oCv_g i = 1 then oCv_t k0 else oCv_d i) = oCv_d i
    split
    --> h✝ : oCv_k0 k0 = i ∧ oCv_g i = 1  ⊢ oCv_t k0 = oCv_d i
    · rename_i hh
      --> hh : oCv_k0 k0 = i ∧ oCv_g i = 1
      obtain ⟨hh0, hh1⟩ := hh
      --> hh0 : oCv_k0 k0 = i;  hh1 : oCv_g i = 1
      simp only [oCv_t, hh0, hh1, if_true]
    --> h✝ : ¬(oCv_k0 k0 = i ∧ oCv_g i = 1)  ⊢ oCv_d i = oCv_d i
    · rfl
  exact H ..
open Numerics in
theorem oT0_eq (s r t : ℕ) : oT0 s r t = oT0_d s r t := by
  have H : ∀ k0 k1 k2, oT0_l s r t k0 k1 k2 = oT0_d s r t := by
    intro k0 k1 k2
    --> k0 k1 k2 : ℕ
    unfold oT0_l
    --> ⊢ (if oT0_k0 k0 k1 k2 = s ∧ oT0_k1 k0 k1 k2 = r ∧ oT0_k2 k0 k1 k2 = t ∧ oT0_g s r t = 1 then oT0_t k0 k1 k2 else oT0_d s r t) = oT0_d s r t
    split
    --> h✝ : oT0_k0 k0 k1 k2 = s ∧ oT0_k1 k0 k1 k2 = r ∧ oT0_k2 k0 k1 k2 = t ∧ oT0_g s r t = 1
    --> ⊢ oT0_t k0 k1 k2 = oT0_d s r t
    · rename_i hh
      --> hh : oT0_k0 k0 k1 k2 = s ∧ oT0_k1 k0 k1 k2 = r ∧ oT0_k2 k0 k1 k2 = t ∧ oT0_g s r t = 1
      obtain ⟨hh0, hh1, hh2, hh3⟩ := hh
      --> hh0 : oT0_k0 k0 k1 k2 = s;  hh1 : oT0_k1 k0 k1 k2 = r;  hh2 : oT0_k2 k0 k1 k2 = t
      --> hh3 : oT0_g s r t = 1
      simp only [oT0_t, hh0, hh1, hh2, hh3, if_true]
    --> h✝ : ¬(oT0_k0 k0 k1 k2 = s ∧ oT0_k1 k0 k1 k2 = r ∧ oT0_k2 k0 k1 k2 = t ∧ oT0_g s r t = 1)
    --> ⊢ oT0_d s r t = oT0_d s r t
    · rfl
  exact H ..
open Numerics in
theorem oT1_eq (s r t v : ℕ) : oT1 s r t v = oT1_d s r t v := by
  have H : ∀ k0 k1 k2 k3, oT1_l s r t v k0 k1 k2 k3 = oT1_d s r t v := by
    intro k0 k1 k2 k3
    --> k0 k1 k2 k3 : ℕ
    unfold oT1_l
    --> ⊢ (if oT1_k0 k0 k1 k2 k3 = s ∧ oT1_k1 k0 k1 k2 k3 = r ∧ oT1_k2 k0 k1 k2 k3 = t ∧ oT1_k3 k0 k1 k2 k3 = v ∧ oT1_g s r t v = 1 then oT1_t k0 k1 k2 k3 else oT1_d s r t v) = oT1_d s r t v
    split
    --> h✝ : oT1_k0 k0 k1 k2 k3 = s ∧ oT1_k1 k0 k1 k2 k3 = r ∧ oT1_k2 k0 k1 k2 k3 = t ∧ oT1_k3 k0 k1 k2 k3 = v ∧ oT1_g s r t v = 1
    --> ⊢ oT1_t k0 k1 k2 k3 = oT1_d s r t v
    · rename_i hh
      --> hh : oT1_k0 k0 k1 k2 k3 = s ∧ oT1_k1 k0 k1 k2 k3 = r ∧ oT1_k2 k0 k1 k2 k3 = t ∧ oT1_k3 k0 k1 k2 k3 = v ∧ oT1_g s r t v = 1
      obtain ⟨hh0, hh1, hh2, hh3, hh4⟩ := hh
      --> hh0 : oT1_k0 k0 k1 k2 k3 = s;  hh1 : oT1_k1 k0 k1 k2 k3 = r;  hh2 : oT1_k2 k0 k1 k2 k3 = t
      --> hh3 : oT1_k3 k0 k1 k2 k3 = v;  hh4 : oT1_g s r t v = 1
      simp only [oT1_t, hh0, hh1, hh2, hh3, hh4, if_true]
    --> h✝ : ¬(oT1_k0 k0 k1 k2 k3 = s ∧ oT1_k1 k0 k1 k2 k3 = r ∧ oT1_k2 k0 k1 k2 k3 = t ∧ oT1_k3 k0 k1 k2 k3 = v ∧ oT1_g s r t v = 1)
    --> ⊢ oT1_d s r t v = oT1_d s r t v
    · rfl
  exact H ..
open Numerics in
theorem oTa_eq (s r v w : ℕ) : oTa s r v w = oTa_d s r v w := by
  have H : ∀ k0 k1 k2, oTa_l s r v w k0 k1 k2 = oTa_d s r v w := by
    intro k0 k1 k2
    --> k0 k1 k2 : ℕ
    unfold oTa_l
    --> ⊢ (if oTa_k0 k0 k1 k2 = s ∧ oTa_k1 k0 k1 k2 = r ∧ oTa_k2 k0 k1 k2 = v ∧ oTa_k3 k0 k1 k2 = w ∧ oTa_g s r v w = 1 then oTa_t k0 k1 k2 else oTa_d s r v w) = oTa_d s r v w
    split
    --> h✝ : oTa_k0 k0 k1 k2 = s ∧ oTa_k1 k0 k1 k2 = r ∧ oTa_k2 k0 k1 k2 = v ∧ oTa_k3 k0 k1 k2 = w ∧ oTa_g s r v w = 1
    --> ⊢ oTa_t k0 k1 k2 = oTa_d s r v w
    · rename_i hh
      --> hh : oTa_k0 k0 k1 k2 = s ∧ oTa_k1 k0 k1 k2 = r ∧ oTa_k2 k0 k1 k2 = v ∧ oTa_k3 k0 k1 k2 = w ∧ oTa_g s r v w = 1
      obtain ⟨hh0, hh1, hh2, hh3, hh4⟩ := hh
      --> hh0 : oTa_k0 k0 k1 k2 = s;  hh1 : oTa_k1 k0 k1 k2 = r;  hh2 : oTa_k2 k0 k1 k2 = v
      --> hh3 : oTa_k3 k0 k1 k2 = w;  hh4 : oTa_g s r v w = 1
      simp only [oTa_t, hh0, hh1, hh2, hh3, hh4, if_true]
    --> h✝ : ¬(oTa_k0 k0 k1 k2 = s ∧ oTa_k1 k0 k1 k2 = r ∧ oTa_k2 k0 k1 k2 = v ∧ oTa_k3 k0 k1 k2 = w ∧ oTa_g s r v w = 1)
    --> ⊢ oTa_d s r v w = oTa_d s r v w
    · rfl
  exact H ..
open Numerics in
theorem oTb_eq (s r t v w : ℕ) : oTb s r t v w = oTb_d s r t v w := by
  have H : ∀ k0 k1 k2, oTb_l s r t v w k0 k1 k2 = oTb_d s r t v w := by
    intro k0 k1 k2
    --> k0 k1 k2 : ℕ
    unfold oTb_l
    --> ⊢ (if oTb_k0 k0 k1 k2 = s ∧ oTb_k1 k0 k1 k2 = r ∧ oTb_k2 k0 k1 k2 = t ∧ oTb_k3 k0 k1 k2 = v ∧ oTb_k4 k0 k1 k2 = w ∧ oTb_g s r t v w = 1 then oTb_t k0 k1 k2 else oTb_d s r t v w) = oTb_d s r t v w
    split
    --> h✝ : oTb_k0 k0 k1 k2 = s ∧ oTb_k1 k0 k1 k2 = r ∧ oTb_k2 k0 k1 k2 = t ∧ oTb_k3 k0 k1 k2 = v ∧ oTb_k4 k0 k1 k2 = w ∧ oTb_g s r t v w = 1
    --> ⊢ oTb_t k0 k1 k2 = oTb_d s r t v w
    · rename_i hh
      --> hh : oTb_k0 k0 k1 k2 = s ∧ oTb_k1 k0 k1 k2 = r ∧ oTb_k2 k0 k1 k2 = t ∧ oTb_k3 k0 k1 k2 = v ∧ oTb_k4 k0 k1 k2 = w ∧ oTb_g s r t v w = 1
      obtain ⟨hh0, hh1, hh2, hh3, hh4, hh5⟩ := hh
      --> hh0 : oTb_k0 k0 k1 k2 = s;  hh1 : oTb_k1 k0 k1 k2 = r;  hh2 : oTb_k2 k0 k1 k2 = t
      --> hh3 : oTb_k3 k0 k1 k2 = v;  hh4 : oTb_k4 k0 k1 k2 = w;  hh5 : oTb_g s r t v w = 1
      simp only [oTb_t, hh0, hh1, hh2, hh3, hh4, hh5, if_true]
    --> h✝ : ¬(oTb_k0 k0 k1 k2 = s ∧ oTb_k1 k0 k1 k2 = r ∧ oTb_k2 k0 k1 k2 = t ∧ oTb_k3 k0 k1 k2 = v ∧ oTb_k4 k0 k1 k2 = w ∧ oTb_g s r t v w = 1)
    --> ⊢ oTb_d s r t v w = oTb_d s r t v w
    · rfl
  exact H ..
open Numerics in
theorem oMom_eq (w c e d f t u v : ℕ) : oMom w c e d f t u v = oMom_d w c e d f t u v := by
  have H : ∀ k0, oMom_l w c e d f t u v k0 = oMom_d w c e d f t u v := by
    intro k0
    --> k0 : ℕ
    unfold oMom_l
    --> ⊢ (if oMom_k0 k0 = w ∧ oMom_k1 k0 = c ∧ oMom_k2 k0 = e ∧ oMom_k3 k0 = d ∧ oMom_k4 k0 = f ∧ oMom_k5 k0 = t ∧ oMom_k6 k0 = u ∧ oMom_k7 k0 = v ∧ oMom_g w c e d f t u v = 1 then oMom_t k0 else oMom_d w c e d f t u v) = oMom_d w c e d f t u v
    split
    --> h✝ : oMom_k0 k0 = w ∧ oMom_k1 k0 = c ∧ oMom_k2 k0 = e ∧ oMom_k3 k0 = d ∧ oMom_k4 k0 = f ∧ oMom_k5 k0 = t ∧ oMom_k6 k0 = u ∧ oMom_k7 k0 = v ∧ oMom_g w c e d f t u v = 1
    --> ⊢ oMom_t k0 = oMom_d w c e d f t u v
    · rename_i hh
      --> hh : oMom_k0 k0 = w ∧ oMom_k1 k0 = c ∧ oMom_k2 k0 = e ∧ oMom_k3 k0 = d ∧ oMom_k4 k0 = f ∧ oMom_k5 k0 = t ∧ oMom_k6 k0 = u ∧ oMom_k7 k0 = v ∧ oMom_g w c e d f t u v = 1
      obtain ⟨hh0, hh1, hh2, hh3, hh4, hh5, hh6, hh7, hh8⟩ := hh
      --> hh0 : oMom_k0 k0 = w;  hh1 : oMom_k1 k0 = c;  hh2 : oMom_k2 k0 = e;  hh3 : oMom_k3 k0 = d
      --> hh4 : oMom_k4 k0 = f;  hh5 : oMom_k5 k0 = t;  hh6 : oMom_k6 k0 = u;  hh7 : oMom_k7 k0 = v
      --> hh8 : oMom_g w c e d f t u v = 1
      simp only [oMom_t, hh0, hh1, hh2, hh3, hh4, hh5, hh6, hh7, hh8, if_true]
    --> h✝ : ¬(oMom_k0 k0 = w ∧ oMom_k1 k0 = c ∧ oMom_k2 k0 = e ∧ oMom_k3 k0 = d ∧ oMom_k4 k0 = f ∧ oMom_k5 k0 = t ∧ oMom_k6 k0 = u ∧ oMom_k7 k0 = v ∧ oMom_g w c e d f t u v = 1)
    --> ⊢ oMom_d w c e d f t u v = oMom_d w c e d f t u v
    · rfl
  exact H ..
open Numerics in
theorem oM3_eq (w c e d f t u v : ℕ) : oM3 w c e d f t u v = oM3_d w c e d f t u v := by
  have H : ∀ k0, oM3_l w c e d f t u v k0 = oM3_d w c e d f t u v := by
    intro k0
    --> k0 : ℕ
    unfold oM3_l
    --> ⊢ (if oM3_k0 k0 = w ∧ oM3_k1 k0 = c ∧ oM3_k2 k0 = e ∧ oM3_k3 k0 = d ∧ oM3_k4 k0 = f ∧ oM3_k5 k0 = t ∧ oM3_k6 k0 = u ∧ oM3_k7 k0 = v ∧ oM3_g w c e d f t u v = 1 then oM3_t k0 else oM3_d w c e d f t u v) = oM3_d w c e d f t u v
    split
    --> h✝ : oM3_k0 k0 = w ∧ oM3_k1 k0 = c ∧ oM3_k2 k0 = e ∧ oM3_k3 k0 = d ∧ oM3_k4 k0 = f ∧ oM3_k5 k0 = t ∧ oM3_k6 k0 = u ∧ oM3_k7 k0 = v ∧ oM3_g w c e d f t u v = 1
    --> ⊢ oM3_t k0 = oM3_d w c e d f t u v
    · rename_i hh
      --> hh : oM3_k0 k0 = w ∧ oM3_k1 k0 = c ∧ oM3_k2 k0 = e ∧ oM3_k3 k0 = d ∧ oM3_k4 k0 = f ∧ oM3_k5 k0 = t ∧ oM3_k6 k0 = u ∧ oM3_k7 k0 = v ∧ oM3_g w c e d f t u v = 1
      obtain ⟨hh0, hh1, hh2, hh3, hh4, hh5, hh6, hh7, hh8⟩ := hh
      --> hh0 : oM3_k0 k0 = w;  hh1 : oM3_k1 k0 = c;  hh2 : oM3_k2 k0 = e;  hh3 : oM3_k3 k0 = d
      --> hh4 : oM3_k4 k0 = f;  hh5 : oM3_k5 k0 = t;  hh6 : oM3_k6 k0 = u;  hh7 : oM3_k7 k0 = v
      --> hh8 : oM3_g w c e d f t u v = 1
      simp only [oM3_t, hh0, hh1, hh2, hh3, hh4, hh5, hh6, hh7, hh8, if_true]
    --> h✝ : ¬(oM3_k0 k0 = w ∧ oM3_k1 k0 = c ∧ oM3_k2 k0 = e ∧ oM3_k3 k0 = d ∧ oM3_k4 k0 = f ∧ oM3_k5 k0 = t ∧ oM3_k6 k0 = u ∧ oM3_k7 k0 = v ∧ oM3_g w c e d f t u v = 1)
    --> ⊢ oM3_d w c e d f t u v = oM3_d w c e d f t u v
    · rfl
  exact H ..
open Numerics in
theorem oEl_eq (z c l m e y d k n f : ℕ) : oEl z c l m e y d k n f = oEl_d z c l m e y d k n f := by
  have H : ∀ k0 k1, oEl_l z c l m e y d k n f k0 k1 = oEl_d z c l m e y d k n f := by
    intro k0 k1
    --> k0 k1 : ℕ
    unfold oEl_l
    --> ⊢ (if oEl_k0 k0 k1 = z ∧ oEl_k1 k0 k1 = c ∧ oEl_k2 k0 k1 = l ∧ oEl_k3 k0 k1 = m ∧ oEl_k4 k0 k1 = e ∧ oEl_k5 k0 k1 = y ∧ oEl_k6 k0 k1 = d ∧ oEl_k7 k0 k1 = k ∧ oEl_k8 k0 k1 = n ∧ oEl_k9 k0 k1 = f ∧ oEl_g z c l m e y d k n f = 1 then oEl_t k0 k1 else oEl_d z c l m e y d k n f) = oEl_d z c l m e y d k n f
    split
    --> h✝ : oEl_k0 k0 k1 = z ∧ oEl_k1 k0 k1 = c ∧ oEl_k2 k0 k1 = l ∧ oEl_k3 k0 k1 = m ∧ oEl_k4 k0 k1 = e ∧ oEl_k5 k0 k1 = y ∧ oEl_k6 k0 k1 = d ∧ oEl_k7 k0 k1 = k ∧ oEl_k8 k0 k1 = n ∧ oEl_k9 k0 k1 = f ∧ oEl_g z c l m e y d k n f = 1
    --> ⊢ oEl_t k0 k1 = oEl_d z c l m e y d k n f
    · rename_i hh
      --> hh : oEl_k0 k0 k1 = z ∧ oEl_k1 k0 k1 = c ∧ oEl_k2 k0 k1 = l ∧ oEl_k3 k0 k1 = m ∧ oEl_k4 k0 k1 = e ∧ oEl_k5 k0 k1 = y ∧ oEl_k6 k0 k1 = d ∧ oEl_k7 k0 k1 = k ∧ oEl_k8 k0 k1 = n ∧ oEl_k9 k0 k1 = f ∧ oEl_g z c l m e y d k n f = 1
      obtain ⟨hh0, hh1, hh2, hh3, hh4, hh5, hh6, hh7, hh8, hh9, hh10⟩ := hh
      --> hh0 : oEl_k0 k0 k1 = z;  hh1 : oEl_k1 k0 k1 = c;  hh2 : oEl_k2 k0 k1 = l;  hh3 : oEl_k3 k0 k1 = m
      --> hh4 : oEl_k4 k0 k1 = e;  hh5 : oEl_k5 k0 k1 = y;  hh6 : oEl_k6 k0 k1 = d;  hh7 : oEl_k7 k0 k1 = k
      --> hh8 : oEl_k8 k0 k1 = n;  hh9 : oEl_k9 k0 k1 = f;  hh10 : oEl_g z c l m e y d k n f = 1
      simp only [oEl_t, hh0, hh1, hh2, hh3, hh4, hh5, hh6, hh7, hh8, hh9, hh10, if_true]
    --> h✝ : ¬(oEl_k0 k0 k1 = z ∧ oEl_k1 k0 k1 = c ∧ oEl_k2 k0 k1 = l ∧ oEl_k3 k0 k1 = m ∧ oEl_k4 k0 k1 = e ∧ oEl_k5 k0 k1 = y ∧ oEl_k6 k0 k1 = d ∧ oEl_k7 k0 k1 = k ∧ oEl_k8 k0 k1 = n ∧ oEl_k9 k0 k1 = f ∧ oEl_g z c l m e y d k n f = 1)
    --> ⊢ oEl_d z c l m e y d k n f = oEl_d z c l m e y d k n f
    · rfl
  exact H ..
open Numerics in
theorem oUP_eq (o k z c l m e : ℕ) : oUP o k z c l m e = oUP_d o k z c l m e := by
  have H : ∀ k0 k1 k2, oUP_l o k z c l m e k0 k1 k2 = oUP_d o k z c l m e := by
    intro k0 k1 k2
    --> k0 k1 k2 : ℕ
    unfold oUP_l
    --> ⊢ (if oUP_k0 k0 k1 k2 = o ∧ oUP_k1 k0 k1 k2 = k ∧ oUP_k2 k0 k1 k2 = z ∧ oUP_k3 k0 k1 k2 = c ∧ oUP_k4 k0 k1 k2 = l ∧ oUP_k5 k0 k1 k2 = m ∧ oUP_k6 k0 k1 k2 = e ∧ oUP_g o k z c l m e = 1 then oUP_t k0 k1 k2 else oUP_d o k z c l m e) = oUP_d o k z c l m e
    split
    --> h✝ : oUP_k0 k0 k1 k2 = o ∧ oUP_k1 k0 k1 k2 = k ∧ oUP_k2 k0 k1 k2 = z ∧ oUP_k3 k0 k1 k2 = c ∧ oUP_k4 k0 k1 k2 = l ∧ oUP_k5 k0 k1 k2 = m ∧ oUP_k6 k0 k1 k2 = e ∧ oUP_g o k z c l m e = 1
    --> ⊢ oUP_t k0 k1 k2 = oUP_d o k z c l m e
    · rename_i hh
      --> hh : oUP_k0 k0 k1 k2 = o ∧ oUP_k1 k0 k1 k2 = k ∧ oUP_k2 k0 k1 k2 = z ∧ oUP_k3 k0 k1 k2 = c ∧ oUP_k4 k0 k1 k2 = l ∧ oUP_k5 k0 k1 k2 = m ∧ oUP_k6 k0 k1 k2 = e ∧ oUP_g o k z c l m e = 1
      obtain ⟨hh0, hh1, hh2, hh3, hh4, hh5, hh6, hh7⟩ := hh
      --> hh0 : oUP_k0 k0 k1 k2 = o;  hh1 : oUP_k1 k0 k1 k2 = k;  hh2 : oUP_k2 k0 k1 k2 = z
      --> hh3 : oUP_k3 k0 k1 k2 = c;  hh4 : oUP_k4 k0 k1 k2 = l;  hh5 : oUP_k5 k0 k1 k2 = m
      --> hh6 : oUP_k6 k0 k1 k2 = e;  hh7 : oUP_g o k z c l m e = 1
      simp only [oUP_t, hh0, hh1, hh2, hh3, hh4, hh5, hh6, hh7, if_true]
    --> h✝ : ¬(oUP_k0 k0 k1 k2 = o ∧ oUP_k1 k0 k1 k2 = k ∧ oUP_k2 k0 k1 k2 = z ∧ oUP_k3 k0 k1 k2 = c ∧ oUP_k4 k0 k1 k2 = l ∧ oUP_k5 k0 k1 k2 = m ∧ oUP_k6 k0 k1 k2 = e ∧ oUP_g o k z c l m e = 1)
    --> ⊢ oUP_d o k z c l m e = oUP_d o k z c l m e
    · rfl
  exact H ..
open Numerics in
theorem oEP_eq (i d k n f : ℕ) : oEP i d k n f = oEP_d i d k n f := by
  have H : ∀ k0 k1, oEP_l i d k n f k0 k1 = oEP_d i d k n f := by
    intro k0 k1
    --> k0 k1 : ℕ
    unfold oEP_l
    --> ⊢ (if oEP_k0 k0 k1 = i ∧ oEP_k1 k0 k1 = d ∧ oEP_k2 k0 k1 = k ∧ oEP_k3 k0 k1 = n ∧ oEP_k4 k0 k1 = f ∧ oEP_g i d k n f = 1 then oEP_t k0 k1 else oEP_d i d k n f) = oEP_d i d k n f
    split
    --> h✝ : oEP_k0 k0 k1 = i ∧ oEP_k1 k0 k1 = d ∧ oEP_k2 k0 k1 = k ∧ oEP_k3 k0 k1 = n ∧ oEP_k4 k0 k1 = f ∧ oEP_g i d k n f = 1
    --> ⊢ oEP_t k0 k1 = oEP_d i d k n f
    · rename_i hh
      --> hh : oEP_k0 k0 k1 = i ∧ oEP_k1 k0 k1 = d ∧ oEP_k2 k0 k1 = k ∧ oEP_k3 k0 k1 = n ∧ oEP_k4 k0 k1 = f ∧ oEP_g i d k n f = 1
      obtain ⟨hh0, hh1, hh2, hh3, hh4, hh5⟩ := hh
      --> hh0 : oEP_k0 k0 k1 = i;  hh1 : oEP_k1 k0 k1 = d;  hh2 : oEP_k2 k0 k1 = k;  hh3 : oEP_k3 k0 k1 = n
      --> hh4 : oEP_k4 k0 k1 = f;  hh5 : oEP_g i d k n f = 1
      simp only [oEP_t, hh0, hh1, hh2, hh3, hh4, hh5, if_true]
    --> h✝ : ¬(oEP_k0 k0 k1 = i ∧ oEP_k1 k0 k1 = d ∧ oEP_k2 k0 k1 = k ∧ oEP_k3 k0 k1 = n ∧ oEP_k4 k0 k1 = f ∧ oEP_g i d k n f = 1)
    --> ⊢ oEP_d i d k n f = oEP_d i d k n f
    · rfl
  exact H ..
open Numerics in
theorem oZd_eq (k i : ℕ) : oZd k i = oZd_d k i := by
  have H : ∀ k0 k1, oZd_l k i k0 k1 = oZd_d k i := by
    intro k0 k1
    --> k0 k1 : ℕ
    unfold oZd_l
    --> ⊢ (if oZd_k0 k0 k1 = k ∧ oZd_k1 k0 k1 = i ∧ oZd_g k i = 1 then oZd_t k0 k1 else oZd_d k i) = oZd_d k i
    split
    --> h✝ : oZd_k0 k0 k1 = k ∧ oZd_k1 k0 k1 = i ∧ oZd_g k i = 1  ⊢ oZd_t k0 k1 = oZd_d k i
    · rename_i hh
      --> hh : oZd_k0 k0 k1 = k ∧ oZd_k1 k0 k1 = i ∧ oZd_g k i = 1
      obtain ⟨hh0, hh1, hh2⟩ := hh
      --> hh0 : oZd_k0 k0 k1 = k;  hh1 : oZd_k1 k0 k1 = i;  hh2 : oZd_g k i = 1
      simp only [oZd_t, hh0, hh1, hh2, if_true]
    --> h✝ : ¬(oZd_k0 k0 k1 = k ∧ oZd_k1 k0 k1 = i ∧ oZd_g k i = 1)  ⊢ oZd_d k i = oZd_d k i
    · rfl
  exact H ..
end

-- Module NPair
def NPair.Facts : Prop :=
  (∀ «m» : ℕ, «m» < Numerics.«pNm» → ((((Numerics.«pSu» (Numerics.«pMu» «m»)) * (Numerics.«pSu» (Numerics.«pMu» «m»))) = (1 : ℝ)) ∧ ((((Numerics.«pSg» (Numerics.«pMg» «m»)) * (Numerics.«pSg» (Numerics.«pMg» «m»))) = (1 : ℝ)) ∧ (∀ «l» : ℕ, «l» < (11 : ℕ) → (∀ «k» : ℕ, «k» < (11 : ℕ) → (∀ «x» : ℕ, «x» < (((2 : ℕ) * «l») + (1 : ℕ)) → (∀ «y» : ℕ, «y» < (((2 : ℕ) * «k») + (1 : ℕ)) → ((Numerics.«pC» (Numerics.«pMg» «m») «k» «l» «y» «x») = ((Numerics.«pSg» (Numerics.«pMg» «m»)) * (Numerics.«pC» (Numerics.«pMg» «m») «l» «k» «x» «y»)))))))))) ∧
  True
section
open Numerics in
theorem pPc_eq (l a i j : ℕ) : pPc l a i j = pPc_d l a i j := by
  have H : ∀ k0 k1 k2, pPc_l l a i j k0 k1 k2 = pPc_d l a i j := by
    intro k0 k1 k2
    --> k0 k1 k2 : ℕ
    unfold pPc_l
    --> ⊢ (if pPc_k0 k0 k1 k2 = l ∧ pPc_k1 k0 k1 k2 = a ∧ pPc_k2 k0 k1 k2 = i ∧ pPc_k3 k0 k1 k2 = j ∧ pPc_g l a i j = 1 then pPc_t k0 k1 k2 else pPc_d l a i j) = pPc_d l a i j
    split
    --> h✝ : pPc_k0 k0 k1 k2 = l ∧ pPc_k1 k0 k1 k2 = a ∧ pPc_k2 k0 k1 k2 = i ∧ pPc_k3 k0 k1 k2 = j ∧ pPc_g l a i j = 1
    --> ⊢ pPc_t k0 k1 k2 = pPc_d l a i j
    · rename_i hh
      --> hh : pPc_k0 k0 k1 k2 = l ∧ pPc_k1 k0 k1 k2 = a ∧ pPc_k2 k0 k1 k2 = i ∧ pPc_k3 k0 k1 k2 = j ∧ pPc_g l a i j = 1
      obtain ⟨hh0, hh1, hh2, hh3, hh4⟩ := hh
      --> hh0 : pPc_k0 k0 k1 k2 = l;  hh1 : pPc_k1 k0 k1 k2 = a;  hh2 : pPc_k2 k0 k1 k2 = i
      --> hh3 : pPc_k3 k0 k1 k2 = j;  hh4 : pPc_g l a i j = 1
      simp only [pPc_t, hh0, hh1, hh2, hh3, hh4, if_true]
    --> h✝ : ¬(pPc_k0 k0 k1 k2 = l ∧ pPc_k1 k0 k1 k2 = a ∧ pPc_k2 k0 k1 k2 = i ∧ pPc_k3 k0 k1 k2 = j ∧ pPc_g l a i j = 1)
    --> ⊢ pPc_d l a i j = pPc_d l a i j
    · rfl
  exact H ..
open Numerics in
theorem pPp_eq (l a k b i j : ℕ) : pPp l a k b i j = pPp_d l a k b i j := by
  have H : ∀ k0 k1 k2 k3, pPp_l l a k b i j k0 k1 k2 k3 = pPp_d l a k b i j := by
    intro k0 k1 k2 k3
    --> k0 k1 k2 k3 : ℕ
    unfold pPp_l
    --> ⊢ (if pPp_k0 k0 k1 k2 k3 = l ∧ pPp_k1 k0 k1 k2 k3 = a ∧ pPp_k2 k0 k1 k2 k3 = k ∧ pPp_k3 k0 k1 k2 k3 = b ∧ pPp_k4 k0 k1 k2 k3 = i ∧ pPp_k5 k0 k1 k2 k3 = j ∧ pPp_g l a k b i j = 1 then pPp_t k0 k1 k2 k3 else pPp_d l a k b i j) = pPp_d l a k b i j
    split
    --> h✝ : pPp_k0 k0 k1 k2 k3 = l ∧ pPp_k1 k0 k1 k2 k3 = a ∧ pPp_k2 k0 k1 k2 k3 = k ∧ pPp_k3 k0 k1 k2 k3 = b ∧ pPp_k4 k0 k1 k2 k3 = i ∧ pPp_k5 k0 k1 k2 k3 = j ∧ pPp_g l a k b i j = 1
    --> ⊢ pPp_t k0 k1 k2 k3 = pPp_d l a k b i j
    · rename_i hh
      --> hh : pPp_k0 k0 k1 k2 k3 = l ∧ pPp_k1 k0 k1 k2 k3 = a ∧ pPp_k2 k0 k1 k2 k3 = k ∧ pPp_k3 k0 k1 k2 k3 = b ∧ pPp_k4 k0 k1 k2 k3 = i ∧ pPp_k5 k0 k1 k2 k3 = j ∧ pPp_g l a k b i j = 1
      obtain ⟨hh0, hh1, hh2, hh3, hh4, hh5, hh6⟩ := hh
      --> hh0 : pPp_k0 k0 k1 k2 k3 = l;  hh1 : pPp_k1 k0 k1 k2 k3 = a;  hh2 : pPp_k2 k0 k1 k2 k3 = k
      --> hh3 : pPp_k3 k0 k1 k2 k3 = b;  hh4 : pPp_k4 k0 k1 k2 k3 = i;  hh5 : pPp_k5 k0 k1 k2 k3 = j
      --> hh6 : pPp_g l a k b i j = 1
      simp only [pPp_t, hh0, hh1, hh2, hh3, hh4, hh5, hh6, if_true]
    --> h✝ : ¬(pPp_k0 k0 k1 k2 k3 = l ∧ pPp_k1 k0 k1 k2 k3 = a ∧ pPp_k2 k0 k1 k2 k3 = k ∧ pPp_k3 k0 k1 k2 k3 = b ∧ pPp_k4 k0 k1 k2 k3 = i ∧ pPp_k5 k0 k1 k2 k3 = j ∧ pPp_g l a k b i j = 1)
    --> ⊢ pPp_d l a k b i j = pPp_d l a k b i j
    · rfl
  exact H ..
open Numerics in
theorem pFl_eq (l a k b x y : ℕ) : pFl l a k b x y = pFl_d l a k b x y := by
  have H : ∀ k0 k1 k2 k3, pFl_l l a k b x y k0 k1 k2 k3 = pFl_d l a k b x y := by
    intro k0 k1 k2 k3
    --> k0 k1 k2 k3 : ℕ
    unfold pFl_l
    --> ⊢ (if pFl_k0 k0 k1 k2 k3 = l ∧ pFl_k1 k0 k1 k2 k3 = a ∧ pFl_k2 k0 k1 k2 k3 = k ∧ pFl_k3 k0 k1 k2 k3 = b ∧ pFl_k4 k0 k1 k2 k3 = x ∧ pFl_k5 k0 k1 k2 k3 = y ∧ pFl_g l a k b x y = 1 then pFl_t k0 k1 k2 k3 else pFl_d l a k b x y) = pFl_d l a k b x y
    split
    --> h✝ : pFl_k0 k0 k1 k2 k3 = l ∧ pFl_k1 k0 k1 k2 k3 = a ∧ pFl_k2 k0 k1 k2 k3 = k ∧ pFl_k3 k0 k1 k2 k3 = b ∧ pFl_k4 k0 k1 k2 k3 = x ∧ pFl_k5 k0 k1 k2 k3 = y ∧ pFl_g l a k b x y = 1
    --> ⊢ pFl_t k0 k1 k2 k3 = pFl_d l a k b x y
    · rename_i hh
      --> hh : pFl_k0 k0 k1 k2 k3 = l ∧ pFl_k1 k0 k1 k2 k3 = a ∧ pFl_k2 k0 k1 k2 k3 = k ∧ pFl_k3 k0 k1 k2 k3 = b ∧ pFl_k4 k0 k1 k2 k3 = x ∧ pFl_k5 k0 k1 k2 k3 = y ∧ pFl_g l a k b x y = 1
      obtain ⟨hh0, hh1, hh2, hh3, hh4, hh5, hh6⟩ := hh
      --> hh0 : pFl_k0 k0 k1 k2 k3 = l;  hh1 : pFl_k1 k0 k1 k2 k3 = a;  hh2 : pFl_k2 k0 k1 k2 k3 = k
      --> hh3 : pFl_k3 k0 k1 k2 k3 = b;  hh4 : pFl_k4 k0 k1 k2 k3 = x;  hh5 : pFl_k5 k0 k1 k2 k3 = y
      --> hh6 : pFl_g l a k b x y = 1
      simp only [pFl_t, hh0, hh1, hh2, hh3, hh4, hh5, hh6, if_true]
    --> h✝ : ¬(pFl_k0 k0 k1 k2 k3 = l ∧ pFl_k1 k0 k1 k2 k3 = a ∧ pFl_k2 k0 k1 k2 k3 = k ∧ pFl_k3 k0 k1 k2 k3 = b ∧ pFl_k4 k0 k1 k2 k3 = x ∧ pFl_k5 k0 k1 k2 k3 = y ∧ pFl_g l a k b x y = 1)
    --> ⊢ pFl_d l a k b x y = pFl_d l a k b x y
    · rfl
  exact H ..
open Numerics in
theorem pH1_eq (l a k b J x y : ℕ) : pH1 l a k b J x y = pH1_d l a k b J x y := by
  have H : ∀ k0 k1 k2, pH1_l l a k b J x y k0 k1 k2 = pH1_d l a k b J x y := by
    intro k0 k1 k2
    --> k0 k1 k2 : ℕ
    unfold pH1_l
    --> ⊢ (if pH1_k0 k0 k1 k2 = l ∧ pH1_k1 k0 k1 k2 = a ∧ pH1_k2 k0 k1 k2 = k ∧ pH1_k3 k0 k1 k2 = b ∧ pH1_k4 k0 k1 k2 = J ∧ pH1_k5 k0 k1 k2 = x ∧ pH1_k6 k0 k1 k2 = y ∧ pH1_g l a k b J x y = 1 then pH1_t k0 k1 k2 else pH1_d l a k b J x y) = pH1_d l a k b J x y
    split
    --> h✝ : pH1_k0 k0 k1 k2 = l ∧ pH1_k1 k0 k1 k2 = a ∧ pH1_k2 k0 k1 k2 = k ∧ pH1_k3 k0 k1 k2 = b ∧ pH1_k4 k0 k1 k2 = J ∧ pH1_k5 k0 k1 k2 = x ∧ pH1_k6 k0 k1 k2 = y ∧ pH1_g l a k b J x y = 1
    --> ⊢ pH1_t k0 k1 k2 = pH1_d l a k b J x y
    · rename_i hh
      --> hh : pH1_k0 k0 k1 k2 = l ∧ pH1_k1 k0 k1 k2 = a ∧ pH1_k2 k0 k1 k2 = k ∧ pH1_k3 k0 k1 k2 = b ∧ pH1_k4 k0 k1 k2 = J ∧ pH1_k5 k0 k1 k2 = x ∧ pH1_k6 k0 k1 k2 = y ∧ pH1_g l a k b J x y = 1
      obtain ⟨hh0, hh1, hh2, hh3, hh4, hh5, hh6, hh7⟩ := hh
      --> hh0 : pH1_k0 k0 k1 k2 = l;  hh1 : pH1_k1 k0 k1 k2 = a;  hh2 : pH1_k2 k0 k1 k2 = k
      --> hh3 : pH1_k3 k0 k1 k2 = b;  hh4 : pH1_k4 k0 k1 k2 = J;  hh5 : pH1_k5 k0 k1 k2 = x
      --> hh6 : pH1_k6 k0 k1 k2 = y;  hh7 : pH1_g l a k b J x y = 1
      simp only [pH1_t, hh0, hh1, hh2, hh3, hh4, hh5, hh6, hh7, if_true]
    --> h✝ : ¬(pH1_k0 k0 k1 k2 = l ∧ pH1_k1 k0 k1 k2 = a ∧ pH1_k2 k0 k1 k2 = k ∧ pH1_k3 k0 k1 k2 = b ∧ pH1_k4 k0 k1 k2 = J ∧ pH1_k5 k0 k1 k2 = x ∧ pH1_k6 k0 k1 k2 = y ∧ pH1_g l a k b J x y = 1)
    --> ⊢ pH1_d l a k b J x y = pH1_d l a k b J x y
    · rfl
  exact H ..
open Numerics in
theorem pH2_eq (l a k b J x y : ℕ) : pH2 l a k b J x y = pH2_d l a k b J x y := …  -- left out, as it's much like another proof
open Numerics in
theorem pRa_eq (e f g h t k : ℕ) : pRa e f g h t k = pRa_d e f g h t k := by
  have H : ∀ k0 k1 k2 k3, pRa_l e f g h t k k0 k1 k2 k3 = pRa_d e f g h t k := by
    intro k0 k1 k2 k3
    --> k0 k1 k2 k3 : ℕ
    unfold pRa_l
    --> ⊢ (if pRa_k0 k0 k1 k2 k3 = e ∧ pRa_k1 k0 k1 k2 k3 = f ∧ pRa_k2 k0 k1 k2 k3 = g ∧ pRa_k3 k0 k1 k2 k3 = h ∧ pRa_k4 k0 k1 k2 k3 = t ∧ pRa_k5 k0 k1 k2 k3 = k ∧ pRa_g e f g h t k = 1 then pRa_t k0 k1 k2 k3 else pRa_d e f g h t k) = pRa_d e f g h t k
    split
    --> h✝ : pRa_k0 k0 k1 k2 k3 = e ∧ pRa_k1 k0 k1 k2 k3 = f ∧ pRa_k2 k0 k1 k2 k3 = g ∧ pRa_k3 k0 k1 k2 k3 = h ∧ pRa_k4 k0 k1 k2 k3 = t ∧ pRa_k5 k0 k1 k2 k3 = k ∧ pRa_g e f g h t k = 1
    --> ⊢ pRa_t k0 k1 k2 k3 = pRa_d e f g h t k
    · rename_i hh
      --> hh : pRa_k0 k0 k1 k2 k3 = e ∧ pRa_k1 k0 k1 k2 k3 = f ∧ pRa_k2 k0 k1 k2 k3 = g ∧ pRa_k3 k0 k1 k2 k3 = h ∧ pRa_k4 k0 k1 k2 k3 = t ∧ pRa_k5 k0 k1 k2 k3 = k ∧ pRa_g e f g h t k = 1
      obtain ⟨hh0, hh1, hh2, hh3, hh4, hh5, hh6⟩ := hh
      --> hh0 : pRa_k0 k0 k1 k2 k3 = e;  hh1 : pRa_k1 k0 k1 k2 k3 = f;  hh2 : pRa_k2 k0 k1 k2 k3 = g
      --> hh3 : pRa_k3 k0 k1 k2 k3 = h;  hh4 : pRa_k4 k0 k1 k2 k3 = t;  hh5 : pRa_k5 k0 k1 k2 k3 = k
      --> hh6 : pRa_g e f g h t k = 1
      simp only [pRa_t, hh0, hh1, hh2, hh3, hh4, hh5, hh6, if_true]
    --> h✝ : ¬(pRa_k0 k0 k1 k2 k3 = e ∧ pRa_k1 k0 k1 k2 k3 = f ∧ pRa_k2 k0 k1 k2 k3 = g ∧ pRa_k3 k0 k1 k2 k3 = h ∧ pRa_k4 k0 k1 k2 k3 = t ∧ pRa_k5 k0 k1 k2 k3 = k ∧ pRa_g e f g h t k = 1)
    --> ⊢ pRa_d e f g h t k = pRa_d e f g h t k
    · rfl
  exact H ..
open Numerics in
theorem pRb_eq (g h J n k : ℕ) : pRb g h J n k = pRb_d g h J n k := by
  have H : ∀ k0 k1 k2 k3, pRb_l g h J n k k0 k1 k2 k3 = pRb_d g h J n k := by
    intro k0 k1 k2 k3
    --> k0 k1 k2 k3 : ℕ
    unfold pRb_l
    --> ⊢ (if pRb_k0 k0 k1 k2 k3 = g ∧ pRb_k1 k0 k1 k2 k3 = h ∧ pRb_k2 k0 k1 k2 k3 = J ∧ pRb_k3 k0 k1 k2 k3 = n ∧ pRb_k4 k0 k1 k2 k3 = k ∧ pRb_g g h J n k = 1 then pRb_t k0 k1 k2 k3 else pRb_d g h J n k) = pRb_d g h J n k
    split
    --> h✝ : pRb_k0 k0 k1 k2 k3 = g ∧ pRb_k1 k0 k1 k2 k3 = h ∧ pRb_k2 k0 k1 k2 k3 = J ∧ pRb_k3 k0 k1 k2 k3 = n ∧ pRb_k4 k0 k1 k2 k3 = k ∧ pRb_g g h J n k = 1
    --> ⊢ pRb_t k0 k1 k2 k3 = pRb_d g h J n k
    · rename_i hh
      --> hh : pRb_k0 k0 k1 k2 k3 = g ∧ pRb_k1 k0 k1 k2 k3 = h ∧ pRb_k2 k0 k1 k2 k3 = J ∧ pRb_k3 k0 k1 k2 k3 = n ∧ pRb_k4 k0 k1 k2 k3 = k ∧ pRb_g g h J n k = 1
      obtain ⟨hh0, hh1, hh2, hh3, hh4, hh5⟩ := hh
      --> hh0 : pRb_k0 k0 k1 k2 k3 = g;  hh1 : pRb_k1 k0 k1 k2 k3 = h;  hh2 : pRb_k2 k0 k1 k2 k3 = J
      --> hh3 : pRb_k3 k0 k1 k2 k3 = n;  hh4 : pRb_k4 k0 k1 k2 k3 = k;  hh5 : pRb_g g h J n k = 1
      simp only [pRb_t, hh0, hh1, hh2, hh3, hh4, hh5, if_true]
    --> h✝ : ¬(pRb_k0 k0 k1 k2 k3 = g ∧ pRb_k1 k0 k1 k2 k3 = h ∧ pRb_k2 k0 k1 k2 k3 = J ∧ pRb_k3 k0 k1 k2 k3 = n ∧ pRb_k4 k0 k1 k2 k3 = k ∧ pRb_g g h J n k = 1)
    --> ⊢ pRb_d g h J n k = pRb_d g h J n k
    · rfl
  exact H ..
open Numerics in
theorem pR0_eq (N M n e f g h : ℕ) : pR0 N M n e f g h = pR0_d N M n e f g h := by
  have H : ∀ k0 k1 k2, pR0_l N M n e f g h k0 k1 k2 = pR0_d N M n e f g h := by
    intro k0 k1 k2
    --> k0 k1 k2 : ℕ
    unfold pR0_l
    --> ⊢ (if pR0_k0 k0 k1 k2 = N ∧ pR0_k1 k0 k1 k2 = M ∧ pR0_k2 k0 k1 k2 = n ∧ pR0_k3 k0 k1 k2 = e ∧ pR0_k4 k0 k1 k2 = f ∧ pR0_k5 k0 k1 k2 = g ∧ pR0_k6 k0 k1 k2 = h ∧ pR0_g N M n e f g h = 1 then pR0_t k0 k1 k2 else pR0_d N M n e f g h) = pR0_d N M n e f g h
    split
    --> h✝ : pR0_k0 k0 k1 k2 = N ∧ pR0_k1 k0 k1 k2 = M ∧ pR0_k2 k0 k1 k2 = n ∧ pR0_k3 k0 k1 k2 = e ∧ pR0_k4 k0 k1 k2 = f ∧ pR0_k5 k0 k1 k2 = g ∧ pR0_k6 k0 k1 k2 = h ∧ pR0_g N M n e f g h = 1
    --> ⊢ pR0_t k0 k1 k2 = pR0_d N M n e f g h
    · rename_i hh
      --> hh : pR0_k0 k0 k1 k2 = N ∧ pR0_k1 k0 k1 k2 = M ∧ pR0_k2 k0 k1 k2 = n ∧ pR0_k3 k0 k1 k2 = e ∧ pR0_k4 k0 k1 k2 = f ∧ pR0_k5 k0 k1 k2 = g ∧ pR0_k6 k0 k1 k2 = h ∧ pR0_g N M n e f g h = 1
      obtain ⟨hh0, hh1, hh2, hh3, hh4, hh5, hh6, hh7⟩ := hh
      --> hh0 : pR0_k0 k0 k1 k2 = N;  hh1 : pR0_k1 k0 k1 k2 = M;  hh2 : pR0_k2 k0 k1 k2 = n
      --> hh3 : pR0_k3 k0 k1 k2 = e;  hh4 : pR0_k4 k0 k1 k2 = f;  hh5 : pR0_k5 k0 k1 k2 = g
      --> hh6 : pR0_k6 k0 k1 k2 = h;  hh7 : pR0_g N M n e f g h = 1
      simp only [pR0_t, hh0, hh1, hh2, hh3, hh4, hh5, hh6, hh7, if_true]
    --> h✝ : ¬(pR0_k0 k0 k1 k2 = N ∧ pR0_k1 k0 k1 k2 = M ∧ pR0_k2 k0 k1 k2 = n ∧ pR0_k3 k0 k1 k2 = e ∧ pR0_k4 k0 k1 k2 = f ∧ pR0_k5 k0 k1 k2 = g ∧ pR0_k6 k0 k1 k2 = h ∧ pR0_g N M n e f g h = 1)
    --> ⊢ pR0_d N M n e f g h = pR0_d N M n e f g h
    · rfl
  exact H ..
open Numerics in
theorem pAA_eq (l a k b L A K B n : ℕ) : pAA l a k b L A K B n = pAA_d l a k b L A K B n := by
  have H : ∀ k0 k1 k2, pAA_l l a k b L A K B n k0 k1 k2 = pAA_d l a k b L A K B n := by
    intro k0 k1 k2
    --> k0 k1 k2 : ℕ
    unfold pAA_l
    --> ⊢ (if pAA_k0 k0 k1 k2 = l ∧ pAA_k1 k0 k1 k2 = a ∧ pAA_k2 k0 k1 k2 = k ∧ pAA_k3 k0 k1 k2 = b ∧ pAA_k4 k0 k1 k2 = L ∧ pAA_k5 k0 k1 k2 = A ∧ pAA_k6 k0 k1 k2 = K ∧ pAA_k7 k0 k1 k2 = B ∧ pAA_k8 k0 k1 k2 = n ∧ pAA_g l a k b L A K B n = 1 then pAA_t k0 k1 k2 else pAA_d l a k b L A K B n) = pAA_d l a k b L A K B n
    split
    --> h✝ : pAA_k0 k0 k1 k2 = l ∧ pAA_k1 k0 k1 k2 = a ∧ pAA_k2 k0 k1 k2 = k ∧ pAA_k3 k0 k1 k2 = b ∧ pAA_k4 k0 k1 k2 = L ∧ pAA_k5 k0 k1 k2 = A ∧ pAA_k6 k0 k1 k2 = K ∧ pAA_k7 k0 k1 k2 = B ∧ pAA_k8 k0 k1 k2 = n ∧ pAA_g l a k b L A K B n = 1
    --> ⊢ pAA_t k0 k1 k2 = pAA_d l a k b L A K B n
    · rename_i hh
      --> hh : pAA_k0 k0 k1 k2 = l ∧ pAA_k1 k0 k1 k2 = a ∧ pAA_k2 k0 k1 k2 = k ∧ pAA_k3 k0 k1 k2 = b ∧ pAA_k4 k0 k1 k2 = L ∧ pAA_k5 k0 k1 k2 = A ∧ pAA_k6 k0 k1 k2 = K ∧ pAA_k7 k0 k1 k2 = B ∧ pAA_k8 k0 k1 k2 = n ∧ pAA_g l a k b L A K B n = 1
      obtain ⟨hh0, hh1, hh2, hh3, hh4, hh5, hh6, hh7, hh8, hh9⟩ := hh
      --> hh0 : pAA_k0 k0 k1 k2 = l;  hh1 : pAA_k1 k0 k1 k2 = a;  hh2 : pAA_k2 k0 k1 k2 = k
      --> hh3 : pAA_k3 k0 k1 k2 = b;  hh4 : pAA_k4 k0 k1 k2 = L;  hh5 : pAA_k5 k0 k1 k2 = A
      --> hh6 : pAA_k6 k0 k1 k2 = K;  hh7 : pAA_k7 k0 k1 k2 = B;  hh8 : pAA_k8 k0 k1 k2 = n
      --> hh9 : pAA_g l a k b L A K B n = 1
      simp only [pAA_t, hh0, hh1, hh2, hh3, hh4, hh5, hh6, hh7, hh8, hh9, if_true]
    --> h✝ : ¬(pAA_k0 k0 k1 k2 = l ∧ pAA_k1 k0 k1 k2 = a ∧ pAA_k2 k0 k1 k2 = k ∧ pAA_k3 k0 k1 k2 = b ∧ pAA_k4 k0 k1 k2 = L ∧ pAA_k5 k0 k1 k2 = A ∧ pAA_k6 k0 k1 k2 = K ∧ pAA_k7 k0 k1 k2 = B ∧ pAA_k8 k0 k1 k2 = n ∧ pAA_g l a k b L A K B n = 1)
    --> ⊢ pAA_d l a k b L A K B n = pAA_d l a k b L A K B n
    · rfl
  exact H ..
open Numerics in
theorem pHalf_eq (l r L R M n g h : ℕ) : pHalf l r L R M n g h = pHalf_d l r L R M n g h := by
  have H : ∀ k0 k1 k2 k3 k4, pHalf_l l r L R M n g h k0 k1 k2 k3 k4 = pHalf_d l r L R M n g h := by
    intro k0 k1 k2 k3 k4
    --> k0 k1 k2 k3 k4 : ℕ
    unfold pHalf_l
    --> ⊢ (if pHalf_k0 k0 k1 k2 k3 k4 = l ∧ pHalf_k1 k0 k1 k2 k3 k4 = r ∧ pHalf_k2 k0 k1 k2 k3 k4 = L ∧ pHalf_k3 k0 k1 k2 k3 k4 = R ∧ pHalf_k4 k0 k1 k2 k3 k4 = M ∧ pHalf_k5 k0 k1 k2 k3 k4 = n ∧ pHalf_k6 k0 k1 k2 k3 k4 = g ∧ pHalf_k7 k0 k1 k2 k3 k4 = h ∧ pHalf_g l r L R M n g h = 1 then pHalf_t k0 k1 k2 k3 k4 else pHalf_d l r L R M n g h) = pHalf_d l r L R M n g h
    split
    --> h✝ : pHalf_k0 k0 k1 k2 k3 k4 = l ∧ pHalf_k1 k0 k1 k2 k3 k4 = r ∧ pHalf_k2 k0 k1 k2 k3 k4 = L ∧ pHalf_k3 k0 k1 k2 k3 k4 = R ∧ pHalf_k4 k0 k1 k2 k3 k4 = M ∧ pHalf_k5 k0 k1 k2 k3 k4 = n ∧ pHalf_k6 k0 k1 k2 k3 k4 = g ∧ pHalf_k7 k0 k1 k2 k3 k4 = h ∧ pHalf_g l r L R M n g h = 1
    --> ⊢ pHalf_t k0 k1 k2 k3 k4 = pHalf_d l r L R M n g h
    · rename_i hh
      --> hh : pHalf_k0 k0 k1 k2 k3 k4 = l ∧ pHalf_k1 k0 k1 k2 k3 k4 = r ∧ pHalf_k2 k0 k1 k2 k3 k4 = L ∧ pHalf_k3 k0 k1 k2 k3 k4 = R ∧ pHalf_k4 k0 k1 k2 k3 k4 = M ∧ pHalf_k5 k0 k1 k2 k3 k4 = n ∧ pHalf_k6 k0 k1 k2 k3 k4 = g ∧ pHalf_k7 k0 k1 k2 k3 k4 = h ∧ pHalf_g l r L R M n g h = 1
      obtain ⟨hh0, hh1, hh2, hh3, hh4, hh5, hh6, hh7, hh8⟩ := hh
      --> hh0 : pHalf_k0 k0 k1 k2 k3 k4 = l;  hh1 : pHalf_k1 k0 k1 k2 k3 k4 = r
      --> hh2 : pHalf_k2 k0 k1 k2 k3 k4 = L;  hh3 : pHalf_k3 k0 k1 k2 k3 k4 = R
      --> hh4 : pHalf_k4 k0 k1 k2 k3 k4 = M;  hh5 : pHalf_k5 k0 k1 k2 k3 k4 = n
      --> hh6 : pHalf_k6 k0 k1 k2 k3 k4 = g;  hh7 : pHalf_k7 k0 k1 k2 k3 k4 = h
      --> hh8 : pHalf_g l r L R M n g h = 1
      simp only [pHalf_t, hh0, hh1, hh2, hh3, hh4, hh5, hh6, hh7, hh8, if_true]
    --> h✝ : ¬(pHalf_k0 k0 k1 k2 k3 k4 = l ∧ pHalf_k1 k0 k1 k2 k3 k4 = r ∧ pHalf_k2 k0 k1 k2 k3 k4 = L ∧ pHalf_k3 k0 k1 k2 k3 k4 = R ∧ pHalf_k4 k0 k1 k2 k3 k4 = M ∧ pHalf_k5 k0 k1 k2 k3 k4 = n ∧ pHalf_k6 k0 k1 k2 k3 k4 = g ∧ pHalf_k7 k0 k1 k2 k3 k4 = h ∧ pHalf_g l r L R M n g h = 1)
    --> ⊢ pHalf_d l r L R M n g h = pHalf_d l r L R M n g h
    · rfl
  exact H ..
open Numerics in
theorem pRR_eq (l r L R k s K S n : ℕ) : pRR l r L R k s K S n = pRR_d l r L R k s K S n := by
  have H : ∀ k0 k1 k2 k3 k4, pRR_l l r L R k s K S n k0 k1 k2 k3 k4 = pRR_d l r L R k s K S n := by
    intro k0 k1 k2 k3 k4
    --> k0 k1 k2 k3 k4 : ℕ
    unfold pRR_l
    --> ⊢ (if pRR_k0 k0 k1 k2 k3 k4 = l ∧ pRR_k1 k0 k1 k2 k3 k4 = r ∧ pRR_k2 k0 k1 k2 k3 k4 = L ∧ pRR_k3 k0 k1 k2 k3 k4 = R ∧ pRR_k4 k0 k1 k2 k3 k4 = k ∧ pRR_k5 k0 k1 k2 k3 k4 = s ∧ pRR_k6 k0 k1 k2 k3 k4 = K ∧ pRR_k7 k0 k1 k2 k3 k4 = S ∧ pRR_k8 k0 k1 k2 k3 k4 = n ∧ pRR_g l r L R k s K S n = 1 then pRR_t k0 k1 k2 k3 k4 else pRR_d l r L R k s K S n) = pRR_d l r L R k s K S n
    split
    --> h✝ : pRR_k0 k0 k1 k2 k3 k4 = l ∧ pRR_k1 k0 k1 k2 k3 k4 = r ∧ pRR_k2 k0 k1 k2 k3 k4 = L ∧ pRR_k3 k0 k1 k2 k3 k4 = R ∧ pRR_k4 k0 k1 k2 k3 k4 = k ∧ pRR_k5 k0 k1 k2 k3 k4 = s ∧ pRR_k6 k0 k1 k2 k3 k4 = K ∧ pRR_k7 k0 k1 k2 k3 k4 = S ∧ pRR_k8 k0 k1 k2 k3 k4 = n ∧ pRR_g l r L R k s K S n = 1
    --> ⊢ pRR_t k0 k1 k2 k3 k4 = pRR_d l r L R k s K S n
    · rename_i hh
      --> hh : pRR_k0 k0 k1 k2 k3 k4 = l ∧ pRR_k1 k0 k1 k2 k3 k4 = r ∧ pRR_k2 k0 k1 k2 k3 k4 = L ∧ pRR_k3 k0 k1 k2 k3 k4 = R ∧ pRR_k4 k0 k1 k2 k3 k4 = k ∧ pRR_k5 k0 k1 k2 k3 k4 = s ∧ pRR_k6 k0 k1 k2 k3 k4 = K ∧ pRR_k7 k0 k1 k2 k3 k4 = S ∧ pRR_k8 k0 k1 k2 k3 k4 = n ∧ pRR_g l r L R k s K S n = 1
      obtain ⟨hh0, hh1, hh2, hh3, hh4, hh5, hh6, hh7, hh8, hh9⟩ := hh
      --> hh0 : pRR_k0 k0 k1 k2 k3 k4 = l;  hh1 : pRR_k1 k0 k1 k2 k3 k4 = r;  hh2 : pRR_k2 k0 k1 k2 k3 k4 = L
      --> hh3 : pRR_k3 k0 k1 k2 k3 k4 = R;  hh4 : pRR_k4 k0 k1 k2 k3 k4 = k;  hh5 : pRR_k5 k0 k1 k2 k3 k4 = s
      --> hh6 : pRR_k6 k0 k1 k2 k3 k4 = K;  hh7 : pRR_k7 k0 k1 k2 k3 k4 = S;  hh8 : pRR_k8 k0 k1 k2 k3 k4 = n
      --> hh9 : pRR_g l r L R k s K S n = 1
      simp only [pRR_t, hh0, hh1, hh2, hh3, hh4, hh5, hh6, hh7, hh8, hh9, if_true]
    --> h✝ : ¬(pRR_k0 k0 k1 k2 k3 k4 = l ∧ pRR_k1 k0 k1 k2 k3 k4 = r ∧ pRR_k2 k0 k1 k2 k3 k4 = L ∧ pRR_k3 k0 k1 k2 k3 k4 = R ∧ pRR_k4 k0 k1 k2 k3 k4 = k ∧ pRR_k5 k0 k1 k2 k3 k4 = s ∧ pRR_k6 k0 k1 k2 k3 k4 = K ∧ pRR_k7 k0 k1 k2 k3 k4 = S ∧ pRR_k8 k0 k1 k2 k3 k4 = n ∧ pRR_g l r L R k s K S n = 1)
    --> ⊢ pRR_d l r L R k s K S n = pRR_d l r L R k s K S n
    · rfl
  exact H ..
open Numerics in
theorem pR4_eq (p r q s : ℕ) : pR4 p r q s = pR4_d p r q s := by
  have H : ∀ k0 k1 k2 k3, pR4_l p r q s k0 k1 k2 k3 = pR4_d p r q s := by
    intro k0 k1 k2 k3
    --> k0 k1 k2 k3 : ℕ
    unfold pR4_l
    --> ⊢ (if pR4_k0 k0 k1 k2 k3 = p ∧ pR4_k1 k0 k1 k2 k3 = r ∧ pR4_k2 k0 k1 k2 k3 = q ∧ pR4_k3 k0 k1 k2 k3 = s ∧ pR4_g p r q s = 1 then pR4_t k0 k1 k2 k3 else pR4_d p r q s) = pR4_d p r q s
    split
    --> h✝ : pR4_k0 k0 k1 k2 k3 = p ∧ pR4_k1 k0 k1 k2 k3 = r ∧ pR4_k2 k0 k1 k2 k3 = q ∧ pR4_k3 k0 k1 k2 k3 = s ∧ pR4_g p r q s = 1
    --> ⊢ pR4_t k0 k1 k2 k3 = pR4_d p r q s
    · rename_i hh
      --> hh : pR4_k0 k0 k1 k2 k3 = p ∧ pR4_k1 k0 k1 k2 k3 = r ∧ pR4_k2 k0 k1 k2 k3 = q ∧ pR4_k3 k0 k1 k2 k3 = s ∧ pR4_g p r q s = 1
      obtain ⟨hh0, hh1, hh2, hh3, hh4⟩ := hh
      --> hh0 : pR4_k0 k0 k1 k2 k3 = p;  hh1 : pR4_k1 k0 k1 k2 k3 = r;  hh2 : pR4_k2 k0 k1 k2 k3 = q
      --> hh3 : pR4_k3 k0 k1 k2 k3 = s;  hh4 : pR4_g p r q s = 1
      simp only [pR4_t, hh0, hh1, hh2, hh3, hh4, if_true]
    --> h✝ : ¬(pR4_k0 k0 k1 k2 k3 = p ∧ pR4_k1 k0 k1 k2 k3 = r ∧ pR4_k2 k0 k1 k2 k3 = q ∧ pR4_k3 k0 k1 k2 k3 = s ∧ pR4_g p r q s = 1)
    --> ⊢ pR4_d p r q s = pR4_d p r q s
    · rfl
  exact H ..
open Numerics in
theorem pXp_eq (u l k e f : ℕ) : pXp u l k e f = pXp_d u l k e f := by
  have H : ∀ k0 k1 k2, pXp_l u l k e f k0 k1 k2 = pXp_d u l k e f := by
    intro k0 k1 k2
    --> k0 k1 k2 : ℕ
    unfold pXp_l
    --> ⊢ (if pXp_k0 k0 k1 k2 = u ∧ pXp_k1 k0 k1 k2 = l ∧ pXp_k2 k0 k1 k2 = k ∧ pXp_k3 k0 k1 k2 = e ∧ pXp_k4 k0 k1 k2 = f ∧ pXp_g u l k e f = 1 then pXp_t k0 k1 k2 else pXp_d u l k e f) = pXp_d u l k e f
    split
    --> h✝ : pXp_k0 k0 k1 k2 = u ∧ pXp_k1 k0 k1 k2 = l ∧ pXp_k2 k0 k1 k2 = k ∧ pXp_k3 k0 k1 k2 = e ∧ pXp_k4 k0 k1 k2 = f ∧ pXp_g u l k e f = 1
    --> ⊢ pXp_t k0 k1 k2 = pXp_d u l k e f
    · rename_i hh
      --> hh : pXp_k0 k0 k1 k2 = u ∧ pXp_k1 k0 k1 k2 = l ∧ pXp_k2 k0 k1 k2 = k ∧ pXp_k3 k0 k1 k2 = e ∧ pXp_k4 k0 k1 k2 = f ∧ pXp_g u l k e f = 1
      obtain ⟨hh0, hh1, hh2, hh3, hh4, hh5⟩ := hh
      --> hh0 : pXp_k0 k0 k1 k2 = u;  hh1 : pXp_k1 k0 k1 k2 = l;  hh2 : pXp_k2 k0 k1 k2 = k
      --> hh3 : pXp_k3 k0 k1 k2 = e;  hh4 : pXp_k4 k0 k1 k2 = f;  hh5 : pXp_g u l k e f = 1
      simp only [pXp_t, hh0, hh1, hh2, hh3, hh4, hh5, if_true]
    --> h✝ : ¬(pXp_k0 k0 k1 k2 = u ∧ pXp_k1 k0 k1 k2 = l ∧ pXp_k2 k0 k1 k2 = k ∧ pXp_k3 k0 k1 k2 = e ∧ pXp_k4 k0 k1 k2 = f ∧ pXp_g u l k e f = 1)
    --> ⊢ pXp_d u l k e f = pXp_d u l k e f
    · rfl
  exact H ..
open Numerics in
theorem pSig_eq (u L K l k n e g : ℕ) : pSig u L K l k n e g = pSig_d u L K l k n e g := by
  have H : ∀ k0 k1 k2, pSig_l u L K l k n e g k0 k1 k2 = pSig_d u L K l k n e g := by
    intro k0 k1 k2
    --> k0 k1 k2 : ℕ
    unfold pSig_l
    --> ⊢ (if pSig_k0 k0 k1 k2 = u ∧ pSig_k1 k0 k1 k2 = L ∧ pSig_k2 k0 k1 k2 = K ∧ pSig_k3 k0 k1 k2 = l ∧ pSig_k4 k0 k1 k2 = k ∧ pSig_k5 k0 k1 k2 = n ∧ pSig_k6 k0 k1 k2 = e ∧ pSig_k7 k0 k1 k2 = g ∧ pSig_g u L K l k n e g = 1 then pSig_t k0 k1 k2 else pSig_d u L K l k n e g) = pSig_d u L K l k n e g
    split
    --> h✝ : pSig_k0 k0 k1 k2 = u ∧ pSig_k1 k0 k1 k2 = L ∧ pSig_k2 k0 k1 k2 = K ∧ pSig_k3 k0 k1 k2 = l ∧ pSig_k4 k0 k1 k2 = k ∧ pSig_k5 k0 k1 k2 = n ∧ pSig_k6 k0 k1 k2 = e ∧ pSig_k7 k0 k1 k2 = g ∧ pSig_g u L K l k n e g = 1
    --> ⊢ pSig_t k0 k1 k2 = pSig_d u L K l k n e g
    · rename_i hh
      --> hh : pSig_k0 k0 k1 k2 = u ∧ pSig_k1 k0 k1 k2 = L ∧ pSig_k2 k0 k1 k2 = K ∧ pSig_k3 k0 k1 k2 = l ∧ pSig_k4 k0 k1 k2 = k ∧ pSig_k5 k0 k1 k2 = n ∧ pSig_k6 k0 k1 k2 = e ∧ pSig_k7 k0 k1 k2 = g ∧ pSig_g u L K l k n e g = 1
      obtain ⟨hh0, hh1, hh2, hh3, hh4, hh5, hh6, hh7, hh8⟩ := hh
      --> hh0 : pSig_k0 k0 k1 k2 = u;  hh1 : pSig_k1 k0 k1 k2 = L;  hh2 : pSig_k2 k0 k1 k2 = K
      --> hh3 : pSig_k3 k0 k1 k2 = l;  hh4 : pSig_k4 k0 k1 k2 = k;  hh5 : pSig_k5 k0 k1 k2 = n
      --> hh6 : pSig_k6 k0 k1 k2 = e;  hh7 : pSig_k7 k0 k1 k2 = g;  hh8 : pSig_g u L K l k n e g = 1
      simp only [pSig_t, hh0, hh1, hh2, hh3, hh4, hh5, hh6, hh7, hh8, if_true]
    --> h✝ : ¬(pSig_k0 k0 k1 k2 = u ∧ pSig_k1 k0 k1 k2 = L ∧ pSig_k2 k0 k1 k2 = K ∧ pSig_k3 k0 k1 k2 = l ∧ pSig_k4 k0 k1 k2 = k ∧ pSig_k5 k0 k1 k2 = n ∧ pSig_k6 k0 k1 k2 = e ∧ pSig_k7 k0 k1 k2 = g ∧ pSig_g u L K l k n e g = 1)
    --> ⊢ pSig_d u L K l k n e g = pSig_d u L K l k n e g
    · rfl
  exact H ..
open Numerics in
theorem pAgA_eq (g L K l a k b n : ℕ) : pAgA g L K l a k b n = pAgA_d g L K l a k b n := by
  have H : ∀ k0 k1 k2 k3, pAgA_l g L K l a k b n k0 k1 k2 k3 = pAgA_d g L K l a k b n := by
    intro k0 k1 k2 k3
    --> k0 k1 k2 k3 : ℕ
    unfold pAgA_l
    --> ⊢ (if pAgA_k0 k0 k1 k2 k3 = g ∧ pAgA_k1 k0 k1 k2 k3 = L ∧ pAgA_k2 k0 k1 k2 k3 = K ∧ pAgA_k3 k0 k1 k2 k3 = l ∧ pAgA_k4 k0 k1 k2 k3 = a ∧ pAgA_k5 k0 k1 k2 k3 = k ∧ pAgA_k6 k0 k1 k2 k3 = b ∧ pAgA_k7 k0 k1 k2 k3 = n ∧ pAgA_g g L K l a k b n = 1 then pAgA_t k0 k1 k2 k3 else pAgA_d g L K l a k b n) = pAgA_d g L K l a k b n
    split
    --> h✝ : pAgA_k0 k0 k1 k2 k3 = g ∧ pAgA_k1 k0 k1 k2 k3 = L ∧ pAgA_k2 k0 k1 k2 k3 = K ∧ pAgA_k3 k0 k1 k2 k3 = l ∧ pAgA_k4 k0 k1 k2 k3 = a ∧ pAgA_k5 k0 k1 k2 k3 = k ∧ pAgA_k6 k0 k1 k2 k3 = b ∧ pAgA_k7 k0 k1 k2 k3 = n ∧ pAgA_g g L K l a k b n = 1
    --> ⊢ pAgA_t k0 k1 k2 k3 = pAgA_d g L K l a k b n
    · rename_i hh
      --> hh : pAgA_k0 k0 k1 k2 k3 = g ∧ pAgA_k1 k0 k1 k2 k3 = L ∧ pAgA_k2 k0 k1 k2 k3 = K ∧ pAgA_k3 k0 k1 k2 k3 = l ∧ pAgA_k4 k0 k1 k2 k3 = a ∧ pAgA_k5 k0 k1 k2 k3 = k ∧ pAgA_k6 k0 k1 k2 k3 = b ∧ pAgA_k7 k0 k1 k2 k3 = n ∧ pAgA_g g L K l a k b n = 1
      obtain ⟨hh0, hh1, hh2, hh3, hh4, hh5, hh6, hh7, hh8⟩ := hh
      --> hh0 : pAgA_k0 k0 k1 k2 k3 = g;  hh1 : pAgA_k1 k0 k1 k2 k3 = L;  hh2 : pAgA_k2 k0 k1 k2 k3 = K
      --> hh3 : pAgA_k3 k0 k1 k2 k3 = l;  hh4 : pAgA_k4 k0 k1 k2 k3 = a;  hh5 : pAgA_k5 k0 k1 k2 k3 = k
      --> hh6 : pAgA_k6 k0 k1 k2 k3 = b;  hh7 : pAgA_k7 k0 k1 k2 k3 = n;  hh8 : pAgA_g g L K l a k b n = 1
      simp only [pAgA_t, hh0, hh1, hh2, hh3, hh4, hh5, hh6, hh7, hh8, if_true]
    --> h✝ : ¬(pAgA_k0 k0 k1 k2 k3 = g ∧ pAgA_k1 k0 k1 k2 k3 = L ∧ pAgA_k2 k0 k1 k2 k3 = K ∧ pAgA_k3 k0 k1 k2 k3 = l ∧ pAgA_k4 k0 k1 k2 k3 = a ∧ pAgA_k5 k0 k1 k2 k3 = k ∧ pAgA_k6 k0 k1 k2 k3 = b ∧ pAgA_k7 k0 k1 k2 k3 = n ∧ pAgA_g g L K l a k b n = 1)
    --> ⊢ pAgA_d g L K l a k b n = pAgA_d g L K l a k b n
    · rfl
  exact H ..
open Numerics in
theorem pZA_eq (u L K l r k s n : ℕ) : pZA u L K l r k s n = pZA_d u L K l r k s n := by
  have H : ∀ k0 k1 k2 k3, pZA_l u L K l r k s n k0 k1 k2 k3 = pZA_d u L K l r k s n := by
    intro k0 k1 k2 k3
    --> k0 k1 k2 k3 : ℕ
    unfold pZA_l
    --> ⊢ (if pZA_k0 k0 k1 k2 k3 = u ∧ pZA_k1 k0 k1 k2 k3 = L ∧ pZA_k2 k0 k1 k2 k3 = K ∧ pZA_k3 k0 k1 k2 k3 = l ∧ pZA_k4 k0 k1 k2 k3 = r ∧ pZA_k5 k0 k1 k2 k3 = k ∧ pZA_k6 k0 k1 k2 k3 = s ∧ pZA_k7 k0 k1 k2 k3 = n ∧ pZA_g u L K l r k s n = 1 then pZA_t k0 k1 k2 k3 else pZA_d u L K l r k s n) = pZA_d u L K l r k s n
    split
    --> h✝ : pZA_k0 k0 k1 k2 k3 = u ∧ pZA_k1 k0 k1 k2 k3 = L ∧ pZA_k2 k0 k1 k2 k3 = K ∧ pZA_k3 k0 k1 k2 k3 = l ∧ pZA_k4 k0 k1 k2 k3 = r ∧ pZA_k5 k0 k1 k2 k3 = k ∧ pZA_k6 k0 k1 k2 k3 = s ∧ pZA_k7 k0 k1 k2 k3 = n ∧ pZA_g u L K l r k s n = 1
    --> ⊢ pZA_t k0 k1 k2 k3 = pZA_d u L K l r k s n
    · rename_i hh
      --> hh : pZA_k0 k0 k1 k2 k3 = u ∧ pZA_k1 k0 k1 k2 k3 = L ∧ pZA_k2 k0 k1 k2 k3 = K ∧ pZA_k3 k0 k1 k2 k3 = l ∧ pZA_k4 k0 k1 k2 k3 = r ∧ pZA_k5 k0 k1 k2 k3 = k ∧ pZA_k6 k0 k1 k2 k3 = s ∧ pZA_k7 k0 k1 k2 k3 = n ∧ pZA_g u L K l r k s n = 1
      obtain ⟨hh0, hh1, hh2, hh3, hh4, hh5, hh6, hh7, hh8⟩ := hh
      --> hh0 : pZA_k0 k0 k1 k2 k3 = u;  hh1 : pZA_k1 k0 k1 k2 k3 = L;  hh2 : pZA_k2 k0 k1 k2 k3 = K
      --> hh3 : pZA_k3 k0 k1 k2 k3 = l;  hh4 : pZA_k4 k0 k1 k2 k3 = r;  hh5 : pZA_k5 k0 k1 k2 k3 = k
      --> hh6 : pZA_k6 k0 k1 k2 k3 = s;  hh7 : pZA_k7 k0 k1 k2 k3 = n;  hh8 : pZA_g u L K l r k s n = 1
      simp only [pZA_t, hh0, hh1, hh2, hh3, hh4, hh5, hh6, hh7, hh8, if_true]
    --> h✝ : ¬(pZA_k0 k0 k1 k2 k3 = u ∧ pZA_k1 k0 k1 k2 k3 = L ∧ pZA_k2 k0 k1 k2 k3 = K ∧ pZA_k3 k0 k1 k2 k3 = l ∧ pZA_k4 k0 k1 k2 k3 = r ∧ pZA_k5 k0 k1 k2 k3 = k ∧ pZA_k6 k0 k1 k2 k3 = s ∧ pZA_k7 k0 k1 k2 k3 = n ∧ pZA_g u L K l r k s n = 1)
    --> ⊢ pZA_d u L K l r k s n = pZA_d u L K l r k s n
    · rfl
  exact H ..
open Numerics in
theorem pAgG_eq (g L K h l k n : ℕ) : pAgG g L K h l k n = pAgG_d g L K h l k n := by
  have H : ∀ k0 k1 k2, pAgG_l g L K h l k n k0 k1 k2 = pAgG_d g L K h l k n := by
    intro k0 k1 k2
    --> k0 k1 k2 : ℕ
    unfold pAgG_l
    --> ⊢ (if pAgG_k0 k0 k1 k2 = g ∧ pAgG_k1 k0 k1 k2 = L ∧ pAgG_k2 k0 k1 k2 = K ∧ pAgG_k3 k0 k1 k2 = h ∧ pAgG_k4 k0 k1 k2 = l ∧ pAgG_k5 k0 k1 k2 = k ∧ pAgG_k6 k0 k1 k2 = n ∧ pAgG_g g L K h l k n = 1 then pAgG_t k0 k1 k2 else pAgG_d g L K h l k n) = pAgG_d g L K h l k n
    split
    --> h✝ : pAgG_k0 k0 k1 k2 = g ∧ pAgG_k1 k0 k1 k2 = L ∧ pAgG_k2 k0 k1 k2 = K ∧ pAgG_k3 k0 k1 k2 = h ∧ pAgG_k4 k0 k1 k2 = l ∧ pAgG_k5 k0 k1 k2 = k ∧ pAgG_k6 k0 k1 k2 = n ∧ pAgG_g g L K h l k n = 1
    --> ⊢ pAgG_t k0 k1 k2 = pAgG_d g L K h l k n
    · rename_i hh
      --> hh : pAgG_k0 k0 k1 k2 = g ∧ pAgG_k1 k0 k1 k2 = L ∧ pAgG_k2 k0 k1 k2 = K ∧ pAgG_k3 k0 k1 k2 = h ∧ pAgG_k4 k0 k1 k2 = l ∧ pAgG_k5 k0 k1 k2 = k ∧ pAgG_k6 k0 k1 k2 = n ∧ pAgG_g g L K h l k n = 1
      obtain ⟨hh0, hh1, hh2, hh3, hh4, hh5, hh6, hh7⟩ := hh
      --> hh0 : pAgG_k0 k0 k1 k2 = g;  hh1 : pAgG_k1 k0 k1 k2 = L;  hh2 : pAgG_k2 k0 k1 k2 = K
      --> hh3 : pAgG_k3 k0 k1 k2 = h;  hh4 : pAgG_k4 k0 k1 k2 = l;  hh5 : pAgG_k5 k0 k1 k2 = k
      --> hh6 : pAgG_k6 k0 k1 k2 = n;  hh7 : pAgG_g g L K h l k n = 1
      simp only [pAgG_t, hh0, hh1, hh2, hh3, hh4, hh5, hh6, hh7, if_true]
    --> h✝ : ¬(pAgG_k0 k0 k1 k2 = g ∧ pAgG_k1 k0 k1 k2 = L ∧ pAgG_k2 k0 k1 k2 = K ∧ pAgG_k3 k0 k1 k2 = h ∧ pAgG_k4 k0 k1 k2 = l ∧ pAgG_k5 k0 k1 k2 = k ∧ pAgG_k6 k0 k1 k2 = n ∧ pAgG_g g L K h l k n = 1)
    --> ⊢ pAgG_d g L K h l k n = pAgG_d g L K h l k n
    · rfl
  exact H ..
open Numerics in
theorem pZG_eq (u L K v l k n : ℕ) : pZG u L K v l k n = pZG_d u L K v l k n := by
  have H : ∀ k0 k1 k2, pZG_l u L K v l k n k0 k1 k2 = pZG_d u L K v l k n := by
    intro k0 k1 k2
    --> k0 k1 k2 : ℕ
    unfold pZG_l
    --> ⊢ (if pZG_k0 k0 k1 k2 = u ∧ pZG_k1 k0 k1 k2 = L ∧ pZG_k2 k0 k1 k2 = K ∧ pZG_k3 k0 k1 k2 = v ∧ pZG_k4 k0 k1 k2 = l ∧ pZG_k5 k0 k1 k2 = k ∧ pZG_k6 k0 k1 k2 = n ∧ pZG_g u L K v l k n = 1 then pZG_t k0 k1 k2 else pZG_d u L K v l k n) = pZG_d u L K v l k n
    split
    --> h✝ : pZG_k0 k0 k1 k2 = u ∧ pZG_k1 k0 k1 k2 = L ∧ pZG_k2 k0 k1 k2 = K ∧ pZG_k3 k0 k1 k2 = v ∧ pZG_k4 k0 k1 k2 = l ∧ pZG_k5 k0 k1 k2 = k ∧ pZG_k6 k0 k1 k2 = n ∧ pZG_g u L K v l k n = 1
    --> ⊢ pZG_t k0 k1 k2 = pZG_d u L K v l k n
    · rename_i hh
      --> hh : pZG_k0 k0 k1 k2 = u ∧ pZG_k1 k0 k1 k2 = L ∧ pZG_k2 k0 k1 k2 = K ∧ pZG_k3 k0 k1 k2 = v ∧ pZG_k4 k0 k1 k2 = l ∧ pZG_k5 k0 k1 k2 = k ∧ pZG_k6 k0 k1 k2 = n ∧ pZG_g u L K v l k n = 1
      obtain ⟨hh0, hh1, hh2, hh3, hh4, hh5, hh6, hh7⟩ := hh
      --> hh0 : pZG_k0 k0 k1 k2 = u;  hh1 : pZG_k1 k0 k1 k2 = L;  hh2 : pZG_k2 k0 k1 k2 = K
      --> hh3 : pZG_k3 k0 k1 k2 = v;  hh4 : pZG_k4 k0 k1 k2 = l;  hh5 : pZG_k5 k0 k1 k2 = k
      --> hh6 : pZG_k6 k0 k1 k2 = n;  hh7 : pZG_g u L K v l k n = 1
      simp only [pZG_t, hh0, hh1, hh2, hh3, hh4, hh5, hh6, hh7, if_true]
    --> h✝ : ¬(pZG_k0 k0 k1 k2 = u ∧ pZG_k1 k0 k1 k2 = L ∧ pZG_k2 k0 k1 k2 = K ∧ pZG_k3 k0 k1 k2 = v ∧ pZG_k4 k0 k1 k2 = l ∧ pZG_k5 k0 k1 k2 = k ∧ pZG_k6 k0 k1 k2 = n ∧ pZG_g u L K v l k n = 1)
    --> ⊢ pZG_d u L K v l k n = pZG_d u L K v l k n
    · rfl
  exact H ..
end

-- Module NTwo
def NTwo.Facts : Prop :=
  (∀ «b» : ℕ, «b» < (4 : ℕ) → (∀ «i» : ℕ, «i» < (Numerics.«bN» «b») → (((Numerics.«bP» «b» «i») < Numerics.«aM») ∧ (((Numerics.«bQ» «b» «i») < Numerics.«aM») ∧ (((Numerics.«bB» (Numerics.«bP» «b» «i») (Numerics.«bQ» «b» «i»)) = «b») ∧ ((Numerics.«bI» (Numerics.«bP» «b» «i») … (the rest restates the numerics in Lean)
section
open Numerics in
theorem lXi_eq (b i m : ℕ) : lXi b i m = lXi_d b i m := by
  have H : ∀ k0 k1 k2, lXi_l b i m k0 k1 k2 = lXi_d b i m := by
    intro k0 k1 k2
    --> k0 k1 k2 : ℕ
    unfold lXi_l
    --> ⊢ (if lXi_k0 k0 k1 k2 = b ∧ lXi_k1 k0 k1 k2 = i ∧ lXi_k2 k0 k1 k2 = m ∧ lXi_g b i m = 1 then lXi_t k0 k1 k2 else lXi_d b i m) = lXi_d b i m
    split
    --> h✝ : lXi_k0 k0 k1 k2 = b ∧ lXi_k1 k0 k1 k2 = i ∧ lXi_k2 k0 k1 k2 = m ∧ lXi_g b i m = 1
    --> ⊢ lXi_t k0 k1 k2 = lXi_d b i m
    · rename_i hh
      --> hh : lXi_k0 k0 k1 k2 = b ∧ lXi_k1 k0 k1 k2 = i ∧ lXi_k2 k0 k1 k2 = m ∧ lXi_g b i m = 1
      obtain ⟨hh0, hh1, hh2, hh3⟩ := hh
      --> hh0 : lXi_k0 k0 k1 k2 = b;  hh1 : lXi_k1 k0 k1 k2 = i;  hh2 : lXi_k2 k0 k1 k2 = m
      --> hh3 : lXi_g b i m = 1
      simp only [lXi_t, hh0, hh1, hh2, hh3, if_true]
    --> h✝ : ¬(lXi_k0 k0 k1 k2 = b ∧ lXi_k1 k0 k1 k2 = i ∧ lXi_k2 k0 k1 k2 = m ∧ lXi_g b i m = 1)
    --> ⊢ lXi_d b i m = lXi_d b i m
    · rfl
  exact H ..
open Numerics in
theorem bYYt_eq (b i j : ℕ) : bYYt b i j = bYYt_d b i j := by
  have H : ∀ k0 k1 k2, bYYt_l b i j k0 k1 k2 = bYYt_d b i j := by
    intro k0 k1 k2
    --> k0 k1 k2 : ℕ
    unfold bYYt_l
    --> ⊢ (if bYYt_k0 k0 k1 k2 = b ∧ bYYt_k1 k0 k1 k2 = i ∧ bYYt_k2 k0 k1 k2 = j ∧ bYYt_g b i j = 1 then bYYt_t k0 k1 k2 else bYYt_d b i j) = bYYt_d b i j
    split
    --> h✝ : bYYt_k0 k0 k1 k2 = b ∧ bYYt_k1 k0 k1 k2 = i ∧ bYYt_k2 k0 k1 k2 = j ∧ bYYt_g b i j = 1
    --> ⊢ bYYt_t k0 k1 k2 = bYYt_d b i j
    · rename_i hh
      --> hh : bYYt_k0 k0 k1 k2 = b ∧ bYYt_k1 k0 k1 k2 = i ∧ bYYt_k2 k0 k1 k2 = j ∧ bYYt_g b i j = 1
      obtain ⟨hh0, hh1, hh2, hh3⟩ := hh
      --> hh0 : bYYt_k0 k0 k1 k2 = b;  hh1 : bYYt_k1 k0 k1 k2 = i;  hh2 : bYYt_k2 k0 k1 k2 = j
      --> hh3 : bYYt_g b i j = 1
      simp only [bYYt_t, hh0, hh1, hh2, hh3, if_true]
    --> h✝ : ¬(bYYt_k0 k0 k1 k2 = b ∧ bYYt_k1 k0 k1 k2 = i ∧ bYYt_k2 k0 k1 k2 = j ∧ bYYt_g b i j = 1)
    --> ⊢ bYYt_d b i j = bYYt_d b i j
    · rfl
  exact H ..
open Numerics in
theorem bW_eq (b i c j : ℕ) : bW b i c j = bW_d b i c j := by
  have H : ∀ k0 k1 k2, bW_l b i c j k0 k1 k2 = bW_d b i c j := by
    intro k0 k1 k2
    --> k0 k1 k2 : ℕ
    unfold bW_l
    --> ⊢ (if bW_k0 k0 k1 k2 = b ∧ bW_k1 k0 k1 k2 = i ∧ bW_k2 k0 k1 k2 = c ∧ bW_k3 k0 k1 k2 = j ∧ bW_g b i c j = 1 then bW_t k0 k1 k2 else bW_d b i c j) = bW_d b i c j
    split
    --> h✝ : bW_k0 k0 k1 k2 = b ∧ bW_k1 k0 k1 k2 = i ∧ bW_k2 k0 k1 k2 = c ∧ bW_k3 k0 k1 k2 = j ∧ bW_g b i c j = 1
    --> ⊢ bW_t k0 k1 k2 = bW_d b i c j
    · rename_i hh
      --> hh : bW_k0 k0 k1 k2 = b ∧ bW_k1 k0 k1 k2 = i ∧ bW_k2 k0 k1 k2 = c ∧ bW_k3 k0 k1 k2 = j ∧ bW_g b i c j = 1
      obtain ⟨hh0, hh1, hh2, hh3, hh4⟩ := hh
      --> hh0 : bW_k0 k0 k1 k2 = b;  hh1 : bW_k1 k0 k1 k2 = i;  hh2 : bW_k2 k0 k1 k2 = c
      --> hh3 : bW_k3 k0 k1 k2 = j;  hh4 : bW_g b i c j = 1
      simp only [bW_t, hh0, hh1, hh2, hh3, hh4, if_true]
    --> h✝ : ¬(bW_k0 k0 k1 k2 = b ∧ bW_k1 k0 k1 k2 = i ∧ bW_k2 k0 k1 k2 = c ∧ bW_k3 k0 k1 k2 = j ∧ bW_g b i c j = 1)
    --> ⊢ bW_d b i c j = bW_d b i c j
    · rfl
  exact H ..
end

-- Module NSos
def NSos.Facts : Prop :=
  (∀ «x» : ℕ, «x» < (2 : ℕ) → (∀ «t» : ℕ, «t» < (3 : ℕ) → (Numerics.psd Numerics.«aM» fun «p» «q» : ℕ => (Numerics.«sLr» «x» «t» «p» «q»)))) ∧
  (∀ «x» : ℕ, «x» < (2 : ℕ) → ((Numerics.psd Numerics.«aM» fun «p» «q» : ℕ => (Numerics.«sRm» «x» «p» «q»)) ∧ (Numerics.psd … (the rest restates the numerics in Lean)
section
open Numerics in
theorem sDot_eq (x t c i j : ℕ) : sDot x t c i j = sDot_d x t c i j := by
  have H : ∀ k0 k1 k2 k3 k4, sDot_l x t c i j k0 k1 k2 k3 k4 = sDot_d x t c i j := by
    intro k0 k1 k2 k3 k4
    --> k0 k1 k2 k3 k4 : ℕ
    unfold sDot_l
    --> ⊢ (if sDot_k0 k0 k1 k2 k3 k4 = x ∧ sDot_k1 k0 k1 k2 k3 k4 = t ∧ sDot_k2 k0 k1 k2 k3 k4 = c ∧ sDot_k3 k0 k1 k2 k3 k4 = i ∧ sDot_k4 k0 k1 k2 k3 k4 = j ∧ sDot_g x t c i j = 1 then sDot_t k0 k1 k2 k3 k4 else sDot_d x t c i j) = sDot_d x t c i j
    split
    --> h✝ : sDot_k0 k0 k1 k2 k3 k4 = x ∧ sDot_k1 k0 k1 k2 k3 k4 = t ∧ sDot_k2 k0 k1 k2 k3 k4 = c ∧ sDot_k3 k0 k1 k2 k3 k4 = i ∧ sDot_k4 k0 k1 k2 k3 k4 = j ∧ sDot_g x t c i j = 1
    --> ⊢ sDot_t k0 k1 k2 k3 k4 = sDot_d x t c i j
    · rename_i hh
      --> hh : sDot_k0 k0 k1 k2 k3 k4 = x ∧ sDot_k1 k0 k1 k2 k3 k4 = t ∧ sDot_k2 k0 k1 k2 k3 k4 = c ∧ sDot_k3 k0 k1 k2 k3 k4 = i ∧ sDot_k4 k0 k1 k2 k3 k4 = j ∧ sDot_g x t c i j = 1
      obtain ⟨hh0, hh1, hh2, hh3, hh4, hh5⟩ := hh
      --> hh0 : sDot_k0 k0 k1 k2 k3 k4 = x;  hh1 : sDot_k1 k0 k1 k2 k3 k4 = t;  hh2 : sDot_k2 k0 k1 k2 k3 k4 = c
      --> hh3 : sDot_k3 k0 k1 k2 k3 k4 = i;  hh4 : sDot_k4 k0 k1 k2 k3 k4 = j;  hh5 : sDot_g x t c i j = 1
      simp only [sDot_t, hh0, hh1, hh2, hh3, hh4, hh5, if_true]
    --> h✝ : ¬(sDot_k0 k0 k1 k2 k3 k4 = x ∧ sDot_k1 k0 k1 k2 k3 k4 = t ∧ sDot_k2 k0 k1 k2 k3 k4 = c ∧ sDot_k3 k0 k1 k2 k3 k4 = i ∧ sDot_k4 k0 k1 k2 k3 k4 = j ∧ sDot_g x t c i j = 1)
    --> ⊢ sDot_d x t c i j = sDot_d x t c i j
    · rfl
  exact H ..
end

-- Module Alg
section
noncomputable section
open QM Finset
namespace Lo
section
variable (E : Type) [NormedAddCommGroup E] [NormedSpace ℝ E] [MeasureSpace E] [BorelSpace E] [FiniteDimensional ℝ E] [(volume : Measure E).IsAddHaarMeasure]
def rapidSub : Submodule ℝ (E → ℝ) where
  carrier := {f | Rapid f}
  zero_mem' := ⟨measurable_const, fun _ => ⟨0, by simp⟩⟩
  add_mem' := fun {f g} (h : Rapid f) (k : Rapid g) => (by fun_prop : Rapid fun x => f x + g x)
  smul_mem' := fun c f (h : Rapid f) => (by fun_prop : Rapid fun x => c * f x)
def RF : Type := rapidSub E
instance : AddCommGroup (RF E) := (rapidSub E).addCommGroup
instance : Module ℝ (RF E) := (rapidSub E).module
variable {E}
def RF.fn (f : RF E) : E → ℝ := f.1
def RF.mk (f : E → ℝ) (h : Rapid f) : RF E := ⟨f, h⟩
@[fun_prop] theorem RF.rapid (f : RF E) : Rapid f.fn := f.2
@[ext] theorem RF.ext {f g : RF E} (h : ∀ x, f.fn x = g.fn x) : f = g := Subtype.ext (funext h)
@[simp] theorem fn_mk (f : E → ℝ) (h) : (RF.mk f h).fn = f := rfl
@[simp] theorem fn_add (f g : RF E) (x) : (f + g).fn x = f.fn x + g.fn x := rfl
@[simp] theorem fn_sub (f g : RF E) (x) : (f - g).fn x = f.fn x - g.fn x := rfl
@[simp] theorem fn_zero (x) : (0 : RF E).fn x = 0 := rfl
@[simp] theorem fn_smul (c : ℝ) (f : RF E) (x) : (c • f).fn x = c * f.fn x := rfl
@[simp] theorem fn_sum {ι} (s : Finset ι) (f : ι → RF E) (x) : (∑ i ∈ s, f i).fn x = ∑ i ∈ s, (f i).fn x := by
  classical
  induction s using Finset.induction <;> simp [*]
def symB {V} [AddCommGroup V] [Module ℝ V] (B : V → V → ℝ) (c : ∀ f g, B f g = B g f)
    (l : ∀ (a b : ℝ) f g h, B (a • f + b • g) h = a * B f h + b * B g h) : V →ₗ[ℝ] V →ₗ[ℝ] ℝ :=
  LinearMap.mk₂ ℝ B (fun f g h => by simpa using l 1 1 f g h) (fun a f h => by simpa using l a 0 f f h)
    (fun h f g => by simpa [c h] using l 1 1 f g h) (fun a h f => by simpa [c h] using l a 0 f f h)
def wip (w : E → ℝ) (hw : Weight w) : RF E →ₗ[ℝ] RF E →ₗ[ℝ] ℝ :=
  symB (fun f g => ∫ x, w x * (f.fn x * g.fn x)) (fun f g => by simp only [mul_comm]) fun a b f g h => by
    --> ⊢ ∫ (x : E), w x * ((a • f + b • g).fn x * h.fn x) = (a * ∫ (x : E), w x * (f.fn x * h.fn x)) + b * ∫ (x : E), w x * (g.fn x * h.fn x)
    rw [← integral_const_mul, ← integral_const_mul, ← integral_add (by fun_prop) (by fun_prop)]
    --> ⊢ … = ∫ (a_1 : E), a * (w a_1 * (f.fn a_1 * h.fn a_1)) + b * (w a_1 * (g.fn a_1 * h.fn a_1))
    congr 1; ext x; simp; /-> x : E  ⊢ w x * ((a * f.fn x + b * g.fn x) * h.fn x) = a * (w x * (f.fn x * h.fn x)) + b * (w x * (g.fn x * h.fn x)) -/ ring
def ip : RF E →ₗ[ℝ] RF E →ₗ[ℝ] ℝ := wip (fun _ => 1) (by fun_prop)
theorem wip_eq (w : E → ℝ) (hw f g) : wip w hw f g = ∫ x, w x * (f.fn x * g.fn x) := rfl
theorem ip_eq (f g : RF E) : ip f g = ∫ x, f.fn x * g.fn x := by simp [ip, wip_eq]
theorem ip_comm (f g : RF E) : ip f g = ip g f := by simp only [ip_eq, mul_comm]
theorem ip_nonneg (f : RF E) : 0 ≤ ip f f := ip_eq f f ▸ integral_nonneg fun _ => mul_self_nonneg _
def rdmB (s : Slice E (Config 10)) (ψ : RF (Config 10)) : RF E →ₗ[ℝ] RF E →ₗ[ℝ] ℝ :=
  symB (fun f g => s.rdm ψ.fn f.fn g.fn) (fun f g => Slice.rdm_comm ψ.rapid f.rapid.weight g.rapid.weight) fun a b f g h => by
    --> ⊢ s.rdm ψ.fn (a • f + b • g).fn h.fn = a * s.rdm ψ.fn f.fn h.fn + b * s.rdm ψ.fn g.fn h.fn
    have := Slice.rdm_sum (s := s) (t := univ) (f := fun i => (![f, g] i).fn) ψ.rapid (fun _ _ => (RF.rapid _).weight) h.rapid.weight ![a, b]
    --> this : s.rdm ψ.fn (fun y => ∑ a_1, ![a, b] a_1 * (![f, g] a_1).fn y) h.fn = ∑ a_1, ![a, b] a_1 * s.rdm ψ.fn (![f, g] a_1).fn h.fn
    simp only [Fin.sum_univ_two] at this; /-> this : s.rdm ψ.fn (fun y => ![a, b] 0 * (![f, g] 0).fn y + ![a, b] 1 * (![f, g] 1).fn y) h.fn = ![a, b] 0 * s.rdm ψ.fn (![f, g] 0).fn h.fn + ![a, b] 1 * s.rdm ψ.fn (![f, g] 1).fn h.fn -/ exact this
end
abbrev R1 := RF Space
abbrev R2 := RF (Config 2)
abbrev RN := RF (Config 10)
macro "bil" loc:(Lean.Parser.Tactic.location)? : tactic => `(tactic| simp only [map_sum, map_smul, map_add, map_sub, map_neg, map_zero, LinearMap.sum_apply, LinearMap.smul_apply,
  LinearMap.add_apply, LinearMap.sub_apply, LinearMap.zero_apply, smul_eq_mul] $[$loc]?)
macro "sc" i:ident h:ident : tactic => `(tactic| (refine Finset.sum_congr rfl fun $i $h => ?_; try rw [Finset.mem_range] at $h:ident))
def tens : R1 →ₗ[ℝ] R1 →ₗ[ℝ] R2 := LinearMap.mk₂ ℝ (fun f g => RF.mk _ (f.rapid.pair g.rapid))
  (by intros; ext; simp; ring) (by intros; ext; simp; ring) (by intros; ext; simp; ring) (by intros; ext; simp; /-> c✝ : ℝ;  m✝ n✝ : R1;  x✝ : Config 2  ⊢ RF.fn m✝ (x✝ 0) * (c✝ * RF.fn n✝ (x✝ 1)) = c✝ * (RF.fn m✝ (x✝ 0) * RF.fn n✝ (x✝ 1)) -/ ring)
theorem fn_tens (f g) : (tens f g).fn = fun y => f.fn (y 0) * g.fn (y 1) := rfl
def sw {n} (i j : Fin n) : RF (Config n) →ₗ[ℝ] RF (Config n) where
  toFun f := RF.mk _ (f.rapid.comp (Proper.perm (Equiv.swap i j)))
  map_add' _ _ := rfl
  map_smul' _ _ := rfl
@[simp] theorem fn_sw {n} (i j : Fin n) (f x) : (sw i j f).fn x = f.fn (x ∘ Equiv.swap i j) := rfl
theorem sw_sw {n} (i j : Fin n) (f) : sw i j (sw i j f) = f := by ext; /-> x✝ : Config n  ⊢ ((sw i j) ((sw i j) f)).fn x✝ = f.fn x✝ -/ simp [Function.comp_def]
theorem sw_comm {n} (i j : Fin n) : sw i j = sw j i := by ext; /-> x✝¹ : RF (Config n);  x✝ : Config n  ⊢ ((sw i j) x✝¹).fn x✝ = ((sw j i) x✝¹).fn x✝ -/ simp [Equiv.swap_comm]
theorem ip_sw {n} (i j : Fin n) (f g) : ip (sw i j f) g = ip f (sw i j g) := by
  rw [ip_eq, ip_eq, ← Antisymmetry.integral_permute (Equiv.swap i j)]; /-> ⊢ ∫ (x : Config n), ((sw i j) f).fn (x ∘ ⇑(Equiv.swap i j)) * g.fn (x ∘ ⇑(Equiv.swap i j)) = ∫ (x : Config n), f.fn x * ((sw i j) g).fn x -/ simp [Function.comp_def]
theorem sw_tens (f g) : sw 0 1 (tens f g) = tens g f := by ext; /-> x✝ : Config 2  ⊢ ((sw 0 1) ((tens f) g)).fn x✝ = RF.fn ((tens g) f) x✝ -/ simp [fn_tens, mul_comm]
theorem int_pair {F : Space → Space → ℝ} (h : Integrable fun y : Config 2 => F (y 0) (y 1)) :
    ∫ y : Config 2, F (y 0) (y 1) = ∫ x, ∫ y, F x y := …  -- left out, as it's much like another proof
def r2 (ψ : RN) (i j : Fin 10) : R2 →ₗ[ℝ] R2 →ₗ[ℝ] ℝ := if h : i = j then 0 else rdmB (Slice.several _ (Slice.injective_pair h)) ψ
def gam (ψ : RN) : R1 →ₗ[ℝ] R1 →ₗ[ℝ] ℝ := ∑ i, rdmB (Slice.one i) ψ
def Gam (ψ : RN) : R2 →ₗ[ℝ] R2 →ₗ[ℝ] ℝ := ∑ i, ∑ j, r2 ψ i j
theorem r1_eq (ψ i f g) : rdmB (Slice.one i) ψ f g = rdm₁ ψ.fn i f.fn g.fn := Slice.one_rdm
theorem lifts_r2 (ψ : RN) {i j} (h : i ≠ j) (f g : R2) : (Slice.several _ (Slice.injective_pair h)).Lifts ψ.fn
    (fun u => (∫ y, f.fn y * u y) * ∫ y, g.fn y * u y) (r2 ψ i j f g) := by
  rw [r2, dif_neg h]; /-> ⊢ (Slice.several ![i, j] ⋯).Lifts (RF.fn ψ) … (((rdmB (Slice.several ![i, j] ⋯) ψ) f) g) -/ exact Slice.lifts_overlaps _ ψ.rapid f.rapid.weight g.rapid.weight
theorem gam_comm (ψ f g) : gam ψ f g = gam ψ g f := by
  unfold gam; bil; sc i hi; /-> i : Fin 10;  hi : i ∈ univ  ⊢ ((rdmB (Slice.one i) ψ) f) g = ((rdmB (Slice.one i) ψ) g) f -/ exact Slice.rdm_comm ψ.rapid f.rapid.weight g.rapid.weight
structure St (ψ : RN) : Prop where
  test : Test ψ.fn
  pauli : Pauli 5 ψ.fn
  pure : PureSpin 5 ψ.fn
  one : ∫ x, ψ.fn x ^ 2 = 1
def des (s : ℕ) : R1 →ₗ[ℝ] Fock →ₗ[ℝ] Fock :=
  have H (a b : ℝ) (f g : R1) (Φ : Fock) : Fock.destroy s (a • f + b • g).fn Φ = a • Fock.destroy s f.fn Φ + b • Fock.destroy s g.fn Φ := by
    have := Fock.destroy_sum s Φ (I := univ) (F := fun i => (![f, g] i).fn) (fun _ _ => RF.rapid _) ![a, b]
    --> this : (Fock.destroy s fun y => ∑ a_1, ![a, b] a_1 * RF.fn (![f, g] a_1) y) Φ = ∑ a_1, ![a, b] a_1 • (Fock.destroy s (RF.fn (![f, g] a_1))) Φ
    simp only [Fin.sum_univ_two] at this; /-> this : (Fock.destroy s fun y => ![a, b] 0 * RF.fn (![f, g] 0) y + ![a, b] 1 * RF.fn (![f, g] 1) y) Φ = ![a, b] 0 • (Fock.destroy s (RF.fn (![f, g] 0))) Φ + ![a, b] 1 • (Fock.destroy s (RF.fn (![f, g] 1))) Φ -/ exact this
  { toFun f := Fock.destroy s f.fn
    map_add' f g := LinearMap.ext fun Φ => by simpa using H 1 1 f g Φ
    map_smul' a f := LinearMap.ext fun Φ => by simpa using H a 0 f f Φ }
def crt (s : ℕ) (f : R1) : Fock →ₗ[ℝ] Fock := Fock.create s f.fn
def fp : Fock →ₗ[ℝ] Fock →ₗ[ℝ] ℝ := innerₗ Fock
theorem fp_eq (u v) : fp u v = inner ℝ u v := rfl
theorem fp_comm (u v) : fp u v = fp v u := by rw [fp_eq, fp_eq, real_inner_comm]
theorem fp_nonneg (u) : 0 ≤ fp u u := by rw [fp_eq]; exact real_inner_self_nonneg
theorem fp_crt (s f u v) : fp (crt s f u) v = fp u (des s f v) := Fock.inner_create ..
theorem des_des (s t f g u) : des s f (des t g u) = -des t g (des s f u) := Fock.destroy_destroy ..
theorem des_crt (s t f g u) : des s f (crt t g u) = (if s = t then ip f g else 0) • u - crt t g (des s f u) := by
  rw [ip_eq]; /-> ⊢ ((des s) f) ((crt t g) u) = (if s = t then ∫ (x : Space), RF.fn f x * RF.fn g x else 0) • u - (crt t g) (((des s) f) u) -/ exact Fock.destroy_create _ _ _ f.rapid g.rapid
def em (ψ : RN) : Fock := Fock.embed 5 ψ.fn
variable {ψ : RN}
theorem gam_fock (h : St ψ) (f g) : gam ψ f g = ∑ s ∈ range 2, fp (des s f (em ψ)) (des s g (em ψ)) := by
  unfold gam; bil; simp only [r1_eq]; rw [sum_by_spin 5]
  --> ⊢ ∑ s ∈ range 2, ∑ i with spin 5 i = s, rdm₁ (RF.fn ψ) i (RF.fn f) (RF.fn g) = …
  sc s hs; /-> s : ℕ;  hs : s < 2  ⊢ ∑ i with spin 5 i = s, rdm₁ (RF.fn ψ) i (RF.fn f) (RF.fn g) = (fp (((des s) f) (em ψ))) (((des s) g) (em ψ)) -/ exact (Fock.inner_destroy₁ s h.pauli ψ.rapid f.rapid g.rapid).symm
theorem Gam_fock (h : St ψ) (f f' g g') : Gam ψ (tens f f') (tens g g') =
    ∑ s ∈ range 2, ∑ t ∈ range 2, fp (des t f' (des s f (em ψ))) (des t g' (des s g (em ψ))) := by
  unfold Gam; bil; rw [sum_by_spin 5]; sc s hs
  --> s : ℕ;  hs : s < 2  ⊢ ∑ i with spin 5 i = s, ∑ d, ((r2 ψ i d) ((tens f) f')) ((tens g) g') = …
  rw [sum_congr rfl fun i _ => sum_by_spin 5 _, sum_comm]; sc t ht
  --> t : ℕ;  ht : t < 2
  --> ⊢ ∑ x with spin 5 x = s, ∑ i with spin 5 i = t, ((r2 ψ x i) ((tens f) f')) ((tens g) g') = …
  refine Eq.trans ?_ (Fock.inner_destroy₂ s t h.pauli ψ.rapid f.rapid f'.rapid g.rapid g'.rapid).symm
  --> ⊢ … = spinRdm₂ 5 (RF.fn ψ) s t (RF.fn f) (RF.fn f') (RF.fn g) (RF.fn g')
  unfold spinRdm₂; sc i hi
  --> i : Fin 10;  hi : i ∈ {i | spin 5 i = s}
  --> ⊢ ∑ i_1 with spin 5 i_1 = t, ((r2 ψ i i_1) ((tens f) f')) ((tens g) g') = ∑ j with spin 5 j = t ∧ j ≠ i, rdm₂ (RF.fn ψ) i j (fun y => RF.fn f (y 0) * RF.fn f' (y 1)) fun y => RF.fn g (y 0) * RF.fn g' (y 1)
  rw [sum_filter, sum_filter]; sc j hj
  --> j : Fin 10;  hj : j ∈ univ
  --> ⊢ (if spin 5 j = t then ((r2 ψ i j) ((tens f) f')) ((tens g) g') else 0) = if spin 5 j = t ∧ j ≠ i then … else 0
  by_cases e : i = j
  --> e : i = j
  · simp [r2, e]
  --> e : ¬i = j
  rw [r2, dif_neg e]; /-> ⊢ (if spin 5 j = t then ((rdmB (Slice.several ![i, j] ⋯) ψ) ((tens f) f')) ((tens g) g') else 0) = … -/ exact if_congr (by simp [Ne.symm e]) (Slice.pair_rdm _ _ _) rfl
theorem Gam_swap (h : St ψ) (f f' g g') : Gam ψ (tens f f') (tens g g') = Gam ψ (tens f' f) (tens g' g) := by
  rw [Gam_fock h, Gam_fock h, sum_comm]; sc s hs; sc t ht
  --> s : ℕ;  hs : s < 2;  t : ℕ;  ht : t < 2
  --> ⊢ (fp (((des s) f') (((des t) f) (em ψ)))) (((des s) g') (((des t) g) (em ψ))) = (fp (((des t) f) (((des s) f') (em ψ)))) (((des t) g) (((des s) g') (em ψ)))
  rw [des_des s t f', des_des s t g']; /-> ⊢ (fp (-((des t) f) (((des s) f') (em ψ)))) (-((des t) g) (((des s) g') (em ψ))) = … -/ simp
theorem Gam_comm (ψ f g) : Gam ψ f g = Gam ψ g f := by
  unfold Gam; bil; sc i hi; sc j hj; unfold r2; split
  --> i : Fin 10;  hi : i ∈ univ;  j : Fin 10;  hj : j ∈ univ;  h✝ : i = j  ⊢ (0 f) g = (0 g) f
  · rfl
  --> i : Fin 10;  hi : i ∈ univ;  j : Fin 10;  hj : j ∈ univ;  h✝ : ¬i = j
  --> ⊢ ((rdmB (Slice.several ![i, j] ⋯) ψ) f) g = ((rdmB (Slice.several ![i, j] ⋯) ψ) g) f
  · exact Slice.rdm_comm ψ.rapid f.rapid.weight g.rapid.weight
theorem trace_nonneg {n} {A B : ℕ → ℕ → ℝ} (hA : Numerics.psd n A) (s : ∀ i j, A i j = A j i) (hB : Numerics.psd n B) :
    0 ≤ ∑ i ∈ range n, ∑ j ∈ range n, A i j * B i j := by
  simpa only [mul_comm] using psd_trace hB hA fun i _ j _ => s i j
theorem sum4 {α β γ δ M} [AddCommMonoid M] (a : Finset α) (b : Finset β) (c : Finset γ) (d : Finset δ) (f : α → β → γ → δ → M) :
    ∑ i ∈ a, ∑ j ∈ b, ∑ k ∈ c, ∑ l ∈ d, f i j k l = ∑ k ∈ c, ∑ l ∈ d, ∑ i ∈ a, ∑ j ∈ b, f i j k l := by
  rw [sum_congr rfl fun _ _ => sum_comm, sum_comm]; sc k hk; rw [sum_congr rfl fun _ _ => sum_comm, sum_comm]
theorem sum3 {α β γ M} [AddCommMonoid M] (a : Finset α) (b : Finset β) (c : Finset γ) (f : α → β → γ → M) :
    ∑ i ∈ a, ∑ j ∈ b, ∑ k ∈ c, f i j k = ∑ k ∈ c, ∑ i ∈ a, ∑ j ∈ b, f i j k := by
  rw [sum_congr rfl fun _ _ => sum_comm, sum_comm]
theorem bsum {V W ι κ} [AddCommGroup V] [Module ℝ V] [AddCommGroup W] [Module ℝ W] (B : V →ₗ[ℝ] W →ₗ[ℝ] ℝ) (s : Finset ι) (t : Finset κ) (c : ι → ℝ) (d : κ → ℝ) (u : ι → V) (v : κ → W) :
    B (∑ i ∈ s, c i • u i) (∑ j ∈ t, d j • v j) = ∑ i ∈ s, ∑ j ∈ t, c i * d j * B ((u : ι → V) i) ((v : κ → W) j) := by
  rw [map_sum B, LinearMap.sum_apply]; sc i hi; rw [map_sum]; sc j hj; bil; ring
end Lo
end
end

-- Module Harm
section
noncomputable section
open QM Finset Numerics
namespace Lo
theorem ex_pos (e) : 0 < hEx e := by rw [hEx_eq, hEx_d]; /-> ⊢ 0 < 35e-3 * 2 ^ e -/ positivity
theorem int_pg (n : ℕ) {p : ℝ} (hp : 0 < p) : Integrable fun x : ℝ => x ^ n * Real.exp (-p * x ^ 2) := …  -- left out, as it's much like another proof
theorem nu_step (n) : hNu (n + 2) = (n + 1) * hNu n := by rw [hNu.eq_def]; simp
theorem nu_odd {n} (h : n % 2 = 1) : hNu n = 0 := by
  induction n using Nat.twoStepInduction with
  | zero => omega
  | one => rw [hNu.eq_def]; simp
  | more n ih _ => rw [nu_step, ih (by omega), mul_zero]
theorem gm_eq (n : ℕ) {p : ℝ} (hp : 0 < p) : ∫ x : ℝ, x ^ n * Real.exp (-p * x ^ 2) = hGm n p := by
  have R (n : ℕ) : 2 * p * ∫ x : ℝ, x ^ (n + 1) * Real.exp (-p * x ^ 2) = n * ∫ x : ℝ, x ^ (n - 1) * Real.exp (-p * x ^ 2) := by
    have a := (int_pg (n - 1) hp).const_mul n; have b := (int_pg (n + 1) hp).const_mul (2 * p)
    --> a : Integrable (fun x => ↑n * (x ^ (n - 1) * Real.exp (-p * x ^ 2))) volume
    --> b : Integrable (fun x => 2 * p * (x ^ (n + 1) * Real.exp (-p * x ^ 2))) volume
    rw [eq_comm, ← sub_eq_zero, ← integral_const_mul, ← integral_const_mul, ← integral_sub a b]
    --> ⊢ ∫ (a : ℝ), ↑n * (a ^ (n - 1) * Real.exp (-p * a ^ 2)) - 2 * p * (a ^ (n + 1) * Real.exp (-p * a ^ 2)) = 0
    refine integral_eq_zero_of_hasDerivAt_of_integrable (fun x => ?_) (a.sub b) (int_pg n hp)
    --> x : ℝ
    --> ⊢ HasDerivAt (fun x => x ^ n * Real.exp (-p * x ^ 2)) (↑n * (x ^ (n - 1) * Real.exp (-p * x ^ 2)) - 2 * p * (x ^ (n + 1) * Real.exp (-p * x ^ 2))) x
    exact ((hasDerivAt_pow n x).mul ((hasDerivAt_pow 2 x).const_mul (-p)).exp).congr_deriv (by simp; /-> ⊢ ↑n * x ^ (n - 1) * Real.exp (-(p * x ^ 2)) + -(x ^ n * (Real.exp (-(p * x ^ 2)) * (p * (2 * x)))) = ↑n * (x ^ (n - 1) * Real.exp (-(p * x ^ 2))) - 2 * p * (x ^ (n + 1) * Real.exp (-(p * x ^ 2))) -/ ring)
  induction n using Nat.twoStepInduction with
  --> ⊢ ∫ (x : ℝ), x ^ 0 * Real.exp (-p * x ^ 2) = hGm 0 p
  | zero => rw [hGm, hNu.eq_def]; /-> ⊢ … = (√(Real.pi / p) * if 0 = 0 then 1 else if 0 = 1 then 0 else ↑(0 - 1) * hNu (0 - 2)) * (1 / √(2 * p)) ^ 0 -/ simpa using integral_gaussian p
  --> ⊢ ∫ (x : ℝ), x ^ 1 * Real.exp (-p * x ^ 2) = hGm 1 p
  | one => simpa [hGm, nu_odd, hp.ne'] using R 0
  | more n ih _ =>
    --> ih : ∫ (x : ℝ), x ^ n * Real.exp (-p * x ^ 2) = hGm n p
    --> a✝ : ∫ (x : ℝ), x ^ (n + 1) * Real.exp (-p * x ^ 2) = hGm (n + 1) p
    --> ⊢ ∫ (x : ℝ), x ^ (n + 2) * Real.exp (-p * x ^ 2) = hGm (n + 2) p
    apply mul_left_cancel₀ (by positivity : 2 * p ≠ 0)
    --> ⊢ 2 * p * ∫ (x : ℝ), x ^ (n + 2) * Real.exp (-p * x ^ 2) = 2 * p * hGm (n + 2) p
    rw [R, Nat.add_sub_cancel, ih, hGm, hGm, nu_step, pow_add, div_pow _ _ 2, Real.sq_sqrt (by positivity)]; push_cast; /-> ⊢ (↑n + 1) * (√(Real.pi / p) * hNu n * (1 / √(2 * p)) ^ n) = 2 * p * (√(Real.pi / p) * ((↑n + 1) * hNu n) * ((1 / √(2 * p)) ^ n * (1 ^ 2 / (2 * p)))) -/ field_simp
theorem gshift (m : ℕ) {p : ℝ} (hp : 0 < p) (A P : ℝ) : ∫ x : ℝ, (x - A) ^ m * Real.exp (-p * (x - P) ^ 2) = ∑ k ∈ range (m + 1), hCh m k * (P - A) ^ k * hGm (m - k) p := by
  simp only [← gm_eq _ hp, ← integral_const_mul]
  --> ⊢ … = ∑ x ∈ range (m + 1), ∫ (a : ℝ), hCh m x * (P - A) ^ x * (a ^ (m - x) * Real.exp (-p * a ^ 2))
  rw [← integral_finsetSum _ fun _ _ => (int_pg _ hp).const_mul _, ← integral_add_left_eq_self _ P]
  --> ⊢ ∫ (x : ℝ), (P + x - A) ^ m * Real.exp (-p * (P + x - P) ^ 2) ∂volume = ∫ (a : ℝ), ∑ i ∈ range (m + 1), hCh m i * (P - A) ^ i * (a ^ (m - i) * Real.exp (-p * a ^ 2))
  congr 1; ext x; rw [add_sub_right_comm, add_pow, add_sub_cancel_left, sum_mul]; sc k hk; rw [hCh]; /-> x : ℝ;  k : ℕ;  hk : k < m + 1  ⊢ (P - A) ^ k * x ^ (m - k) * ↑(m.choose k) * Real.exp (-p * x ^ 2) = ↑(m.choose k) * (P - A) ^ k * (x ^ (m - k) * Real.exp (-p * x ^ 2)) -/ ring
def mono (i j k : ℕ) (x : Space) : ℝ := x 0 ^ i * x 1 ^ j * x 2 ^ k
def HRep (d : ℕ) (c : ℕ → ℕ → ℝ) (f : Space → ℝ) : Prop := ∀ x, f x = ∑ i ∈ range (d + 1), ∑ j ∈ range (d + 1 - i), c i j * mono i j (d - i - j) x
theorem HRep.mono {a b c d} (h : a + b + c = d) : HRep d (fun i j => if i = a ∧ j = b then 1 else 0) (mono a b c) := fun x => by
  --> ⊢ Lo.mono a b c x = ∑ i ∈ range (d + 1), ∑ j ∈ range (d + 1 - i), (fun i j => if i = a ∧ j = b then 1 else 0) i j * Lo.mono i j (d - i - j) x
  rw [sum_eq_single_of_mem a (mem_range.2 (by omega)) (by intro i _ h; simp [h]), sum_eq_single_of_mem b (mem_range.2 (by omega)) (by intro i _ h; /-> i : ℕ;  a✝ : i ∈ range (d + 1 - a);  h : i ≠ b  ⊢ (fun i j => if i = a ∧ j = b then 1 else 0) a i * Lo.mono a i (d - a - i) x = 0 -/ simp [h])]
  --> ⊢ Lo.mono a b c x = (fun i j => if i = a ∧ j = b then 1 else 0) a b * Lo.mono a b (d - a - b) x
  simp [show d - a - b = c by omega]
theorem HRep.sum {d n} {w : ℕ → ℝ} {c : ℕ → ℕ → ℕ → ℝ} {f : ℕ → Space → ℝ} (h : ∀ t < n, HRep d (c t) (f t)) :
    HRep d (fun i j => ∑ t ∈ range n, w t * c t i j) fun x => ∑ t ∈ range n, w t * f t x := fun x => by
  --> ⊢ (fun x => ∑ t ∈ range n, w t * f t x) x = ∑ i ∈ range (d + 1), ∑ j ∈ range (d + 1 - i), (fun i j => ∑ t ∈ range n, w t * c t i j) i j * Lo.mono i j (d - i - j) x
  simp only [sum_mul]; rw [sum_congr rfl fun _ _ => sum_comm, sum_comm]; sc t ht; /-> t : ℕ;  ht : t < n  ⊢ w t * f t x = ∑ x_1 ∈ range (d + 1), ∑ x_2 ∈ range (d + 1 - x_1), w t * c t x_1 x_2 * Lo.mono x_1 x_2 (d - x_1 - x_2) x -/ simp only [h t ht x, mul_sum, mul_assoc]
def mz (l m : ℕ) : ℤ := (min m (2 * l) : ℕ) - l
theorem mz_mem (l m : ℕ) : mz l m ∈ Icc (-l : ℤ) l := by rw [mem_Icc, mz]; /-> ⊢ -↑l ≤ ↑(min m (2 * l)) - ↑l ∧ ↑(min m (2 * l)) - ↑l ≤ ↑l -/ omega
def YY (l m : ℕ) : Space → ℝ := solidHarmonic l (mz l m)
theorem nsq (x : Space) : ‖x‖ ^ 2 = x 0 ^ 2 + x 1 ^ 2 + x 2 ^ 2 := by simp [EuclideanSpace.norm_sq_eq, Fin.sum_univ_three]
theorem leg_eq (n j : ℕ) (z s : ℝ) (K) (hK : j < 2 * K) : j.factorial * legendreFactor n z s j = ∑ k ∈ range K, hLeg n j k * (s ^ k * z ^ (j - 2 * k)) := by
  have Z {j k : ℕ} (h : j < 2 * k) : hLeg n j k = 0 := by rw [hLeg.eq_def, if_pos h]
  induction j using Nat.twoStepInduction generalizing K with
  | zero =>
    --> hK : 0 < 2 * K
    --> ⊢ ↑(Nat.factorial 0) * legendreFactor n z s 0 = ∑ k ∈ range K, hLeg n 0 k * (s ^ k * z ^ (0 - 2 * k))
    rw [sum_eq_single_of_mem 0 (mem_range.2 (by omega)) fun k _ h => by rw [Z (by omega), zero_mul]]
    --> ⊢ ↑(Nat.factorial 0) * legendreFactor n z s 0 = hLeg n 0 0 * (s ^ 0 * z ^ (0 - 2 * 0))
    simp [hLeg.eq_def n 0 0, legendreFactor]
  | one =>
    --> hK : 1 < 2 * K
    --> ⊢ ↑(Nat.factorial 1) * legendreFactor n z s 1 = ∑ k ∈ range K, hLeg n 1 k * (s ^ k * z ^ (1 - 2 * k))
    rw [sum_eq_single_of_mem 0 (mem_range.2 (by omega)) fun k _ h => by rw [Z (by omega), zero_mul]]
    --> ⊢ ↑(Nat.factorial 1) * legendreFactor n z s 1 = hLeg n 1 0 * (s ^ 0 * z ^ (1 - 2 * 0))
    simp [hLeg.eq_def n 0 0, hLeg.eq_def n 1 0, legendreFactor]; /-> ⊢ (2 * ↑n + 1) * z * ∏ i ∈ range n, (2 * ↑i + 1) = ((2 + 2 * ↑n - 1) * ∏ i ∈ range n, (2 * ↑i + 1)) * z -/ ring
  | more j a b =>
    --> a : ∀ (K : ℕ), j < 2 * K → ↑j.factorial * legendreFactor n z s j = ∑ k ∈ range K, hLeg n j k * (s ^ k * z ^ (j - 2 * k))
    --> b : ∀ (K : ℕ), j + 1 < 2 * K → ↑(j + 1).factorial * legendreFactor n z s (j + 1) = ∑ k ∈ range K, hLeg n (j + 1) k * (s ^ k * z ^ (j + 1 - 2 * k))
    --> hK : j + 2 < 2 * K
    --> ⊢ ↑(j + 2).factorial * legendreFactor n z s (j + 2) = ∑ k ∈ range K, hLeg n (j + 2) k * (s ^ k * z ^ (j + 2 - 2 * k))
    obtain ⟨K, rfl⟩ : ∃ k, K = k + 1 := ⟨K - 1, by omega⟩
    --> ⊢ … = ∑ k ∈ range (K + 1), …
    have T (k : ℕ) : hLeg n (j + 2) k * (s ^ k * z ^ (j + 2 - 2 * k)) = (2 * j + 2 * n + 3) * z * (hLeg n (j + 1) k * (s ^ k * z ^ (j + 1 - 2 * k))) -
        if k = 0 then 0 else (j + 1) * (j + 2 * n + 1) * s * (hLeg n j (k - 1) * (s ^ (k - 1) * z ^ (j - 2 * (k - 1)))) := by
      by_cases h : j + 2 < 2 * k
      --> h : j + 2 < 2 * k
      · rw [Z h, Z (by omega), Z (by omega)]; /-> ⊢ 0 * (s ^ k * z ^ (j + 2 - 2 * k)) = (2 * ↑j + 2 * ↑n + 3) * z * (0 * (s ^ k * z ^ (j + 1 - 2 * k))) - if k = 0 then 0 else (↑j + 1) * (↑j + 2 * ↑n + 1) * s * (0 * …) -/ simp
      --> h : ¬j + 2 < 2 * k
      have e : z * (hLeg n (j + 1) k * (s ^ k * z ^ (j + 1 - 2 * k))) = hLeg n (j + 1) k * (s ^ k * z ^ (j + 2 - 2 * k)) := by
        by_cases h : j + 1 < 2 * k
        --> h : j + 1 < 2 * k
        · simp [Z h]
        --> h : ¬j + 1 < 2 * k
        rw [show j + 2 - 2 * k = j + 1 - 2 * k + 1 by omega]; /-> ⊢ z * (hLeg n (j + 1) k * (s ^ k * z ^ (j + 1 - 2 * k))) = hLeg n (j + 1) k * (s ^ k * z ^ (j + 1 - 2 * k + 1)) -/ ring
      rw [mul_assoc _ z, e, hLeg.eq_def n (j + 2), if_neg h]
      --> ⊢ (if j + 2 = 0 then ∏ i ∈ range n, (2 * ↑i + 1) else (2 * ↑(j + 2) + 2 * ↑n - 1) * hLeg n (j + 2 - 1) k - if k = 0 then 0 else (↑(j + 2) - 1) * (↑(j + 2) + 2 * ↑n - 1) * hLeg n (j + 2 - 2) (k - 1)) * (s ^ k * z ^ (j + 2 - 2 * k)) = (2 * ↑j + 2 * ↑n + 3) * (hLeg n (j + 1) k * (s ^ k * z ^ (j + 2 - 2 * k))) - …
      rcases k with _ | k
      --> h : ¬j + 2 < 2 * 0
      --> e : z * (hLeg n (j + 1) 0 * (s ^ 0 * z ^ (j + 1 - 2 * 0))) = hLeg n (j + 1) 0 * (s ^ 0 * z ^ (j + 2 - 2 * 0))
      --> ⊢ (if j + 2 = 0 then ∏ i ∈ range n, (2 * ↑i + 1) else (2 * ↑(j + 2) + 2 * ↑n - 1) * hLeg n (j + 2 - 1) 0 - if 0 = 0 then 0 else … * hLeg n (j + 2 - 2) (0 - 1)) * (s ^ 0 * z ^ (j + 2 - 2 * 0)) = (2 * ↑j + 2 * ↑n + 3) * (hLeg n (j + 1) 0 * (s ^ 0 * z ^ (j + 2 - 2 * 0))) - if 0 = 0 then 0 else (↑j + 1) * (↑j + 2 * ↑n + 1) * s * (hLeg n j (0 - 1) * (s ^ (0 - 1) * z ^ (j - 2 * (0 - 1))))
      · simp only [Nat.add_eq_zero_iff, OfNat.ofNat_ne_zero, and_false, if_false, if_true, Nat.add_one_sub_one]; push_cast; /-> ⊢ ((2 * (↑j + 2) + 2 * ↑n - 1) * hLeg n (j + 1) 0 - 0) * (s ^ 0 * z ^ (j + 2)) = (2 * ↑j + 2 * ↑n + 3) * (hLeg n (j + 1) 0 * (s ^ 0 * z ^ (j + 2))) - 0 -/ ring
      --> h : ¬j + 2 < 2 * (k + 1)
      --> e : z * (hLeg n (j + 1) (k + 1) * (s ^ (k + 1) * z ^ (j + 1 - 2 * (k + 1)))) = hLeg n (j + 1) (k + 1) * (s ^ (k + 1) * z ^ (j + 2 - 2 * (k + 1)))
      --> ⊢ (long)
      · rw [show j + 2 - 2 * (k + 1) = j - 2 * k by omega]; simp; /-> ⊢ ((2 * (↑j + 2) + 2 * ↑n - 1) * hLeg n (j + 1) (k + 1) - (↑j + 2 - 1) * (↑j + 2 + 2 * ↑n - 1) * hLeg n j k) * (s ^ (k + 1) * z ^ (j - 2 * k)) = (2 * ↑j + 2 * ↑n + 3) * (hLeg n (j + 1) (k + 1) * (s ^ (k + 1) * z ^ (j - 2 * k))) - (↑j + 1) * (↑j + 2 * ↑n + 1) * s * (hLeg n j k * (s ^ k * z ^ (j - 2 * k))) -/ ring
    simp only [T, sum_sub_distrib]; rw [← mul_sum, ← b _ (by omega), sum_range_succ']
    --> ⊢ … = (2 * ↑j + 2 * ↑n + 3) * z * (↑(j + 1).factorial * legendreFactor n z s (j + 1)) - ((∑ k ∈ range K, if k + 1 = 0 then 0 else (↑j + 1) * (↑j + 2 * ↑n + 1) * s * (hLeg n j (k + 1 - 1) * (s ^ (k + 1 - 1) * z ^ (j - 2 * (k + 1 - 1))))) + if 0 = 0 then 0 else (↑j + 1) * (↑j + 2 * ↑n + 1) * s * (hLeg n j (0 - 1) * (s ^ (0 - 1) * z ^ (j - 2 * (0 - 1)))))
    simp only [Nat.succ_ne_zero, if_false, if_true, Nat.add_sub_cancel, ← mul_sum]
    --> ⊢ … = … - ((↑j + 1) * (↑j + 2 * ↑n + 1) * s * ∑ i ∈ range K, hLeg n j i * (s ^ i * z ^ (j - 2 * i)) + 0)
    rw [← a _ (by omega), legendreFactor]; simp only [Nat.factorial_succ]; push_cast; field_simp; /-> ⊢ (↑j + 1) * (↑j + 1 + 1) * ↑j.factorial * ((2 * (↑j + ↑n) + 3) * z * legendreFactor n z s (j + 1) - (↑j + 2 * ↑n + 1) * s * legendreFactor n z s j) = (↑j + 2) * ((↑j + 1) * ↑j.factorial * (2 * (↑j + ↑n) + 3) * z * legendreFactor n z s (j + 1) - ((↑j + 1) * ↑j.factorial * (↑j + 2 * ↑n + 1) * s * legendreFactor n z s j + 0)) -/ ring
theorem y_rep (z l m) : HRep (l + 2 * z) (hY z l m) fun x => (‖x‖ ^ 2) ^ z * YY l m x := by
  have n1 : (mz l m).natAbs = hAbs l m := by unfold mz hAbs; /-> ⊢ (↑(min m (2 * l)) - ↑l).natAbs = min m (2 * l) - l + (l - m) -/ omega
  have n2 : mz l m = 0 ↔ hAbs l m = 0 := by omega
  have n3 : 0 ≤ mz l m ↔ l ≤ m := by unfold mz; /-> ⊢ 0 ≤ ↑(min m (2 * l)) - ↑l ↔ l ≤ m -/ omega
  have n4 : hAbs l m ≤ l := by unfold hAbs; /-> ⊢ min m (2 * l) - l + (l - m) ≤ l -/ omega
  have ph (t : ℕ) : ((if l ≤ m then 1 else -Complex.I) * Complex.I ^ t).re = hPh l m t := by
    induction t using Nat.twoStepInduction with
    --> ⊢ ((if l ≤ m then 1 else -Complex.I) * Complex.I ^ 0).re = hPh l m 0
    | zero => split <;> simp [hPh, *]
    --> ⊢ ((if l ≤ m then 1 else -Complex.I) * Complex.I ^ 1).re = hPh l m 1
    | one => split <;> simp [hPh, *]
    --> a : ((if l ≤ m then 1 else -Complex.I) * Complex.I ^ t).re = hPh l m t
    --> a✝ : ((if l ≤ m then 1 else -Complex.I) * Complex.I ^ (t + 1)).re = hPh l m (t + 1)
    --> ⊢ ((if l ≤ m then 1 else -Complex.I) * Complex.I ^ (t + 2)).re = hPh l m (t + 2)
    | more t a _ => rw [pow_add, Complex.I_sq, mul_neg_one, mul_neg, Complex.neg_re, a]; /-> ⊢ -hPh l m t = hPh l m (t + 2) -/ simp [hPh, pow_succ, neg_ite]
  intro x
  --> x : Space
  --> ⊢ (fun x => (‖x‖ ^ 2) ^ z * YY l m x) x = ∑ i ∈ range (l + 2 * z + 1), ∑ j ∈ range (l + 2 * z + 1 - i), hY z l m i j * mono i j (l + 2 * z - i - j) x
  simp only [hY_eq, hY_d, YY, solidHarmonic, n1, n2, n3]
  generalize hAbs l m = n at n4
  --> n : ℕ;  n4 : n ≤ l  ⊢ (long)
  have R := HRep.sum (d := l + 2 * z) (n := (l - n) / 2 + 1) (w := hLeg n (l - n)) fun k hk => HRep.sum (n := k + z + 1) (w := hCh (k + z)) fun a ha =>
    HRep.sum (n := a + 1) (w := hCh a) fun b hb => HRep.sum (n := n + 1) (w := fun t => hCh n t * hPh l m t) fun t ht =>
    HRep.mono (a := 2 * b + (n - t)) (b := 2 * (a - b) + t) (c := 2 * (k + z - a) + (l - n - 2 * k)) (by omega)
  conv_rhs => simp only [mul_assoc (_ / _), ← mul_sum]; rw [← R x]
  have pl : ((if l ≤ m then 1 else -Complex.I) * (x 0 + x 1 * Complex.I) ^ n).re = ∑ t ∈ range (n + 1), hCh n t * x 0 ^ (n - t) * x 1 ^ t * hPh l m t := by
    rw [add_comm, add_pow, mul_sum, Complex.re_sum]; sc t ht
    --> t : ℕ;  ht : t < n + 1
    --> ⊢ ((if l ≤ m then 1 else -Complex.I) * ((↑(x.ofLp 1) * Complex.I) ^ t * ↑(x.ofLp 0) ^ (n - t) * ↑(n.choose t))).re = …
    rw [← ph, ← Complex.re_ofReal_mul, hCh]; congr 1; push_cast; /-> ⊢ (if l ≤ m then 1 else -Complex.I) * … = ↑(n.choose t) * ↑(x.ofLp 0) ^ (n - t) * ↑(x.ofLp 1) ^ t * ((if l ≤ m then 1 else -Complex.I) * Complex.I ^ t) -/ ring
  rw [pl, eq_div_of_mul_eq (by positivity) ((mul_comm _ _).trans (leg_eq n (l - n) (x 2) (‖x‖ ^ 2) ((l - n) / 2 + 1) (by omega)))]
  rw [show ∀ a b c d e : ℝ, a * (b * (c / d * e)) = b / d * (c * (a * e)) by intros; ring, sum_mul]
  refine congrArg _ ?_; sc k hk
  --> k : ℕ;  hk : k < (l - n) / 2 + 1
  --> ⊢ hLeg n (l - n) k * ((‖x‖ ^ 2) ^ k * x.ofLp 2 ^ (l - n - 2 * k)) * ((‖x‖ ^ 2) ^ z * ∑ t ∈ range (n + 1), hCh n t * x.ofLp 0 ^ (n - t) * x.ofLp 1 ^ t * hPh l m t) = hLeg n (l - n) k * ∑ t ∈ range (k + z + 1), hCh (k + z) t * ∑ t_1 ∈ range (t + 1), hCh t t_1 * ∑ t_2 ∈ range (n + 1), hCh n t_2 * hPh l m t_2 * mono (2 * t_1 + (n - t_2)) (2 * (t - t_1) + t_2) (2 * (k + z - t) + (l - n - 2 * k)) x
  rw [mul_assoc, mul_mul_mul_comm, ← pow_add, nsq, add_pow, sum_mul]; refine congrArg _ ?_; sc a ha
  --> a : ℕ;  ha : a < k + z + 1
  --> ⊢ (x.ofLp 0 ^ 2 + x.ofLp 1 ^ 2) ^ a * (x.ofLp 2 ^ 2) ^ (k + z - a) * ↑((k + z).choose a) * (x.ofLp 2 ^ (l - n - 2 * k) * …) = hCh (k + z) a * ∑ t ∈ range (a + 1), hCh a t * ∑ t_1 ∈ range (n + 1), hCh n t_1 * hPh l m t_1 * mono (2 * t + (n - t_1)) (2 * (a - t) + t_1) (2 * (k + z - a) + (l - n - 2 * k)) x
  rw [add_pow]; simp only [sum_mul]; simp only [mul_sum]; sc b hb; sc t ht
  --> b : ℕ;  hb : b < a + 1;  t : ℕ;  ht : t < n + 1
  --> ⊢ (x.ofLp 0 ^ 2) ^ b * (x.ofLp 1 ^ 2) ^ (a - b) * ↑(a.choose b) * (x.ofLp 2 ^ 2) ^ (k + z - a) * ↑((k + z).choose a) * (x.ofLp 2 ^ (l - n - 2 * k) * (… * hPh l m t)) = hCh (k + z) a * (hCh a b * (hCh n t * hPh l m t * mono (2 * b + (n - t)) (2 * (a - b) + t) (2 * (k + z - a) + (l - n - 2 * k)) x))
  simp only [mono, hCh]; /-> ⊢ … * (x.ofLp 2 ^ (l - n - 2 * k) * (↑(n.choose t) * x.ofLp 0 ^ (n - t) * x.ofLp 1 ^ t * hPh l m t)) = ↑((k + z).choose a) * (↑(a.choose b) * (↑(n.choose t) * hPh l m t * (x.ofLp 0 ^ (2 * b + (n - t)) * x.ofLp 1 ^ (2 * (a - b) + t) * x.ofLp 2 ^ (2 * (k + z - a) + (l - n - 2 * k))))) -/ ring
theorem y_rep0 (l m) : HRep l (hY 0 l m) (YY l m) := by simpa using y_rep 0 l m
def nP (a : ℕ) : Space := !₂[nucX a 0, nucX a 1, nucX a 2]
def ga (a : ℝ) (x : Space) : ℝ := Real.exp (-a * ‖x‖ ^ 2)
theorem ga_mul (a b x) : ga a x * ga b x = ga (a + b) x := by simp only [ga, ← Real.exp_add]; congr 1; ring
theorem trial_pg {P : Space → ℝ} (h : Tempered P) {a} (ha : 0 < a) (A : Space) : Trial fun x => P (x - A) * ga a (x - A) := by
  unfold ga; /-> ⊢ Trial fun x => P (x - A) * Real.exp (-a * ‖x - A‖ ^ 2) -/ fun_prop (disch := assumption)
@[fun_prop] theorem temp_Y (l m) : Tempered (YY l m) := tempered_solidHarmonic ..
@[fun_prop] theorem temp_mono (i j k) : Tempered (mono i j k) := by unfold mono; fun_prop
def pz (z c l m : ℕ) (a : ℝ) (ha : 0 < a) : R1 := .mk _ (trial_pg (P := fun x => (‖x‖ ^ 2) ^ z * YY l m x) (by fun_prop) ha (nP c)).rapid
theorem fn_pz (z c l m a ha x) : (pz z c l m a ha).fn x = (‖x - nP c‖ ^ 2) ^ z * YY l m (x - nP c) * ga a (x - nP c) := rfl
def pr (c l m e : ℕ) : R1 := pz 0 c l m (hEx e) (ex_pos e)
theorem fn_pr (c l m e x) : (pr c l m e).fn x = YY l m (x - nP c) * ga (hEx e) (x - nP c) := by simp [pr, fn_pz]
theorem ip_pz (z z' c l l' m m' a b ha hb) (hm : m < 2 * l + 1) (hm' : m' < 2 * l' + 1) :
    ip (pz z c l m a ha) (pz z' c l' m' b hb) = (if l = l' ∧ m = m' then 1 else 0) * (hGm (2 * (l + 1 + z + z')) (a + b) / 2) := by
  have e (z l m : ℕ) (a : ℝ) (x : Space) : timesHarmonic (fun r => r ^ l * ((r ^ 2) ^ z * Real.exp (-a * r ^ 2))) l (mz l m) x = (‖x‖ ^ 2) ^ z * YY l m x * ga a x := by
    rw [timesHarmonic_pow_mul (mz_mem l m), YY, ga]; /-> ⊢ (‖x‖ ^ 2) ^ z * Real.exp (-a * ‖x‖ ^ 2) * solidHarmonic l (mz l m) x = (‖x‖ ^ 2) ^ z * solidHarmonic l (mz l m) x * Real.exp (-a * ‖x‖ ^ 2) -/ ring
  rw [ip_eq, ← integral_add_right_eq_self _ (nP c)]
  --> ⊢ ∫ (x : Space), RF.fn (pz z c l m a ha) (x + nP c) * RF.fn (pz z' c l' m' b hb) (x + nP c) ∂volume = …
  simp only [fn_pz, add_sub_cancel_right, ← e]
  --> ⊢ ∫ (x : Space), timesHarmonic (fun r => r ^ l * ((r ^ 2) ^ z * Real.exp (-a * r ^ 2))) l (mz l m) x * timesHarmonic (fun r => r ^ l' * ((r ^ 2) ^ z' * Real.exp (-b * r ^ 2))) l' (mz l' m') x ∂volume = …
  rw [integral_timesHarmonic_mul_timesHarmonic (mz_mem _ _) (mz_mem _ _) (by
    --> ⊢ Integrable (fun x => …) volume
    have p := trial_pg (P := fun x => (‖x‖ ^ 2) ^ z * YY l m x) (by fun_prop) ha 0
    --> p : Trial fun x => (‖x - 0‖ ^ 2) ^ z * YY l m (x - 0) * ga a (x - 0)
    have q := trial_pg (P := fun x => (‖x‖ ^ 2) ^ z' * YY l' m' x) (by fun_prop) hb 0
    --> q : Trial fun x => (‖x - 0‖ ^ 2) ^ z' * YY l' m' (x - 0) * ga b (x - 0)
    simpa only [e, sub_zero] using (p.weight.mul_rapid q.rapid).integrable)]
  --> ⊢ (if l = l' ∧ mz l m = mz l' m' then ∫ (r : ℝ) in Set.Ioi 0, r ^ 2 * (… * (r ^ l' * …)) else 0) = …
  by_cases h : l = l' ∧ m = m'; swap
  --> h : ¬(l = l' ∧ m = m')
  · rw [if_neg h, if_neg (by unfold mz; omega), zero_mul]
  --> h : l = l' ∧ m = m'
  obtain ⟨rfl, rfl⟩ := h
  --> hm' : m < 2 * l + 1
  --> ⊢ (if l = l ∧ mz l m = mz l m then ∫ (r : ℝ) in Set.Ioi 0, r ^ 2 * (… * (r ^ l * …)) else 0) = (if l = l ∧ m = m then 1 else 0) * …
  have := integral_comp_abs (f := fun x => x ^ (2 * (l + 1 + z + z')) * Real.exp (-(a + b) * x ^ 2))
  --> this : ∫ (x : ℝ), |x| ^ (2 * (l + 1 + z + z')) * Real.exp (-(a + b) * |x| ^ 2) = 2 * ∫ (x : ℝ) in Set.Ioi 0, x ^ (2 * (l + 1 + z + z')) * Real.exp (-(a + b) * x ^ 2)
  simp only [and_self, if_true, one_mul, ← gm_eq _ (add_pos ha hb), pow_mul, sq_abs] at this ⊢
  --> this : ∫ (x : ℝ), (x ^ 2) ^ (l + 1 + z + z') * Real.exp (-(a + b) * x ^ 2) = 2 * ∫ (x : ℝ) in Set.Ioi 0, (x ^ 2) ^ (l + 1 + z + z') * Real.exp (-(a + b) * x ^ 2)
  --> ⊢ … = (∫ (x : ℝ), (x ^ 2) ^ (l + 1 + z + z') * Real.exp (-(a + b) * x ^ 2)) / 2
  rw [this, mul_div_cancel_left₀ _ two_ne_zero]; congr 1; ext r
  --> r : ℝ  ⊢ … = (r ^ 2) ^ (l + 1 + z + z') * Real.exp (-(a + b) * r ^ 2)
  rw [neg_add, add_mul, Real.exp_add]; /-> ⊢ … = (r ^ 2) ^ (l + 1 + z + z') * (Real.exp (-a * r ^ 2) * Real.exp (-b * r ^ 2)) -/ ring
/-- `t = -Δ f / 2`, weakly. -/
def Kin (f t : R1) : Prop := Trial f.fn ∧ ∀ g : R1, Trial g.fn → form₁ (fun _ => 0) f.fn g.fn = ip t g
theorem kin_pz (c l m a ha) : Kin (pz 0 c l m a ha) ((a * (2 * l + 3)) • pz 0 c l m a ha + (-2 * a ^ 2) • pz 1 c l m a ha) := by
  have T : Trial (pz 0 c l m a ha).fn := trial_pg (P := fun x => (‖x‖ ^ 2) ^ 0 * YY l m x) (by fun_prop) ha _
  refine ⟨T, fun g hg => ?_⟩
  --> g : R1;  hg : Trial (RF.fn g)  ⊢ form₁ (fun x => 0) (RF.fn (pz 0 c l m a ha)) (RF.fn g) = (ip …) g
  have sY : ContDiff ℝ (⊤ : ℕ∞) (YY l m) := contDiff_solidHarmonic ..
  have sg : ContDiff ℝ (⊤ : ℕ∞) (ga a) := (contDiff_const.mul (contDiff_norm_sq ℝ)).exp
  have dg (k : Fin 3) : pd (unit k) (ga a) = fun x => -2 * a * (x k * ga a x) := by
    ext x
    --> x : Space  ⊢ pd (unit k) (ga a) x = -2 * a * (x.ofLp k * ga a x)
    have := pd_comp (p := fun s => Real.exp (-a * s)) (f := fun y : Space => ‖y‖ ^ 2) (x := x) (v := unit k) ((hasDerivAt_id' _).const_mul (-a)).exp
      ((contDiff_norm_sq ℝ (n := 1)).differentiable one_ne_zero x)
    --> this : pd (unit k) (fun y => Real.exp (-a * ‖y‖ ^ 2)) x = Real.exp (-a * ‖x‖ ^ 2) * (-a * 1) * pd (unit k) (fun y => ‖y‖ ^ 2) x
    rw [Harmonic.pd_norm_fun] at this
    --> this : … = Real.exp (-a * ‖x‖ ^ 2) * (-a * 1) * (fun x => 2 * x.ofLp k) x
    exact this.trans (by rw [ga]; /-> ⊢ Real.exp (-a * ‖x‖ ^ 2) * (-a * 1) * (fun x => 2 * x.ofLp k) x = -2 * a * (x.ofLp k * Real.exp (-a * ‖x‖ ^ 2)) -/ ring)
  have L (x : Space) : lap (fun y => YY l m y * ga a y) x = (4 * a ^ 2 * ‖x‖ ^ 2 - 2 * a * (2 * l + 3)) * (YY l m x * ga a x) := by
    have E : ∑ k, x k * pd (unit k) (YY l m) x = l * YY l m x := pd_solidHarmonic (mz_mem l m) x
    have d2 (k : Fin 3) := Harmonic.pd_mul_fun (f := fun x : Space => x k) (by fun_prop) sg (unit k)
    --> d2 : ∀ (k : Fin 3), (pd (unit k) fun y => y.ofLp k * ga a y) = fun x => pd (unit k) (fun x => x.ofLp k) x * ga a x + x.ofLp k * pd (unit k) (ga a) x
    have u (k : Fin 3) : unit k k = 1 := by simp [unit]
    rw [Harmonic.lap_mul sY sg, show lap (YY l m) x = 0 from lap_solidHarmonic ..]
    --> ⊢ 0 * ga a x + 2 * ∑ k, pd (unit k) (YY l m) x * pd (unit k) (ga a) x + YY l m x * lap (ga a) x = …
    simp only [lap, dg, Harmonic.pd_const_mul_fun, d2, Harmonic.pd_coord_fun, u, Fin.sum_univ_three, nsq] at E ⊢
    --> E : x.ofLp 0 * pd (unit 0) (YY l m) x + x.ofLp 1 * pd (unit 1) (YY l m) x + x.ofLp 2 * pd (unit 2) (YY l m) x = ↑l * YY l m x
    --> ⊢ (long)
    linear_combination (-4 * a * ga a x) * E
  have tY (k : Fin 3) : Tempered (pd (unit k) (YY l m)) := by
    rw [show YY l m = _ from funext (y_rep0 l m)]
    --> ⊢ Tempered (pd (unit k) fun x => ∑ i ∈ range (l + 1), ∑ j ∈ range (l + 1 - i), hY 0 l m i j * mono i j (l - i - j) x)
    show Tempered fun x => pd _ _ x
    --> ⊢ Tempered fun x => pd (unit k) (fun x => …) x
    simp (disch := fun_prop) only [mono, pd_sum, pd_const_mul, pd_mul, pd_pow, pd_const, Harmonic.pd_coord_fun]
    --> ⊢ Tempered fun x => ∑ x_1 ∈ range (l + 1), ∑ x_2 ∈ range (l + 1 - x_1), hY 0 l m x_1 x_2 * ((↑x_1 * x.ofLp 0 ^ (x_1 - 1) * (unit k).ofLp 0 * x.ofLp 1 ^ x_2 + x.ofLp 0 ^ x_1 * (↑x_2 * x.ofLp 1 ^ (x_2 - 1) * (unit k).ofLp 1)) * x.ofLp 2 ^ (l - x_1 - x_2) + x.ofLp 0 ^ x_1 * x.ofLp 1 ^ x_2 * (↑(l - x_1 - x_2) * x.ofLp 2 ^ (l - x_1 - x_2 - 1) * (unit k).ofLp 2))
    fun_prop
  have F : (pz 0 c l m a ha).fn = fun x => (fun y => YY l m y * ga a y) (x - nP c) := by ext; /-> x✝ : Space  ⊢ RF.fn (pz 0 c l m a ha) x✝ = (fun y => YY l m y * ga a y) (x✝ - nP c) -/ simp [fn_pz]
  have tr (f : Space → ℝ) (v : Space) : pd v (fun x => f (x - nP c)) = fun x => pd v f (x - nP c) := by ext x; /-> x : Space  ⊢ pd v (fun x => f (x - nP c)) x = pd v f (x - nP c) -/ simp only [pd, fderiv_comp_sub]
  have tp (k : Fin 3) : Trial (pd (unit k) (pz 0 c l m a ha).fn) := by
    rw [F, tr (fun y => YY l m y * ga a y), Harmonic.pd_mul_fun sY sg, dg]
    --> ⊢ Trial fun x => (fun x => pd (unit k) (YY l m) x * ga a x + YY l m x * (fun x => -2 * a * (x.ofLp k * ga a x)) x) (x - nP c)
    convert trial_pg (P := fun x => pd (unit k) (YY l m) x + YY l m x * (-2 * a * x k)) ((tY k).add (by fun_prop)) ha (nP c) using 2; /-> x✝ : Space  ⊢ … (x✝ - nP c) = (pd (unit k) (YY l m) (x✝ - nP c) + YY l m (x✝ - nP c) * (-2 * a * (x✝ - nP c).ofLp k)) * ga a (x✝ - nP c) -/ ring
  rw [form₁_eq (by fun_prop) T hg]
  --> ⊢ ∑ k, (∫ (x : Space), pd (unit k) (RF.fn (pz 0 c l m a ha)) x * pd (unit k) (RF.fn g) x) / 2 + ∫ (x : Space), 0 * (RF.fn (pz 0 c l m a ha) x * RF.fn g x) = …
  simp only [by_parts (tp _).tempered hg, zero_mul, integral_zero, add_zero, ← sum_div, sum_neg_distrib]
  --> ⊢ (-∑ x, ∫ (x_1 : Space), pd (unit x) (pd (unit x) (RF.fn (pz 0 c l m a ha))) x_1 * RF.fn g x_1) / 2 = …
  rw [← integral_finsetSum _ fun k _ => by have := tp k; generalize pd (unit k) (RF.fn _) = w at this; fun_prop, ← integral_neg, ← integral_div, ip_eq]
  --> ⊢ ∫ (a_1 : Space), (-∑ i, pd (unit i) (pd (unit i) (RF.fn (pz 0 c l m a ha))) a_1 * RF.fn g a_1) / 2 = ∫ (x : Space), RF.fn … x * RF.fn g x
  congr 1; ext x
  --> x : Space  ⊢ (-∑ i, pd (unit i) … x * RF.fn g x) / 2 = …
  rw [← sum_mul, F]
  --> ⊢ -((∑ i, pd (unit i) (pd (unit i) fun x => (fun y => YY l m y * ga a y) (x - nP c)) x) * RF.fn g x) / 2 = …
  conv_lhs => enter [1, 1, 1, 2, k]; rw [tr (fun y => YY l m y * ga a y), tr]
  --> ⊢ -((∑ k, (fun x => pd (unit k) (pd (unit k) fun y => YY l m y * ga a y) (x - nP c)) x) * RF.fn g x) / 2 = …
  rw [← lap, L]; simp only [fn_add, fn_smul, fn_pz]; /-> ⊢ -((4 * a ^ 2 * ‖x - nP c‖ ^ 2 - 2 * a * (2 * ↑l + 3)) * (YY l m (x - nP c) * ga a (x - nP c)) * RF.fn g x) / 2 = (a * (2 * ↑l + 3) * ((‖x - nP c‖ ^ 2) ^ 0 * YY l m (x - nP c) * ga a (x - nP c)) + -2 * a ^ 2 * ((‖x - nP c‖ ^ 2) ^ 1 * YY l m (x - nP c) * ga a (x - nP c))) * RF.fn g x -/ ring
theorem Kin.zero : Kin 0 0 := ⟨isSubspace_trial.zero, fun g _ => by simp [form₁, show (0 : R1).fn = fun _ => 0 from rfl, pd]⟩
theorem Kin.lin {f t f' t'} (h : Kin f t) (k : Kin f' t') (c : ℝ) : Kin (c • f + f') (c • t + t') := by
  have F := isL2Form_form₁ (v := fun _ => 0) (by fun_prop)
  --> F : IsL2Form Trial (form₁ fun x => 0)
  have T : Trial (c • f + f').fn := F.closed c _ _ h.1 k.1
  refine ⟨T, fun g hg => ?_⟩
  --> g : R1;  hg : Trial (RF.fn g)
  --> ⊢ form₁ (fun x => 0) (RF.fn (c • f + f')) (RF.fn g) = (ip (c • t + t')) g
  bil; rw [← h.2 g hg, ← k.2 g hg, F.symm _ _ T hg, F.symm _ _ h.1 hg, F.symm _ _ k.1 hg]; /-> ⊢ form₁ (fun x => 0) (RF.fn g) (RF.fn (c • f + f')) = c * form₁ (fun x => 0) (RF.fn g) (RF.fn f) + form₁ (fun x => 0) (RF.fn g) (RF.fn f') -/ exact F.linear _ hg c _ _ h.1 k.1
theorem Kin.sum {ι} {s : Finset ι} {c : ι → ℝ} {f t : ι → R1} (h : ∀ i, Kin (f i) (t i)) : Kin (∑ i ∈ s, c i • f i) (∑ i ∈ s, c i • t i) := by
  classical
  induction s using Finset.induction with
  --> ⊢ Kin (∑ i ∈ ∅, c i • f i) (∑ i ∈ ∅, c i • t i)
  | empty => exact .zero
  --> i : ι;  hi : i ∉ s;  ih : Kin (∑ i ∈ s, c i • f i) (∑ i ∈ s, c i • t i)
  --> ⊢ Kin (∑ i ∈ insert i s, c i • f i) (∑ i ∈ insert i s, c i • t i)
  | insert i s hi ih => rw [sum_insert hi, sum_insert hi]; /-> ⊢ Kin (c i • f i + ∑ x ∈ s, c x • f x) (c i • t i + ∑ x ∈ s, c x • t x) -/ exact (h i).lin ih _
def kE (u : R1) : ℝ := form₁ (fun _ => 0) u.fn u.fn
theorem kE_nonneg (u) : 0 ≤ kE u := integral_nonneg fun x => by
  --> ⊢ 0 x ≤ ∑ k, pd (unit k) (RF.fn u) x * pd (unit k) (RF.fn u) x / 2 + (fun x => 0) x * (RF.fn u x * RF.fn u x)
  simp only [zero_mul, add_zero]; /-> ⊢ 0 x ≤ ∑ k, pd (unit k) (RF.fn u) x * pd (unit k) (RF.fn u) x / 2 -/ exact sum_nonneg fun _ _ => div_nonneg (mul_self_nonneg _) zero_le_two
theorem Kin.sub {f t u : R1} (h : Kin f t) (hu : Trial u.fn) : Trial (u - f).fn ∧ kE (u - f) = kE u - 2 * ip t u + ip t f := by
  have F := isL2Form_form₁ (v := fun _ => 0) (by fun_prop)
  --> F : IsL2Form Trial (form₁ fun x => 0)
  have e : (u - f).fn = (-1 : ℝ) • f.fn + u.fn := by ext; simp; /-> x✝ : Space  ⊢ RF.fn u x✝ - RF.fn f x✝ = -RF.fn f x✝ + RF.fn u x✝ -/ ring
  have T := F.closed (-1) _ _ h.1 hu
  --> T : Trial (-1 • RF.fn f + RF.fn u)
  rw [kE, e, F.linear _ T _ _ _ h.1 hu, F.symm _ _ T h.1, F.symm _ _ T hu, F.linear _ h.1 _ _ _ h.1 hu, F.linear _ hu _ _ _ h.1 hu, F.symm _ _ hu h.1, h.2 u hu, h.2 f h.1, kE]
  --> ⊢ Trial (-1 • RF.fn f + RF.fn u) ∧ -1 * (-1 * (ip t) f + (ip t) u) + (-1 * (ip t) u + form₁ (fun x => 0) (RF.fn u) (RF.fn u)) = form₁ (fun x => 0) (RF.fn u) (RF.fn u) - 2 * (ip t) u + (ip t) f
  exact ⟨T, by ring⟩
@[fun_prop] theorem slow_ga (a : ℝ) (A : Space) : Slow fun x => ga |a| (x - A) :=
  ⟨by unfold ga; fun_prop, 1, 0, fun x => by simp [ga]; positivity⟩
end Lo
end
end

-- Module PairInt
section
noncomputable section
open QM Finset Numerics
namespace Lo
def hsum2 (d : ℕ) (F : ℕ → ℕ → ℝ) := ∑ i ∈ range (d + 1), ∑ j ∈ range (d + 1 - i), F i j
theorem HRep.mul {l k c d f g} (hf : HRep l c f) (hg : HRep k d g) : HRep (l + k) (fun i j => ∑ x ∈ range (l + 1),
    if x ≤ i then ∑ y ∈ range (l + 1 - x), if y ≤ j ∧ i - x + (j - y) ≤ k then c x y * d (i - x) (j - y) else 0 else 0) fun x => f x * g x := by
  have R := HRep.sum (d := l + k) (n := l + 1) (w := fun _ => 1) fun x hx => HRep.sum (n := l + 1 - x) (w := c x) fun y hy =>
    HRep.sum (n := k + 1) (w := fun _ => 1) fun a ha => HRep.sum (n := k + 1 - a) (w := d a) fun b hb =>
    HRep.mono (a := x + a) (b := y + b) (c := (l - x - y) + (k - a - b)) (by omega)
  --> R : HRep (l + k) (fun i j => ∑ t ∈ range (l + 1), 1 * ∑ t_1 ∈ range (l + 1 - t), c t t_1 * ∑ t_2 ∈ range (k + 1), 1 * ∑ t_3 ∈ range (k + 1 - t_2), d t_2 t_3 * if i = t + t_2 ∧ j = t_1 + t_3 then 1 else 0) fun x => ∑ t ∈ range (l + 1), 1 * ∑ t_1 ∈ range (l + 1 - t), c t t_1 * ∑ t_2 ∈ range (k + 1), 1 * ∑ t_3 ∈ range (k + 1 - t_2), d t_2 t_3 * Lo.mono (t + t_2) (t_1 + t_3) (l - t - t_1 + (k - t_2 - t_3)) x
  simp only [one_mul] at R
  --> R : HRep (l + k) (fun i j => ∑ x ∈ range (l + 1), ∑ x_1 ∈ range (l + 1 - x), c x x_1 * ∑ x_2 ∈ range (k + 1), ∑ t ∈ range (k + 1 - x_2), d x_2 t * if i = x + x_2 ∧ j = x_1 + t then 1 else 0) fun x => ∑ x_1 ∈ range (l + 1), ∑ x_2 ∈ range (l + 1 - x_1), c x_1 x_2 * ∑ x_3 ∈ range (k + 1), ∑ t ∈ range (k + 1 - x_3), d x_3 t * Lo.mono (x_1 + x_3) (x_2 + t) (l - x_1 - x_2 + (k - x_3 - t)) x
  intro z
  --> z : Space
  --> ⊢ (fun x => f x * g x) z = ∑ i ∈ range (l + k + 1), ∑ j ∈ range (l + k + 1 - i), … i j * Lo.mono i j (l + k - i - j) z
  refine Eq.trans ?_ ((R z).trans ?_)
  --> ⊢ (fun x => f x * g x) z = (fun x => ∑ x_1 ∈ range (l + 1), ∑ x_2 ∈ range (l + 1 - x_1), c x_1 x_2 * ∑ x_3 ∈ range (k + 1), ∑ t ∈ range (k + 1 - x_3), d x_3 t * Lo.mono (x_1 + x_3) (x_2 + t) (l - x_1 - x_2 + (k - x_3 - t)) x) z
  · simp only [hf z, hg z, sum_mul]; simp only [mul_sum]; sc x hx; sc y hy; sc a ha; sc b hb; simp only [Lo.mono]; /-> x : ℕ;  hx : x < l + 1;  y : ℕ;  hy : y < l + 1 - x;  a : ℕ;  ha : a < k + 1;  b : ℕ;  hb : b < k + 1 - a  ⊢ c x y * (z.ofLp 0 ^ x * z.ofLp 1 ^ y * z.ofLp 2 ^ (l - x - y)) * (d a b * (z.ofLp 0 ^ a * z.ofLp 1 ^ b * z.ofLp 2 ^ (k - a - b))) = c x y * (d a b * (z.ofLp 0 ^ (x + a) * z.ofLp 1 ^ (y + b) * z.ofLp 2 ^ (l - x - y + (k - a - b)))) -/ ring
  --> ⊢ ∑ i ∈ range (l + k + 1), ∑ j ∈ range (l + k + 1 - i), (fun i j => ∑ x ∈ range (l + 1), ∑ x_1 ∈ range (l + 1 - x), c x x_1 * ∑ x_2 ∈ range (k + 1), ∑ t ∈ range (k + 1 - x_2), d x_2 t * if i = x + x_2 ∧ j = x_1 + t then 1 else 0) i j * Lo.mono i j (l + k - i - j) z = …
  clear R; sc i hi; sc j hj; refine congrArg (· * _) ?_; sc x hx
  --> i : ℕ;  hi : i < l + k + 1;  j : ℕ;  hj : j < l + k + 1 - i;  x : ℕ;  hx : x < l + 1
  --> ⊢ (∑ x_1 ∈ range (l + 1 - x), …) = …
  have Z (y : ℕ) (h : ¬(x ≤ i ∧ y ≤ j ∧ i - x + (j - y) ≤ k)) : ∑ a ∈ range (k + 1), ∑ b ∈ range (k + 1 - a), d a b * (if i = x + a ∧ j = y + b then 1 else 0) = 0 :=
    sum_eq_zero fun a ha => sum_eq_zero fun b hb => by rw [mem_range] at ha hb; /-> y : ℕ;  h : ¬(x ≤ i ∧ y ≤ j ∧ i - x + (j - y) ≤ k);  a : ℕ;  ha : a < k + 1;  b : ℕ;  hb : b < k + 1 - a  ⊢ (d a b * if i = x + a ∧ j = y + b then 1 else 0) = 0 -/ rw [if_neg (by omega), mul_zero]
  split; swap
  --> h✝ : ¬x ≤ i
  --> ⊢ (∑ x_1 ∈ range (l + 1 - x), c x x_1 * ∑ x_2 ∈ range (k + 1), ∑ t ∈ range (k + 1 - x_2), d x_2 t * if i = x + x_2 ∧ j = x_1 + t then 1 else 0) = 0
  · exact sum_eq_zero fun y _ => by rw [Z y (by omega), mul_zero]
  --> h✝ : x ≤ i
  --> ⊢ (∑ x_1 ∈ range (l + 1 - x), c x x_1 * ∑ x_2 ∈ range (k + 1), ∑ t ∈ range (k + 1 - x_2), d x_2 t * if i = x + x_2 ∧ j = x_1 + t then 1 else 0) = ∑ y ∈ range (l + 1 - x), if y ≤ j ∧ i - x + (j - y) ≤ k then c x y * d (i - x) (j - y) else 0
  sc y hy; split; swap
  --> y : ℕ;  hy : y < l + 1 - x;  h✝ : ¬(y ≤ j ∧ i - x + (j - y) ≤ k)
  --> ⊢ (c x y * ∑ x_1 ∈ range (k + 1), ∑ t ∈ range (k + 1 - x_1), d x_1 t * if i = x + x_1 ∧ j = y + t then 1 else 0) = 0
  · rw [Z y (by omega), mul_zero]
  --> y : ℕ;  hy : y < l + 1 - x;  h✝ : y ≤ j ∧ i - x + (j - y) ≤ k
  --> ⊢ (c x y * ∑ x_1 ∈ range (k + 1), ∑ t ∈ range (k + 1 - x_1), d x_1 t * if i = x + x_1 ∧ j = y + t then 1 else 0) = c x y * d (i - x) (j - y)
  rw [sum_eq_single_of_mem (i - x) (mem_range.2 (by omega)) fun a _ h => sum_eq_zero fun b _ => by rw [if_neg (by omega), mul_zero],
    sum_eq_single_of_mem (j - y) (mem_range.2 (by omega)) fun a _ h => by rw [if_neg (by omega), mul_zero], if_pos (by omega), mul_one]
theorem int_mono (i j k : ℕ) {p : ℝ} (hp : 0 < p) (P : Space) : ∫ y, mono i j k y * ga p (y - P) =
    ∑ a ∈ range (i + 1), ∑ b ∈ range (j + 1), ∑ c ∈ range (k + 1), (hCh i a * hGm (i - a) p * (hCh j b * hGm (j - b) p) * (hCh k c * hGm (k - c) p)) * mono a b c P := by
  have Q (f g h : ℝ → ℝ) : ∫ x : Space, f (x 0) * (g (x 1) * h (x 2)) = (∫ x, f x) * ((∫ x, g x) * ∫ x, h x) := by
    simpa [Fin.prod_univ_three, mul_assoc] using HermiteGaussian.integral_prod_coord ![f, g, h]
  let F := fun (n : ℕ) (P x : ℝ) => (x - 0) ^ n * Real.exp (-p * (x - P) ^ 2)
  refine Eq.trans ?_ ((Q (F i (P 0)) (F j (P 1)) (F k (P 2))).trans ?_)
  --> ⊢ … = ∫ (x : Space), F i (P.ofLp 0) (x.ofLp 0) * (F j (P.ofLp 1) (x.ofLp 1) * F k (P.ofLp 2) (x.ofLp 2))
  · congr 1; ext x; simp only [F, mono, ga, nsq, mul_add, Real.exp_add, PiLp.sub_apply, sub_zero]; /-> x : Space  ⊢ x.ofLp 0 ^ i * x.ofLp 1 ^ j * x.ofLp 2 ^ k * (Real.exp (-p * (x.ofLp 0 - P.ofLp 0) ^ 2) * Real.exp (-p * (x.ofLp 1 - P.ofLp 1) ^ 2) * Real.exp (-p * (x.ofLp 2 - P.ofLp 2) ^ 2)) = x.ofLp 0 ^ i * Real.exp (-p * (x.ofLp 0 - P.ofLp 0) ^ 2) * (x.ofLp 1 ^ j * Real.exp (-p * (x.ofLp 1 - P.ofLp 1) ^ 2) * (x.ofLp 2 ^ k * Real.exp (-p * (x.ofLp 2 - P.ofLp 2) ^ 2))) -/ ring
  --> ⊢ (∫ (x : ℝ), F i (P.ofLp 0) x) * ((∫ (x : ℝ), F j (P.ofLp 1) x) * ∫ (x : ℝ), F k (P.ofLp 2) x) = …
  simp only [F, gshift _ hp, sum_mul]; simp only [mul_sum]; sc a ha; sc b hb; sc c hc; simp only [mono, sub_zero]; /-> a : ℕ;  ha : a < i + 1;  b : ℕ;  hb : b < j + 1;  c : ℕ;  hc : c < k + 1  ⊢ hCh i a * P.ofLp 0 ^ a * hGm (i - a) p * (hCh j b * P.ofLp 1 ^ b * hGm (j - b) p * (hCh k c * P.ofLp 2 ^ c * hGm (k - c) p)) = … * (P.ofLp 0 ^ a * P.ofLp 1 ^ b * P.ofLp 2 ^ c) -/ ring
theorem int_mono0 (i j k : ℕ) {p : ℝ} (hp : 0 < p) : ∫ y, mono i j k y * ga p y = hGm i p * hGm j p * hGm k p := by
  simpa [mono, zero_pow_eq, hCh] using int_mono i j k hp 0
def mg (i j k : ℕ) (p : ℝ) (hp : 0 < p) : R1 := .mk _ (trial_pg (temp_mono i j k) hp (nP 0)).rapid
def kw (a : ℝ) : R2 →ₗ[ℝ] ℝ :=
  have s : Slow fun y : Config 2 => ga |a| (y 0 - y 1) := ⟨by unfold ga; fun_prop, 1, 0, fun x => by simp [ga]; /-> ⊢ 0 ≤ |a| * ‖x 0 - x 1‖ ^ 2 -/ positivity⟩
  { toFun f := ∫ y : Config 2, ga |a| (y 0 - y 1) * f.fn y
    map_add' f g := by simp only [fn_add, mul_add]; /-> ⊢ ∫ (y : Config 2), ga |a| (y 0 - y 1) * RF.fn f y + ga |a| (y 0 - y 1) * RF.fn g y = (∫ (y : Config 2), ga |a| (y 0 - y 1) * RF.fn f y) + ∫ (y : Config 2), ga |a| (y 0 - y 1) * RF.fn g y -/ exact integral_add (s.weight.mul_rapid f.rapid).integrable (s.weight.mul_rapid g.rapid).integrable
    map_smul' c _ := by simp [mul_left_comm _ c, integral_const_mul] }
theorem slow_kw (a : ℝ) : Slow fun y : Config 2 => ga |a| (y 0 - y 1) := ⟨by unfold ga; fun_prop, 1, 0, fun x => by simp [ga]; positivity⟩
theorem cn_zero {i x} (h : i < x ∨ (i - x) % 2 = 1) : pCn i x = 0 := by
  rcases h with h | h; simp [pCn, hCh, Nat.choose_eq_zero_of_lt h]; /-> h : (i - x) % 2 = 1 -/ simp [pCn, nu_odd h]
def rad1 (N M n : ℕ) (p q a : ℝ) : ℝ := √(Real.pi / (p + q * a / (q + a))) ^ 3 * (1 / (2 * (p + q * a / (q + a)))) ^ ((N + (M - 2 * n)) / 2) *
  (√(Real.pi / (q + a)) ^ 3 * (1 / (2 * (q + a))) ^ n * (a / (q + a)) ^ (M - 2 * n))
theorem kw_mono {i j k t u v N M : ℕ} (hN : i + j + k = N) (hM : t + u + v = M) (p q hp hq a) : kw a (tens (mg i j k p hp) (mg t u v q hq)) =
    ∑ n ∈ range (pNj N M), ∑ x ∈ range (M - 2 * n + 1), ∑ y ∈ range (M - 2 * n + 1 - x),
      (hNu (i + x) * hNu (j + y) * hNu (k + (M - 2 * n - x - y))) * (pCn t x * pCn u y * pCn v (M - 2 * n - x - y)) * rad1 N M n p q |a| := by
  refine (int_pair (F := fun x y => ga |a| (x - y) * ((mg i j k p hp).fn x * (mg t u v q hq).fn y)) ((slow_kw a).weight.mul_rapid (tens (mg i j k p hp) (mg t u v q hq)).rapid).integrable).trans ?_
  --> ⊢ ∫ (x : Space) (y : Space), ga |a| (x - y) * (RF.fn (mg i j k p hp) x * RF.fn (mg t u v q hq) y) = …
  have ha := abs_nonneg a; generalize |a| = a at ha
  --> ha : 0 ≤ a
  --> ⊢ ∫ (x : Space) (y : Space), ga a (x - y) * … = ∑ n ∈ range (pNj N M), ∑ x ∈ range (M - 2 * n + 1), ∑ y ∈ range (M - 2 * n + 1 - x), … * rad1 N M n p q a
  have hs : 0 < q + a := by positivity
  have hP : 0 < p + q * a / (q + a) := by positivity
  rw [← integral_add_right_eq_self _ (nP 0)]
  --> ⊢ ∫ (x : Space), ∫ (y : Space), ga a (x + nP 0 - y) * (RF.fn (mg i j k p hp) (x + nP 0) * RF.fn (mg t u v q hq) y) ∂volume = …
  conv_lhs => enter [2, x]; rw [← integral_add_right_eq_self _ (nP 0)]
  --> ⊢ ∫ (x : Space), ∫ (x_1 : Space), ga a (x + nP 0 - (x_1 + nP 0)) * (RF.fn (mg i j k p hp) (x + nP 0) * RF.fn (mg t u v q hq) (x_1 + nP 0)) ∂volume ∂volume = …
  have e (x y : Space) : ga a (x - y) * (mono i j k x * ga p x * (mono t u v y * ga q y)) = mono i j k x * ga (p + q * a / (q + a)) x * (mono t u v y * ga (q + a) (y - (a / (q + a)) • x)) := by
    have : ga a (x - y) * ga p x * ga q y = ga (p + q * a / (q + a)) x * ga (q + a) (y - (a / (q + a)) • x) := by
      simp only [ga, ← Real.exp_add, nsq, PiLp.sub_apply, PiLp.smul_apply, smul_eq_mul]; congr 1; field_simp; /-> ⊢ (-(a * ((x.ofLp 0 - y.ofLp 0) ^ 2 + (x.ofLp 1 - y.ofLp 1) ^ 2 + (x.ofLp 2 - y.ofLp 2) ^ 2)) + -(p * (x.ofLp 0 ^ 2 + x.ofLp 1 ^ 2 + x.ofLp 2 ^ 2)) + -(q * (y.ofLp 0 ^ 2 + y.ofLp 1 ^ 2 + y.ofLp 2 ^ 2))) * (q + a) = -((x.ofLp 0 ^ 2 + x.ofLp 1 ^ 2 + x.ofLp 2 ^ 2) * (p * (q + a) + a * q)) + -((y.ofLp 0 * (q + a) - a * x.ofLp 0) ^ 2 + (y.ofLp 1 * (q + a) - a * x.ofLp 1) ^ 2 + (y.ofLp 2 * (q + a) - a * x.ofLp 2) ^ 2) -/ ring
    linear_combination (mono i j k x * mono t u v y) * this
  have e2 (c g β : ℝ) (x : Space) (a b d : ℕ) : mono i j k x * g * (c * mono a b d (β • x)) = c * β ^ (a + b + d) * (mono (i + a) (j + b) (k + d) x * g) := by
    simp only [mono, PiLp.smul_apply, smul_eq_mul]; /-> ⊢ x.ofLp 0 ^ i * x.ofLp 1 ^ j * x.ofLp 2 ^ k * g * (c * ((β * x.ofLp 0) ^ a * (β * x.ofLp 1) ^ b * (β * x.ofLp 2) ^ d)) = c * β ^ (a + b + d) * (x.ofLp 0 ^ (i + a) * x.ofLp 1 ^ (j + b) * x.ofLp 2 ^ (k + d) * g) -/ ring
  simp only [mg, fn_mk, add_sub_cancel_right, add_sub_add_right_eq_sub, e, integral_const_mul, int_mono _ _ _ hs, sum_sigma', mul_sum, e2]
  rw [integral_finsetSum _ fun z _ => Integrable.const_mul (by simpa using (trial_pg (temp_mono _ _ _) hP 0).rapid.integrable) _]
  simp only [integral_const_mul, int_mono0 _ _ _ hP, rad1]
  clear e e2
  generalize p + q * a / (q + a) = P at hP; generalize q + a = s at hs
  --> P : ℝ;  hP : 0 < P;  s : ℝ;  hs : 0 < s  ⊢ (long)
  let A := fun x y z => (hNu (i + x) * hNu (j + y) * hNu (k + z)) * (pCn t x * pCn u y * pCn v z)
  have nz {x y z : ℕ} {r : ℝ} (h : A x y z * r ≠ 0) : ((i + x) % 2 ≠ 1 ∧ (j + y) % 2 ≠ 1 ∧ (k + z) % 2 ≠ 1) ∧ ¬(t < x ∨ (t - x) % 2 = 1) ∧ ¬(u < y ∨ (u - y) % 2 = 1) ∧ ¬(v < z ∨ (v - z) % 2 = 1) := by
    refine ⟨⟨?_, ?_, ?_⟩, ?_, ?_, ?_⟩ <;> intro c <;> apply h <;> first | simp [A, nu_odd c] | simp [A, cn_zero c]
  let B := fun J : ℕ => √(Real.pi / P) ^ 3 * (1 / √(2 * P)) ^ (N + J) * (√(Real.pi / s) ^ 3 * (1 / √(2 * s)) ^ (M - J) * (a / s) ^ J)
  refine (sum_congr rfl (g := fun z => A z.1 z.2.1 z.2.2 * B (z.1 + z.2.1 + z.2.2)) ?_).trans (Eq.trans ?_
    (sum_congr rfl (f := fun z => A z.2.1 z.2.2 (M - 2 * z.1 - z.2.1 - z.2.2) * B (M - 2 * z.1)) ?_))
  --> ⊢ ∀ x ∈ (range (t + 1)).sigma fun a => (range (u + 1)).sigma fun a => range (v + 1), hCh t x.fst * hGm (t - x.fst) s * (hCh u x.snd.fst * hGm (u - x.snd.fst) s) * (hCh v x.snd.snd * hGm (v - x.snd.snd) s) * (a / s) ^ (x.fst + x.snd.fst + x.snd.snd) * (hGm (i + x.fst) P * hGm (j + x.snd.fst) P * hGm (k + x.snd.snd) P) = A x.fst x.snd.fst x.snd.snd * B (x.fst + x.snd.fst + x.snd.snd)
  · rintro ⟨x, y, z⟩ h; simp only [mem_sigma, mem_range] at h
    --> x y z : ℕ;  h : x < t + 1 ∧ y < u + 1 ∧ z < v + 1  ⊢ (long)
    simp only [A, B, hGm, pCn, ← hN, show M - (x + y + z) = (t - x) + (u - y) + (v - z) by omega]; ring
  swap
  · rintro ⟨n, x, y⟩ h; simp only [mem_sigma, mem_range, pNj] at h
    --> n x y : ℕ
    --> h : (n < if (N + M) % 2 = 0 then M / 2 + 1 else 0) ∧ x < M - 2 * n + 1 ∧ y < M - 2 * n + 1 - x
    --> ⊢ (long)
    have sq {r : ℝ} (h : 0 < r) (n : ℕ) : (1 / (2 * r)) ^ n = (1 / √(2 * r)) ^ (2 * n) := by rw [pow_mul, div_pow _ _ 2, one_pow, Real.sq_sqrt (by positivity)]
    simp only [A, B, sq hP, sq hs]
    --> ⊢ … * (√(Real.pi / P) ^ 3 * (1 / √(2 * P)) ^ (N + (M - 2 * n)) * (√(Real.pi / s) ^ 3 * (1 / √(2 * s)) ^ (M - (M - 2 * n)) * (a / s) ^ (M - 2 * n))) = hNu (i + x) * hNu (j + y) * hNu (k + (M - 2 * n - x - y)) * (pCn t x * pCn u y * pCn v (M - 2 * n - x - y)) * (√(Real.pi / P) ^ 3 * (1 / √(2 * P)) ^ (2 * ((N + (M - 2 * n)) / 2)) * (√(Real.pi / s) ^ 3 * (1 / √(2 * s)) ^ (2 * n) * (a / s) ^ (M - 2 * n)))
    rw [show M - (M - 2 * n) = 2 * n by split at h <;> omega, show 2 * ((N + (M - 2 * n)) / 2) = N + (M - 2 * n) by split at h <;> omega]
  --> ⊢ ∑ z ∈ (range (t + 1)).sigma fun a => (range (u + 1)).sigma fun a => range (v + 1), A z.fst z.snd.fst z.snd.snd * B (z.fst + z.snd.fst + z.snd.snd) = ∑ z ∈ (range (pNj N M)).sigma fun a => (range (M - 2 * a + 1)).sigma fun a_1 => range (M - 2 * a + 1 - a_1), A z.snd.fst z.snd.snd (M - 2 * z.fst - z.snd.fst - z.snd.snd) * B (M - 2 * z.fst)
  clear_value A B
  have nj (n : ℕ) : n < pNj N M ↔ (N + M) % 2 = 0 ∧ 2 * n ≤ M := by unfold pNj; /-> ⊢ (n < if (N + M) % 2 = 0 then M / 2 + 1 else 0) ↔ (N + M) % 2 = 0 ∧ 2 * n ≤ M -/ split <;> omega
  symm
  --> ⊢ … = ∑ z ∈ (range (t + 1)).sigma fun a => (range (u + 1)).sigma fun a => range (v + 1), A z.fst z.snd.fst z.snd.snd * B (z.fst + z.snd.fst + z.snd.snd)
  refine sum_bij_ne_zero (fun z _ _ => ⟨z.2.1, z.2.2, M - 2 * z.1 - z.2.1 - z.2.2⟩) ?_ ?_ ?_ ?_
  --> ⊢ ∀ a ∈ …, A a.snd.fst a.snd.snd (M - 2 * a.fst - a.snd.fst - a.snd.snd) * B (M - 2 * a.fst) ≠ 0 → ⟨a.snd.fst, ⟨a.snd.snd, M - 2 * a.fst - a.snd.fst - a.snd.snd⟩⟩ ∈ …
  · rintro ⟨n, x, y⟩ h c; have := (nz c).2; simp only [mem_sigma, mem_range] at this ⊢; omega
  · rintro ⟨n, x, y⟩ h _ ⟨n', x', y'⟩ h' _ e; simp only [mem_sigma, mem_range, nj] at h h'; simp at e ⊢; omega
  --> ⊢ ∀ b ∈ …, A b.fst b.snd.fst b.snd.snd * B (b.fst + b.snd.fst + b.snd.snd) ≠ 0 → ∃ a, ∃ (_ : a ∈ (range (pNj N M)).sigma fun a => (range (M - 2 * a + 1)).sigma fun a_1 => range (M - 2 * a + 1 - a_1)) (_ : A a.snd.fst a.snd.snd (M - 2 * a.fst - a.snd.fst - a.snd.snd) * B (M - 2 * a.fst) ≠ 0), ⟨a.snd.fst, ⟨a.snd.snd, M - 2 * a.fst - a.snd.fst - a.snd.snd⟩⟩ = b
  · rintro ⟨x, y, z⟩ h c; have := nz c; simp only [not_or] at this
    --> x y z : ℕ
    --> h : ⟨x, ⟨y, z⟩⟩ ∈ (range (t + 1)).sigma fun a => (range (u + 1)).sigma fun a => range (v + 1)
    --> c : A ⟨x, ⟨y, z⟩⟩.fst ⟨x, ⟨y, z⟩⟩.snd.fst ⟨x, ⟨y, z⟩⟩.snd.snd * B (⟨x, ⟨y, z⟩⟩.fst + ⟨x, ⟨y, z⟩⟩.snd.fst + ⟨x, ⟨y, z⟩⟩.snd.snd) ≠ 0
    --> this : ((i + x) % 2 ≠ 1 ∧ (j + y) % 2 ≠ 1 ∧ (k + z) % 2 ≠ 1) ∧ (¬t < x ∧ ¬(t - x) % 2 = 1) ∧ (¬u < y ∧ ¬(u - y) % 2 = 1) ∧ ¬v < z ∧ ¬(v - z) % 2 = 1
    --> ⊢ ∃ a, ∃ (_ : …) (_ : …), … = ⟨x, ⟨y, z⟩⟩
    obtain ⟨n, hn⟩ : ∃ n, M = x + y + z + 2 * n := ⟨(M - x - y - z) / 2, by omega⟩
    have e1 : M - 2 * n = x + y + z := by omega
    have e2 : x + y + z - x - y = z := by omega
    exact ⟨⟨n, x, y⟩, by simp only [mem_sigma, mem_range, nj]; omega, by simpa only [e1, e2] using c, by simp only [e1, e2]⟩
  · rintro ⟨n, x, y⟩ h _; simp only [mem_sigma, mem_range] at h; dsimp only; congr 2; /-> n x y : ℕ;  h₂✝ : A ⟨n, ⟨x, y⟩⟩.snd.fst ⟨n, ⟨x, y⟩⟩.snd.snd (M - 2 * ⟨n, ⟨x, y⟩⟩.fst - ⟨n, ⟨x, y⟩⟩.snd.fst - ⟨n, ⟨x, y⟩⟩.snd.snd) * B (M - 2 * ⟨n, ⟨x, y⟩⟩.fst) ≠ 0;  h : n < pNj N M ∧ x < M - 2 * n + 1 ∧ y < M - 2 * n + 1 - x  ⊢ M - 2 * n = x + y + (M - 2 * n - x - y) -/ omega
def KK (r : ℝ) : ℝ := ∑ k ∈ range pNk, pKc k * Real.exp (-pKa k * r ^ 2)
theorem slow_KK : Slow fun y : Config 2 => KK ‖y 0 - y 1‖ := Slow.sum _ fun k _ => (Slow.const _).mul (slow_kw (pKd k))
def KF : R2 →ₗ[ℝ] R2 →ₗ[ℝ] ℝ := wip _ slow_KK.weight
def angF (l a : ℕ) (x : Space) : ℝ := if a % 2 = 0 then YY l (a / 2) x else ∑ m ∈ range (2 * l + 1), aV (a / 2) m * YY l m x
theorem ang_rep (l a) : HRep l (pPc_d l a) (angF l a) := by
  unfold pPc_d angF; by_cases h : a % 2 = 0 <;> simp only [h, if_true, if_false]
  --> h : a % 2 = 0  ⊢ HRep l (fun i j => hY 0 l (a / 2) i j) fun x => YY l (a / 2) x
  exacts [y_rep0 _ _, HRep.sum fun m _ => y_rep0 l m]
def pa (l a e : ℕ) : R1 := if a % 2 = 0 then pr 0 l (a / 2) e else ∑ m ∈ range (2 * l + 1), aV (a / 2) m • pr 0 l m e
theorem fn_pa (l a e x) : (pa l a e).fn x = angF l a (x - nP 0) * ga (hEx e) (x - nP 0) := by
  unfold pa angF; /-> ⊢ RF.fn (if a % 2 = 0 then pr 0 l (a / 2) e else ∑ m ∈ range (2 * l + 1), aV (a / 2) m • pr 0 l m e) x = (if a % 2 = 0 then YY l (a / 2) (x - nP 0) else ∑ m ∈ range (2 * l + 1), aV (a / 2) m * YY l m (x - nP 0)) * ga (hEx e) (x - nP 0) -/ split <;> simp [fn_pr, sum_mul, mul_assoc]
theorem fl_zero {l a k b x y} (h : pFl l a k b (x % 2) (y % 2) = 0) (J) : pH1 l a k b J x y = 0 ∧ pH2 l a k b J x y = 0 := by
  have Z : ∀ i ∈ range (l + k + 1), ∀ j ∈ range (l + k + 1 - i), i % 2 = x % 2 ∧ j % 2 = y % 2 → pPp l a k b i j = 0 := by
    intro i hi j hj c
    --> i : ℕ;  hi : i ∈ range (l + k + 1);  j : ℕ;  hj : j ∈ range (l + k + 1 - i)
    --> c : i % 2 = x % 2 ∧ j % 2 = y % 2
    rw [pFl_eq, pFl_d] at h
    --> h : (if ∑ i ∈ range (l + k + 1), ∑ j ∈ range (l + k + 1 - i), |if i % 2 = x % 2 ∧ j % 2 = y % 2 then pPp l a k b i j else 0| = 0 then 0 else 1) = 0
    have s := Classical.byContradiction fun n => one_ne_zero ((if_neg n).symm.trans h)
    --> s : ∑ i ∈ range (l + k + 1), ∑ j ∈ range (l + k + 1 - i), |if i % 2 = x % 2 ∧ j % 2 = y % 2 then pPp l a k b i j else 0| = 0
    have := (sum_eq_zero_iff_of_nonneg fun _ _ => abs_nonneg _).1 ((sum_eq_zero_iff_of_nonneg fun _ _ => sum_nonneg fun _ _ => abs_nonneg _).1 s i hi) j hj
    --> this : |if i % 2 = x % 2 ∧ j % 2 = y % 2 then pPp l a k b i j else 0| = 0
    simpa [c] using this
  rw [pH1_eq, pH2_eq, pH1_d, pH2_d]
  --> ⊢ (∑ i ∈ range (l + k + 1), if (i + x) % 2 = 1 then 0 else hNu (i + x) * ∑ j ∈ range (l + k + 1 - i), if (j + y) % 2 = 1 then 0 else hNu (j + y) * (hNu (l + k - i - j + (J - x - y)) * pPp l a k b i j)) = 0 ∧ (∑ i ∈ range (l + k + 1), if i < x ∨ (i - x) % 2 = 1 then 0 else pCn i x * ∑ j ∈ range (l + k + 1 - i), if j < y ∨ (j - y) % 2 = 1 then 0 else pCn j y * (pCn (l + k - i - j) (J - x - y) * pPp l a k b i j)) = 0
  constructor <;> refine sum_eq_zero fun i hi => ite_eq_left_iff.2 fun p => mul_eq_zero_of_right _ (sum_eq_zero fun j hj => ite_eq_left_iff.2 fun q => ?_) <;>
    rw [Z i hi j hj (by omega), mul_zero, mul_zero]
theorem pAng_eq (l a k b L A K B n) : pAng l a k b L A K B n =
    ∑ x ∈ range (k + K - 2 * n + 1), ∑ y ∈ range (k + K - 2 * n + 1 - x), pH1 l a L A (k + K - 2 * n) x y * pH2 k b K B (k + K - 2 * n) x y := by
  rw [pAng, pRows]; generalize k + K - 2 * n = J; sc x hx
  --> J x : ℕ;  hx : x < J + 1
  --> ⊢ (if x % 2 = 0 then pRow l a k b L A K B J x (pLive l a k b L A K B 0 0) (pLive l a k b L A K B 0 1) else pRow l a k b L A K B J x (pLive l a k b L A K B 1 0) (pLive l a k b L A K B 1 1)) = ∑ y ∈ range (J + 1 - x), pH1 l a L A J x y * pH2 k b K B J x y
  have Z (y : ℕ) (h : (if y % 2 = 0 then pLive l a k b L A K B (x % 2) 0 else pLive l a k b L A K B (x % 2) 1) = 0) : pH1 l a L A J x y * pH2 k b K B J x y = 0 := by
    have e : pLive l a k b L A K B (x % 2) (y % 2) = 0 := by rcases Nat.mod_two_eq_zero_or_one y with e | e <;> simpa [e] using h
    clear h; rw [pLive] at e; split at e
    --> h✝ : a % 2 = 1;  e : 1 = 0
    · omega
    --> h✝ : ¬a % 2 = 1;  e : pFl l a L A (x % 2) (y % 2) * pFl k b K B (x % 2) (y % 2) = 0
    rcases Nat.mul_eq_zero.1 e with e | e <;> simp [fl_zero e J]
  trans pRow l a k b L A K B J x (pLive l a k b L A K B (x % 2) 0) (pLive l a k b L A K B (x % 2) 1)
  --> ⊢ … = pRow l a k b L A K B J x (pLive l a k b L A K B (x % 2) 0) (pLive l a k b L A K B (x % 2) 1)
  · rcases Nat.mod_two_eq_zero_or_one x with e | e <;> simp [e]
  --> ⊢ pRow l a k b L A K B J x (pLive l a k b L A K B (x % 2) 0) (pLive l a k b L A K B (x % 2) 1) = …
  rw [pRow]; split
  --> h✝ : pLive l a k b L A K B (x % 2) 0 = 0 ∧ pLive l a k b L A K B (x % 2) 1 = 0
  --> ⊢ 0 = ∑ y ∈ range (J + 1 - x), pH1 l a L A J x y * pH2 k b K B J x y
  · rename_i h; /-> h : pLive l a k b L A K B (x % 2) 0 = 0 ∧ pLive l a k b L A K B (x % 2) 1 = 0 -/ exact (sum_eq_zero fun y _ => Z y (by rw [h.1, h.2, ite_self])).symm
  --> h✝ : ¬(pLive l a k b L A K B (x % 2) 0 = 0 ∧ pLive l a k b L A K B (x % 2) 1 = 0)
  --> ⊢ (∑ y ∈ range (J + 1 - x), if (if y % 2 = 0 then pLive l a k b L A K B (x % 2) 0 else pLive l a k b L A K B (x % 2) 1) = 0 then 0 else …) = ∑ y ∈ range (J + 1 - x), pH1 l a L A J x y * pH2 k b K B J x y
  · sc y hy; /-> y : ℕ;  hy : y < J + 1 - x  ⊢ (if … then 0 else …) = … -/ exact ite_eq_right_iff.2 fun h => (Z y h).symm
theorem KF_pa (l a e k b g L A f K B h) : KF (tens (pa l a e) (pa k b g)) (tens (pa L A f) (pa K B h)) =
    ∑ n ∈ range (pNj (l + L) (k + K)), pAng l a k b L A K B n * pRad (l + L) (k + K) n e f g h := by
  let T := fun d : ℕ => (range (d + 1)).sigma fun i => range (d + 1 - i)
  let D := fun l a e L A f => ∑ z ∈ T (l + L), pPp l a L A z.1 z.2 • mg z.1 z.2 (l + L - z.1 - z.2) _ (add_pos (ex_pos e) (ex_pos f))
  have hD (l a e L A f : ℕ) (x : Space) : (D l a e L A f).fn x = (pa l a e).fn x * (pa L A f).fn x := by
    have := (ang_rep l a).mul (ang_rep L A) (x - nP 0)
    --> this : (fun x => angF l a x * angF L A x) (x - nP 0) = ∑ i ∈ range (l + L + 1), ∑ j ∈ range (l + L + 1 - i), (fun i j => ∑ x ∈ range (l + 1), if x ≤ i then ∑ y ∈ range (l + 1 - x), if y ≤ j ∧ i - x + (j - y) ≤ L then pPc_d l a x y * pPc_d L A (i - x) (j - y) else 0 else 0) i j * mono i j (l + L - i - j) (x - nP 0)
    simp only at this
    --> this : angF l a (x - nP 0) * angF L A (x - nP 0) = ∑ x_1 ∈ range (l + L + 1), ∑ x_2 ∈ range (l + L + 1 - x_1), (∑ x ∈ range (l + 1), if x ≤ x_1 then ∑ y ∈ range (l + 1 - x), if y ≤ x_2 ∧ x_1 - x + (x_2 - y) ≤ L then pPc_d l a x y * pPc_d L A (x_1 - x) (x_2 - y) else 0 else 0) * mono x_1 x_2 (l + L - x_1 - x_2) (x - nP 0)
    rw [fn_pa, fn_pa, mul_mul_mul_comm, ga_mul, this]
    --> ⊢ RF.fn (D l a e L A f) x = (∑ x_1 ∈ range (l + L + 1), ∑ x_2 ∈ range (l + L + 1 - x_1), (∑ x ∈ range (l + 1), if x ≤ x_1 then ∑ y ∈ range (l + 1 - x), if y ≤ x_2 ∧ x_1 - x + (x_2 - y) ≤ L then pPc_d l a x y * pPc_d L A (x_1 - x) (x_2 - y) else 0 else 0) * mono x_1 x_2 (l + L - x_1 - x_2) (x - nP 0)) * ga (hEx e + hEx f) (x - nP 0)
    simp only [D, T, fn_sum, sum_sigma, fn_smul, mg, fn_mk, pPp_eq]
    --> ⊢ ∑ i ∈ range (l + L + 1), ∑ i_1 ∈ range (l + L + 1 - i), pPp_d l a L A i i_1 * (mono i i_1 (l + L - i - i_1) (x - nP 0) * ga (hEx e + hEx f) (x - nP 0)) = …
    rw [sum_mul]; sc i hi; rw [sum_mul]; sc j hj; rw [mul_assoc]; /-> i : ℕ;  hi : i < l + L + 1;  j : ℕ;  hj : j < l + L + 1 - i  ⊢ pPp_d l a L A i j * (mono i j (l + L - i - j) (x - nP 0) * ga (hEx e + hEx f) (x - nP 0)) = (∑ x ∈ range (l + 1), if x ≤ i then ∑ y ∈ range (l + 1 - x), if y ≤ j ∧ i - x + (j - y) ≤ L then pPc_d l a x y * pPc_d L A (i - x) (j - y) else 0 else 0) * (mono i j (l + L - i - j) (x - nP 0) * ga (hEx e + hEx f) (x - nP 0)) -/ simp only [pPp_d, pPc_eq]
  trans ∑ c ∈ range pNk, pKc c * kw (pKd c) (tens (D l a e L A f) (D k b g K B h))
  --> ⊢ … = ∑ c ∈ range pNk, pKc c * (kw (pKd c)) ((tens (D l a e L A f)) (D k b g K B h))
  · simp only [kw, LinearMap.coe_mk, AddHom.coe_mk, ← integral_const_mul]
    --> ⊢ … = ∑ c ∈ range pNk, ∫ (a_1 : Config 2), pKc c * (ga |pKd c| (a_1 0 - a_1 1) * RF.fn … a_1)
    rw [← integral_finsetSum _ fun c _ => ((slow_kw _).weight.mul_rapid (RF.rapid _)).integrable.const_mul _, KF, wip_eq]
    --> ⊢ ∫ (x : Config 2), KK ‖x 0 - x 1‖ * (RF.fn ((tens (pa l a e)) (pa k b g)) x * RF.fn ((tens (pa L A f)) (pa K B h)) x) = ∫ (a_1 : Config 2), ∑ i ∈ range pNk, pKc i * (ga |pKd i| (a_1 0 - a_1 1) * …)
    congr 1; ext y; simp only [KK, sum_mul, fn_tens, hD]; sc c hc; rw [ga, pKa]; /-> y : Config 2;  c : ℕ;  hc : c < pNk  ⊢ pKc c * Real.exp (-|pKd c| * ‖y 0 - y 1‖ ^ 2) * (RF.fn (pa l a e) (y 0) * RF.fn (pa k b g) (y 1) * (RF.fn (pa L A f) (y 0) * RF.fn (pa K B h) (y 1))) = pKc c * (Real.exp (-|pKd c| * ‖y 0 - y 1‖ ^ 2) * (RF.fn (pa l a e) (y 0) * RF.fn (pa L A f) (y 0) * (RF.fn (pa k b g) (y 1) * RF.fn (pa K B h) (y 1)))) -/ ring
  --> ⊢ ∑ c ∈ range pNk, pKc c * (kw (pKd c)) ((tens (D l a e L A f)) (D k b g K B h)) = …
  have H1 (J x y : ℕ) : pH1 l a L A J x y = ∑ z ∈ T (l + L), pPp l a L A z.1 z.2 * (hNu (z.1 + x) * hNu (z.2 + y) * hNu (l + L - z.1 - z.2 + (J - x - y))) := by
    have q (n : ℕ) (r : ℝ) : (if n % 2 = 1 then 0 else hNu n * r) = hNu n * r := by split; simp [nu_odd ‹_›]; /-> h✝ : ¬n % 2 = 1  ⊢ hNu n * r = hNu n * r -/ rfl
    simp only [pH1_eq, pH1_d, q]; simp only [T, sum_sigma, mul_sum]; sc i hi; sc j hj; /-> i : ℕ;  hi : i < l + L + 1;  j : ℕ;  hj : j < l + L + 1 - i  ⊢ hNu (i + x) * (hNu (j + y) * (hNu (l + L - i - j + (J - x - y)) * pPp l a L A i j)) = pPp l a L A i j * (hNu (i + x) * hNu (j + y) * hNu (l + L - i - j + (J - x - y))) -/ ring
  have H2 (J x y : ℕ) : pH2 k b K B J x y = ∑ z ∈ T (k + K), pPp k b K B z.1 z.2 * (pCn z.1 x * pCn z.2 y * pCn (k + K - z.1 - z.2) (J - x - y)) := by
    have q (i x : ℕ) (r : ℝ) : (if i < x ∨ (i - x) % 2 = 1 then 0 else pCn i x * r) = pCn i x * r := by split; simp [cn_zero ‹_›]; /-> h✝ : ¬(i < x ∨ (i - x) % 2 = 1)  ⊢ pCn i x * r = pCn i x * r -/ rfl
    simp only [pH2_eq, pH2_d, q]; simp only [T, sum_sigma, mul_sum]; sc i hi; sc j hj; /-> i : ℕ;  hi : i < k + K + 1;  j : ℕ;  hj : j < k + K + 1 - i  ⊢ pCn i x * (pCn j y * (pCn (k + K - i - j) (J - x - y) * pPp k b K B i j)) = pPp k b K B i j * (pCn i x * pCn j y * pCn (k + K - i - j) (J - x - y)) -/ ring
  have R (N M n : ℕ) : pRad N M n e f g h = ∑ c ∈ range pNk, pKc c * rad1 N M n (hEx e + hEx f) (hEx g + hEx h) |pKd c| := by
    have q (e f : ℕ) : hEx (max e f) + hEx (min e f) = hEx e + hEx f := by rcases le_total e f with z | z <;> simp [z, add_comm]
    simp only [pRad, pR0_eq, pR0_d, pRa_eq, pRb_eq, pRa_d, pRb_d, q, rad1, pKa]; sc c hc; /-> c : ℕ;  hc : c < pNk  ⊢ (long) -/ exact mul_left_comm ..
  have deg {d : ℕ} {z} (h : z ∈ T d) : z.1 + z.2 + (d - z.1 - z.2) = d := by simp only [T, mem_sigma, mem_range] at h; /-> h : z.fst < d + 1 ∧ z.snd < d + 1 - z.fst -/ omega
  simp only [R, mul_sum]; rw [sum_comm]; sc c hc
  --> c : ℕ;  hc : c < pNk
  --> ⊢ … = ∑ x ∈ range (pNj (l + L) (k + K)), pAng l a k b L A K B x * (pKc c * rad1 (l + L) (k + K) x (hEx e + hEx f) (hEx g + hEx h) |pKd c|)
  simp only [mul_left_comm _ (pKc c), ← mul_sum]; refine congrArg _ ((bsum (tens.compr₂ (kw (pKd c))) ..).trans ?_)
  --> ⊢ ∑ i ∈ T (l + L), ∑ j ∈ T (k + K), pPp l a L A i.fst i.snd * pPp k b K B j.fst j.snd * ((tens.compr₂ (kw (pKd c))) (mg i.fst i.snd (l + L - i.fst - i.snd) (hEx e + hEx f) ⋯)) (mg j.fst j.snd (k + K - j.fst - j.snd) (hEx g + hEx h) ⋯) = ∑ i ∈ range (pNj (l + L) (k + K)), pAng l a k b L A K B i * rad1 (l + L) (k + K) i (hEx e + hEx f) (hEx g + hEx h) |pKd c|
  simp only [LinearMap.compr₂_apply]
  --> ⊢ ∑ i ∈ T (l + L), ∑ j ∈ T (k + K), … * (kw (pKd c)) ((tens …) …) = …
  rw [sum_congr rfl fun z hz => sum_congr rfl fun w hw => by rw [kw_mono (deg hz) (deg hw)]]
  simp only [pAng_eq, H1, H2]; simp only [sum_mul]; simp only [mul_sum, sum_mul]
  rw [sum3]; sc n hn; rw [sum3]; sc x hx; rw [sum3]; sc y hy; sc z hz; sc w hw; /-> n : ℕ;  hn : n < pNj (l + L) (k + K);  x : ℕ;  hx : x < k + K - 2 * n + 1;  y : ℕ;  hy : y < k + K - 2 * n + 1 - x;  z : (_ : ℕ) × ℕ;  hz : z ∈ T (l + L);  w : (_ : ℕ) × ℕ;  hw : w ∈ T (k + K)  ⊢ (long) -/ ring
end Lo
end
end

-- Module Rad
section
noncomputable section -- .
open QM Finset
namespace Lo
theorem osc {R : ℝ → ℝ} (hR : Test R) {a b r : ℝ} (h : r ∈ Set.Icc a b) : (R r - R a) ^ 2 ≤ (b - a) * ∫ x in a..b, deriv R x ^ 2 := by
  have c : Continuous (deriv R) := hR.smooth.continuous_deriv (by simp)
  have F := intervalIntegral.integral_deriv_eq_sub (a := a) (b := r) (fun x _ => hR.smooth.differentiable (by simp) x) (c.intervalIntegrable _ _)
  --> F : ∫ (y : ℝ) in a..r, deriv R y = R r - R a
  have M := intervalIntegral.integral_mono_interval (f := fun x => deriv R x ^ 2) (μ := volume) le_rfl h.1 h.2 (.of_forall fun _ => sq_nonneg _) ((c.pow 2).intervalIntegrable _ _)
  --> M : ∫ (x : ℝ) in a..r, deriv R x ^ 2 ≤ ∫ (x : ℝ) in a..b, deriv R x ^ 2
  have := discrim_le_zero (a := b - a) (b := -2 * (R r - R a)) (c := ∫ x in a..b, deriv R x ^ 2) fun t => by
    --> t : ℝ  ⊢ 0 ≤ (b - a) * (t * t) + -2 * (R r - R a) * t + ∫ (x : ℝ) in a..b, deriv R x ^ 2
    have := intervalIntegral.integral_mono_on (f := fun x => 2 * t * deriv R x) (g := fun x => t * t + deriv R x ^ 2) (μ := volume) h.1
      (Continuous.intervalIntegrable (by fun_prop) _ _) (Continuous.intervalIntegrable (by fun_prop) _ _) fun x _ => by nlinarith [sq_nonneg (t - deriv R x)]
    --> this : ∫ (u : ℝ) in a..r, 2 * t * deriv R u ≤ ∫ (u : ℝ) in a..r, t * t + deriv R u ^ 2
    rw [intervalIntegral.integral_add (by simp) (Continuous.intervalIntegrable (by fun_prop) _ _), intervalIntegral.integral_const_mul, F, intervalIntegral.integral_const, smul_eq_mul] at this
    --> this : 2 * t * (R r - R a) ≤ (r - a) * (t * t) + ∫ (x : ℝ) in a..r, deriv R x ^ 2
    nlinarith [mul_nonneg (sub_nonneg.2 h.2) (mul_self_nonneg t)]
  --> this : discrim (b - a) (-2 * (R r - R a)) (∫ (x : ℝ) in a..b, deriv R x ^ 2) ≤ 0
  rw [discrim] at this; /-> this : (-2 * (R r - R a)) ^ 2 - 4 * (b - a) * ∫ (x : ℝ) in a..b, deriv R x ^ 2 ≤ 0 -/ linarith
theorem young (a b : ℝ) {m : ℝ} (h : 0 < m) : 0 ≤ m * a ^ 2 + 2 * b * a + b ^ 2 / m := by
  rw [show m * a ^ 2 + 2 * b * a + b ^ 2 / m = (m * a + b) ^ 2 / m by field_simp; ring]; /-> ⊢ 0 ≤ (m * a + b) ^ 2 / m -/ positivity
theorem cell {R q w : ℝ → ℝ} (hR : Test R) (cq : Continuous q) (cw : Continuous w) {a b p q0 w0 E m n : ℝ} (ha : 0 ≤ a) (hab : a < b) (hp : 0 ≤ p) (hm : 0 < m) (hn : 0 < n)
    (hq : ∀ r ∈ Set.Icc a b, q0 + m ≤ q r) (hw : ∀ r ∈ Set.Icc a b, (w r - w0) ^ 2 ≤ E) (hs : 0 ≤ p * a ^ 2 / (b - a) - (33 * |q0| + n) * (b - a)) :
    (p * a ^ 2 / (b - a) - (33 * |q0| + n) * (b - a)) * (R b - R a) ^ 2 + (b - a) * ((q0 - |q0| / 32) * R a ^ 2 + 2 * w0 * R a - E / m - w0 ^ 2 / n) ≤
      ∫ r in a..b, p * r ^ 2 * deriv R r ^ 2 + q r * R r ^ 2 + 2 * w r * R r := by
  have c : Continuous (deriv R) := hR.smooth.continuous_deriv (by simp)
  have c0 := hR.smooth.continuous
  --> c0 : Continuous R
  refine le_trans ?_ (intervalIntegral.integral_mono_on (f := fun r => p * a ^ 2 * deriv R r ^ 2 + (((q0 - |q0| / 32) * R a ^ 2 + 2 * w0 * R a - E / m - w0 ^ 2 / n) -
    (33 * |q0| + n) * ((b - a) * ∫ x in a..b, deriv R x ^ 2))) hab.le (Continuous.intervalIntegrable (by fun_prop) _ _) (Continuous.intervalIntegrable (by fun_prop) _ _) fun r hr => ?_)
  --> ⊢ … ≤ ∫ (u : ℝ) in a..b, p * a ^ 2 * deriv R u ^ 2 + ((q0 - |q0| / 32) * R a ^ 2 + 2 * w0 * R a - E / m - w0 ^ 2 / n - (33 * |q0| + n) * ((b - a) * ∫ (x : ℝ) in a..b, deriv R x ^ 2))
  · rw [intervalIntegral.integral_add (Continuous.intervalIntegrable (by fun_prop) _ _) (by simp), intervalIntegral.integral_const_mul, intervalIntegral.integral_const, smul_eq_mul]
    --> ⊢ … ≤ (p * a ^ 2 * ∫ (x : ℝ) in a..b, deriv R x ^ 2) + (b - a) * …
    have := mul_le_mul_of_nonneg_left (osc hR ⟨hab.le, le_rfl⟩) hs
    --> this : (p * a ^ 2 / (b - a) - (33 * |q0| + n) * (b - a)) * (R b - R a) ^ 2 ≤ (p * a ^ 2 / (b - a) - (33 * |q0| + n) * (b - a)) * ((b - a) * ∫ (x : ℝ) in a..b, deriv R x ^ 2)
    conv_rhs at this => rw [← mul_assoc, sub_mul _ _ (b - a), div_mul_cancel₀ _ (sub_pos.2 hab).ne']
    --> this : … ≤ (p * a ^ 2 - (33 * |q0| + n) * (b - a) * (b - a)) * ∫ (x : ℝ) in a..b, deriv R x ^ 2
    linarith
  --> r : ℝ;  hr : r ∈ Set.Icc a b
  --> ⊢ p * a ^ 2 * deriv R r ^ 2 + (… - w0 ^ 2 / n - (33 * |q0| + n) * ((b - a) * ∫ (x : ℝ) in a..b, deriv R x ^ 2)) ≤ …
  have h1 := mul_le_mul_of_nonneg_left (osc hR hr) (by positivity : 0 ≤ 33 * |q0| + n)
  --> h1 : (33 * |q0| + n) * (R r - R a) ^ 2 ≤ (33 * |q0| + n) * ((b - a) * ∫ (x : ℝ) in a..b, deriv R x ^ 2)
  have h2 : p * a ^ 2 * deriv R r ^ 2 ≤ p * r ^ 2 * deriv R r ^ 2 := by gcongr; /-> ⊢ a ≤ r -/ exact hr.1
  have h3 := mul_le_mul_of_nonneg_right (hq r hr) (sq_nonneg (R r))
  --> h3 : (q0 + m) * R r ^ 2 ≤ q r * R r ^ 2
  have h4 := div_le_div_of_nonneg_right (hw r hr) hm.le
  --> h4 : (w r - w0) ^ 2 / m ≤ E / m
  have h5 : (q0 - |q0| / 32) * R a ^ 2 - 33 * |q0| * (R r - R a) ^ 2 ≤ q0 * R r ^ 2 := by
    have k (t : ℝ) := mul_nonneg (abs_nonneg q0) (sq_nonneg t)
    --> k : ∀ (t : ℝ), 0 ≤ |q0| * t ^ 2
    rcases abs_choice q0 with e | e <;> rw [e] at k ⊢
    --> k : ∀ (t : ℝ), 0 ≤ q0 * t ^ 2;  e : |q0| = q0
    --> ⊢ (q0 - q0 / 32) * R a ^ 2 - 33 * q0 * (R r - R a) ^ 2 ≤ q0 * R r ^ 2
    · linarith [k (R a + 32 * (R r - R a)), k (R r - R a)]
    --> k : ∀ (t : ℝ), 0 ≤ -q0 * t ^ 2;  e : |q0| = -q0
    --> ⊢ (q0 - -q0 / 32) * R a ^ 2 - 33 * -q0 * (R r - R a) ^ 2 ≤ q0 * R r ^ 2
    · linarith [k (R a - 32 * (R r - R a))]
  linarith [young (R r) (w r - w0) hm, young (R r - R a) w0 hn]
theorem flat {d q w x m E : ℝ} (hd : 0 ≤ d) (hm : 0 < m) (hq : m ≤ q) (hw : w ^ 2 ≤ E) : -(E / m) ≤ d + q * x ^ 2 + 2 * w * x := by
  linarith [young x w hm, div_le_div_of_nonneg_right hw hm.le, mul_le_mul_of_nonneg_right hq (sq_nonneg x)]
theorem test_deriv {R : ℝ → ℝ} (hR : Test R) : Test (deriv R) := ⟨(contDiff_infty_iff_deriv.1 hR.smooth).2, hR.compact.deriv⟩
theorem int_sq {R q : ℝ → ℝ} (hR : Test R) (cq : Continuous q) : Integrable fun r => q r * R r ^ 2 := by
  simpa only [sq, mul_assoc, Pi.mul_apply] using hR.integrable_mul (cq.mul hR.smooth.continuous)
theorem whole {R q w : ℝ → ℝ} (hR : Test R) (cq : Continuous q) (cw : Continuous w) {p m0 m1 E0 E1 : ℝ} (hp : 0 ≤ p) (g : ℕ → ℝ) (n : ℕ) (g0 : 0 ≤ g 0) (gn : 0 ≤ g n)
    (p0 : 0 < m0) (p1 : 0 < m1) (h0 : ∀ r ∈ Set.Icc 0 (g 0), m0 ≤ q r ∧ w r ^ 2 ≤ E0) (h1 : ∀ r, g n ≤ r → m1 ≤ q r ∧ w r ^ 2 ≤ E1 * Real.exp (-r)) :
    -(g 0 * E0 / m0 + E1 / m1) + ∑ i ∈ range n, ∫ r in g i..g (i + 1), p * r ^ 2 * deriv R r ^ 2 + q r * R r ^ 2 + 2 * w r * R r ≤
      (∫ r in Set.Ioi 0, p * r ^ 2 * deriv R r ^ 2 + q r * R r ^ 2) + ∫ r in Set.Ioi 0, 2 * w r * R r := by
  have I1 : Integrable fun r => p * r ^ 2 * deriv R r ^ 2 + q r * R r ^ 2 := (int_sq (test_deriv hR) (by fun_prop)).add (int_sq hR cq)
  have I2 : Integrable fun r => 2 * w r * R r := hR.integrable_mul (by fun_prop)
  have I : Integrable fun r => p * r ^ 2 * deriv R r ^ 2 + q r * R r ^ 2 + 2 * w r * R r := I1.add I2
  rw [← integral_add I1.integrableOn I2.integrableOn, intervalIntegral.sum_integral_adjacent_intervals fun _ _ => I.intervalIntegrable,
    ← intervalIntegral.integral_interval_add_Ioi (a := 0) (b := g 0) I.integrableOn I.integrableOn, ← intervalIntegral.integral_interval_add_Ioi (a := g 0) (b := g n) I.integrableOn I.integrableOn]
  --> ⊢ -(g 0 * E0 / m0 + E1 / m1) + ∫ (x : ℝ) in g 0..g n, p * x ^ 2 * deriv R x ^ 2 + q x * R x ^ 2 + 2 * w x * R x ≤ (∫ (x : ℝ) in 0..g 0, p * x ^ 2 * deriv R x ^ 2 + q x * R x ^ 2 + 2 * w x * R x) + ((∫ (x : ℝ) in g 0..g n, p * x ^ 2 * deriv R x ^ 2 + q x * R x ^ 2 + 2 * w x * R x) + ∫ (x : ℝ) in Set.Ioi (g n), p * x ^ 2 * deriv R x ^ 2 + q x * R x ^ 2 + 2 * w x * R x ∂volume)
  have a := intervalIntegral.integral_mono_on (f := fun _ => -(E0 / m0)) g0 (by simp) I.intervalIntegrable fun r hr => flat (by positivity) p0 (h0 r hr).1 (h0 r hr).2
  --> a : ∫ (u : ℝ) in 0..g 0, -(E0 / m0) ≤ ∫ (u : ℝ) in 0..g 0, p * u ^ 2 * deriv R u ^ 2 + q u * R u ^ 2 + 2 * w u * R u
  have b := setIntegral_mono_on (f := fun r => -(E1 / m1) * Real.exp (-r)) ((integrableOn_exp_neg_Ioi (g n)).const_mul _) I.integrableOn measurableSet_Ioi
    fun r hr => le_of_eq_of_le (by ring) (flat (by positivity) p1 (h1 r (le_of_lt hr)).1 (h1 r (le_of_lt hr)).2)
  --> b : ∫ (x : ℝ) in Set.Ioi (g n), -(E1 / m1) * Real.exp (-x) ≤ ∫ (x : ℝ) in Set.Ioi (g n), p * x ^ 2 * deriv R x ^ 2 + q x * R x ^ 2 + 2 * w x * R x
  rw [intervalIntegral.integral_const, smul_eq_mul] at a
  --> a : (g 0 - 0) * -(E0 / m0) ≤ ∫ (u : ℝ) in 0..g 0, p * u ^ 2 * deriv R u ^ 2 + q u * R u ^ 2 + 2 * w u * R u
  rw [integral_const_mul, integral_exp_neg_Ioi] at b
  --> b : -(E1 / m1) * Real.exp (-g n) ≤ …
  have e : 0 ≤ E1 := nonneg_of_mul_nonneg_left ((sq_nonneg _).trans (h1 _ le_rfl).2) (Real.exp_pos _)
  have := mul_le_mul_of_nonneg_left (Real.exp_le_one_iff.2 (neg_nonpos.2 gn)) (div_nonneg e p1.le)
  --> this : E1 / m1 * Real.exp (-g n) ≤ E1 / m1 * 1
  rw [mul_div_assoc]; /-> ⊢ -(g 0 * (E0 / m0) + E1 / m1) + … ≤ … -/ linarith
end Lo
end
end

-- Module Crude
section
noncomputable section
open QM Finset Numerics
namespace Lo
def vr (c : ℕ) (r : ℝ) : ℝ := ∑ j ∈ range (vN c), vCo c j * Real.exp (-vA c j * r ^ 2)
def wr (c l k : ℕ) (r : ℝ) : ℝ := ∑ e ∈ range (rLen c l), rZ c l k e * (r ^ (l + 2) * Real.exp (-hEx (rLo c l + e) * r ^ 2))
def qr (c l : ℕ) (r : ℝ) : ℝ := rP c * (l * (l + 1)) + 0.0001 + r ^ 2 * vr c r
@[fun_prop] theorem cvr (c) : Continuous (vr c) := by unfold vr; /-> ⊢ Continuous fun r => ∑ j ∈ range (vN c), vCo c j * Real.exp (-vA c j * r ^ 2) -/ fun_prop
@[fun_prop] theorem cwr (c l k) : Continuous (wr c l k) := by unfold wr; /-> ⊢ Continuous fun r => ∑ e ∈ range (rLen c l), rZ c l k e * (r ^ (l + 2) * Real.exp (-hEx (rLo c l + e) * r ^ 2)) -/ fun_prop
theorem cqr (c l) : Continuous (qr c l) := by unfold qr; /-> ⊢ Continuous fun r => rP c * (↑l * (↑l + 1)) + 1e-4 + r ^ 2 * vr c r -/ fun_prop
theorem min_mul_le {x a b y : ℝ} (h : a ≤ y) (k : y ≤ b) : min (x * a) (x * b) ≤ x * y := by
  rcases le_total 0 x with s | s
  exacts [min_le_of_left_le (by nlinarith), min_le_of_right_le (by nlinarith)]
theorem exp_anti {p a r : ℝ} (hp : 0 ≤ p) (ha : 0 ≤ a) (h : a ≤ r) : Real.exp (-p * r ^ 2) ≤ Real.exp (-p * a ^ 2) := by
  simp only [neg_mul]; gcongr
theorem rLow_le {p a b r : ℝ} (hp : 0 ≤ p) (ha : 0 ≤ a) (h : r ∈ Set.Icc a b) (x n) : rLow x p n a b ≤ x * (r ^ n * Real.exp (-p * r ^ 2)) := by
  have r0 := ha.trans h.1; have b0 := r0.trans h.2
  --> r0 : 0 ≤ r;  b0 : 0 ≤ b
  exact min_mul_le (mul_le_mul (pow_le_pow_left₀ ha h.1 _) (exp_anti hp r0 h.2) (by positivity) (by positivity))
    (mul_le_mul (pow_le_pow_left₀ r0 h.2 _) (exp_anti hp ha h.1) (by positivity) (by positivity))
theorem sq_exp_le {p r b : ℝ} (hp : 0 ≤ p) (hr : 0 ≤ r) (h : r ≤ b) : r ^ 2 * Real.exp (-p * r ^ 2) ≤ b ^ 2 / (1 + p * b ^ 2) := by
  rw [neg_mul, Real.exp_neg, ← div_eq_mul_inv, div_le_div_iff₀ (Real.exp_pos _) (by positivity)]
  --> ⊢ r ^ 2 * (1 + p * b ^ 2) ≤ b ^ 2 * Real.exp (p * r ^ 2)
  linarith [mul_le_mul_of_nonneg_left (Real.add_one_le_exp (p * r ^ 2)) (sq_nonneg b), pow_le_pow_left₀ hr h 2]
theorem sum_low {a b r : ℝ} (ha : 0 ≤ a) (h : r ∈ Set.Icc a b) (n l : ℕ) (x p : ℕ → ℝ) (hp : ∀ e, 0 ≤ p e) :
    min (∑ e ∈ range n, x e * (a ^ (l + 2) * Real.exp (-p e * a ^ 2))) (∑ e ∈ range n, x e * (b ^ (l + 2) * Real.exp (-p e * b ^ 2))) -
      max 0 (∑ e ∈ range n, rD2 (x e) (p e) l a b) * (b - a) ^ 2 / 8 ≤ ∑ e ∈ range n, x e * (r ^ (l + 2) * Real.exp (-p e * r ^ 2)) := by
  have D (k : ℕ) (p r : ℝ) : HasDerivAt (fun r => r ^ (k + 1) * Real.exp (-p * r ^ 2)) ((k + 1) * (r ^ k * Real.exp (-p * r ^ 2)) - 2 * p * (r ^ (k + 1 + 1) * Real.exp (-p * r ^ 2))) r :=
    ((hasDerivAt_pow (k + 1) r).mul ((hasDerivAt_pow 2 r).const_mul (-p)).exp).congr_deriv (by simp; /-> h : r✝ ∈ Set.Icc a b;  hp : ∀ (e : ℕ), 0 ≤ p✝ e;  k : ℕ;  p : ℝ  ⊢ (↑k + 1) * r ^ k * Real.exp (-(p * r ^ 2)) + -(r ^ (k + 1) * (Real.exp (-(p * r ^ 2)) * (p * (2 * r)))) = (↑k + 1) * (r ^ k * Real.exp (-(p * r ^ 2))) - 2 * p * (r ^ (k + 1 + 1) * Real.exp (-(p * r ^ 2))) -/ ring)
  refine min_ends_sub_le (f := fun r => ∑ e ∈ range n, x e * (r ^ (l + 2) * Real.exp (-p e * r ^ 2))) (fun s hs =>
    ⟨HasDerivAt.fun_sum fun e _ => (D (l + 1) (p e) s).const_mul (x e),
     HasDerivAt.fun_sum fun e _ => (((D l (p e) s).const_mul _).fun_sub ((D (l + 1 + 1) (p e) s).const_mul _)).const_mul (x e), ?_⟩) (le_max_left _ _) h
  --> s : ℝ;  hs : s ∈ Set.Icc a b
  --> ⊢ ∑ i ∈ range n, x i * ((↑(l + 1) + 1) * ((↑l + 1) * (s ^ l * Real.exp (-p i * s ^ 2)) - 2 * p i * (s ^ (l + 1 + 1) * Real.exp (-p i * s ^ 2))) - 2 * p i * ((↑(l + 1 + 1) + 1) * (s ^ (l + 1 + 1) * Real.exp (-p i * s ^ 2)) - 2 * p i * (s ^ (l + 1 + 1 + 1 + 1) * Real.exp (-p i * s ^ 2)))) ≤ …
  refine le_max_of_le_right (sum_le_sum fun e _ => ?_)
  --> e : ℕ;  x✝ : e ∈ range n
  --> ⊢ x e * ((↑(l + 1) + 1) * ((↑l + 1) * (s ^ l * Real.exp (-p e * s ^ 2)) - 2 * p e * (s ^ (l + 1 + 1) * Real.exp (-p e * s ^ 2))) - 2 * p e * ((↑(l + 1 + 1) + 1) * (s ^ (l + 1 + 1) * Real.exp (-p e * s ^ 2)) - 2 * p e * (s ^ (l + 1 + 1 + 1 + 1) * Real.exp (-p e * s ^ 2)))) ≤ rD2 (x e) (p e) l a b
  rw [rD2]; push_cast
  --> ⊢ x e * ((↑l + 1 + 1) * … - 2 * p e * ((↑l + 1 + 1 + 1) * … - …)) ≤ -(rLow (-(x e * ((↑l + 2) * (↑l + 1)))) (p e) l a b + rLow (x e * (2 * p e * (2 * ↑l + 5))) (p e) (l + 2) a b + rLow (-(x e * (4 * p e ^ 2))) (p e) (l + 4) a b)
  linear_combination rLow_le (hp e) ha hs (-(x e * ((l + 2) * (l + 1)))) l + rLow_le (hp e) ha hs (x e * (2 * p e * (2 * l + 5))) (l + 2) + rLow_le (hp e) ha hs (-(x e * (4 * p e ^ 2))) (l + 4)
theorem rQ_le {a b r : ℝ} (ha : 0 ≤ a) (h : r ∈ Set.Icc a b) (c l) : rQ c l a b ≤ qr c l r := by
  rw [rQ, qr, vr, mul_sum]
  --> ⊢ rP c * (↑l * (↑l + 1)) + 1e-4 + max (∑ j ∈ range (vN c), min (vCo c j * 0) (vCo c j * (b ^ 2 / (1 + vA c j * b ^ 2)))) (min (rVv c a) (rVv c b) - max 0 (∑ j ∈ range (vN c), rD2 (vCo c j) (vA c j) 0 a b) * (b - a) ^ 2 / 8) ≤ rP c * (↑l * (↑l + 1)) + 1e-4 + ∑ i ∈ range (vN c), r ^ 2 * (vCo c i * Real.exp (-vA c i * r ^ 2))
  exact add_le_add le_rfl (max_le (sum_le_sum fun j _ => (min_mul_le (by positivity) (sq_exp_le (p := vA c j) (abs_nonneg _) (ha.trans h.1) h.2)).trans_eq (by ring))
    ((sum_low ha h (vN c) 0 (vCo c) (vA c) fun _ => abs_nonneg _).trans_eq (sum_congr rfl fun j _ => by ring)))
theorem rW_le {a b r : ℝ} (ha : 0 ≤ a) (h : r ∈ Set.Icc a b) (c l k) : |wr c l k r - rMid c l k a b| ≤ rErr c l k a b := by
  have K (s : ℝ) : rWl c l k s a b ≤ s * wr c l k r := by
    rw [wr, mul_sum, rWl]; /-> ⊢ min (rWv c l k s a) (rWv c l k s b) - max 0 (∑ e ∈ range (rLen c l), rD2 (s * rZ c l k e) (hEx (rLo c l + e)) l a b) * (b - a) ^ 2 / 8 ≤ ∑ i ∈ range (rLen c l), s * (rZ c l k i * (r ^ (l + 2) * Real.exp (-hEx (rLo c l + i) * r ^ 2))) -/ exact (sum_low ha h (rLen c l) l (fun e => s * rZ c l k e) (fun e => hEx (rLo c l + e)) fun _ => (ex_pos _).le).trans_eq (sum_congr rfl fun j _ => by ring)
  rw [abs_le, rMid, rErr]; /-> ⊢ -(-(rWl c l k 1 a b + rWl c l k (-1) a b) / 2) ≤ wr c l k r - (rWl c l k 1 a b - rWl c l k (-1) a b) / 2 ∧ wr c l k r - (rWl c l k 1 a b - rWl c l k (-1) a b) / 2 ≤ -(rWl c l k 1 a b + rWl c l k (-1) a b) / 2 -/ constructor <;> linarith [K 1, K (-1)]
theorem cs_le (n : ℕ) (x : ℕ → ℝ) {f g : ℕ → ℝ} (h : ∀ k, |f k| ≤ g k) : (∑ k ∈ range n, x k * f k) ^ 2 ≤ (∑ k ∈ range n, x k ^ 2) * ∑ k ∈ range n, g k ^ 2 :=
  (sum_mul_sq_le_sq_mul_sq ..).trans (mul_le_mul_of_nonneg_left (sum_le_sum fun k _ => sq_le_sq.2 ((h k).trans (le_abs_self _))) (by positivity))
variable (H : NCrude.Facts)
include H
theorem radial {c l} (hc : c < 5) (hl : l < rL c + 1) {R : ℝ → ℝ} (hR : Test R) :
    0 ≤ (∫ r in Set.Ioi 0, rP c * r ^ 2 * deriv R r ^ 2 + qr c l r * R r ^ 2) + ∑ k ∈ range (rK c l), (∫ r in Set.Ioi 0, wr c l k r * R r) ^ 2 := by
  obtain ⟨hp, -, H⟩ := H.1 c hc
  --> hp : 0 ≤ rP c
  --> H : ∀ l < rL c + 1, 0 ≤ rG c l 0 ∧ 1 ≤ rG c l (rN c l) ∧ 0 < rQ c l 0 (rG c l 0) ∧ 0 < rVt c l ∧ (∀ e < rLen c l, 2 ≤ hEx (rLo c l + e) * rG c l (rN c l)) ∧ (∀ i < rN c l, 0 ≤ rG c l i ∧ rG c l i < rG c l (i + 1) ∧ 0 < rM c l i ∧ 0 ≤ rS c l i) ∧ psd (rN c l + 1) fun i j => rMat c l i j
  obtain ⟨g0, gn, p0, p1, he, hi, hm⟩ := H l hl
  --> g0 : 0 ≤ rG c l 0;  gn : 1 ≤ rG c l (rN c l);  p0 : 0 < rQ c l 0 (rG c l 0);  p1 : 0 < rVt c l
  --> he : ∀ e < rLen c l, 2 ≤ hEx (rLo c l + e) * rG c l (rN c l)
  --> hi : ∀ i < rN c l, 0 ≤ rG c l i ∧ rG c l i < rG c l (i + 1) ∧ 0 < rM c l i ∧ 0 ≤ rS c l i
  --> hm : psd (rN c l + 1) fun i j => rMat c l i j
  obtain ⟨x, hx⟩ : ∃ x : ℕ → ℝ, ∀ k, x k = ∑ i ∈ range (rN c l), rH c l i * rW c l k i * R (rG c l i) := ⟨_, fun _ => rfl⟩
  have cw : Continuous fun r => ∑ k ∈ range (rK c l), x k * wr c l k r := by fun_prop
  obtain ⟨X, hX⟩ : ∃ X, X = ∑ k ∈ range (rK c l), x k ^ 2 := ⟨_, rfl⟩
  have X0 : 0 ≤ X := by rw [hX]; /-> ⊢ 0 ≤ ∑ k ∈ range (rK c l), x k ^ 2 -/ positivity
  have W := whole hR (cqr c l) cw hp (rG c l) (rN c l) g0 (by linarith) p0 p1 (E0 := X * rE0 c l) (E1 := X * ∑ k ∈ range (rK c l), rB c l k ^ 2)
    (fun r hr => ⟨rQ_le le_rfl hr c l, by rw [hX, rE0]; exact cs_le _ _ fun k => by linarith [rW_le le_rfl hr c l k, abs_sub_abs_le_abs_sub (wr c l k r) (rMid c l k 0 (rG c l 0))]⟩) (fun r hr => by
      --> r : ℝ;  hr : rG c l (rN c l) ≤ r
      --> ⊢ rVt c l ≤ qr c l r ∧ (∑ k ∈ range (rK c l), x k * wr c l k r) ^ 2 ≤ (X * ∑ k ∈ range (rK c l), rB c l k ^ 2) * Real.exp (-r)
      have r0 : 0 ≤ r := by linarith
      constructor
      --> ⊢ rVt c l ≤ qr c l r
      · have : rVt c l ≤ vr c r := sum_le_sum fun j _ => by
          --> j : ℕ;  x✝ : j ∈ range (vN c)
          --> ⊢ (if vA c j = 0 then vCo c j else min 0 (vCo c j * Real.exp (-vA c j * rG c l (rN c l) ^ 2))) ≤ vCo c j * Real.exp (-vA c j * r ^ 2)
          split
          --> h✝ : vA c j = 0  ⊢ vCo c j ≤ vCo c j * Real.exp (-vA c j * r ^ 2)
          · simp [*]
          --> h✝ : ¬vA c j = 0
          --> ⊢ min 0 (vCo c j * Real.exp (-vA c j * rG c l (rN c l) ^ 2)) ≤ vCo c j * Real.exp (-vA c j * r ^ 2)
          · simpa only [mul_zero] using min_mul_le (x := vCo c j) (Real.exp_pos _).le (exp_anti (p := vA c j) (abs_nonneg _) (by linarith) hr)
        have a : 0 ≤ rP c * (l * (l + 1)) + 0.0001 := by positivity
        have b := le_mul_of_one_le_left (p1.le.trans this) (one_le_pow₀ (n := 2) (gn.trans hr))
        --> b : vr c r ≤ r ^ 2 * vr c r
        rw [qr]; /-> ⊢ rVt c l ≤ rP c * (↑l * (↑l + 1)) + 1e-4 + r ^ 2 * vr c r -/ linarith
      --> ⊢ (∑ k ∈ range (rK c l), x k * wr c l k r) ^ 2 ≤ (X * ∑ k ∈ range (rK c l), rB c l k ^ 2) * Real.exp (-r)
      refine (cs_le _ x (g := fun k => rB c l k * Real.exp (-r)) fun k => ?_).trans ?_
      --> k : ℕ  ⊢ |wr c l k r| ≤ rB c l k * Real.exp (-r)
      · rw [rB, sum_mul]; refine (abs_sum_le_sum_abs _ _).trans (sum_le_sum fun e h => ?_)
        --> e : ℕ;  h : e ∈ range (rLen c l)
        --> ⊢ |rZ c l k e * (r ^ (l + 2) * Real.exp (-hEx (rLo c l + e) * r ^ 2))| ≤ |rZ c l k e| * (↑(l + 2).factorial * Real.exp ((2 - hEx (rLo c l + e) * rG c l (rN c l)) * rG c l (rN c l))) * Real.exp (-r)
        rw [abs_mul, mul_assoc, abs_of_nonneg (a := _ * _) (by positivity)]; refine mul_le_mul_of_nonneg_left ?_ (abs_nonneg _)
        --> ⊢ r ^ (l + 2) * … ≤ ↑(l + 2).factorial * … * Real.exp (-r)
        refine (mul_le_mul_of_nonneg_right ((div_le_iff₀' (by positivity)).1 (Real.pow_div_factorial_le_exp r r0 (l + 2))) (Real.exp_pos _).le).trans ?_
        --> ⊢ ↑(l + 2).factorial * Real.exp r * … ≤ …
        rw [mul_assoc, mul_assoc, ← Real.exp_add, ← Real.exp_add]; refine mul_le_mul_of_nonneg_left (Real.exp_le_exp.2 ?_) (by positivity)
        --> ⊢ r + -hEx (rLo c l + e) * r ^ 2 ≤ (2 - hEx (rLo c l + e) * rG c l (rN c l)) * rG c l (rN c l) + -r
        linarith [mul_nonneg (sub_nonneg.2 (he e (mem_range.1 h))) (sub_nonneg.2 hr), mul_nonneg (mul_nonneg (ex_pos (rLo c l + e)).le r0) (sub_nonneg.2 hr)]
      --> ⊢ (∑ k ∈ range (rK c l), x k ^ 2) * ∑ k ∈ range (rK c l), (rB c l k * Real.exp (-r)) ^ 2 ≤ …
      · simp only [mul_pow, ← sum_mul, ← hX, ← mul_assoc]
        --> ⊢ (X * ∑ i ∈ range (rK c l), rB c l i ^ 2) * Real.exp (-r) ^ 2 ≤ …
        exact mul_le_mul_of_nonneg_left (pow_le_of_le_one (Real.exp_pos _).le (by simpa) two_ne_zero) (by positivity))
  have C := sum_le_sum (s := range (rN c l)) fun i h =>
    have k := hi i (mem_range.1 h)
    cell hR (cqr c l) cw (q0 := rQ0 c l i) (w0 := ∑ k ∈ range (rK c l), x k * rW c l k i) (E := X * ∑ k ∈ range (rK c l), rErr c l k (rG c l i) (rG c l (i + 1)) ^ 2)
      (n := 1000 * rM c l i) k.1 k.2.1 hp k.2.2.1 (by linarith [k.2.2.1]) (fun r hr => by rw [rQ0, sub_add_cancel]; /-> i : ℕ;  h : i ∈ range (rN c l);  k : 0 ≤ rG c l i ∧ rG c l i < rG c l (i + 1) ∧ 0 < rM c l i ∧ 0 ≤ rS c l i;  r : ℝ;  hr : r ∈ Set.Icc (rG c l i) (rG c l (i + 1))  ⊢ rQ c l (rG c l i) (rG c l (i + 1)) ≤ qr c l r -/ exact rQ_le k.1 hr c l)
      (fun r hr => by simp only [← sum_sub_distrib, ← mul_sub, hX, rW_eq]; exact cs_le _ _ (rW_le k.1 hr c l)) k.2.2.2
  simp only [← rH.eq_1, ← rS.eq_1] at C
  have Y : ∫ r in Set.Ioi 0, 2 * (∑ k ∈ range (rK c l), x k * wr c l k r) * R r ≤ X + ∑ k ∈ range (rK c l), (∫ r in Set.Ioi 0, wr c l k r * R r) ^ 2 := by
    simp only [mul_assoc, sum_mul, integral_const_mul]
    --> ⊢ 2 * ∫ (a : ℝ) in Set.Ioi 0, ∑ x_1 ∈ range (rK c l), x x_1 * (wr c l x_1 a * R a) ≤ …
    rw [integral_finsetSum _ fun k _ => ((hR.integrable_mul (cwr c l k)).const_mul _).integrableOn, hX, mul_sum, ← sum_add_distrib]
    --> ⊢ ∑ i ∈ range (rK c l), 2 * ∫ (a : ℝ) in Set.Ioi 0, x i * (wr c l i a * R a) ≤ ∑ x_1 ∈ range (rK c l), (x x_1 ^ 2 + (∫ (r : ℝ) in Set.Ioi 0, wr c l x_1 r * R r) ^ 2)
    exact sum_le_sum fun k _ => by rw [integral_const_mul, ← mul_assoc]; /-> k : ℕ;  x✝ : k ∈ range (rK c l)  ⊢ 2 * x k * ∫ (a : ℝ) in Set.Ioi 0, wr c l k a * R a ≤ x k ^ 2 + (∫ (r : ℝ) in Set.Ioi 0, wr c l k r * R r) ^ 2 -/ exact two_mul_le_add_sq _ _
  have X1 : ∑ i ∈ range (rN c l), rH c l i * (∑ k ∈ range (rK c l), x k * rW c l k i) * R (rG c l i) = X := by
    simp only [mul_sum, sum_mul]; rw [sum_comm, hX]; sc k hk
    --> k : ℕ;  hk : k < rK c l
    --> ⊢ ∑ x_1 ∈ range (rN c l), rH c l x_1 * (x k * rW c l k x_1) * R (rG c l x_1) = x k ^ 2
    rw [sq]; conv_rhs => enter [2]; rw [hx]
    --> ⊢ … = x k * ∑ i ∈ range (rN c l), rH c l i * rW c l k i * R (rG c l i)
    rw [mul_sum]; sc i h; /-> i : ℕ;  h : i < rN c l  ⊢ rH c l i * (x k * rW c l k i) * R (rG c l i) = x k * (rH c l i * rW c l k i * R (rG c l i)) -/ ring
  have cut (F : ℕ → ℝ) : ∑ i ∈ range (rN c l + 1), (if i < rN c l then F i else 0) = ∑ i ∈ range (rN c l), F i := by
    rw [sum_range_succ, if_neg (lt_irrefl _), add_zero]; sc i h; /-> i : ℕ;  h : i < rN c l  ⊢ (if i < rN c l then F i else 0) = F i -/ rw [if_pos h]
  have Q : 0 ≤ ∑ i ∈ range (rN c l), (rS c l i * (R (rG c l (i + 1)) - R (rG c l i)) ^ 2 + rH c l i * (rQ0 c l i - |rQ0 c l i| / 32) * R (rG c l i) ^ 2) + rKap c l * X := by
    refine (hm fun i => R (rG c l i)).trans_eq ?_
    --> ⊢ ∑ i ∈ range (rN c l + 1), ∑ j ∈ range (rN c l + 1), R (rG c l i) * (fun i j => rMat c l i j) i j * R (rG c l j) = …
    simp only [rMat, rHW_eq, rHW_d, mul_add (R _), add_mul _ _ (R _), mul_sub (R _), sub_mul _ _ (R _), mul_ite, ite_mul, mul_zero, zero_mul]
    conv_lhs => simp only [sum_add_distrib, sum_sub_distrib, sum_ite_irrel, sum_const_zero, sum_ite_eq, cut]; rw [sum_range_succ']
    simp only [if_true, ite_self, add_zero, ← sum_add_distrib, ← sum_sub_distrib]
    rw [← X1, mul_sum, ← sum_add_distrib]; sc i h
    --> i : ℕ;  h : i < rN c l  ⊢ (long)
    have : ∑ j ∈ range (rN c l), R (rG c l i) * (rKap c l * ∑ k ∈ range (rK c l), rH c l i * rW c l k i * (rH c l j * rW c l k j)) * R (rG c l j) =
        rKap c l * (rH c l i * (∑ k ∈ range (rK c l), x k * rW c l k i) * R (rG c l i)) := by
      simp only [hx, mul_sum, sum_mul]; rw [sum_comm]; sc k hk; sc j hj; /-> k : ℕ;  hk : k < rK c l;  j : ℕ;  hj : j < rN c l  ⊢ R (rG c l i) * (rKap c l * (rH c l i * rW c l k i * (rH c l j * rW c l k j))) * R (rG c l j) = rKap c l * (rH c l i * (rH c l j * rW c l k j * R (rG c l j) * rW c l k i) * R (rG c l i)) -/ ring
    rw [this]; simp only [mem_range, Nat.add_lt_add_iff_right, h, Nat.lt_succ_of_lt h, if_true, Nat.succ_ne_zero, if_false, Nat.add_sub_cancel]; /-> ⊢ R (rG c l i) * rS c l i * R (rG c l i) + R (rG c l i) * (rH c l i * (rQ0 c l i - |rQ0 c l i| / 32)) * R (rG c l i) - R (rG c l i) * (2 * rS c l i) * R (rG c l (i + 1)) + rKap c l * ((rH c l i * ∑ k ∈ range (rK c l), x k * rW c l k i) * R (rG c l i)) + R (rG c l (i + 1)) * rS c l i * R (rG c l (i + 1)) = … + … + rKap c l * ((rH c l i * ∑ k ∈ range (rK c l), x k * rW c l k i) * R (rG c l i)) -/ ring
  have D := le_trans (sum_le_sum (f := fun i => (rS c l i * (R (rG c l (i + 1)) - R (rG c l i)) ^ 2 + rH c l i * (rQ0 c l i - |rQ0 c l i| / 32) * R (rG c l i) ^ 2) +
    2 * (rH c l i * (∑ k ∈ range (rK c l), x k * rW c l k i) * R (rG c l i)) - X * (rH c l i * ((∑ k ∈ range (rK c l), rErr c l k (rG c l i) (rG c l (i + 1)) ^ 2) / rM c l i +
      (∑ k ∈ range (rK c l), |rW c l k i| ^ 2) / (1000 * rM c l i)))) fun i h => by
    --> i : ℕ;  h : i ∈ range (rN c l)  ⊢ (long)
    have k := hi i (mem_range.1 h)
    --> k : 0 ≤ rG c l i ∧ rG c l i < rG c l (i + 1) ∧ 0 < rM c l i ∧ 0 ≤ rS c l i  ⊢ (long)
    have := mul_le_mul_of_nonneg_left (div_le_div_of_nonneg_right (cs_le (rK c l) x fun k => le_refl |rW c l k i|) (by linarith [k.2.2.1] : 0 ≤ 1000 * rM c l i))
      (show 0 ≤ rH c l i from sub_nonneg.2 k.2.1.le)
    --> this : rH c l i * ((∑ k ∈ range (rK c l), x k * rW c l k i) ^ 2 / (1000 * rM c l i)) ≤ rH c l i * (((∑ k ∈ range (rK c l), x k ^ 2) * ∑ k ∈ range (rK c l), |rW c l k i| ^ 2) / (1000 * rM c l i))
    --> ⊢ (long)
    simp only [← hX, mul_div_assoc] at this ⊢; linarith) C
  rw [sum_sub_distrib, sum_add_distrib, ← mul_sum, ← mul_sum, X1] at D
  rw [rKap_eq, rKap_d] at Q
  --> Q : 0 ≤ … + (1 - rG c l 0 * rE0 c l / rQ c l 0 (rG c l 0) - (∑ k ∈ range (rK c l), rB c l k ^ 2) / rVt c l - ∑ i ∈ range (rN c l), rH c l i * ((∑ k ∈ range (rK c l), rErr c l k (rG c l i) (rG c l (i + 1)) ^ 2) / rM c l i + (∑ k ∈ range (rK c l), |rW c l k i| ^ 2) / (1000 * rM c l i))) * X
  linear_combination Q + D + W + Y
def zf (c l m k : ℕ) : R1 := ∑ e ∈ range (rLen c l), rZ c l k e • pr c l m (rLo c l + e)
omit H in
@[fun_prop] theorem slow_vr (c) : Slow fun x : Space => vr c ‖x - nP c‖ :=
  Slow.sum _ fun j _ => (Slow.const _).mul (slow_ga (vEx (min c 1) j) (nP c))
omit H in
theorem kE_eq (u : R1) : kE u = (∫ x, gradSq u.fn x) / 2 := by simp only [kE, form₁, gradSq, zero_mul, add_zero, ← sum_div, sq, integral_div]
theorem crude1 {c} (hc : c < 5) (u : R1) (hu : Test u.fn) : 0 ≤ rT c * kE u + (∫ x, vr c ‖x - nP c‖ * u.fn x ^ 2) +
    ∑ l ∈ range (rL c), ∑ m ∈ range (2 * l + 1), ∑ k ∈ range (rK c l), ip (zf c l m k) u ^ 2 := by
  have E (l : ℕ) (R : ℝ → ℝ) : radialEnergy (fun _ => 2 * rP c) (fun r => vr c r + 0.0001 * (1 / r ^ 2)) l R = ∫ r in Set.Ioi 0, rP c * r ^ 2 * deriv R r ^ 2 + qr c l r * R r ^ 2 :=
    setIntegral_congr_fun measurableSet_Ioi fun r (h : 0 < r) => by simp only [qr]; generalize (0.0001 : ℝ) = y; field_simp; /-> l : ℕ;  R : ℝ → ℝ;  r : ℝ;  h : 0 < r;  y : ℝ  ⊢ rP c * (r ^ 2 * deriv R r ^ 2 + ↑l * (↑l + 1) * R r ^ 2) + R r ^ 2 * (r ^ 2 * vr c r + y) = rP c * r ^ 2 * deriv R r ^ 2 + R r ^ 2 * (rP c * ↑l * (↑l + 1) + y + r ^ 2 * vr c r) -/ ring
  --> E : ∀ (l : ℕ) (R : ℝ → ℝ), radialEnergy (fun x => 2 * rP c) (fun r => vr c r + 1e-4 * (1 / r ^ 2)) l R = ∫ (r : ℝ) in Set.Ioi 0, rP c * r ^ 2 * deriv R r ^ 2 + qr c l r * R r ^ 2
  have S := sum_radialEnergy_le (w := fun _ => 2 * rP c) (v := fun r => vr c r + 0.0001 * (1 / r ^ 2)) (nP c) (rL c) hu (fun _ _ => by linarith [(H.1 c hc).1])
    continuous_const.locallyIntegrable ((by fun_prop : Continuous fun r : ℝ => r ^ 2 * vr c r + 0.0001).locallyIntegrable.congr (by
      --> ⊢ (fun r => r ^ 2 * vr c r + 1e-4) =ᵐ[volume] fun r => r ^ 2 * (vr c r + 1e-4 * (1 / r ^ 2))
      filter_upwards [volume.ae_ne (0 : ℝ)] with r h; generalize (0.0001 : ℝ) = y; field_simp)) measurable_const (by fun_prop)
    fun R hR => by simpa only [E, (H.1 c hc).2.1, sum_range_zero, add_zero] using radial H hc (Nat.lt_succ_self _) hR
  --> S : ∑ l ∈ range (rL c), ∑ m ∈ Icc (-↑l) ↑l, radialEnergy (fun x => 2 * rP c) (fun r => vr c r + 1e-4 * (1 / r ^ 2)) l (partialWave (nP c) l m (RF.fn u)) ≤ ∫ (x : Space), 2 * rP c * (gradSq (RF.fn u) x / 2) + (vr c ‖x - nP c‖ + 1e-4 * (1 / ‖x - nP c‖ ^ 2)) * RF.fn u x ^ 2
  have R : ∫ x, 2 * rP c * (gradSq u.fn x / 2) + (vr c ‖x - nP c‖ + 0.0001 * (1 / ‖x - nP c‖ ^ 2)) * u.fn x ^ 2 =
      rP c * (∫ x, gradSq u.fn x) + 0.0001 * (∫ x, 1 / ‖x - nP c‖ ^ 2 * u.fn x ^ 2) + ∫ x, vr c ‖x - nP c‖ * u.fn x ^ 2 := by
    clear S; generalize u.fn = f at hu
    --> f : Space → ℝ;  hu : Test f
    --> ⊢ ∫ (x : Space), 2 * rP c * (gradSq f x / 2) + … * f x ^ 2 = ((rP c * ∫ (x : Space), gradSq f x) + 1e-4 * ∫ (x : Space), 1 / ‖x - nP c‖ ^ 2 * f x ^ 2) + ∫ (x : Space), vr c ‖x - nP c‖ * f x ^ 2
    rw [← integral_const_mul, ← integral_const_mul, ← integral_add (by fun_prop) (by fun_prop), ← integral_add (by fun_prop) ((slow_vr c).weight.mul_rapid (by fun_prop)).integrable]
    --> ⊢ … = ∫ (a : Space), rP c * gradSq f a + 1e-4 * (1 / ‖a - nP c‖ ^ 2 * f a ^ 2) + vr c ‖a - nP c‖ * f a ^ 2
    congr 1; ext; generalize (0.0001 : ℝ) = y; /-> x✝ : Space;  y : ℝ  ⊢ 2 * rP c * (gradSq f x✝ / 2) + (vr c ‖x✝ - nP c‖ + y * (1 / ‖x✝ - nP c‖ ^ 2)) * f x✝ ^ 2 = rP c * gradSq f x✝ + y * (1 / ‖x✝ - nP c‖ ^ 2 * f x✝ ^ 2) + vr c ‖x✝ - nP c‖ * f x✝ ^ 2 -/ ring
  have Z (l m k : ℕ) : ip (zf c l m k) u = ∫ r in Set.Ioi 0, wr c l k r * partialWave (nP c) l (mz l m) u.fn r := by
    have e (x : Space) : (zf c l m k).fn x = timesHarmonic (fun r => r ^ l * ∑ e ∈ range (rLen c l), rZ c l k e * Real.exp (-hEx (rLo c l + e) * r ^ 2)) l (mz l m) (x - nP c) := by
      rw [timesHarmonic_pow_mul (mz_mem l m), zf, fn_sum, sum_mul]; sc e he; rw [fn_smul, fn_pr, YY, ga]; /-> e : ℕ;  he : e < rLen c l  ⊢ rZ c l k e * (solidHarmonic l (mz l m) (x - nP c) * Real.exp (-hEx (rLo c l + e) * ‖x - nP c‖ ^ 2)) = rZ c l k e * Real.exp (-hEx (rLo c l + e) * ‖x - nP c‖ ^ 2) * solidHarmonic l (mz l m) (x - nP c) -/ ring
    simp only [ip_eq, e]; rw [integral_timesHarmonic_mul _ (by simp only [← e]; /-> ⊢ Integrable (fun x => RF.fn (zf c l m k) x * RF.fn u x) volume -/ fun_prop)]
    --> ⊢ ∫ (r : ℝ) in Set.Ioi 0, r ^ 2 * ((r ^ l * ∑ e ∈ range (rLen c l), rZ c l k e * Real.exp (-hEx (rLo c l + e) * r ^ 2)) * …) = ∫ (r : ℝ) in Set.Ioi 0, wr c l k r * partialWave (nP c) l (mz l m) (RF.fn u) r
    congr 1; ext r; simp only [wr, mul_sum, sum_mul]; sc e he; /-> r : ℝ;  e : ℕ;  he : e < rLen c l  ⊢ r ^ 2 * (r ^ l * (rZ c l k e * …) * …) = rZ c l k e * (r ^ (l + 2) * Real.exp (-hEx (rLo c l + e) * r ^ 2)) * … -/ ring
  have P := sum_nonneg (s := range (rL c)) fun l hl => sum_nonneg (s := range (2 * l + 1)) fun m _ =>
    radial H hc (Nat.lt_succ_of_lt (mem_range.1 hl)) (test_partialWave hu (nP c) l (mz l m))
  --> P : 0 ≤ ∑ i ∈ range (rL c), ∑ i_1 ∈ range (2 * i + 1), ((∫ (r : ℝ) in Set.Ioi 0, rP c * r ^ 2 * deriv (partialWave (nP c) i (mz i i_1) (RF.fn u)) r ^ 2 + qr c i r * partialWave (nP c) i (mz i i_1) (RF.fn u) r ^ 2) + ∑ k ∈ range (rK c i), (∫ (r : ℝ) in Set.Ioi 0, wr c i k r * partialWave (nP c) i (mz i i_1) (RF.fn u) r) ^ 2)
  have I (l : ℕ) (F : ℤ → ℝ) : ∑ m ∈ Icc (-l : ℤ) l, F m = ∑ m ∈ range (2 * l + 1), F (mz l m) := by
    symm; /-> ⊢ ∑ m ∈ range (2 * l + 1), F (mz l m) = ∑ m ∈ Icc (-↑l) ↑l, F m -/ refine sum_nbij' (mz l) (fun m => (m + l).toNat) ?_ ?_ ?_ ?_ fun _ _ => rfl <;> simp only [mem_range, mem_Icc, mz] <;> intros <;> omega
  simp only [← Z, sum_add_distrib] at P
  --> P : 0 ≤ (∑ x ∈ range (rL c), ∑ x_1 ∈ range (2 * x + 1), ∫ (r : ℝ) in Set.Ioi 0, rP c * r ^ 2 * deriv (partialWave (nP c) x (mz x x_1) (RF.fn u)) r ^ 2 + qr c x r * partialWave (nP c) x (mz x x_1) (RF.fn u) r ^ 2) + ∑ x ∈ range (rL c), ∑ x_1 ∈ range (2 * x + 1), ∑ x_2 ∈ range (rK c x), (ip (zf c x x_1 x_2)) u ^ 2
  simp only [I, E, R] at S
  --> S : ∑ x ∈ range (rL c), ∑ m ∈ range (2 * x + 1), ∫ (r : ℝ) in Set.Ioi 0, rP c * r ^ 2 * deriv (partialWave (nP c) x (mz x m) (RF.fn u)) r ^ 2 + qr c x r * partialWave (nP c) x (mz x m) (RF.fn u) r ^ 2 ≤ ((rP c * ∫ (x : Space), gradSq (RF.fn u) x) + 1e-4 * ∫ (x : Space), 1 / ‖x - nP c‖ ^ 2 * RF.fn u x ^ 2) + ∫ (x : Space), vr c ‖x - nP c‖ * RF.fn u x ^ 2
  have := hardy hu (nP c)
  --> this : ∫ (x : Space), 1 / ‖x - nP c‖ ^ 2 * RF.fn u x ^ 2 ≤ 4 * ∫ (x : Space), gradSq (RF.fn u) x
  have p : rT c = 2 * rP c + 0.0008 := by rw [rP]; /-> ⊢ rT c = 2 * (rT c / 2 - 4 * 1e-4) + 8e-4 -/ ring
  rw [kE_eq, p]; /-> ⊢ 0 ≤ ((2 * rP c + 8e-4) * ((∫ (x : Space), gradSq (RF.fn u) x) / 2) + …) + … -/ linarith
def VV (x : Space) : ℝ := ∑ c ∈ range 5, vr c ‖x - nP c‖
omit H in
@[fun_prop] theorem slow_VV : Slow VV := Slow.sum _ fun c _ => slow_vr c
theorem crude (u : R1) (hu : Trial u.fn) : 0 ≤ (∑ c ∈ range 5, rT c) * kE u + (∫ x, VV x * u.fn x ^ 2) +
    ∑ c ∈ range 5, ∑ l ∈ range (rL c), ∑ m ∈ range (2 * l + 1), ∑ k ∈ range (rK c l), ip (zf c l m k) u ^ 2 := by
  simp only [VV, sum_mul]
  --> ⊢ 0 ≤ (∑ i ∈ range 5, rT i * kE u + ∫ (x : Space), ∑ i ∈ range 5, vr i ‖x - nP i‖ * RF.fn u x ^ 2) + …
  rw [integral_finsetSum _ fun c _ => ((slow_vr c).weight.mul_rapid (by fun_prop)).integrable, ← sum_add_distrib, ← sum_add_distrib]
  --> ⊢ 0 ≤ ∑ x ∈ range 5, ((rT x * kE u + ∫ (a : Space), vr x ‖a - nP x‖ * RF.fn u a ^ 2) + ∑ l ∈ range (rL x), ∑ m ∈ range (2 * l + 1), ∑ k ∈ range (rK x l), (ip (zf x l m k)) u ^ 2)
  refine sum_nonneg fun c hc => ?_
  --> c : ℕ;  hc : c ∈ range 5
  --> ⊢ 0 ≤ (rT c * kE u + ∫ (a : Space), vr c ‖a - nP c‖ * RF.fn u a ^ 2) + ∑ l ∈ range (rL c), ∑ m ∈ range (2 * l + 1), ∑ k ∈ range (rK c l), (ip (zf c l m k)) u ^ 2
  obtain ⟨F, hF⟩ := hu.exists_approximates
  --> F : ℕ → Space → ℝ;  hF : Approximates F (RF.fn u)
  refine ge_of_tendsto' (x := Filter.atTop) ?_ fun n => crude1 H (mem_range.1 hc) (.mk _ (hF.test n).rapid) (hF.test n)
  --> ⊢ Filter.Tendsto (fun n => (rT c * kE (RF.mk (F n) ⋯) + ∫ (x : Space), vr c ‖x - nP c‖ * (RF.mk (F n) ⋯).fn x ^ 2) + ∑ l ∈ range (rL c), ∑ m ∈ range (2 * l + 1), ∑ k ∈ range (rK c l), (ip (zf c l m k)) (RF.mk (F n) ⋯) ^ 2) Filter.atTop (nhds (… + …))
  simp only [ip_eq, kE, fn_mk]
  exact (((hF.tendsto_form₁ hF (by fun_prop)).const_mul _).add (hF.value.sq.integral_mul (slow_vr c).weight)).add
    (tendsto_finsetSum _ fun l _ => tendsto_finsetSum _ fun m _ => tendsto_finsetSum _ fun k _ => (hF.value.integral_mul (RF.rapid _).weight).pow 2)
end Lo
end
end

-- Module OneInt
section
noncomputable section
open QM Finset Numerics
namespace Lo
def g1d (a A x : ℝ) : ℝ := Real.exp (-a * (x - A) ^ 2)
theorem gi_eq (t a A b B c C d D) (h : 0 < a + b + c + d) : oGi t a A b B c C d D = ∫ x, (x - A) ^ t * (g1d a A x * g1d b B x * (g1d c C x * g1d d D x)) := by
  unfold oGi; extract_lets p u w
  --> p u w : ℝ
  --> ⊢ (Real.exp (p * u ^ 2 - (b * (B - A) ^ 2 + c * (C - A) ^ 2 + d * (D - A) ^ 2)) * √(Real.pi / p) * ∑ k ∈ range (t + 1), if (t - k) % 2 = 1 then 0 else hCh t k * u ^ k * (hNu (t - k) * w ^ ((t - k) / 2))) = …
  have hp : 0 < p := h
  have e (x : ℝ) : g1d a A x * g1d b B x * (g1d c C x * g1d d D x) = Real.exp (p * u ^ 2 - (b * (B - A) ^ 2 + c * (C - A) ^ 2 + d * (D - A) ^ 2)) * Real.exp (-p * (x - (A + u)) ^ 2) := by
    simp only [g1d, ← Real.exp_add]; congr 1; simp only [u, p]; field_simp; /-> ⊢ (-(a * (x - A) ^ 2) + -(b * (x - B) ^ 2) + (-(c * (x - C) ^ 2) + -(d * (x - D) ^ 2))) * (a + b + c + d) = (b * (B - A) + c * (C - A) + d * (D - A)) ^ 2 - (a + b + c + d) * … + -(x * (a + b + c + d) - (A * (a + b + c + d) + (b * (B - A) + c * (C - A) + d * (D - A)))) ^ 2 -/ ring
  simp only [e, mul_left_comm ((_ - A) ^ t), integral_const_mul, gshift _ hp]
  --> ⊢ … = Real.exp (p * u ^ 2 - (b * (B - A) ^ 2 + c * (C - A) ^ 2 + d * (D - A) ^ 2)) * ∑ k ∈ range (t + 1), hCh t k * (A + u - A) ^ k * hGm (t - k) p
  rw [mul_assoc, mul_sum]; refine congrArg _ ?_; sc k hk
  --> k : ℕ;  hk : k < t + 1  ⊢ (√(Real.pi / p) * …) = …
  split
  --> h✝ : (t - k) % 2 = 1  ⊢ √(Real.pi / p) * 0 = hCh t k * (A + u - A) ^ k * hGm (t - k) p
  · simp [hGm, nu_odd ‹_›]
  --> h✝ : ¬(t - k) % 2 = 1  ⊢ √(Real.pi / p) * (hCh t k * u ^ k * (hNu (t - k) * w ^ ((t - k) / 2))) = …
  rw [hGm, show (1 / √(2 * p)) ^ (t - k) = w ^ ((t - k) / 2) by
    conv_lhs => rw [show t - k = 2 * ((t - k) / 2) by omega, pow_mul, div_pow, one_pow, Real.sq_sqrt (by positivity)], add_sub_cancel_left]; /-> ⊢ … = hCh t k * u ^ k * (√(Real.pi / p) * hNu (t - k) * w ^ ((t - k) / 2)) -/ ring
theorem oT2_eq (s r t v w) : oT2 s r t v w = oGs s r t (oWa v) (oCv (oWc v)) (oWa w) (oCv (oWc w)) := by
  have K (t : ℕ) (a A b B c C d D : ℝ) : oGi 0 a A b B c C d D * oGp t a A b B c C d D = oGi t a A b B c C d D := by
    have n : hNu 0 = 1 := by rw [hNu.eq_def]; /-> ⊢ (if 0 = 0 then 1 else if 0 = 1 then 0 else ↑(0 - 1) * hNu (0 - 2)) = 1 -/ simp
    simp only [oGi, oGp]; refine congrArg (· * _) ?_; simp [n, hCh]
  rw [oT2]; split
  --> h✝ : t = 0  ⊢ oTa s r v w = oGs s r t (oWa v) (oCv (oWc v)) (oWa w) (oCv (oWc w))
  · subst t; /-> ⊢ oTa s r v w = oGs s r 0 (oWa v) (oCv (oWc v)) (oWa w) (oCv (oWc w)) -/ rw [oTa_eq, oTa_d]
  --> h✝ : ¬t = 0  ⊢ oTb s r t v w = oGs s r t (oWa v) (oCv (oWc v)) (oWa w) (oCv (oWc w))
  · simp only [oTb_eq, oTb_d, oTa_eq, oTa_d, oGs, K]
theorem cv_eq (c k) : oCv (oCi c k) = nucX c k := by rw [oCv_eq]; unfold oCi nucX; /-> ⊢ oCv_d (if c = 0 then 0 else if c = 1 then if k = 1 then 2 else 1 else if c = 2 then if k = 0 then 2 else 1 else if c = 3 then 3 else if k = 2 then 2 else 1) = if c = 0 then -48e-3 else if c = 1 then if k = 1 then 1.104 else -1.2 else if c = 2 then if k = 0 then 1.104 else -1.2 else if c = 3 then 1.68 else if k = 2 then 1.104 else -1.2 -/ split_ifs <;> rfl
theorem ci_lt (c k) : oCi c k < 4 := by unfold oCi; /-> ⊢ (if c = 0 then 0 else if c = 1 then if k = 1 then 2 else 1 else if c = 2 then if k = 0 then 2 else 1 else if c = 3 then 3 else if k = 2 then 2 else 1) < 4 -/ split_ifs <;> omega
def dens (c e d f t u v : ℕ) : R1 := .mk (fun x => mono t u v (x - nP c) * ga (hEx e) (x - nP c) * ga (hEx f) (x - nP d))
  ((trial_pg (temp_mono t u v) (ex_pos e) (nP c)).rapid.mul_slow (by simpa only [abs_of_pos (ex_pos f)] using slow_ga (hEx f) (nP d)))
theorem gs_eq (c e d f k t : ℕ) {a b : ℝ} (ha : 0 ≤ a) (hb : 0 ≤ b) (A B) : oGs (e * 4 + oCi c k) (f * 4 + oCi d k) t a A b B =
    ∫ x, (x - nucX c k) ^ t * (g1d (hEx e) (nucX c k) x * g1d (hEx f) (nucX d k) x * (g1d a A x * g1d b B x)) := by
  have q (e c : ℕ) : (e * 4 + oCi c k) / 4 = e ∧ (e * 4 + oCi c k) % 4 = oCi c k := by have := ci_lt c k; /-> this : oCi c k < 4 -/ omega
  simp only [oGs, q, cv_eq]; /-> ⊢ oGi t (hEx e) (nucX c k) (hEx f) (nucX d k) a A b B = … -/ exact gi_eq _ _ _ _ _ _ _ _ _ (by linarith [ex_pos e, ex_pos f])
theorem int4 (c e d f t u v A B : ℕ) {a b : ℝ} (ha : 0 ≤ a) (hb : 0 ≤ b) : ∫ x, ga a (x - nP A) * (ga b (x - nP B) * (dens c e d f t u v).fn x) =
    oGs (e * 4 + oCi c 0) (f * 4 + oCi d 0) t a (nucX A 0) b (nucX B 0) * oGs (e * 4 + oCi c 1) (f * 4 + oCi d 1) u a (nucX A 1) b (nucX B 1) *
    oGs (e * 4 + oCi c 2) (f * 4 + oCi d 2) v a (nucX A 2) b (nucX B 2) := by
  have P (f g h : ℝ → ℝ) : (∫ x, f x) * (∫ x, g x) * ∫ x, h x = ∫ x : Space, f (x 0) * g (x 1) * h (x 2) := by
    simpa [Fin.prod_univ_three] using (HermiteGaussian.integral_prod_coord ![f, g, h]).symm
  have G (a : ℝ) (c : ℕ) (x : Space) : ga a (x - nP c) = g1d a (nucX c 0) (x 0) * g1d a (nucX c 1) (x 1) * g1d a (nucX c 2) (x 2) := by
    simp only [ga, nsq, mul_add, Real.exp_add]; /-> ⊢ Real.exp (-a * (x - nP c).ofLp 0 ^ 2) * Real.exp (-a * (x - nP c).ofLp 1 ^ 2) * Real.exp (-a * (x - nP c).ofLp 2 ^ 2) = … -/ rfl
  simp only [gs_eq _ _ _ _ _ _ ha hb, P, dens, fn_mk, G]
  congr 1; ext x; simp [mono, nP]; ring
def mulW (w : Space → ℝ) (h : Slow w) : R1 →ₗ[ℝ] R1 where
  toFun f := .mk (fun x => w x * f.fn x) (by fun_prop)
  map_add' _ _ := by ext; /-> x✝ : Space  ⊢ (RF.mk (fun x => w x * RF.fn (x✝² + x✝¹) x) ⋯).fn x✝ = RF.fn (RF.mk (fun x => w x * RF.fn x✝² x) ⋯ + RF.mk (fun x => w x * RF.fn x✝¹ x) ⋯) x✝ -/ simp [mul_add]
  map_smul' _ _ := by ext; /-> x✝ : Space  ⊢ (RF.mk (fun x => w x * RF.fn (x✝² • x✝¹) x) ⋯).fn x✝ = RF.fn ((RingHom.id ℝ) x✝² • RF.mk (fun x => w x * RF.fn x✝¹ x) ⋯) x✝ -/ simp [mul_left_comm]
@[simp] theorem fn_mulW (w h f x) : (mulW w h f).fn x = w x * f.fn x := rfl
def intV (w : ℕ) : R1 →ₗ[ℝ] ℝ where
  toFun f := ∫ x, VV x ^ w * f.fn x
  map_add' _ _ := by simp only [fn_add, mul_add]; /-> ⊢ ∫ (x : Space), VV x ^ w * RF.fn x✝¹ x + VV x ^ w * RF.fn x✝ x = (∫ (x : Space), VV x ^ w * RF.fn x✝¹ x) + ∫ (x : Space), VV x ^ w * RF.fn x✝ x -/ exact integral_add (by fun_prop) (by fun_prop)
  map_smul' c _ := by simp [mul_left_comm _ c, integral_const_mul]
theorem intV_eq (w f) : intV w f = ∫ x, VV x ^ w * f.fn x := rfl
theorem hZ_eq (z l m i j) (x : ℝ) : (if hZ z l m i j = 0 then 0 else hY z l m i j * x) = hY z l m i j * x := by
  by_cases h : hY z l m i j = 0 <;> simp [hZ, h]
def bz (z c l m e : ℕ) : R1 := mulW (fun x => VV x ^ (z / 2)) (by fun_prop) (pz (z % 2) c l m (hEx e) (ex_pos e))
theorem bz0 (c l m e) : bz 0 c l m e = pr c l m e := by ext; /-> x✝ : Space  ⊢ RF.fn (bz 0 c l m e) x✝ = RF.fn (pr c l m e) x✝ -/ simp [bz, pr]
def uf (o k : ℕ) : R1 := ∑ z ∈ range (o + 1), oAl o z k • bz z (oU k 0) (oU k 1) (oU k 2) (oU k 3)
def angP (l a e : ℕ) : R1 := ∑ m ∈ range (2 * l + 1), aV a m • pr 0 l m e
def elA (l a r : ℕ) : R1 := ∑ e ∈ range (hLen l), aR r e • angP l a (hLo l + e)
def fA (p : ℕ) : R1 := ∑ t ∈ range (aNt p), aC p t • elA (aL p t) (aAn p t) (aRa p t)
def plain (i : ℕ) : R1 := if i < aM then fA i else zf (oZ i 0) (oZ i 1) (oZ i 2) (oZ i 3)
def ucomb (c : ℕ → ℝ) (o : ℕ) : R1 := ∑ k ∈ range oNU, c k • uf o k
def ef (i : ℕ) : R1 := if i < oNp then plain i else ucomb (oEta (i - oNp)) 1
variable (H : NOne.Facts)
include H
theorem mom_eq {w} (hw : w < 3) (c e d f t u v) : oMom w c e d f t u v = intV w (dens c e d f t u v) := by
  have V1 (g : R1) : ∫ x, VV x * g.fn x = ∑ a ∈ range 5, ∫ x, vr a ‖x - nP a‖ * g.fn x := by
    simp only [VV, sum_mul]; /-> ⊢ ∫ (x : Space), ∑ i ∈ range 5, vr i ‖x - nP i‖ * RF.fn g x = … -/ exact integral_finsetSum _ fun a _ => (mulW _ (slow_vr a) g).rapid.integrable
  have V2 (a : ℕ) (g : R1) : ∫ x, vr a ‖x - nP a‖ * g.fn x = ∑ i ∈ range (vN a), vCo a i * ∫ x, ga (vA a i) (x - nP a) * g.fn x := by
    simp only [vr, sum_mul, mul_assoc, ← integral_const_mul]
    --> ⊢ ∫ (x : Space), ∑ x_1 ∈ range (vN a), vCo a x_1 * (Real.exp (-vA a x_1 * ‖x - nP a‖ ^ 2) * RF.fn g x) = ∑ x ∈ range (vN a), ∫ (a_1 : Space), vCo a x * (ga (vA a x) (a_1 - nP a) * RF.fn g a_1)
    exact integral_finsetSum _ fun i _ => (mulW _ (slow_ga (vEx (min a 1) i) (nP a)) g).rapid.integrable.const_mul _
  have p (a i : ℕ) : 0 ≤ vA a i := abs_nonneg _
  rw [oMom_eq, oMom_d, intV_eq]
  --> ⊢ (if w = 0 then oF0 c e d f 0 t * oF0 c e d f 1 u * oF0 c e d f 2 v else if w = 1 then ∑ a ∈ range 5, ∑ i ∈ range (vN a), vCo a i * (oF1 c e d f 0 t a i * oF1 c e d f 1 u a i * oF1 c e d f 2 v a i) else ∑ a ∈ range 5, (oP2 c e d f t u v a a + 2 * ∑ b ∈ range a, oP2 c e d f t u v a b)) = ∫ (x : Space), VV x ^ w * RF.fn (dens c e d f t u v) x
  split_ifs with h h
  --> h : w = 0
  --> ⊢ oF0 c e d f 0 t * oF0 c e d f 1 u * oF0 c e d f 2 v = ∫ (x : Space), VV x ^ w * RF.fn (dens c e d f t u v) x
  · simpa [h, ga, oF0, oT0_eq, oT0_d, gs_eq _ _ _ _ _ _ le_rfl le_rfl, g1d] using (int4 c e d f t u v 0 0 le_rfl le_rfl).symm
  --> h✝ : ¬w = 0;  h : w = 1
  --> ⊢ ∑ a ∈ range 5, ∑ i ∈ range (vN a), vCo a i * (oF1 c e d f 0 t a i * oF1 c e d f 1 u a i * oF1 c e d f 2 v a i) = ∫ (x : Space), VV x ^ w * RF.fn (dens c e d f t u v) x
  · simp only [h, pow_one, V1, V2]; sc a ha; sc i hi; refine congrArg _ ?_
    --> a : ℕ;  ha : a < 5;  i : ℕ;  hi : i < vN a
    --> ⊢ … * oF1 c e d f 2 v a i = ∫ (x : Space), ga (vA a i) (x - nP a) * RF.fn (dens c e d f t u v) x
    simpa [ga, oF1, oT1_eq, oT1_d, H.1 a ha i hi, cv_eq, gs_eq _ _ _ _ _ _ (p a i) le_rfl, g1d] using (int4 c e d f t u v a 0 (p a i) le_rfl).symm
  --> h✝ : ¬w = 0;  h : ¬w = 1
  --> ⊢ ∑ a ∈ range 5, (oP2 c e d f t u v a a + 2 * ∑ b ∈ range a, oP2 c e d f t u v a b) = ∫ (x : Space), VV x ^ w * RF.fn (dens c e d f t u v) x
  obtain rfl : w = 2 := by omega
  --> ⊢ … = ∫ (x : Space), VV x ^ 2 * RF.fn (dens c e d f t u v) x
  have P (a b : ℕ) (ha : a < 5) (hb : b < 5) : oP2 c e d f t u v a b = ∫ x, vr a ‖x - nP a‖ * (vr b ‖x - nP b‖ * (dens c e d f t u v).fn x) := by
    refine Eq.trans ?_ (V2 a (mulW _ (slow_vr b) (dens c e d f t u v))).symm
    --> ⊢ oP2 c e d f t u v a b = ∑ i ∈ range (vN a), vCo a i * ∫ (x : Space), ga (vA a i) (x - nP a) * RF.fn ((mulW (fun x => vr b ‖x - nP b‖) ⋯) (dens c e d f t u v)) x
    unfold oP2; sc i hi; refine congrArg _ ?_
    --> i : ℕ;  hi : i < vN a
    --> ⊢ ∑ j ∈ range (vN b), vCo b j * (oF2 c e d f 0 t a i b j * oF2 c e d f 1 u a i b j * oF2 c e d f 2 v a i b j) = …
    simp only [fn_mulW, mul_left_comm (ga _ _) (vr _ _)]
    --> ⊢ … = ∫ (x : Space), vr b ‖x - nP b‖ * (ga (vA a i) (x - nP a) * RF.fn (dens c e d f t u v) x)
    have sg : Slow fun x => ga (vA a i) (x - nP a) := slow_ga _ _
    refine Eq.trans ?_ (V2 b (mulW _ sg (dens c e d f t u v))).symm
    --> ⊢ … = ∑ i_1 ∈ range (vN b), vCo b i_1 * ∫ (x : Space), ga (vA b i_1) (x - nP b) * RF.fn ((mulW (fun x => ga (vA a i) (x - nP a)) sg) (dens c e d f t u v)) x
    sc j hj; refine congrArg _ ?_
    --> j : ℕ;  hj : j < vN b  ⊢ … * oF2 c e d f 2 v a i b j = ∫ (x : Space), ga (vA b j) (x - nP b) * …
    simp only [fn_mulW, mul_left_comm (ga (vA b j) _) (ga (vA a i) _)]
    --> ⊢ … = ∫ (x : Space), ga (vA a i) (x - nP a) * (ga (vA b j) (x - nP b) * RF.fn (dens c e d f t u v) x)
    have F (k t : ℕ) (hk : k < 3) : oF2 c e d f k t a i b j = oGs (e * 4 + oCi c k) (f * 4 + oCi d k) t (vA a i) (nucX a k) (vA b j) (nucX b k) := by
      rcases le_total (oWi a i k) (oWi b j k) with z | z <;> simp only [oF2, oT2_eq, z, max_eq_left, max_eq_right, min_eq_left, min_eq_right, H.1 a ha i hi k hk, H.1 b hb j hj k hk, cv_eq]
      --> z : oWi a i k ≤ oWi b j k
      --> ⊢ oGs (e * 4 + oCi c k) (f * 4 + oCi d k) t (vA b j) (nucX b k) (vA a i) (nucX a k) = …
      simp only [gs_eq _ _ _ _ _ _ (p _ _) (p _ _), mul_comm (g1d (vA b j) _ _)]
    rw [int4 _ _ _ _ _ _ _ _ _ (p _ _) (p _ _), F, F, F] <;> omega
  have Q : ∫ x, VV x ^ 2 * (dens c e d f t u v).fn x = ∑ a ∈ range 5, ∑ b ∈ range 5, ∫ x, vr b ‖x - nP b‖ * (vr a ‖x - nP a‖ * (dens c e d f t u v).fn x) := by
    simp only [sq, mul_assoc]; refine (V1 (mulW _ slow_VV (dens c e d f t u v))).trans ?_; sc a ha
    --> a : ℕ;  ha : a < 5
    --> ⊢ ∫ (x : Space), vr a ‖x - nP a‖ * RF.fn ((mulW VV slow_VV) (dens c e d f t u v)) x = …
    refine Eq.trans ?_ (V1 (mulW _ (slow_vr a) (dens c e d f t u v))); congr 1; ext x; simp only [fn_mulW]; /-> x : Space  ⊢ vr a ‖x - nP a‖ * (VV x * RF.fn (dens c e d f t u v) x) = VV x * … -/ ring
  have tri (G : ℕ → ℕ → ℝ) (s : ∀ a b, G a b = G b a) (m : ℕ) : ∑ x ∈ range m, ∑ y ∈ range m, G x y = ∑ x ∈ range m, (G x x + 2 * ∑ y ∈ range x, G y x) := by
    induction m with
    --> ⊢ ∑ x ∈ range 0, ∑ y ∈ range 0, G x y = ∑ x ∈ range 0, (G x x + 2 * ∑ y ∈ range x, G y x)
    | zero => simp
    --> ih : ∑ x ∈ range m, ∑ y ∈ range m, G x y = ∑ x ∈ range m, (G x x + 2 * ∑ y ∈ range x, G y x)
    --> ⊢ ∑ x ∈ range (m + 1), ∑ y ∈ range (m + 1), G x y = ∑ x ∈ range (m + 1), (G x x + 2 * ∑ y ∈ range x, G y x)
    | succ m ih => simp only [sum_range_succ, sum_add_distrib, s m] at ih ⊢; /-> ih : ∑ x ∈ range m, ∑ y ∈ range m, G x y = ∑ x ∈ range m, G x x + ∑ x ∈ range m, 2 * ∑ y ∈ range x, G y x  ⊢ ∑ x ∈ range m, ∑ y ∈ range m, G x y + ∑ x ∈ range m, G x m + (∑ x ∈ range m, G x m + G m m) = ∑ x ∈ range m, G x x + G m m + (∑ x ∈ range m, 2 * ∑ y ∈ range x, G y x + 2 * ∑ x ∈ range m, G x m) -/ linarith
  rw [Q, tri _ fun a b => by simp only [mul_left_comm]]
  --> ⊢ … = ∑ x ∈ range 5, ((∫ (x_1 : Space), vr x ‖x_1 - nP x‖ * (vr x ‖x_1 - nP x‖ * RF.fn (dens c e d f t u v) x_1)) + 2 * ∑ y ∈ range x, ∫ (x_1 : Space), vr x ‖x_1 - nP x‖ * (vr y ‖x_1 - nP y‖ * RF.fn (dens c e d f t u v) x_1))
  sc a ha; rw [P a a ha ha]; congr 2; sc b hb; /-> a : ℕ;  ha : a < 5;  b : ℕ;  hb : b < a  ⊢ oP2 c e d f t u v a b = ∫ (x : Space), vr a ‖x - nP a‖ * (vr b ‖x - nP b‖ * RF.fn (dens c e d f t u v) x) -/ exact P a b ha (by omega)
theorem m3_eq {w} (hw : w < 3) (c e d f t u v) : oM3 w c e d f t u v = intV w (dens c e d f t u v) := by
  obtain ⟨n2, n4, hv⟩ := H.2.2.2.2.2.2.2.2.1
  --> n2 : vN 2 = vN 1;  n4 : vN 4 = vN 1;  hv : ∀ j < vN 1, vCo 2 j = vCo 1 j ∧ vCo 4 j = vCo 1 j
  have v2 (r : ℝ) : vr 2 r = vr 1 r := by rw [vr, vr, n2]; sc j hj; /-> j : ℕ;  hj : j < vN 1  ⊢ vCo 2 j * Real.exp (-vA 2 j * r ^ 2) = vCo 1 j * Real.exp (-vA 1 j * r ^ 2) -/ simp [hv j hj, vA]
  have v4 (r : ℝ) : vr 4 r = vr 1 r := by rw [vr, vr, n4]; sc j hj; /-> j : ℕ;  hj : j < vN 1  ⊢ vCo 4 j * Real.exp (-vA 4 j * r ^ 2) = vCo 1 j * Real.exp (-vA 1 j * r ^ 2) -/ simp [hv j hj, vA]
  have K (E : Space ≃ₗᵢ[ℝ] Space) (z : ℕ) (hz : z = 2 ∨ z = 4) (hE : ∀ c < 5, nP c = E (nP (oSw z c))) {c d : ℕ} (hc : c < 5) (hd : d < 5) {t u v t' u' v' : ℕ}
      (hm : ∀ x, mono t u v (E x) = mono t' u' v' x) : intV w (dens (oSw z c) e (oSw z d) f t' u' v') = intV w (dens c e d f t u v) := by
    have S {c : ℕ} (hc : c < 5) (x : Space) : E x - nP c = E (x - nP (oSw z c)) := by rw [map_sub, ← hE c hc]
    have V (x : Space) : VV (E x) = VV x := by
      rw [VV, sum_congr rfl fun c hc => by rw [S (mem_range.1 hc), E.norm_map]]
      --> ⊢ ∑ c ∈ range 5, vr c ‖x - nP (oSw z c)‖ = VV x
      rcases hz with rfl | rfl <;> simp [VV, sum_range_succ, oSw, v2, v4] <;> ring
    rw [intV_eq, intV_eq]
    --> ⊢ ∫ (x : Space), VV x ^ w * RF.fn … x = ∫ (x : Space), VV x ^ w * RF.fn (dens c e d f t u v) x
    refine Eq.trans ?_ (E.measurePreserving.integral_comp E.toHomeomorph.measurableEmbedding _)
    --> ⊢ … = ∫ (x : Space), VV (E x) ^ w * RF.fn (dens c e d f t u v) (E x) ∂volume
    simp only [dens, fn_mk, V, S hc, S hd, hm, ga, E.norm_map]
  have A {c d : ℕ} (hc : c < 5) (hd : d < 5) (t u v : ℕ) : intV w (dens (oSw 2 c) e (oSw 2 d) f u t v) = intV w (dens c e d f t u v) := by
    have q (x : Space) : LinearIsometryEquiv.piLpCongrLeft 2 ℝ ℝ (Equiv.swap (0 : Fin 3) 1) x = !₂[x 1, x 0, x 2] := by ext k; /-> k : Fin 3  ⊢ (… x).ofLp k = !₂[x.ofLp 1, x.ofLp 0, x.ofLp 2].ofLp k -/ fin_cases k <;> rfl
    refine K (LinearIsometryEquiv.piLpCongrLeft 2 ℝ ℝ (Equiv.swap (0 : Fin 3) 1)) 2 (.inl rfl) (fun c hc => ?_) hc hd fun x => ?_ <;> rw [q]
    --> hc✝ : c✝ < 5  ⊢ nP c = !₂[(nP (oSw 2 c)).ofLp 1, (nP (oSw 2 c)).ofLp 0, (nP (oSw 2 c)).ofLp 2]
    · interval_cases c <;> simp [nP, nucX, oSw]
    --> x : Space  ⊢ mono t u v !₂[x.ofLp 1, x.ofLp 0, x.ofLp 2] = mono u t v x
    · show x 1 ^ t * x 0 ^ u * x 2 ^ v = x 0 ^ u * x 1 ^ t * x 2 ^ v; ring
  have B {c d : ℕ} (hc : c < 5) (hd : d < 5) (t u v : ℕ) : intV w (dens (oSw 4 c) e (oSw 4 d) f t v u) = intV w (dens c e d f t u v) := by
    have q (x : Space) : LinearIsometryEquiv.piLpCongrLeft 2 ℝ ℝ (Equiv.swap (1 : Fin 3) 2) x = !₂[x 0, x 2, x 1] := by ext k; /-> k : Fin 3  ⊢ (… x).ofLp k = !₂[x.ofLp 0, x.ofLp 2, x.ofLp 1].ofLp k -/ fin_cases k <;> rfl
    refine K (LinearIsometryEquiv.piLpCongrLeft 2 ℝ ℝ (Equiv.swap (1 : Fin 3) 2)) 4 (.inr rfl) (fun c hc => ?_) hc hd fun x => ?_ <;> rw [q]
    --> hc✝ : c✝ < 5  ⊢ nP c = !₂[(nP (oSw 4 c)).ofLp 0, (nP (oSw 4 c)).ofLp 2, (nP (oSw 4 c)).ofLp 1]
    · interval_cases c <;> simp [nP, nucX, oSw]
    --> x : Space  ⊢ mono t u v !₂[x.ofLp 0, x.ofLp 2, x.ofLp 1] = mono t v u x
    · show x 0 ^ t * x 2 ^ u * x 1 ^ v = x 0 ^ t * x 1 ^ v * x 2 ^ u; ring
  have l {z c : ℕ} (hz : z < 5) (hc : c < 5) : oSw z c < 5 := by unfold oSw; /-> ⊢ (if c = 1 then z else if c = z then 1 else c) < 5 -/ split_ifs <;> omega
  have M1 {c d : ℕ} (hc : c < 5) (hd : d < 5) (t u v : ℕ) : oM1 w c e d f t u v = intV w (dens c e d f t u v) := by
    rw [oM1, mom_eq H hw, mom_eq H hw, A hc hd, ite_self]
  have M2 {c d : ℕ} (hc : c < 5) (hd : d < 5) (t u v : ℕ) : oM2 w c e d f t u v = intV w (dens c e d f t u v) := by
    rw [oM2, M1 hc hd, M1 (l (by decide) hc) (l (by decide) hd), B hc hd, ite_self]
  rw [oM3_eq, oM3_d]; split
  --> h✝ : c < 5 ∧ d < 5
  --> ⊢ (if oKy c d 0 t ≤ oKy c d 1 u then oM2 w c e d f t u v else oM2 w (oSw 2 c) e (oSw 2 d) f u t v) = (intV w) (dens c e d f t u v)
  · rename_i h; /-> h : c < 5 ∧ d < 5 -/ rw [M2 h.1 h.2, M2 (l (by decide) h.1) (l (by decide) h.2), A h.1 h.2, ite_self]
  --> h✝ : ¬(c < 5 ∧ d < 5)  ⊢ oMom w c e d f t u v = (intV w) (dens c e d f t u v)
  · exact mom_eq H hw ..
theorem es_eq {z y} (hz : z < 3) (hy : y < 3) (c l m e d k n f) : oEs z c l m e y d k n f = ip (bz z c l m e) (bz y d k n f) := by
  suffices K : ∀ z < 3, ∀ y < 3, ∀ c l m e d k n f, oEl z c l m e y d k n f = ip (bz z c l m e) (bz y d k n f) by
    --> K : ∀ z < 3, ∀ y < 3, ∀ (c l m e d k n f : ℕ), oEl z c l m e y d k n f = (ip (bz z c l m e)) (bz y d k n f)
    unfold oEs; split; /-> h✝ : oId y d k n f ≤ oId z c l m e  ⊢ oEl z c l m e y d k n f = (ip (bz z c l m e)) (bz y d k n f) -/ exacts [K _ hz _ hy .., (K _ hy _ hz ..).trans (ip_comm _ _)]
  clear hz hy
  intro z hz y hy c l m e d k n f
  have hw : z / 2 + y / 2 < 3 := by omega
  have C (t u v a b g : ℕ) : oCart (z / 2 + y / 2) c e d f t u v a b g = intV (z / 2 + y / 2) (mulW (fun x => mono a b g (x - nP d)) (by fun_prop) (dens c e d f t u v)) := by
    simp only [oCart, m3_eq H hw]; split
    --> h✝ : c = d  ⊢ (intV (z / 2 + y / 2)) (dens c e d f (t + a) (u + b) (v + g)) = …
    · subst d; congr 1; ext x; simp only [dens, fn_mulW, fn_mk, mono]; /-> x : Space  ⊢ (x - nP c).ofLp 0 ^ (t + a) * (x - nP c).ofLp 1 ^ (u + b) * (x - nP c).ofLp 2 ^ (v + g) * ga (hEx e) (x - nP c) * ga (hEx f) (x - nP c) = (x - nP c).ofLp 0 ^ a * (x - nP c).ofLp 1 ^ b * (x - nP c).ofLp 2 ^ g * ((x - nP c).ofLp 0 ^ t * (x - nP c).ofLp 1 ^ u * (x - nP c).ofLp 2 ^ v * ga (hEx e) (x - nP c) * ga (hEx f) (x - nP c)) -/ ring
    --> h✝ : ¬c = d
    --> ⊢ ∑ x ∈ range (a + 1), oBin c d 0 a x * ∑ x_1 ∈ range (b + 1), oBin c d 1 b x_1 * ∑ x_2 ∈ range (g + 1), oBin c d 2 g x_2 * (intV (z / 2 + y / 2)) (dens c e d f (t + x) (u + x_1) (v + x_2)) = …
    simp only [← smul_eq_mul, ← map_smul, ← map_sum]; congr 1; ext x
    --> x : Space
    --> ⊢ RF.fn (∑ x ∈ range (a + 1), oBin c d 0 a x • ∑ x_1 ∈ range (b + 1), oBin c d 1 b x_1 • ∑ x_2 ∈ range (g + 1), oBin c d 2 g x_2 • dens c e d f (t + x) (u + x_1) (v + x_2)) x = RF.fn … x
    have B (k : Fin 3) (j : ℕ) : (x - nP d) k ^ j = ∑ n ∈ range (j + 1), oBin c d k j n * (x - nP c) k ^ n := by
      rw [show (x - nP d) k = (x - nP c) k + (nucX c k - nucX d k) by fin_cases k <;> simp [nP], add_pow]; sc n hn; rw [oBin, hCh]; /-> hn : n < j + 1  ⊢ (x - nP c).ofLp k ^ n * (nucX c ↑k - nucX d ↑k) ^ (j - n) * ↑(j.choose n) = (nucX c ↑k - nucX d ↑k) ^ (j - n) * ↑(j.choose n) * (x - nP c).ofLp k ^ n -/ ring
    simp only [fn_sum, fn_smul, fn_mulW]
    --> ⊢ ∑ i ∈ range (a + 1), oBin c d 0 a i * ∑ i_1 ∈ range (b + 1), oBin c d 1 b i_1 * ∑ i_2 ∈ range (g + 1), oBin c d 2 g i_2 * RF.fn (dens c e d f (t + i) (u + i_1) (v + i_2)) x = mono a b g (x - nP d) * RF.fn (dens c e d f t u v) x
    rw [mono, B, B, B]; simp only [mul_assoc, sum_mul]; simp only [mul_sum]; sc i hi; sc j hj; sc k hk
    --> i : ℕ;  hi : i < a + 1;  j : ℕ;  hj : j < b + 1;  hk : k < g + 1
    --> ⊢ oBin c d 0 a i * (oBin c d 1 b j * (oBin c d 2 g k * RF.fn (dens c e d f (t + i) (u + j) (v + k)) x)) = oBin c d (↑0) a i * ((x - nP c).ofLp 0 ^ i * (oBin c d (↑1) b j * ((x - nP c).ofLp 1 ^ j * (oBin c d (↑2) g k * ((x - nP c).ofLp 2 ^ k * RF.fn (dens c e d f t u v) x)))))
    simp only [dens, fn_mk, mono, Fin.val_zero, Fin.val_one, Fin.val_two]; ring
  simp only [oEl_eq, oEl_d, hZ_eq, C]
  --> ⊢ ∑ x ∈ range (l + 2 * (z % 2) + 1), ∑ x_1 ∈ range (l + 2 * (z % 2) + 1 - x), hY (z % 2) l m x x_1 * ∑ x_2 ∈ range (k + 2 * (y % 2) + 1), ∑ x_3 ∈ range (k + 2 * (y % 2) + 1 - x_2), hY (y % 2) k n x_2 x_3 * (intV (z / 2 + y / 2)) ((mulW (fun x => mono x_2 x_3 (k + 2 * (y % 2) - x_2 - x_3) (x - nP d)) ⋯) (dens c e d f x x_1 (l + 2 * (z % 2) - x - x_1))) = (ip (bz z c l m e)) (bz y d k n f)
  simp only [← smul_eq_mul (hY _ _ _ _ _), ← map_smul (intV _), ← map_sum (intV _)]
  --> ⊢ (intV (z / 2 + y / 2)) (∑ x ∈ range (l + 2 * (z % 2) + 1), ∑ x_1 ∈ range (l + 2 * (z % 2) + 1 - x), hY (z % 2) l m x x_1 • ∑ x_2 ∈ range (k + 2 * (y % 2) + 1), ∑ x_3 ∈ range (k + 2 * (y % 2) + 1 - x_2), hY (y % 2) k n x_2 x_3 • … …) = (ip (bz z c l m e)) (bz y d k n f)
  rw [intV_eq, ip_eq]; congr 1; ext x
  --> x : Space  ⊢ VV x ^ (z / 2 + y / 2) * RF.fn … x = RF.fn (bz z c l m e) x * RF.fn (bz y d k n f) x
  simp only [bz, fn_mulW, fn_pz, fn_sum, fn_smul]
  rw [mul_mul_mul_comm, ← pow_add]; refine congrArg _ ?_
  have Y (z l m : ℕ) (x : Space) := y_rep z l m x
  --> Y : ∀ (z l m : ℕ) (x : Space), (fun x => (‖x‖ ^ 2) ^ z * YY l m x) x = ∑ i ∈ range (l + 2 * z + 1), ∑ j ∈ range (l + 2 * z + 1 - i), hY z l m i j * mono i j (l + 2 * z - i - j) x
  --> ⊢ (long)
  simp only at Y
  --> Y : ∀ (z l m : ℕ) (x : Space), (‖x‖ ^ 2) ^ z * YY l m x = …  ⊢ (long)
  simp only [Y, sum_mul]; simp only [mul_sum]; sc i hi; sc j hj; sc a ha; sc b hb
  --> i : ℕ;  hi : i < l + 2 * (z % 2) + 1;  j : ℕ;  hj : j < l + 2 * (z % 2) + 1 - i;  a : ℕ
  --> ha : a < k + 2 * (y % 2) + 1;  b : ℕ;  hb : b < k + 2 * (y % 2) + 1 - a
  --> ⊢ hY (z % 2) l m i j * (hY (y % 2) k n a b * (mono a b (k + 2 * (y % 2) - a - b) (x - nP d) * RF.fn (dens c e d f i j (l + 2 * (z % 2) - i - j)) x)) = hY (z % 2) l m i j * mono i j (l + 2 * (z % 2) - i - j) (x - nP c) * ga (hEx e) (x - nP c) * (hY (y % 2) k n a b * mono a b (k + 2 * (y % 2) - a - b) (x - nP d) * ga (hEx f) (x - nP d))
  simp only [dens, fn_mk]; /-> ⊢ hY (z % 2) l m i j * (hY (y % 2) k n a b * (… * (… * ga (hEx e) (x - nP c) * ga (hEx f) (x - nP d)))) = hY (z % 2) l m i j * mono i j (l + 2 * (z % 2) - i - j) (x - nP c) * ga (hEx e) (x - nP c) * … -/ ring
theorem up_eq {o z} (ho : o < 3) (hz : z < 3) (k c l m e) : oUP o k z c l m e = ip (bz z c l m e) (uf o k) := by
  rw [oUP_eq, oUP_d, uf]; bil; sc y hy; /-> y : ℕ;  hy : y < o + 1  ⊢ oAl o y k * oEs z c l m e y (oU k 0) (oU k 1) (oU k 2) (oU k 3) = oAl o y k * (ip (bz z c l m e)) (bz y (oU k 0) (oU k 1) (oU k 2) (oU k 3)) -/ rw [es_eq H hz (by omega)]
theorem uu_eq {o w} (ho : o < 3) (hw : w < 3) (k j) : oUU o k w j = ip (uf w j) (uf o k) := by
  rw [oUU, uf]; bil; sc y hy; /-> y : ℕ;  hy : y < w + 1  ⊢ oAl w y j * oUP o k y (oU j 0) (oU j 1) (oU j 2) (oU j 3) = oAl w y j * (ip (bz y (oU j 0) (oU j 1) (oU j 2) (oU j 3))) (uf o k) -/ rw [up_eq H ho (by omega)]
theorem eu_eq {o} (ho : o < 3) (i k) : oEU o i k = ip (ef i) (uf o k) := by
  simp only [oEU, up_eq H ho (by decide : 0 < 3), uu_eq H ho (by decide : 1 < 3), bz0, ef, plain, fA, elA, angP, zf, ucomb]
  split_ifs <;> bil
theorem ee_eq (j i) : oEE j i = ip (ef j) (ef i) := by
  have P (i d k n f : ℕ) : oEP i d k n f = ip (plain i) (pr d k n f) := by
    simp only [oEP_eq, oEP_d, es_eq H (by decide : 0 < 3) (by decide : 0 < 3), bz0, plain, fA, elA, angP, zf]
    split_ifs <;> bil
  simp only [oEE, P, eu_eq H (by decide : 1 < 3)]
  by_cases a : i < oNp; swap
  --> a : ¬i < oNp  ⊢ (long)
  · rw [ef.eq_1 i]; simp only [a, if_false, ucomb]; /-> ⊢ ∑ x ∈ range oNU, oEta (i - oNp) x * (ip (ef j)) (uf 1 x) = (ip (ef j)) (∑ k ∈ range oNU, oEta (i - oNp) k • uf 1 k) -/ bil
  --> a : i < oNp  ⊢ (long)
  by_cases b : j < oNp; swap
  --> b : ¬j < oNp  ⊢ (long)
  · rw [ip_comm (ef j) (ef i), ef.eq_1 j]; simp only [a, b, if_true, if_false, ucomb]; /-> ⊢ ∑ x ∈ range oNU, oEta (j - oNp) x * (ip (ef i)) (uf 1 x) = (ip (ef i)) (∑ k ∈ range oNU, oEta (j - oNp) k • uf 1 k) -/ bil
  --> b : j < oNp  ⊢ (long)
  simp only [ef, a, b, if_true]; rw [plain.eq_1 i]; simp only [fA, elA, angP, zf]; split <;> bil
end Lo
end
end

-- Module One
section
noncomputable section
open QM Finset Numerics
namespace Lo
theorem ucomb_kin (c) : ∃ t, Kin (ucomb c 0) t ∧ ucomb c 1 = oTh • t + oEps • ucomb c 0 ∧ ucomb c 2 = oT • t + mulW VV slow_VV (ucomb c 0) := by
  have K (k : ℕ) : ∃ t, Kin (uf 0 k) t ∧ uf 1 k = oTh • t + oEps • uf 0 k ∧ uf 2 k = oT • t + mulW VV slow_VV (uf 0 k) := by
    rw [show uf 0 k = pz 0 (oU k 0) (oU k 1) (oU k 2) _ (ex_pos (oU k 3)) by ext; /-> x✝ : Space  ⊢ RF.fn (uf 0 k) x✝ = RF.fn (pz 0 (oU k 0) (oU k 1) (oU k 2) (hEx (oU k 3)) ⋯) x✝ -/ simp [uf, oAl, oTt, bz]]
    --> ⊢ ∃ t, Kin (pz 0 (oU k 0) (oU k 1) (oU k 2) (hEx (oU k 3)) ⋯) t ∧ uf 1 k = oTh • t + oEps • pz 0 (oU k 0) (oU k 1) (oU k 2) (hEx (oU k 3)) ⋯ ∧ uf 2 k = oT • t + (mulW VV slow_VV) (pz 0 (oU k 0) (oU k 1) (oU k 2) (hEx (oU k 3)) ⋯)
    refine ⟨_, kin_pz .., ?_, ?_⟩ <;> ext x <;> simp only [uf, fn_sum, fn_add, fn_smul] <;> simp [sum_range_succ, oAl, oTt, bz] <;> ring
  choose t a b d using K
  --> t : ℕ → R1;  a : ∀ (k : ℕ), Kin (uf 0 k) (t k);  b : ∀ (k : ℕ), uf 1 k = oTh • t k + oEps • uf 0 k
  --> d : ∀ (k : ℕ), uf 2 k = oT • t k + (mulW VV slow_VV) (uf 0 k)
  refine ⟨_, Kin.sum a, ?_, ?_⟩ <;> simp only [ucomb, b, d, smul_sum, map_sum, map_smul, ← sum_add_distrib] <;> sc k hk <;> module
theorem ip_young (r u : R1) {e : ℝ} (h : 0 < e) : 2 * ip r u - ip r r / e ≤ e * ip u u := by
  have := div_nonneg (ip_nonneg (e • u - r)) h.le
  --> this : 0 ≤ (ip (e • u - r)) (e • u - r) / e
  bil at this; rw [ip_comm u r] at this
  --> this : 0 ≤ (e * (e * (ip u) u - (ip r) u) - (e * (ip r) u - (ip r) r)) / e
  rw [← sub_nonneg]; refine this.trans_eq ?_; field_simp; /-> ⊢ e * (e * (ip u) u - (ip r) u) - (e * (ip r) u - (ip r) r) = e ^ 2 * (ip u) u - (e * (ip r) u * 2 - (ip r) r) -/ ring
theorem cut_lt {n m : ℕ} (h : m ≤ n) (F : ℕ → ℝ) : ∑ i ∈ range n, (if i < m then F i else 0) = ∑ i ∈ range m, F i := by
  rw [← sum_filter]; refine sum_congr ?_ fun _ _ => rfl; ext; simp only [mem_filter, mem_range]; omega
theorem quad_ip (n) (a b : ℕ → R1) (x) : quad n (fun i j => ip (a i) (b j)) x = ip (∑ i ∈ range n, x i • a i) (∑ i ∈ range n, x i • b i) := by
  rw [bsum, quad]; sc i hi; sc j hj; /-> i : ℕ;  hi : i < n;  j : ℕ;  hj : j < n  ⊢ x i * (ip (a i)) (b j) * x j = x i * x j * (ip (a i)) (b j) -/ ring
theorem sum_le_inj {ι} {s : Finset ι} {t : Finset ℕ} {f : ι → ℝ} {g : ℕ → ℝ} (e : ι → ℕ) (h : Set.InjOn e s) (k : s.image e ⊆ t)
    (l : ∀ i ∈ s, f i ≤ g (e i)) (p : ∀ i, 0 ≤ g i) : ∑ i ∈ s, f i ≤ ∑ i ∈ t, g i :=
  (sum_le_sum l).trans ((sum_image h).ge.trans (sum_le_sum_of_subset_of_nonneg k fun i _ _ => p i))
def rf (C : ℕ → ℝ) (l m : ℕ) : R1 := ∑ e ∈ range (hLen l), C e • pr 0 l m (hLo l + e)
variable (H : NOne.Facts)
include H
theorem ef_A {p} (h : p < aM) : ef p = fA p := by rw [ef, if_pos (h.trans_le H.2.1.2.2.2), plain, if_pos h]
theorem step2 (C : NCrude.Facts) (u : R1) (hu : Trial u.fn) : quad aM aH (fun p => ip (fA p) u) ≤
    oT * kE u + (∫ x, VV x * u.fn x ^ 2) + oDel * ip u u + ∑ i ∈ range oNm, ip (ucomb (oEta i) 1) u ^ 2 := by
  obtain ⟨x, hx⟩ : ∃ x : ℕ → ℝ, ∀ i, x i = ip (ef i) u := ⟨_, fun _ => rfl⟩
  obtain ⟨X, hX⟩ : ∃ X : ℕ → R1, ∀ o, X o = ∑ i ∈ range oNe, x i • ucomb (oXi i) o := ⟨_, fun _ => rfl⟩
  obtain ⟨r, hr⟩ : ∃ r : ℕ → R1, ∀ i, r i = ∑ k ∈ range oNe, oY i k • ef k - ucomb (oXi i) 2 := ⟨_, fun _ => rfl⟩
  obtain ⟨t, t1, -, t2⟩ := ucomb_kin fun k => ∑ i ∈ range oNe, x i * oXi i k
  --> t : R1;  t1 : Kin (ucomb (fun k => ∑ i ∈ range oNe, x i * oXi i k) 0) t
  --> t2 : ucomb (fun k => ∑ i ∈ range oNe, x i * oXi i k) 2 = oT • t + (mulW VV slow_VV) (ucomb (fun k => ∑ i ∈ range oNe, x i * oXi i k) 0)
  have e (o : ℕ) : ucomb (fun k => ∑ i ∈ range oNe, x i * oXi i k) o = X o := by
    simp only [hX, ucomb, sum_smul, smul_sum, mul_smul]; /-> ⊢ ∑ x_1 ∈ range oNU, ∑ x_2 ∈ range oNe, x x_2 • oXi x_2 x_1 • uf o x_1 = ∑ i ∈ range oNe, ∑ x_1 ∈ range oNU, x i • oXi i x_1 • uf o x_1 -/ exact sum_comm
  simp only [e] at t1 t2
  --> t1 : Kin (X 0) t;  t2 : X 2 = oT • t + (mulW VV slow_VV) (X 0)
  have EX {o} (ho : o < 2) (i j : ℕ) : oEX o i j = ip (ef i) (ucomb (oXi j) (2 * o)) := by
    rw [oEX, ucomb]; bil; /-> ⊢ ∑ k ∈ range oNU, oXi j k * oEU (2 * o) i k = ∑ x ∈ range oNU, oXi j x * (ip (ef i)) (uf (2 * o) x) -/ simp only [eu_eq H (by omega : 2 * o < 3)]
  have HX (i j : ℕ) : oHX i j = ip (ucomb (oXi i) 2) (ucomb (oXi j) 0) + oDel⁻¹ * ip (ucomb (oXi i) 2) (ucomb (oXi j) 2) := by
    simp only [oHX, oHU, oHG, ucomb, bsum, mul_sum, ← sum_add_distrib, uu_eq H (by decide : 0 < 3) (by decide : 2 < 3), uu_eq H (by decide : 2 < 3) (by decide : 2 < 3)]
    --> ⊢ ∑ x ∈ range oNU, ∑ i_1 ∈ range oNU, oXi j x * (oXi i i_1 * ((ip (uf 2 i_1)) (uf 0 x) + (ip (uf 2 i_1)) (uf 2 x) / oDel)) = ∑ x ∈ range oNU, ∑ x_1 ∈ range oNU, (oXi i x * oXi j x_1 * (ip (uf 2 x)) (uf 0 x_1) + oDel⁻¹ * (oXi i x * oXi j x_1 * (ip (uf 2 x)) (uf 2 x_1)))
    rw [sum_comm]; sc a ha; sc b hb; /-> a : ℕ;  ha : a < oNU;  b : ℕ;  hb : b < oNU  ⊢ oXi j b * (oXi i a * ((ip (uf 2 a)) (uf 0 b) + (ip (uf 2 a)) (uf 2 b) / oDel)) = oXi i a * oXi j b * (ip (uf 2 a)) (uf 0 b) + oDel⁻¹ * (oXi i a * oXi j b * (ip (uf 2 a)) (uf 2 b)) -/ ring
  have SY (i j : ℕ) : oSy i j = oSy j i := by
    obtain ⟨s, s1, -, s2⟩ := ucomb_kin (oXi i); obtain ⟨w, w1, -, w2⟩ := ucomb_kin (oXi j)
    --> s : R1;  s1 : Kin (ucomb (oXi i) 0) s
    --> s2 : ucomb (oXi i) 2 = oT • s + (mulW VV slow_VV) (ucomb (oXi i) 0);  w : R1
    --> w1 : Kin (ucomb (oXi j) 0) w;  w2 : ucomb (oXi j) 2 = oT • w + (mulW VV slow_VV) (ucomb (oXi j) 0)
    unfold oSy; refine congrArg₂ _ ?_ (by simp only [mul_comm (oZd _ i) (oZd _ j)])
    --> ⊢ oHX i j = oHX j i
    rw [HX, HX]; refine congrArg₂ _ ?_ (congrArg _ (ip_comm _ _))
    --> ⊢ (ip (ucomb (oXi i) 2)) (ucomb (oXi j) 0) = (ip (ucomb (oXi j) 2)) (ucomb (oXi i) 0)
    rw [s2, w2]; bil; rw [← s1.2 _ w1.1, ← w1.2 _ s1.1, form₁_comm]; /-> ⊢ oT * form₁ (fun x => 0) (RF.fn (ucomb (oXi j) 0)) (RF.fn (ucomb (oXi i) 0)) + (ip ((mulW VV slow_VV) (ucomb (oXi i) 0))) (ucomb (oXi j) 0) = oT * form₁ (fun x => 0) (RF.fn (ucomb (oXi j) 0)) (RF.fn (ucomb (oXi i) 0)) + (ip ((mulW VV slow_VV) (ucomb (oXi j) 0))) (ucomb (oXi i) 0) -/ simp only [ip_eq, fn_mulW, mul_right_comm]
  have TR : quad oNe (fun i j => if j < i then 2 * oSy i j else if i = j then oSy i j else 0) x = quad oNe (fun i j => oSy i j) x := by
    have K (A : ℕ → ℕ → ℝ) : quad oNe A x = quad oNe (fun i j => A i j + A j i) x / 2 := by
      have : quad oNe (fun i j => A j i) x = quad oNe A x := by rw [quad, quad, sum_comm]; sc i hi; sc j hj; /-> i : ℕ;  hi : i < oNe;  j : ℕ;  hj : j < oNe  ⊢ x j * A i j * x i = x i * A i j * x j -/ ring
      rw [quad_add, this]; /-> ⊢ quad oNe A x = (quad oNe A x + quad oNe A x) / 2 -/ ring
    refine (K _).trans (Eq.trans (congrArg (quad oNe · x / 2) (funext₂ fun i j => ?_)) (K _).symm)
    --> i j : ℕ
    --> ⊢ ((if j < i then 2 * oSy i j else if i = j then oSy i j else 0) + if i < j then 2 * oSy j i else if j = i then oSy j i else 0) = oSy i j + oSy j i
    simp only [SY j i]; /-> ⊢ (… + if i < j then 2 * oSy i j else if j = i then oSy i j else 0) = oSy i j + oSy i j -/ split_ifs <;> first | omega | ring1
  have RE (i j : ℕ) : oRE i j = ip (r i - ucomb (oXi i) 2) (ef j) := by
    rw [oRE, hr, EX (by decide), ip_comm _ (ef j)]; bil; simp only [ee_eq H]; /-> ⊢ ∑ x ∈ range oNe, oY i x * (ip (ef j)) (ef x) - 2 * (ip (ef j)) (ucomb (oXi i) (2 * 1)) = ∑ x ∈ range oNe, oY i x * (ip (ef j)) (ef x) - (ip (ef j)) (ucomb (oXi i) 2) - (ip (ef j)) (ucomb (oXi i) 2) -/ ring
  have RR (i j : ℕ) : oRR i j = ip (r i) (r j) + ip (r i) (ucomb (oXi j) 2) - ip (ucomb (oXi i) 2) (r j) - ip (ucomb (oXi i) 2) (ucomb (oXi j) 2) := by
    trans ip (r i - ucomb (oXi i) 2) (r j + ucomb (oXi j) 2)
    --> ⊢ oRR i j = (ip (r i - ucomb (oXi i) 2)) (r j + ucomb (oXi j) 2)
    · rw [oRR, hr j, sub_add_cancel, map_sum]; /-> ⊢ ∑ k ∈ range oNe, oY j k * oRE i k = ∑ x ∈ range oNe, (ip (r i - ucomb (oXi i) 2)) (oY j x • ef x) -/ simp only [RE, map_smul, smul_eq_mul]
    --> ⊢ (ip (r i - ucomb (oXi i) 2)) (r j + ucomb (oXi j) 2) = …
    bil; /-> ⊢ (ip (r i)) (r j) - (ip (ucomb (oXi i) 2)) (r j) + ((ip (r i)) (ucomb (oXi j) 2) - …) = (ip (r i)) (r j) + (ip (r i)) (ucomb (oXi j) 2) - (ip (ucomb (oXi i) 2)) (r j) - (ip (ucomb (oXi i) 2)) (ucomb (oXi j) 2) -/ ring
  have Vq (f : R1) : ∫ y, VV y * f.fn y ^ 2 = ip (mulW VV slow_VV f) f := by simp only [ip_eq, fn_mulW, sq, mul_assoc]
  have Vs : ip (mulW VV slow_VV u) (X 0) = ip (mulW VV slow_VV (X 0)) u := by simp only [ip_eq, fn_mulW, mul_right_comm]
  have A := crude C _ (t1.sub hu).1
  --> A : 0 ≤ ((∑ c ∈ range 5, rT c) * kE (u - X 0) + ∫ (x : Space), VV x * RF.fn (u - X 0) x ^ 2) + ∑ c ∈ range 5, ∑ l ∈ range (rL c), ∑ m ∈ range (2 * l + 1), ∑ k ∈ range (rK c l), (ip (zf c l m k)) (u - X 0) ^ 2
  rw [(t1.sub hu).2, Vq, ← oT] at A
  --> A : 0 ≤ oT * (kE u - 2 * (ip t) u + (ip t) (X 0)) + (ip ((mulW VV slow_VV) (u - X 0))) (u - X 0) + …
  have B := ip_young (∑ i ∈ range oNe, x i • r i) u H.2.1.2.2.1
  --> B : 2 * (ip (∑ i ∈ range oNe, x i • r i)) u - (ip (∑ i ∈ range oNe, x i • r i)) (∑ i ∈ range oNe, x i • r i) / oDel ≤ oDel * (ip u) u
  have Z : quad oNe (fun i j => ∑ c ∈ range 5, ∑ l ∈ range (rL c), ∑ m ∈ range (2 * l + 1), ∑ k ∈ range (rK c l), oZd (oZi c l m k) i * oZd (oZi c l m k) j) x =
      ∑ c ∈ range 5, ∑ l ∈ range (rL c), ∑ m ∈ range (2 * l + 1), ∑ k ∈ range (rK c l), ip (zf c l m k) (u - X 0) ^ 2 := by
    simp only [quad_sum]; sc c hc; sc l hl; sc m hm; sc k hk
    --> c : ℕ;  hc : c < 5;  l : ℕ;  hl : l < rL c;  m : ℕ;  hm : m < 2 * l + 1;  k : ℕ;  hk : k < rK c l
    --> ⊢ quad oNe (fun i j => oZd (oZi c l m k) i * oZd (oZi c l m k) j) x = (ip (zf c l m k)) (u - X 0) ^ 2
    obtain ⟨a, b, z⟩ := H.2.2.1 c hc l hl m hm k hk
    --> a : aM ≤ oZi c l m k;  b : oZi c l m k < oNp
    --> z : oZ (oZi c l m k) 0 = c ∧ oZ (oZi c l m k) 1 = l ∧ oZ (oZi c l m k) 2 = m ∧ oZ (oZi c l m k) 3 = k
    have : ip (zf c l m k) (u - X 0) = ∑ i ∈ range oNe, x i * oZd (oZi c l m k) i := by
      rw [show zf c l m k = ef (oZi c l m k) by simp [ef, plain, b, not_lt.2 a, z], hX]; bil
      --> ⊢ (ip (ef (oZi c l m k))) u - ∑ x_1 ∈ range oNe, x x_1 * (ip (ef (oZi c l m k))) (ucomb (oXi x_1) 0) = …
      simp [oZd_eq, oZd_d, mul_sub, EX, hDl, show oZi c l m k < oNe by unfold oNe; omega, hx]
    rw [this, sq, sum_mul_sum, quad]; sc i hi; sc j hj; /-> i : ℕ;  hi : i < oNe;  j : ℕ;  hj : j < oNe  ⊢ x i * (oZd (oZi c l m k) i * oZd (oZi c l m k) j) * x j = x i * oZd (oZi c l m k) i * (x j * oZd (oZi c l m k) j) -/ ring
  have Y : ip (∑ i ∈ range oNe, x i • r i) u = quad oNe oY x - ip (X 2) u := by
    simp only [hr, hX]; bil; /-> ⊢ ∑ x_1 ∈ range oNe, x x_1 * (∑ x ∈ range oNe, oY x_1 x * (ip (ef x)) u - (ip (ucomb (oXi x_1) 2)) u) = quad oNe oY x - ∑ x_1 ∈ range oNe, x x_1 * (ip (ucomb (oXi x_1) 2)) u -/ simp only [mul_sub, sum_sub_distrib, quad, mul_sum, mul_assoc, ← hx]
  have P : 0 ≤ quad _ _ x := H.2.2.2.1 x
  --> P : 0 ≤ quad oNe (fun i j => (oMx i j + if oNp ≤ i then hDl i j else 0) - if i < aM then if j < aM then aH i j else 0 else 0) x
  simp only [oMx, quad_sub, quad_add, TR] at P
  --> P : 0 ≤ quad oNe (fun i j => 2 * oY i j) x - quad oNe (fun i j => oRR i j / oDel) x - quad oNe (fun i j => oSy i j) x + quad oNe (fun i j => if oNp ≤ i then hDl i j else 0) x - quad oNe (fun i j => …) x
  simp only [oSy, quad_sub, quad_add, div_eq_inv_mul, quad_mul, RR, HX, quad_ip, ← hX] at P
  --> P : 0 ≤ 2 * quad oNe oY x - oDel⁻¹ * ((ip (∑ i ∈ range oNe, x i • r i)) (∑ i ∈ range oNe, x i • r i) + (ip (∑ i ∈ range oNe, x i • r i)) (X 2) - (ip (X 2)) (∑ i ∈ range oNe, x i • r i) - (ip (X 2)) (X 2)) - ((ip (X 2)) (X 0) + oDel⁻¹ * (ip (X 2)) (X 2) + quad oNe (fun i j => ∑ c ∈ range 5, ∑ l ∈ range (rL c), ∑ m ∈ range (2 * l + 1), ∑ k ∈ range (rK c l), oZd (oZi c l m k) i * oZd (oZi c l m k) j) x) + … - …
  have M1 : quad oNe (fun i j => if oNp ≤ i then hDl i j else 0) x = ∑ i ∈ range oNm, ip (ucomb (oEta i) 1) u ^ 2 := by
    simp +contextual only [quad, hDl, mul_ite, ite_mul, mul_zero, zero_mul, mul_one, sum_ite_irrel, sum_const_zero, sum_ite_eq, if_true]
    --> ⊢ (∑ x_1 ∈ range oNe, if oNp ≤ x_1 then x x_1 * x x_1 else 0) = ∑ i ∈ range oNm, (ip (ucomb (oEta i) 1)) u ^ 2
    rw [oNe, sum_range_add, sum_eq_zero fun i hi => if_neg (by simpa using hi)]; /-> ⊢ (0 + ∑ x_1 ∈ range oNm, if oNp ≤ oNp + x_1 then x (oNp + x_1) * x (oNp + x_1) else 0) = … -/ simp [hx, ef, sq]
  have M2 : quad oNe (fun i j => if i < aM then if j < aM then aH i j else 0 else 0) x = quad aM aH fun p => ip (fA p) u := by
    simp only [quad, mul_ite, ite_mul, mul_zero, zero_mul, sum_ite_irrel, sum_const_zero, cut_lt (n := oNe) (H.2.1.2.2.2.trans (Nat.le_add_right _ _))]
    --> ⊢ ∑ i ∈ range aM, ∑ i_1 ∈ range aM, x i * aH i i_1 * x i_1 = ∑ x ∈ range aM, ∑ x_1 ∈ range aM, (ip (fA x)) u * aH x x_1 * (ip (fA x_1)) u
    sc i hi; sc j hj; /-> i : ℕ;  hi : i < aM;  j : ℕ;  hj : j < aM  ⊢ x i * aH i j * x j = (ip (fA i)) u * aH i j * (ip (fA j)) u -/ rw [hx, hx, ef_A H hi, ef_A H hj]
  rw [M1, M2] at P; rw [← Z] at A; rw [Y, div_eq_inv_mul] at B; rw [Vq]
  --> A : 0 ≤ … + quad oNe (fun i j => ∑ c ∈ range 5, ∑ l ∈ range (rL c), ∑ m ∈ range (2 * l + 1), ∑ k ∈ range (rK c l), oZd (oZi c l m k) i * oZd (oZi c l m k) j) x
  --> B : 2 * (quad oNe oY x - (ip (X 2)) u) - oDel⁻¹ * … ≤ oDel * (ip u) u
  --> P : 0 ≤ … + ∑ i ∈ range oNm, (ip (ucomb (oEta i) 1)) u ^ 2 - quad aM aH fun p => (ip (fA p)) u
  --> ⊢ (quad aM aH fun p => (ip (fA p)) u) ≤ oT * kE u + (ip ((mulW VV slow_VV) u)) u + oDel * (ip u) u + …
  generalize ∑ i ∈ range oNe, x i • r i = R at P B
  --> R : R1
  --> P : 0 ≤ 2 * quad oNe oY x - oDel⁻¹ * ((ip R) R + (ip R) (X 2) - (ip (X 2)) R - (ip (X 2)) (X 2)) - … + … - quad aM aH fun p => (ip (fA p)) u
  --> B : 2 * (quad oNe oY x - (ip (X 2)) u) - oDel⁻¹ * (ip R) R ≤ oDel * (ip u) u
  rw [ip_comm R (X 2)] at P; rw [t2] at P B; bil at A P B; /-> A : 0 ≤ … + ((ip ((mulW VV slow_VV) u)) u - (ip ((mulW VV slow_VV) (X 0))) u - ((ip ((mulW VV slow_VV) u)) (X 0) - (ip ((mulW VV slow_VV) (X 0))) (X 0))) + …;  B : 2 * (quad oNe oY x - (oT * (ip t) u + (ip ((mulW VV slow_VV) (X 0))) u)) - oDel⁻¹ * (ip R) R ≤ oDel * (ip u) u -/ linarith
theorem step1 (u : R1) (hu : Trial u.fn) : ∑ l ∈ range 11, ∑ m ∈ range (2 * l + 1), ∑ i ∈ range (hLen l), ip (rf (kB l i) l m) u ^ 2 +
    ∑ i ∈ range oNm, ip (ucomb (oEta i) 1) u ^ 2 ≤ oTh * kE u + oEps * ip u u := by
  obtain ⟨hb, hi, hp, -⟩ := H.2.2.2.2
  --> hb : ∀ a < oNb, oB a 1 < 2 * oB a 0 + 1
  --> hi : ∀ l < 11, ∀ m < 2 * l + 1, ∀ i < hLen l, oBi l m i < oNb ∧ oB (oBi l m i) 0 = l ∧ oB (oBi l m i) 1 = m ∧ oB (oBi l m i) 2 = i
  --> hp : psd (oNb + oNm) fun a b => hDl a b - kGram a b
  have ep := H.2.1.2.1
  --> ep : 0 < oEps
  have kp (e : ℕ) : 0 < kA e := by unfold kA; /-> ⊢ 0 < 4e-3 * 1.32 ^ e -/ positivity
  obtain ⟨g, hg⟩ : ∃ g : ℕ → R1, ∀ a, g a = if a < oNb then rf (kB (oB a 0) (oB a 2)) (oB a 0) (oB a 1) else ucomb (oEta (a - oNb)) 1 := ⟨_, fun _ => rfl⟩
  have K (a : ℕ) : ∃ ξ t r, Kin ξ t ∧ r = g a - oTh • t ∧ (¬a < oNb → ξ = ucomb (oEta (a - oNb)) 0 ∧ r = oEps • ξ) ∧ (a < oNb →
      ξ = ∑ e ∈ range 60, kX (oB a 0) (oB a 2) e • pz 0 0 (oB a 0) (oB a 1) _ (kp e) ∧ t = ∑ e ∈ range 60, kX (oB a 0) (oB a 2) e •
        ((kA e * (2 * oB a 0 + 3)) • pz 0 0 (oB a 0) (oB a 1) _ (kp e) + (-2 * kA e ^ 2) • pz 1 0 (oB a 0) (oB a 1) _ (kp e))) := by
    by_cases h : a < oNb
    --> h : a < oNb
    · exact ⟨_, _, _, Kin.sum fun e => kin_pz 0 (oB a 0) (oB a 1) _ (kp e), rfl, absurd h, fun _ => ⟨rfl, rfl⟩⟩
    --> h : ¬a < oNb
    obtain ⟨t, t1, t2, -⟩ := ucomb_kin (oEta (a - oNb))
    --> t : R1;  t1 : Kin (ucomb (oEta (a - oNb)) 0) t
    --> t2 : ucomb (oEta (a - oNb)) 1 = oTh • t + oEps • ucomb (oEta (a - oNb)) 0
    exact ⟨_, t, _, t1, rfl, fun _ => ⟨rfl, by simp [hg, h, t2]⟩, fun k => absurd k h⟩
  --> K : ∀ (a : ℕ), ∃ ξ t r, Kin ξ t ∧ r = g a - oTh • t ∧ (¬a < oNb → ξ = ucomb (oEta (a - oNb)) 0 ∧ r = oEps • ξ) ∧ (a < oNb → ξ = ∑ e ∈ range 60, kX (oB a 0) (oB a 2) e • pz 0 0 (oB a 0) (oB a 1) (kA e) ⋯ ∧ t = ∑ e ∈ range 60, kX (oB a 0) (oB a 2) e • ((kA e * (2 * ↑(oB a 0) + 3)) • pz 0 0 (oB a 0) (oB a 1) (kA e) ⋯ + (-2 * kA e ^ 2) • pz 1 0 (oB a 0) (oB a 1) (kA e) ⋯))
  choose ξ t r k1 k2 k3 k4 using K
  --> ξ t r : ℕ → R1;  k1 : ∀ (a : ℕ), Kin (ξ a) (t a);  k2 : ∀ (a : ℕ), r a = g a - oTh • t a
  --> k3 : ∀ (a : ℕ), ¬a < oNb → ξ a = ucomb (oEta (a - oNb)) 0 ∧ r a = oEps • ξ a
  --> k4 : ∀ a < oNb, ξ a = ∑ e ∈ range 60, kX (oB a 0) (oB a 2) e • pz 0 0 (oB a 0) (oB a 1) (kA e) ⋯ ∧ t a = ∑ e ∈ range 60, kX (oB a 0) (oB a 2) e • ((kA e * (2 * ↑(oB a 0) + 3)) • pz 0 0 (oB a 0) (oB a 1) (kA e) ⋯ + (-2 * kA e ^ 2) • pz 1 0 (oB a 0) (oB a 1) (kA e) ⋯)
  have E (a b : ℕ) (h : ¬b < oNb) : kGe a (b - oNb) = oTh * ip (t a) (ξ b) + oEps⁻¹ * ip (r a) (r b) := by
    trans ip (g a) (ξ b)
    --> ⊢ kGe a (b - oNb) = (ip (g a)) (ξ b)
    · rw [(k3 b h).1, ucomb, kGe]; bil; sc k hk; refine congrArg _ ?_
      --> k : ℕ;  hk : k < oNU
      --> ⊢ (if a < oNb then kBU a k else oEU 0 (oNp + (a - oNb)) k) = (ip (g a)) (uf 0 k)
      rw [hg]; split
      --> h✝ : a < oNb  ⊢ kBU a k = (ip (rf (kB (oB a 0) (oB a 2)) (oB a 0) (oB a 1))) (uf 0 k)
      · simp only [kBU, rf, up_eq H (by decide : 0 < 3) (by decide : 0 < 3), bz0]; /-> ⊢ ∑ x ∈ range (hLen (oB a 0)), kB (oB a 0) (oB a 2) x * (ip (pr 0 (oB a 0) (oB a 1) (hLo (oB a 0) + x))) (uf 0 k) = (ip (∑ e ∈ range (hLen (oB a 0)), kB (oB a 0) (oB a 2) e • pr 0 (oB a 0) (oB a 1) (hLo (oB a 0) + e))) (uf 0 k) -/ bil
      --> h✝ : ¬a < oNb  ⊢ oEU 0 (oNp + (a - oNb)) k = (ip (ucomb (oEta (a - oNb)) 1)) (uf 0 k)
      · simp [eu_eq H, ef]
    --> ⊢ (ip (g a)) (ξ b) = oTh * (ip (t a)) (ξ b) + oEps⁻¹ * (ip (r a)) (r b)
    rw [(k3 b h).2, k2]; bil; field_simp; /-> ⊢ (ip (g a)) (ξ b) = oTh * (ip (t a)) (ξ b) + ((ip (g a)) (ξ b) - oTh * (ip (t a)) (ξ b)) -/ ring
  have G (a b : ℕ) : kGram a b = oTh * ip (t a) (ξ b) + oEps⁻¹ * ip (r a) (r b) := by
    rw [kGram]
    --> ⊢ (if b < oNb then if a < oNb then if oB a 0 = oB b 0 ∧ oB a 1 = oB b 1 then kG (oB a 0) (oB a 2) (oB b 2) else 0 else kGe b (a - oNb) else kGe a (b - oNb)) = …
    by_cases h : b < oNb; swap
    --> h : ¬b < oNb
    · rw [if_neg h, E a b h]
    --> h : b < oNb
    by_cases k : a < oNb; swap
    --> k : ¬a < oNb
    · rw [if_pos h, if_neg k, E b a k, ← (k1 a).2 _ (k1 b).1, ← (k1 b).2 _ (k1 a).1, form₁_comm, ip_comm]
    --> k : a < oNb
    obtain ⟨d, hd⟩ : ∃ d : ℝ, d = if oB a 0 = oB b 0 ∧ oB a 1 = oB b 1 then 1 else 0 := ⟨_, rfl⟩
    have I (z y : ℕ) (p q : ℝ) (hp hq) : ip (pz z 0 (oB a 0) (oB a 1) p hp) (pz y 0 (oB b 0) (oB b 1) q hq) = d * kRad (oB a 0) (y + z) (p + q) := by
      rw [ip_pz _ _ _ _ _ _ _ _ _ _ _ (hb a k) (hb b h), hd, kRad, add_assoc _ z, add_comm z]
    have T (y : ℕ) (q : ℝ) (hq) : ip (t a) (pz y 0 (oB b 0) (oB b 1) q hq) = d * kTq (oB a 0) (oB a 2) y q := by
      rw [(k4 a k).2, kTq, mul_sum]; bil; sc e he; simp only [I, kTp, add_zero]; /-> e : ℕ;  he : e < 60  ⊢ kX (oB a 0) (oB a 2) e * (kA e * (2 * ↑(oB a 0) + 3) * (d * kRad (oB a 0) y (kA e + q)) + -2 * kA e ^ 2 * (d * kRad (oB a 0) (y + 1) (kA e + q))) = d * (kX (oB a 0) (oB a 2) e * (kA e * (2 * ↑(oB a 0) + 3) * kRad (oB a 0) y (kA e + q) + -2 * kA e ^ 2 * kRad (oB a 0) (y + 1) (kA e + q))) -/ ring
    have R (y : ℕ) (q : ℝ) (hq) : ip (r a) (pz y 0 (oB b 0) (oB b 1) q hq) = d * kRq (oB a 0) (oB a 2) y q := by
      rw [k2, hg, if_pos k, rf, kRq, mul_sub, mul_sum]; bil; /-> ⊢ ∑ x ∈ range (hLen (oB a 0)), kB (oB a 0) (oB a 2) x * (ip (pr 0 (oB a 0) (oB a 1) (hLo (oB a 0) + x))) (pz y 0 (oB b 0) (oB b 1) q hq) - oTh * (ip (t a)) (pz y 0 (oB b 0) (oB b 1) q hq) = ∑ i ∈ range (hLen (oB a 0)), d * (kB (oB a 0) (oB a 2) i * kRad (oB a 0) y (hEx (hLo (oB a 0) + i) + q)) - d * (oTh * kTq (oB a 0) (oB a 2) y q) -/ simp only [T, pr, I, add_zero, mul_left_comm d]
    rw [k2 b, hg, (k4 b h).1, (k4 b h).2]; simp only [h, k, if_true, rf, pr]; bil; simp only [T, R]
    split
    --> h✝ : oB a 0 = oB b 0 ∧ oB a 1 = oB b 1
    --> ⊢ kG (oB a 0) (oB a 2) (oB b 2) = oTh * ∑ x ∈ range 60, kX (oB b 0) (oB b 2) x * (d * kTq (oB a 0) (oB a 2) 0 (kA x)) + oEps⁻¹ * (∑ x ∈ range (hLen (oB b 0)), kB (oB b 0) (oB b 2) x * (d * kRq (oB a 0) (oB a 2) 0 (hEx (hLo (oB b 0) + x))) - oTh * ∑ x ∈ range 60, kX (oB b 0) (oB b 2) x * (kA x * (2 * ↑(oB b 0) + 3) * (d * kRq (oB a 0) (oB a 2) 0 (kA x)) + -2 * kA x ^ 2 * (d * kRq (oB a 0) (oB a 2) 1 (kA x))))
    · rename_i z; /-> z : oB a 0 = oB b 0 ∧ oB a 1 = oB b 1 -/ simp [hd, z, kG, kH, div_eq_inv_mul]
    --> h✝ : ¬(oB a 0 = oB b 0 ∧ oB a 1 = oB b 1)
    --> ⊢ 0 = oTh * ∑ x ∈ range 60, kX (oB b 0) (oB b 2) x * (d * kTq (oB a 0) (oB a 2) 0 (kA x)) + oEps⁻¹ * (∑ x ∈ range (hLen (oB b 0)), kB (oB b 0) (oB b 2) x * (d * kRq (oB a 0) (oB a 2) 0 (hEx (hLo (oB b 0) + x))) - oTh * ∑ x ∈ range 60, kX (oB b 0) (oB b 2) x * (kA x * (2 * ↑(oB b 0) + 3) * (d * kRq (oB a 0) (oB a 2) 0 (kA x)) + -2 * kA x ^ 2 * (d * kRq (oB a 0) (oB a 2) 1 (kA x))))
    · rename_i z; /-> z : ¬(oB a 0 = oB b 0 ∧ oB a 1 = oB b 1) -/ simp [hd, z]
  obtain ⟨x, hx⟩ : ∃ x : ℕ → ℝ, ∀ i, x i = ip (g i) u := ⟨_, fun _ => rfl⟩
  have P : 0 ≤ quad _ _ x := hp x
  --> P : 0 ≤ quad (oNb + oNm) (fun a b => hDl a b - kGram a b) x
  simp only [G, quad_sub, quad_add, quad_mul, quad_ip] at P
  --> P : 0 ≤ quad (oNb + oNm) hDl x - (oTh * (ip (∑ i ∈ range (oNb + oNm), x i • t i)) (∑ i ∈ range (oNb + oNm), x i • ξ i) + oEps⁻¹ * (ip (∑ i ∈ range (oNb + oNm), x i • r i)) (∑ i ∈ range (oNb + oNm), x i • r i))
  have A := mul_nonneg H.2.1.1 (kE_nonneg (u - ∑ a ∈ range (oNb + oNm), x a • ξ a))
  --> A : 0 ≤ oTh * kE (u - ∑ a ∈ range (oNb + oNm), x a • ξ a)
  rw [((Kin.sum k1).sub hu).2] at A
  --> A : 0 ≤ oTh * (kE u - 2 * (ip (∑ i ∈ range (oNb + oNm), x i • t i)) u + (ip (∑ i ∈ range (oNb + oNm), x i • t i)) (∑ i ∈ range (oNb + oNm), x i • ξ i))
  have B := ip_young (∑ a ∈ range (oNb + oNm), x a • r a) u ep
  --> B : 2 * (ip (∑ a ∈ range (oNb + oNm), x a • r a)) u - (ip (∑ a ∈ range (oNb + oNm), x a • r a)) (∑ a ∈ range (oNb + oNm), x a • r a) / oEps ≤ oEps * (ip u) u
  have D : quad (oNb + oNm) (fun a b => hDl a b) x = ∑ a ∈ range (oNb + oNm), x a ^ 2 := by unfold quad; sc a ha; /-> a : ℕ;  ha : a < oNb + oNm  ⊢ ∑ j ∈ range (oNb + oNm), x a * (fun a b => hDl a b) a j * x j = x a ^ 2 -/ simp [hDl, ha, sq]
  have F : ip (∑ a ∈ range (oNb + oNm), x a • r a) u + oTh * ip (∑ a ∈ range (oNb + oNm), x a • t a) u = ∑ a ∈ range (oNb + oNm), x a ^ 2 := by
    simp only [k2]; bil; rw [mul_sum, ← sum_add_distrib]; sc a ha; rw [← hx]; /-> a : ℕ;  ha : a < oNb + oNm  ⊢ x a * (x a - oTh * (ip (t a)) u) + oTh * (x a * (ip (t a)) u) = x a ^ 2 -/ ring
  refine le_trans ?_ (show ∑ a ∈ range (oNb + oNm), x a ^ 2 ≤ _ by rw [div_eq_inv_mul] at B; /-> B : … - oEps⁻¹ * … ≤ oEps * (ip u) u -/ linarith)
  --> ⊢ … ≤ ∑ a ∈ range (oNb + oNm), x a ^ 2
  rw [sum_range_add _ oNb]; refine add_le_add ?_ (by simp [hx, hg])
  --> ⊢ … ≤ ∑ x_1 ∈ range oNb, x x_1 ^ 2
  simp only [sum_sigma']
  --> ⊢ ∑ x ∈ (range 11).sigma fun a => (range (2 * a + 1)).sigma fun a_1 => range (hLen a), (ip (rf (kB x.fst x.snd.snd) x.fst x.snd.fst)) u ^ 2 ≤ ∑ x_1 ∈ range oNb, x x_1 ^ 2
  refine sum_le_inj (fun a => oBi a.1 a.2.1 a.2.2) ?_ ?_ ?_ fun _ => sq_nonneg _
  --> ⊢ Set.InjOn (fun a => oBi a.fst a.snd.fst a.snd.snd) ↑((range 11).sigma …)
  · rintro ⟨l, m, i⟩ h ⟨l', m', i'⟩ k e
    --> l m i : ℕ
    --> h : ⟨l, ⟨m, i⟩⟩ ∈ ↑((range 11).sigma fun a => (range (2 * a + 1)).sigma fun a_1 => range (hLen a))
    --> l' m' i' : ℕ
    --> k : ⟨l', ⟨m', i'⟩⟩ ∈ ↑((range 11).sigma fun a => (range (2 * a + 1)).sigma fun a_1 => range (hLen a))
    --> e : (fun a => oBi a.fst a.snd.fst a.snd.snd) ⟨l, ⟨m, i⟩⟩ = (fun a => oBi a.fst a.snd.fst a.snd.snd) ⟨l', ⟨m', i'⟩⟩
    --> ⊢ ⟨l, ⟨m, i⟩⟩ = ⟨l', ⟨m', i'⟩⟩
    simp only [coe_sigma, Set.mem_sigma_iff, coe_range, Set.mem_Iio] at h k e
    --> e : oBi l m i = oBi l' m' i';  h : l < 11 ∧ m < 2 * l + 1 ∧ i < hLen l
    --> k : l' < 11 ∧ m' < 2 * l' + 1 ∧ i' < hLen l'
    have a := hi l h.1 m h.2.1 i h.2.2; have b := hi l' k.1 m' k.2.1 i' k.2.2
    --> a : oBi l m i < oNb ∧ oB (oBi l m i) 0 = l ∧ oB (oBi l m i) 1 = m ∧ oB (oBi l m i) 2 = i
    --> b : oBi l' m' i' < oNb ∧ oB (oBi l' m' i') 0 = l' ∧ oB (oBi l' m' i') 1 = m' ∧ oB (oBi l' m' i') 2 = i'
    rw [e] at a; simp; /-> a : oBi l' m' i' < oNb ∧ oB (oBi l' m' i') 0 = l ∧ oB (oBi l' m' i') 1 = m ∧ oB (oBi l' m' i') 2 = i  ⊢ l = l' ∧ m = m' ∧ i = i' -/ omega
  --> ⊢ image (fun a => oBi a.fst a.snd.fst a.snd.snd) ((range 11).sigma …) ⊆ range oNb
  · simp only [image_subset_iff, mem_sigma, mem_range]; /-> ⊢ ∀ (x : (_ : ℕ) × (_ : ℕ) × ℕ), x.fst < 11 ∧ x.snd.fst < 2 * x.fst + 1 ∧ x.snd.snd < hLen x.fst → oBi x.fst x.snd.fst x.snd.snd < oNb -/ exact fun a h => (hi _ h.1 _ h.2.1 _ h.2.2).1
  --> ⊢ ∀ i ∈ …, (ip (rf (kB i.fst i.snd.snd) i.fst i.snd.fst)) u ^ 2 ≤ x (oBi i.fst i.snd.fst i.snd.snd) ^ 2
  · simp only [mem_sigma, mem_range]; intro a h; /-> a : (_ : ℕ) × (_ : ℕ) × ℕ;  h : a.fst < 11 ∧ a.snd.fst < 2 * a.fst + 1 ∧ a.snd.snd < hLen a.fst  ⊢ (ip (rf (kB a.fst a.snd.snd) a.fst a.snd.fst)) u ^ 2 ≤ x (oBi a.fst a.snd.fst a.snd.snd) ^ 2 -/ simp [hx, hg, hi _ h.1 _ h.2.1 _ h.2.2]
end Lo
end
end

-- Module Pair
section
noncomputable section
open QM Finset Numerics
namespace Lo
theorem radS (I J : Finset ℕ) (c A : ℕ → ℝ) (R : ℕ → ℕ → ℝ) : ∑ i ∈ I, c i * ∑ n ∈ J, A n * R i n = ∑ n ∈ J, A n * ∑ i ∈ I, c i * R i n := by
  simp only [mul_sum]; rw [sum_comm]; sc n hn; sc i hi; ring
theorem radS2 (I K J : Finset ℕ) (c : ℕ → ℕ → ℝ) (A : ℕ → ℝ) (R : ℕ → ℕ → ℕ → ℝ) :
    ∑ i ∈ I, ∑ k ∈ K, c i k * ∑ n ∈ J, A n * R i k n = ∑ n ∈ J, A n * ∑ i ∈ I, ∑ k ∈ K, c i k * R i k n := by
  simp only [mul_sum]; rw [sum3]; sc n hn; sc i hi; sc k hk; /-> n : ℕ;  hn : n ∈ J;  i : ℕ;  hi : i ∈ I;  k : ℕ;  hk : k ∈ K  ⊢ c i k * (A n * R i k n) = A n * (c i k * R i k n) -/ ring
theorem angS2 (I K J : Finset ℕ) (c : ℕ → ℕ → ℝ) (A : ℕ → ℝ) (R : ℕ → ℕ → ℕ → ℝ) :
    ∑ i ∈ I, ∑ k ∈ K, c i k * ∑ n ∈ J, R i k n * A n = ∑ n ∈ J, (∑ i ∈ I, ∑ k ∈ K, c i k * R i k n) * A n := by
  simp only [mul_comm _ (A _), radS2]
theorem KF_comm (f g) : KF f g = KF g f := by simp only [KF, wip_eq, mul_comm]
theorem KF_sw (f g) : KF (sw 0 1 f) g = KF f (sw 0 1 g) := by
  rw [KF, wip_eq, wip_eq, ← Antisymmetry.integral_permute (Equiv.swap 0 1)]; /-> ⊢ ∫ (x : Config 2), KK ‖(x ∘ ⇑(Equiv.swap 0 1)) 0 - (x ∘ ⇑(Equiv.swap 0 1)) 1‖ * (((sw 0 1) f).fn (x ∘ ⇑(Equiv.swap 0 1)) * RF.fn g (x ∘ ⇑(Equiv.swap 0 1))) = ∫ (x : Config 2), KK ‖x 0 - x 1‖ * (f.fn x * ((sw 0 1) g).fn x) -/ simp [Function.comp_def, norm_sub_rev]
theorem KF_13 (f g f' g') : KF (tens f g) (tens f' g') = KF (tens f' g) (tens f g') := by
  simp only [KF, wip_eq, fn_tens]; congr 1; ext; /-> x✝ : Config 2  ⊢ KK ‖x✝ 0 - x✝ 1‖ * (RF.fn f (x✝ 0) * RF.fn g (x✝ 1) * (RF.fn f' (x✝ 0) * RF.fn g' (x✝ 1))) = KK ‖x✝ 0 - x✝ 1‖ * (RF.fn f' (x✝ 0) * RF.fn g (x✝ 1) * (RF.fn f (x✝ 0) * RF.fn g' (x✝ 1))) -/ ring
theorem KF_24 (f g f' g') : KF (tens f g) (tens f' g') = KF (tens f g') (tens f' g) := by rw [KF_13, KF_comm]
theorem elA_eq (l a r) : elA l a r = ∑ e ∈ range (hLen l), aR r e • pa l (2 * a + 1) (hLo l + e) := by
  simp [elA, pa, angP, show (2 * a + 1) / 2 = a by omega]
theorem pa_even (l m e) : pa l (2 * m) e = pr 0 l m e := by simp [pa]
section
variable (I : Finset ℕ) (c : ℕ → ℝ) (f : ℕ → R1) (g : R1) (F : R2)
theorem KF1 : KF (tens (∑ i ∈ I, c i • f i) g) F = ∑ i ∈ I, c i * KF (tens (f i) g) F := by bil
theorem KF2 : KF (tens g (∑ i ∈ I, c i • f i)) F = ∑ i ∈ I, c i * KF (tens g (f i)) F := by bil
theorem KF3 : KF F (tens (∑ i ∈ I, c i • f i) g) = ∑ i ∈ I, c i * KF F (tens (f i) g) := by bil
theorem KF4 : KF F (tens g (∑ i ∈ I, c i • f i)) = ∑ i ∈ I, c i * KF F (tens g (f i)) := by bil
end
theorem pR_eq (p q r s) : pR p q r s = KF (tens (fA p) (fA q)) (tens (fA r) (fA s)) := by
  have E0 (l a r L A R k b s K B S : ℕ) : pE0 l a r L A R k b s K B S = KF (tens (elA l a r) (elA k b s)) (tens (elA L A R) (elA K B S)) := by
    simp only [elA_eq]; simp only [KF2]; simp only [KF4]; simp only [KF1]; simp only [KF3, KF_pa]
    --> ⊢ pE0 l a r L A R k b s K B S = ∑ x ∈ range (hLen k), aR s x * ∑ x_1 ∈ range (hLen K), aR S x_1 * ∑ x_2 ∈ range (hLen l), aR r x_2 * ∑ x_3 ∈ range (hLen L), aR R x_3 * ∑ n ∈ range (pNj (l + L) (k + K)), pAng l (2 * a + 1) k (2 * b + 1) L (2 * A + 1) K (2 * B + 1) n * pRad (l + L) (k + K) n (hLo l + x_2) (hLo L + x_3) (hLo k + x) (hLo K + x_1)
    simp only [radS _ _ _ (pAng _ _ _ _ _ _ _ _)]
    --> ⊢ pE0 l a r L A R k b s K B S = ∑ n ∈ range (pNj (l + L) (k + K)), … * ∑ i ∈ range (hLen k), aR s i * ∑ i_1 ∈ range (hLen K), aR S i_1 * ∑ i_2 ∈ range (hLen l), aR r i_2 * ∑ i_3 ∈ range (hLen L), aR R i_3 * pRad (l + L) (k + K) n (hLo l + i_2) (hLo L + i_3) (hLo k + i) (hLo K + i_1)
    simp only [pE0, pAA_eq, pAA_d, pRR_eq, pRR_d, pHalf_eq, pHalf_d, pRad, max_eq_left min_le_max, min_eq_right min_le_max]
  have E2 (l a r L A R k b s K B S : ℕ) : pE2 l a r L A R k b s K B S = KF (tens (elA l a r) (elA k b s)) (tens (elA L A R) (elA K B S)) := by
    simp only [pE2, pE1, E0]; split_ifs; /-> h✝¹ : pRi L R ≤ pRi l r;  h✝ : pRi K S ≤ pRi k s  ⊢ … = (KF ((tens (elA l a r)) (elA k b s))) ((tens (elA L A R)) (elA K B S)) -/ exacts [rfl, KF_24 .., KF_13 .., KF_comm ..]
  have E (p r q s : ℕ) : pR4 p r q s = KF (tens (fA p) (fA q)) (tens (fA r) (fA s)) := by
    simp only [pR4_eq, pR4_d, E2, fA]; simp only [KF1]; simp only [KF3]; simp only [KF2]; simp only [KF4]
  rcases le_total r p with a | a <;> rcases le_total s q with b | b <;> simp only [pR, E, a, b, max_eq_left, max_eq_right, min_eq_left, min_eq_right]
  --> a : r ≤ p;  b : q ≤ s
  --> ⊢ (KF ((tens (fA p)) (fA s))) ((tens (fA r)) (fA q)) = (KF ((tens (fA p)) (fA q))) ((tens (fA r)) (fA s))
  exacts [KF_24 .., KF_13 .., KF_comm ..]
def chan (m l k : ℕ) : R2 := ∑ x ∈ range (2 * l + 1), ∑ y ∈ range (2 * k + 1), pC (pMg m) l k x y •
  ∑ e ∈ range (hLen l), ∑ f ∈ range (hLen k), pXp (pMu m) l k e f • tens (pa l (2 * x) (hLo l + e)) (pa k (2 * y) (hLo k + f))
def gmm (m : ℕ) : R2 := ∑ l ∈ range 11, ∑ k ∈ range 11, chan m l k
theorem cz_eq (g l k x y) (r : ℝ) : (if pCz g l k x y = 0 then 0 else pC g l k x y * r) = pC g l k x y * r := by
  by_cases h : pC g l k x y = 0 <;> simp [pCz, h]
theorem chan_zero {m l k} (h : pPr (pMg m) l k = 0) : chan m l k = 0 := by simp [chan, pC, h]
theorem KF_chan (m L K l a k b e g) : KF (tens (pa l a (hLo l + e)) (pa k b (hLo k + g))) (chan m L K) =
    ∑ n ∈ range (pNj (l + L) (k + K)), pAg (pMg m) L K l a k b n * pSig (pMu m) L K l k n e g := by
  rw [chan]; bil; simp only [KF_pa, radS2]; rw [angS2]; /-> ⊢ ∑ n ∈ range (pNj (l + L) (k + K)), (∑ i ∈ range (2 * L + 1), ∑ k_1 ∈ range (2 * K + 1), pC (pMg m) L K i k_1 * pAng l a k b L (2 * i) K (2 * k_1) n) * ∑ i ∈ range (hLen L), ∑ k_1 ∈ range (hLen K), pXp (pMu m) L K i k_1 * pRad (l + L) (k + K) n (hLo l + e) (hLo L + i) (hLo k + g) (hLo K + k_1) = … -/ simp only [pAg, cz_eq, pSig_eq, pSig_d]
def xhalf (m : ℕ) : R2 := ∑ l ∈ range 11, ∑ k ∈ range 11, ∑ x ∈ range (2 * l + 1), ∑ y ∈ range (2 * k + 1), pC (pMg m) l k x y •
  ∑ i ∈ range (hLen l), ∑ j ∈ range (hLen k), pX (pMu m) l k i j • tens (rf (pB1 l i) l x) (rf (pB2 k j) k y)
variable (H : NPair.Facts)
include H
theorem sm_sq {m} (hm : m < pNm) : pSm m * pSm m = 1 := by
  obtain ⟨a, b, -⟩ := H.1 m hm; /-> a : pSu (pMu m) * pSu (pMu m) = 1;  b : pSg (pMg m) * pSg (pMg m) = 1 -/ rw [pSm, mul_mul_mul_comm, a, b, mul_one]
theorem sw_chan {m l k} (hm : m < pNm) (hl : l < 11) (hk : k < 11) : sw 0 1 (chan m k l) = pSm m • chan m l k := by
  obtain ⟨a, -, c⟩ := H.1 m hm
  --> a : pSu (pMu m) * pSu (pMu m) = 1
  --> c : ∀ l < 11, ∀ k < 11, ∀ x < 2 * l + 1, ∀ y < 2 * k + 1, pC (pMg m) k l y x = pSg (pMg m) * pC (pMg m) l k x y
  simp only [chan, map_sum, map_smul, sw_tens, smul_sum, smul_smul]
  rw [sum_comm]; sc x hx; sc y hy; rw [sum_comm]; sc e he; sc f hf
  --> x : ℕ;  hx : x < 2 * l + 1;  y : ℕ;  hy : y < 2 * k + 1;  e : ℕ;  he : e < hLen l;  f : ℕ
  --> hf : f < hLen k
  --> ⊢ (pC (pMg m) k l y x * pXp (pMu m) k l f e) • (tens (pa l (2 * x) (hLo l + e))) (pa k (2 * y) (hLo k + f)) = (pSm m * (pC (pMg m) l k x y * pXp (pMu m) l k e f)) • (tens (pa l (2 * x) (hLo l + e))) (pa k (2 * y) (hLo k + f))
  refine congrArg (· • _) ?_; simp only [c l hl k hk x hx y hy, pXp_eq, pXp_d, pSm]
  --> ⊢ pSg (pMg m) * pC (pMg m) l k x y * (pX0 (pMu m) k l f e + pSu (pMu m) * pX0 (pMu m) l k e f) = pSu (pMu m) * pSg (pMg m) * (pC (pMg m) l k x y * (pX0 (pMu m) l k e f + pSu (pMu m) * pX0 (pMu m) k l f e))
  linear_combination (-pSg (pMg m) * pC (pMg m) l k x y * pX0 (pMu m) k l f e) * a
theorem sw_gmm {m} (hm : m < pNm) : sw 0 1 (gmm m) = pSm m • gmm m := by
  simp only [gmm, map_sum, smul_sum]; rw [sum_comm]; sc l hl; sc k hk; /-> l : ℕ;  hl : l < 11;  k : ℕ;  hk : k < 11  ⊢ (sw 0 1) (chan m k l) = pSm m • chan m l k -/ exact sw_chan H hm hl hk
theorem gmm_half {m} (hm : m < pNm) : gmm m = xhalf m + pSm m • sw 0 1 (xhalf m) := by
  obtain ⟨-, b, c⟩ := H.1 m hm
  --> b : pSg (pMg m) * pSg (pMg m) = 1
  --> c : ∀ l < 11, ∀ k < 11, ∀ x < 2 * l + 1, ∀ y < 2 * k + 1, pC (pMg m) k l y x = pSg (pMg m) * pC (pMg m) l k x y
  have X (l k x y : ℕ) : ∑ i ∈ range (hLen l), ∑ j ∈ range (hLen k), pX (pMu m) l k i j • tens (rf (pB1 l i) l x) (rf (pB2 k j) k y) =
      ∑ e ∈ range (hLen l), ∑ f ∈ range (hLen k), pX0 (pMu m) l k e f • tens (pr 0 l x (hLo l + e)) (pr 0 k y (hLo k + f)) := by
    simp only [pX0, sum_smul]; conv_rhs => rw [sum4]
    --> ⊢ … = ∑ k_1 ∈ range (hLen l), ∑ l_1 ∈ range (hLen k), ∑ i ∈ range (hLen l), ∑ j ∈ range (hLen k), (pX (pMu m) l k k_1 l_1 * (pB1 l k_1 i * pB2 k l_1 j)) • (tens (pr 0 l x (hLo l + i))) (pr 0 k y (hLo k + j))
    sc i hi; sc j hj; rw [rf.eq_1 (pB1 l i)]; bil; rw [smul_sum]; sc e he; rw [rf]; bil; /-> i : ℕ;  hi : i < hLen l;  j : ℕ;  hj : j < hLen k;  e : ℕ;  he : e < hLen l  ⊢ pX (pMu m) l k i j • pB1 l i e • ∑ x_1 ∈ range (hLen k), pB2 k j x_1 • (tens (pr 0 l x (hLo l + e))) (pr 0 k y (hLo k + x_1)) = ∑ j_1 ∈ range (hLen k), (pX (pMu m) l k i j * (pB1 l i e * pB2 k j j_1)) • (tens (pr 0 l x (hLo l + e))) (pr 0 k y (hLo k + j_1)) -/ simp only [smul_sum, smul_smul]
  simp only [xhalf, X, map_sum, map_smul, sw_tens, gmm, chan, pa_even]; simp only [smul_sum, smul_smul]
  conv_rhs => enter [2]; rw [sum_comm]
  rw [← sum_add_distrib]; sc l hl; rw [← sum_add_distrib]; sc k hk
  --> l : ℕ;  hl : l < 11;  k : ℕ;  hk : k < 11  ⊢ (long)
  conv_rhs => enter [2]; rw [sum_comm]
  rw [← sum_add_distrib]; sc x hx; rw [← sum_add_distrib]; sc y hy
  --> x : ℕ;  hx : x < 2 * l + 1;  y : ℕ;  hy : y < 2 * k + 1  ⊢ (long)
  conv_rhs => enter [2]; rw [sum_comm]
  rw [← sum_add_distrib]; sc e he; rw [← sum_add_distrib]; sc f hf
  --> e : ℕ;  he : e < hLen l;  f : ℕ;  hf : f < hLen k
  --> ⊢ (pC (pMg m) l k x y * pXp (pMu m) l k e f) • (tens (pr 0 l x (hLo l + e))) (pr 0 k y (hLo k + f)) = (pC (pMg m) l k x y * pX0 (pMu m) l k e f) • (tens (pr 0 l x (hLo l + e))) (pr 0 k y (hLo k + f)) + (pSm m * (pC (pMg m) k l y x * pX0 (pMu m) k l f e)) • (tens (pr 0 l x (hLo l + e))) (pr 0 k y (hLo k + f))
  rw [← add_smul]; refine congrArg (· • _) ?_; simp only [c l hl k hk x hx y hy, pXp_eq, pXp_d, pSm]
  --> ⊢ pC (pMg m) l k x y * (pX0 (pMu m) l k e f + pSu (pMu m) * pX0 (pMu m) k l f e) = pC (pMg m) l k x y * pX0 (pMu m) l k e f + pSu (pMu m) * pSg (pMg m) * (pSg (pMg m) * pC (pMg m) l k x y * pX0 (pMu m) k l f e)
  linear_combination (-pSu (pMu m) * pC (pMg m) l k x y * pX0 (pMu m) k l f e) * b
theorem cx_eq {m} (hm : m < pNm) (p q) : pCx m p q = KF (tens (fA p) (fA q)) (gmm m) := by
  have E0 (l a r k b s : ℕ) : pC0 m l a r k b s = KF (tens (elA l a r) (elA k b s)) (gmm m) := by
    simp only [pC0, gmm, map_sum]; sc L hL; sc K hK; split
    --> L : ℕ;  hL : L < 11;  K : ℕ;  hK : K < 11;  h✝ : pPr (pMg m) L K = 0
    --> ⊢ 0 = (KF ((tens (elA l a r)) (elA k b s))) (chan m L K)
    · rw [chan_zero ‹_›, map_zero]
    --> L : ℕ;  hL : L < 11;  K : ℕ;  hK : K < 11;  h✝ : ¬pPr (pMg m) L K = 0
    --> ⊢ ∑ n ∈ range (pNj (l + L) (k + K)), pAgA (pMg m) L K l (2 * a + 1) k (2 * b + 1) n * pZA (pMu m) L K l r k s n = … (chan m L K)
    simp only [elA_eq]; simp only [KF1]; simp only [KF2, KF_chan]; /-> ⊢ … = ∑ x ∈ range (hLen l), aR r x * ∑ x_1 ∈ range (hLen k), aR s x_1 * ∑ n ∈ range (pNj (l + L) (k + K)), pAg (pMg m) L K l (2 * a + 1) k (2 * b + 1) n * pSig (pMu m) L K l k n x x_1 -/ simp only [radS _ _ _ (pAg _ _ _ _ _ _ _), pAgA_eq, pAgA_d, pZA_eq, pZA_d]
  have E1 (l a r k b s : ℕ) : pC1 m l a r k b s = KF (tens (elA l a r) (elA k b s)) (gmm m) := by
    rw [pC1, E0, E0]; split
    --> h✝ : k ≤ l
    --> ⊢ (KF ((tens (elA l a r)) (elA k b s))) (gmm m) = (KF ((tens (elA l a r)) (elA k b s))) (gmm m)
    · rfl
    --> h✝ : ¬k ≤ l
    --> ⊢ pSm m * (KF ((tens (elA k b s)) (elA l a r))) (gmm m) = (KF ((tens (elA l a r)) (elA k b s))) (gmm m)
    rw [← sw_tens (elA k b s), KF_sw, sw_gmm H hm]; /-> ⊢ pSm m * (KF ((tens (elA k b s)) (elA l a r))) (gmm m) = (KF ((tens (elA k b s)) (elA l a r))) (pSm m • gmm m) -/ bil
  simp only [pCx, E1, fA]; simp only [KF1]; /-> ⊢ ∑ x ∈ range (aNt p), ∑ x_1 ∈ range (aNt q), aC p x * aC q x_1 * (KF ((tens (elA (aL p x) (aAn p x) (aRa p x))) (elA (aL q x_1) (aAn q x_1) (aRa q x_1)))) (gmm m) = ∑ i ∈ range (aNt p), aC p i * (KF ((tens (elA (aL p i) (aAn p i) (aRa p i))) (∑ t ∈ range (aNt q), aC q t • elA (aL q t) (aAn q t) (aRa q t)))) (gmm m) -/ simp only [KF2, mul_sum, mul_assoc]
theorem gg_eq {w m} (hw : w < pNm) (hm : m < pNm) : pGG w m = KF (gmm w) (gmm m) := by
  have E0 (l k : ℕ) : pG0 m w l k = KF (chan w l k) (gmm m) := by
    simp only [pG0, gmm, map_sum]; sc L hL; sc K hK; split
    --> L : ℕ;  hL : L < 11;  K : ℕ;  hK : K < 11;  h✝ : pPr (pMg m) L K = 0
    --> ⊢ 0 = (KF (chan w l k)) (chan m L K)
    · rw [chan_zero (m := m) ‹_›, map_zero]
    --> L : ℕ;  hL : L < 11;  K : ℕ;  hK : K < 11;  h✝ : ¬pPr (pMg m) L K = 0
    --> ⊢ ∑ n ∈ range (pNj (l + L) (k + K)), pAgG (pMg m) L K (pMg w) l k n * pZG (pMu m) L K (pMu w) l k n = (KF (chan w l k)) (chan m L K)
    rw [chan.eq_1 w]; bil; simp only [KF_chan, radS2]; rw [angS2]; /-> ⊢ … = ∑ n ∈ range (pNj (l + L) (k + K)), (∑ i ∈ range (2 * l + 1), ∑ k_1 ∈ range (2 * k + 1), pC (pMg w) l k i k_1 * pAg (pMg m) L K l (2 * i) k (2 * k_1) n) * ∑ i ∈ range (hLen l), ∑ k_1 ∈ range (hLen k), pXp (pMu w) l k i k_1 * pSig (pMu m) L K l k n i k_1 -/ simp only [pAgG_eq, pAgG_d, cz_eq, pZG_eq, pZG_d]
  rw [pGG, gmm.eq_1 w]; bil; sc l hl; sc k hk; split_ifs with h
  --> l : ℕ;  hl : l < 11;  k : ℕ;  hk : k < 11;  h : pPr (pMg w) l k = 0  ⊢ 0 = (KF (chan w l k)) (gmm m)
  · simp [chan_zero h]
  --> l : ℕ;  hl : l < 11;  k : ℕ;  hk : k < 11;  h : ¬pPr (pMg w) l k = 0;  h✝ : k ≤ l
  --> ⊢ pG0 m w l k = (KF (chan w l k)) (gmm m)
  · exact E0 l k
  --> l : ℕ;  hl : l < 11;  k : ℕ;  hk : k < 11;  h : ¬pPr (pMg w) l k = 0;  h✝ : ¬k ≤ l
  --> ⊢ pSm w * pSm m * pG0 m w k l = (KF (chan w l k)) (gmm m)
  have := KF_sw (chan w k l) (gmm m)
  --> this : (KF ((sw 0 1) (chan w k l))) (gmm m) = (KF (chan w k l)) ((sw 0 1) (gmm m))
  rw [sw_gmm H hm, sw_chan H hw hl hk] at this; bil at this
  --> this : pSm w * (KF (chan w l k)) (gmm m) = pSm m * (KF (chan w k l)) (gmm m)
  rw [E0, mul_assoc, ← this, ← mul_assoc, sm_sq H hw, one_mul]
end Lo
end
end

-- Module Three
section
noncomputable section
open QM Finset
namespace Lo
theorem des_le {f : R1} (h : ip f f ≤ 1) (s u) : fp (des s f u) (des s f u) ≤ fp u u := by
  have := fp_nonneg (crt s f u)
  --> this : 0 ≤ (fp ((crt s f) u)) ((crt s f) u)
  rw [fp_crt, des_crt, map_sub, fp_comm u (crt _ _ _), fp_crt, if_pos rfl, map_smul, smul_eq_mul] at this
  --> this : 0 ≤ (ip f) f * (fp u) u - (fp (((des s) f) u)) (((des s) f) u)
  nlinarith [fp_nonneg u]
theorem amgm (u v : Fock) (a : ℝ) : 2 * a * fp u v ≤ fp u u + a ^ 2 * fp v v := by
  have := fp_nonneg (u - a • v); bil at this; rw [fp_comm v u] at this; /-> this : 0 ≤ (fp u) u - a * (fp u) v - a * ((fp u) v - a * (fp v) v) -/ linarith
theorem fin_trace {ι : Type} (I : Finset ι) (A : ι → ι → ℝ) (h : ∀ x : ι → ℝ, 0 ≤ ∑ i ∈ I, ∑ j ∈ I, x i * A i j * x j) (v : ι → Fock) :
    0 ≤ ∑ i ∈ I, ∑ j ∈ I, A i j * fp (v i) (v j) := by
  classical
  rcases I.eq_empty_or_nonempty with rfl | ⟨i0, _⟩
  --> h : ∀ (x : ι → ℝ), 0 ≤ ∑ i ∈ ∅, ∑ j ∈ ∅, x i * A i j * x j
  --> ⊢ 0 ≤ ∑ i ∈ ∅, ∑ j ∈ ∅, A i j * (fp (v i)) (v j)
  · simp
  --> i0 : ι;  h✝ : i0 ∈ I
  let e : ℕ → ι := fun n => if h : n < #I then (I.equivFin.symm ⟨n, h⟩).1 else i0
  have re (F : ι → ℝ) : ∑ i ∈ I, F i = ∑ n ∈ range #I, F (e n) := by
    rw [sum_range, ← sum_coe_sort, ← I.equivFin.symm.sum_comp]; /-> ⊢ ∑ i, F ↑(I.equivFin.symm i) = ∑ i, F (e ↑i) -/ simp [e]
  simp only [re] at h ⊢
  --> h : ∀ (x : ι → ℝ), 0 ≤ ∑ n ∈ range #I, ∑ n_1 ∈ range #I, x (e n) * A (e n) (e n_1) * x (e n_1)
  --> ⊢ 0 ≤ ∑ n ∈ range #I, ∑ n_1 ∈ range #I, A (e n) (e n_1) * (fp (v (e n))) (v (e n_1))
  refine psd_trace (fun x => (h fun i => if h : i ∈ I then x (I.equivFin ⟨i, h⟩) else 0).trans_eq ?_) (Fock.psd_inner _ fun n => v (e n)) fun _ _ _ _ => fp_comm _ _
  --> x : ℕ → ℝ
  --> ⊢ (∑ n ∈ range #I, ∑ n_1 ∈ range #I, (if h : e n ∈ I then x ↑(I.equivFin ⟨e n, h⟩) else 0) * A (e n) (e n_1) * if h : e n_1 ∈ I then x ↑(I.equivFin ⟨e n_1, h⟩) else 0) = ∑ i ∈ range #I, ∑ j ∈ range #I, x i * A (e i) (e j) * x j
  sc i hi; sc j hj; /-> i : ℕ;  hi : i < #I;  j : ℕ;  hj : j < #I  ⊢ ((if h : e i ∈ I then x ↑(I.equivFin ⟨e i, h⟩) else 0) * A (e i) (e j) * if h : e j ∈ I then x ↑(I.equivFin ⟨e j, h⟩) else 0) = x i * A (e i) (e j) * x j -/ simp [e, hi, hj]
theorem theta_le {κ : Type} (J : Finset κ) (sp : κ → ℕ) (b : κ → R1) (Ω : κ → ℝ) (hΩ : ∀ j, 0 < Ω j) (z : κ → Fock) :
    fp (∑ j ∈ J, crt (sp j) (b j) (z j)) (∑ j ∈ J, crt (sp j) (b j) (z j)) ≤
    ∑ j ∈ J, ∑ k ∈ J, (if sp j = sp k then ip (b j) (b k) else 0) * fp (z j) (z k) +
    ∑ k ∈ J, Ω k * ∑ j ∈ J, fp (des (sp k) (b k) (z j)) (des (sp k) (b k) (z j)) / Ω j := by
  let T := fun k j => Ω k * (fp (des (sp k) (b k) (z j)) (des (sp k) (b k) (z j)) / Ω j)
  have K (j k : κ) : fp (crt (sp j) (b j) (z j)) (crt (sp k) (b k) (z k)) ≤ (if sp j = sp k then ip (b j) (b k) else 0) * fp (z j) (z k) + (T k j + T j k) / 2 := by
    rw [fp_crt, des_crt, map_sub, fp_comm _ (crt _ _ _), fp_crt, map_smul, smul_eq_mul, sub_eq_add_neg]
    --> ⊢ … + -(fp (((des (sp j)) (b j)) (z k))) (((des (sp k)) (b k)) (z j)) ≤ (if sp j = sp k then (ip (b j)) (b k) else 0) * (fp (z j)) (z k) + (T k j + T j k) / 2
    have p := hΩ j; have q := hΩ k
    --> p : 0 < Ω j;  q : 0 < Ω k
    have := mul_le_mul_of_nonneg_left (amgm (des (sp j) (b j) (z k)) (des (sp k) (b k) (z j)) (-Ω k / Ω j)) (by positivity : 0 ≤ Ω j / Ω k / 2)
    --> this : Ω j / Ω k / 2 * (2 * (-Ω k / Ω j) * (fp (((des (sp j)) (b j)) (z k))) (((des (sp k)) (b k)) (z j))) ≤ Ω j / Ω k / 2 * ((fp (((des (sp j)) (b j)) (z k))) (((des (sp j)) (b j)) (z k)) + (-Ω k / Ω j) ^ 2 * (fp (((des (sp k)) (b k)) (z j))) (((des (sp k)) (b k)) (z j)))
    refine add_le_add le_rfl (le_of_eq_of_le ?_ (this.trans_eq ?_))
    --> ⊢ … = Ω j / Ω k / 2 * (2 * (-Ω k / Ω j) * (fp (((des (sp j)) (b j)) (z k))) (((des (sp k)) (b k)) (z j)))
    · field_simp
    --> ⊢ Ω j / Ω k / 2 * ((fp (((des (sp j)) (b j)) (z k))) (((des (sp j)) (b j)) (z k)) + (-Ω k / Ω j) ^ 2 * (fp (((des (sp k)) (b k)) (z j))) (((des (sp k)) (b k)) (z j))) = (T k j + T j k) / 2
    · simp only [T]; field_simp; /-> ⊢ Ω j ^ 2 * … + Ω k ^ 2 * … = Ω k ^ 2 * (fp (((des (sp k)) (b k)) (z j))) (((des (sp k)) (b k)) (z j)) + Ω j ^ 2 * (fp (((des (sp j)) (b j)) (z k))) (((des (sp j)) (b j)) (z k)) -/ ring
  rw [map_sum fp, LinearMap.sum_apply]; simp only [map_sum]
  --> ⊢ ∑ x ∈ J, ∑ x_1 ∈ J, (fp ((crt (sp x) (b x)) (z x))) ((crt (sp x_1) (b x_1)) (z x_1)) ≤ …
  refine (sum_le_sum fun j _ => sum_le_sum fun k _ => K j k).trans_eq ?_
  --> ⊢ ∑ i ∈ J, ∑ i_1 ∈ J, ((if sp i = sp i_1 then (ip (b i)) (b i_1) else 0) * (fp (z i)) (z i_1) + (T i_1 i + T i i_1) / 2) = …
  simp only [sum_add_distrib, ← sum_div, mul_sum]
  --> ⊢ ∑ x ∈ J, ∑ x_1 ∈ J, (if sp x = sp x_1 then (ip (b x)) (b x_1) else 0) * (fp (z x)) (z x_1) + (∑ x ∈ J, ∑ x_1 ∈ J, T x_1 x + ∑ x ∈ J, ∑ x_1 ∈ J, T x x_1) / 2 = ∑ x ∈ J, ∑ x_1 ∈ J, (if sp x = sp x_1 then (ip (b x)) (b x_1) else 0) * (fp (z x)) (z x_1) + ∑ x ∈ J, ∑ i ∈ J, Ω x * ((fp (((des (sp x)) (b x)) (z i))) (((des (sp x)) (b x)) (z i)) / Ω i)
  rw [sum_comm (f := fun j k => T k j), add_self_div_two]
def lowp (o : ℕ) (φ : ℕ → R1) (s t P : ℕ) (u : Fock) : Fock := des t (φ (P % o)) (des s (φ (P / o)) u)
def cbound (o : ℕ) (g : ℕ → ℕ → ℝ) := ∑ P ∈ range (o * o), ∑ Q ∈ range (o * o), (2 * |g P Q| + |g P Q - g P (Q % o * o + Q / o)|)
theorem low_le {φ : ℕ → R1} (hφ : ∀ i < 6, ip (φ i) (φ i) ≤ 1) (g : ℕ → ℕ → ℝ) (u) :
    ∑ s ∈ range 2, ∑ t ∈ range 2, ∑ P ∈ range 36, ∑ Q ∈ range 36, g P Q * fp (lowp 6 φ s t P u) (lowp 6 φ s t Q u) ≤ cbound 6 g * fp u u := by
  have B (s t P : ℕ) (hP : P ∈ range 36) (c : ℕ → ℝ) : ∑ Q ∈ range 36, c Q * fp (lowp 6 φ s t P u) (lowp 6 φ s t Q u) ≤ (∑ Q ∈ range 36, |c Q|) * fp u u := by
    have n {P} (h : P ∈ range 36) : fp (lowp 6 φ s t P u) (lowp 6 φ s t P u) ≤ fp u u := by
      rw [mem_range] at h; /-> h : P < 36 -/ exact (des_le (hφ _ (by omega)) _ _).trans (des_le (hφ _ (by omega)) _ _)
    rw [sum_mul]; refine sum_le_sum fun Q hQ => (le_abs_self _).trans ?_
    --> Q : ℕ;  hQ : Q ∈ range 36  ⊢ |c Q * (fp (lowp 6 φ s t P u)) (lowp 6 φ s t Q u)| ≤ |c Q| * (fp u) u
    rw [abs_mul]; refine mul_le_mul_of_nonneg_left (abs_le.2 ⟨?_, ?_⟩) (abs_nonneg _) <;>
    linarith [n hP, n hQ, amgm (lowp 6 φ s t P u) (lowp 6 φ s t Q u) 1, amgm (lowp 6 φ s t P u) (lowp 6 φ s t Q u) (-1)]
  rw [sum3, cbound, sum_mul]; refine sum_le_sum fun P hP => ?_
  --> P : ℕ;  hP : P ∈ range 36
  --> ⊢ ∑ i ∈ range 2, ∑ j ∈ range 2, ∑ Q ∈ range 36, g P Q * (fp (lowp 6 φ i j P u)) (lowp 6 φ i j Q u) ≤ (∑ Q ∈ range (6 * 6), (2 * |g P Q| + |g P Q - g P (Q % 6 * 6 + Q / 6)|)) * (fp u) u
  have A (s : ℕ) : ∑ Q ∈ range 36, g P (Q % 6 * 6 + Q / 6) * fp (lowp 6 φ s s P u) (lowp 6 φ s s Q u) = -∑ Q ∈ range 36, g P Q * fp (lowp 6 φ s s P u) (lowp 6 φ s s Q u) := by
    rw [← sum_neg_distrib]
    --> ⊢ … = ∑ x ∈ range 36, -(g P x * (fp (lowp 6 φ s s P u)) (lowp 6 φ s s x u))
    refine sum_nbij' (fun Q => Q % 6 * 6 + Q / 6) (fun Q => Q % 6 * 6 + Q / 6) ?_ ?_ ?_ ?_ ?_ <;> simp only [mem_range] <;> intro Q hQ <;> try omega
    --> Q : ℕ;  hQ : Q < 36
    --> ⊢ … = -(g P (Q % 6 * 6 + Q / 6) * (fp (lowp 6 φ s s P u)) (lowp 6 φ s s (Q % 6 * 6 + Q / 6) u))
    rw [lowp.eq_1 6 φ s s (_ + _), show (Q % 6 * 6 + Q / 6) % 6 = Q / 6 by omega, show (Q % 6 * 6 + Q / 6) / 6 = Q % 6 by omega, des_des s s (φ (Q / 6))]; /-> ⊢ … = -(g P (Q % 6 * 6 + Q / 6) * (fp (lowp 6 φ s s P u)) (-((des s) (φ (Q % 6))) (((des s) (φ (Q / 6))) u))) -/ simp [lowp]
  have C (s : ℕ) := B s s P hP fun Q => g P Q - g P (Q % 6 * 6 + Q / 6)
  --> C : ∀ (s : ℕ), ∑ Q ∈ range 36, (g P Q - g P (Q % 6 * 6 + Q / 6)) * (fp (lowp 6 φ s s P u)) (lowp 6 φ s s Q u) ≤ (∑ Q ∈ range 36, |g P Q - g P (Q % 6 * 6 + Q / 6)|) * (fp u) u
  simp only [sub_mul, sum_sub_distrib, A] at C
  --> C : ∀ (s : ℕ), ∑ x ∈ range 36, g P x * (fp (lowp 6 φ s s P u)) (lowp 6 φ s s x u) - -∑ Q ∈ range 36, g P Q * … ≤ …
  have two (F : ℕ → ℝ) : ∑ s ∈ range 2, F s = F 0 + F 1 := by simp [sum_range_succ]
  simp only [two]; simp only [Nat.reduceMul, sum_add_distrib, ← mul_sum]
  --> ⊢ ∑ Q ∈ range 36, g P Q * (fp (lowp 6 φ 0 0 P u)) (lowp 6 φ 0 0 Q u) + ∑ Q ∈ range 36, g P Q * (fp (lowp 6 φ 0 1 P u)) (lowp 6 φ 0 1 Q u) + (∑ Q ∈ range 36, g P Q * (fp (lowp 6 φ 1 0 P u)) (lowp 6 φ 1 0 Q u) + ∑ Q ∈ range 36, g P Q * (fp (lowp 6 φ 1 1 P u)) (lowp 6 φ 1 1 Q u)) ≤ (2 * ∑ i ∈ range 36, |g P i| + ∑ x ∈ range 36, |g P x - g P (x % 6 * 6 + x / 6)|) * (fp u) u
  linarith [C 0, C 1, B 0 1 P hP (g P), B 1 0 P hP (g P)]
def lowT (φ : ℕ → R1) (P : ℕ) : R2 := tens (φ (P / 6)) (φ (P % 6))
def lowQ (φ : ℕ → R1) (g : ℕ → ℕ → ℝ) (u : Fock) : ℝ :=
  ∑ s ∈ range 2, ∑ t ∈ range 2, ∑ P ∈ range 36, ∑ Q ∈ range 36, g P Q * fp (lowp 6 φ s t P u) (lowp 6 φ s t Q u)
theorem three_one {ψ} (S : St ψ) {φ : ℕ → R1} (hφ : ∀ i < 6, ip (φ i) (φ i) ≤ 1) {κ : Type} [DecidableEq κ] (J : Finset κ) (b : κ → R1)
    (hb : ∀ x : κ → ℝ, 0 ≤ ∑ i ∈ J, ∑ j ∈ J, x i * ((if i = j then 1 else 0) - ip (b i) (b j)) * x j) (Ω : κ → ℝ) (hΩ : ∀ j, 0 < Ω j) (a : R1) (y : κ → ℕ → ℝ) :
    0 ≤ 2 * ∑ j ∈ J, Gam ψ (∑ P ∈ range 36, y j P • lowT φ P) (tens a (b j)) + gam ψ a a +
      ∑ j ∈ J, Gam ψ (∑ P ∈ range 36, y j P • lowT φ P) (∑ P ∈ range 36, y j P • lowT φ P) +
      ∑ k ∈ J, Ω k * ∑ r ∈ range 2, lowQ φ (fun P Q => ∑ j ∈ J, y j P * y j Q / Ω j) (des r (b k) (em ψ)) := by
  obtain ⟨z, hz⟩ : ∃ z : ℕ → ℕ → κ → Fock → Fock, ∀ s t j u, z s t j u = ∑ P ∈ range 36, y j P • lowp 6 φ s t P u := ⟨_, fun _ _ _ _ => rfl⟩
  set C := lowQ _ _ with hC
  --> ⊢ 0 ≤ … + ∑ k ∈ J, Ω k * ∑ r ∈ range 2, C (((des r) (b k)) (em ψ))
  have two (F : ℕ → ℝ) : ∑ s ∈ range 2, F s = F 0 + F 1 := by simp [sum_range_succ]
  have e1 (j : κ) (f g : R1) : Gam ψ (∑ P ∈ range 36, y j P • lowT φ P) (tens f g) = ∑ s ∈ range 2, ∑ t ∈ range 2, fp (z s t j (em ψ)) (des t g (des s f (em ψ))) := by
    simp only [hz]; bil; rw [sum3]; sc P hP; /-> P : ℕ;  hP : P < 36  ⊢ y j P * ((Gam ψ) (lowT φ P)) ((tens f) g) = ∑ i ∈ range 2, ∑ j_1 ∈ range 2, y j P * (fp (lowp 6 φ i j_1 P (em ψ))) (((des j_1) g) (((des i) f) (em ψ))) -/ simp only [lowT, Gam_fock S, mul_sum, lowp]
  have e2 (j : κ) : Gam ψ (∑ P ∈ range 36, y j P • lowT φ P) (∑ P ∈ range 36, y j P • lowT φ P) = ∑ s ∈ range 2, ∑ t ∈ range 2, fp (z s t j (em ψ)) (z s t j (em ψ)) := by
    simp only [hz, bsum]; rw [sum4]; sc P hP; sc Q hQ; /-> P : ℕ;  hP : P < 36;  Q : ℕ;  hQ : Q < 36  ⊢ y j P * y j Q * ((Gam ψ) (lowT φ P)) (lowT φ Q) = ∑ i ∈ range 2, ∑ j_1 ∈ range 2, y j P * y j Q * (fp (lowp 6 φ i j_1 P (em ψ))) (lowp 6 φ i j_1 Q (em ψ)) -/ simp only [lowT, Gam_fock S, mul_sum, lowp]
  have cm (r s t : ℕ) (j : κ) (f : R1) (u : Fock) : des r f (z s t j u) = z s t j (des r f u) := by
    simp only [hz, map_sum, map_smul, lowp]; sc P hP; /-> P : ℕ;  hP : P < 36  ⊢ y j P • ((des r) f) (((des t) (φ (P % 6))) (((des s) (φ (P / 6))) u)) = y j P • ((des t) (φ (P % 6))) (((des s) (φ (P / 6))) (((des r) f) u)) -/ rw [des_des r t, des_des r s, map_neg, neg_neg]
  have L (u : Fock) : ∑ s ∈ range 2, ∑ t ∈ range 2, ∑ j ∈ J, fp (z s t j u) (z s t j u) / Ω j ≤ C u := by
    rw [hC, lowQ]; refine le_of_eq ?_; sc s hs; sc t ht
    --> s : ℕ;  hs : s < 2;  t : ℕ;  ht : t < 2
    --> ⊢ … = ∑ P ∈ range 36, ∑ Q ∈ range 36, (∑ j ∈ J, y j P * y j Q / Ω j) * (fp (lowp 6 φ s t P u)) (lowp 6 φ s t Q u)
    simp only [hz, bsum, sum_mul, sum_div]; rw [sum3 _ _ J]; sc j hj; sc P hP; sc Q hQ; /-> j : κ;  hj : j ∈ J;  P : ℕ;  hP : P < 36;  Q : ℕ;  hQ : Q < 36  ⊢ y j P * y j Q * … / Ω j = y j P * y j Q / Ω j * (fp (lowp 6 φ s t P u)) (lowp 6 φ s t Q u) -/ ring
  have K (s : ℕ) : 0 ≤ 2 * ∑ t ∈ range 2, ∑ j ∈ J, fp (z s t j (em ψ)) (des t (b j) (des s a (em ψ))) + fp (des s a (em ψ)) (des s a (em ψ)) +
      ∑ t ∈ range 2, ∑ j ∈ J, fp (z s t j (em ψ)) (z s t j (em ψ)) +
      ∑ r ∈ range 2, ∑ k ∈ J, Ω k * ∑ t ∈ range 2, ∑ j ∈ J, fp (z s t j (des r (b k) (em ψ))) (z s t j (des r (b k) (em ψ))) / Ω j := by
    have T := theta_le (range 2 ×ˢ J) (·.1) (fun j => b j.2) (fun j => Ω j.2) (fun _ => hΩ _) fun j => z s j.1 j.2 (em ψ)
    --> T : (fp (∑ j ∈ range 2 ×ˢ J, (crt j.1 (b j.2)) (z s j.1 j.2 (em ψ)))) (∑ j ∈ range 2 ×ˢ J, (crt j.1 (b j.2)) (z s j.1 j.2 (em ψ))) ≤ ∑ j ∈ range 2 ×ˢ J, ∑ k ∈ range 2 ×ˢ J, (if j.1 = k.1 then (ip (b j.2)) (b k.2) else 0) * (fp (z s j.1 j.2 (em ψ))) (z s k.1 k.2 (em ψ)) + ∑ k ∈ range 2 ×ˢ J, Ω k.2 * ∑ j ∈ range 2 ×ˢ J, (fp (((des k.1) (b k.2)) (z s j.1 j.2 (em ψ)))) (((des k.1) (b k.2)) (z s j.1 j.2 (em ψ))) / Ω j.2
    have A := amgm (∑ j ∈ range 2 ×ˢ J, crt j.1 (b j.2) (z s j.1 j.2 (em ψ))) (des s a (em ψ)) (-1)
    --> A : 2 * -1 * (fp (∑ j ∈ range 2 ×ˢ J, (crt j.1 (b j.2)) (z s j.1 j.2 (em ψ)))) (((des s) a) (em ψ)) ≤ (fp (∑ j ∈ range 2 ×ˢ J, (crt j.1 (b j.2)) (z s j.1 j.2 (em ψ)))) (∑ j ∈ range 2 ×ˢ J, (crt j.1 (b j.2)) (z s j.1 j.2 (em ψ))) + (-1) ^ 2 * (fp (((des s) a) (em ψ))) (((des s) a) (em ψ))
    have A := A.trans (add_le_add T le_rfl)
    --> A : … ≤ ∑ j ∈ range 2 ×ˢ J, ∑ k ∈ range 2 ×ˢ J, (if j.1 = k.1 then (ip (b j.2)) (b k.2) else 0) * (fp (z s j.1 j.2 (em ψ))) (z s k.1 k.2 (em ψ)) + ∑ k ∈ range 2 ×ˢ J, Ω k.2 * ∑ j ∈ range 2 ×ˢ J, (fp (((des k.1) (b k.2)) (z s j.1 j.2 (em ψ)))) (((des k.1) (b k.2)) (z s j.1 j.2 (em ψ))) / Ω j.2 + …
    simp only [map_sum, LinearMap.sum_apply, fp_crt, sum_product, cm] at A
    --> A : 2 * -1 * ∑ x ∈ range 2, ∑ x_1 ∈ J, (fp (z s x x_1 (em ψ))) (((des x) (b x_1)) (((des s) a) (em ψ))) ≤ ∑ x ∈ range 2, ∑ x_1 ∈ J, ∑ x_2 ∈ range 2, ∑ x_3 ∈ J, (if x = x_2 then (ip (b x_1)) (b x_3) else 0) * (fp (z s x x_1 (em ψ))) (z s x_2 x_3 (em ψ)) + ∑ x ∈ range 2, ∑ x_1 ∈ J, Ω x_1 * ∑ x_2 ∈ range 2, ∑ x_3 ∈ J, (fp (z s x_2 x_3 (((des x) (b x_1)) (em ψ)))) (z s x_2 x_3 (((des x) (b x_1)) (em ψ))) / Ω x_3 + …
    have F (t : ℕ) := fin_trace J _ hb fun j => z s t j (em ψ)
    --> F : ∀ (t : ℕ), 0 ≤ ∑ i ∈ J, ∑ j ∈ J, ((if i = j then 1 else 0) - (ip (b i)) (b j)) * (fp (z s t i (em ψ))) (z s t j (em ψ))
    simp +contextual only [sub_mul, sum_sub_distrib, ite_mul, zero_mul, one_mul, sum_ite_eq, if_true] at F
    --> F : ∀ (t : ℕ), 0 ≤ ∑ x ∈ J, (fp (z s t x (em ψ))) (z s t x (em ψ)) - ∑ x ∈ J, ∑ x_1 ∈ J, (ip (b x)) (b x_1) * (fp (z s t x (em ψ))) (z s t x_1 (em ψ))
    simp only [two, if_true, zero_ne_one, one_ne_zero, if_false, zero_mul, sum_const_zero, add_zero, zero_add] at A ⊢
    linarith [F 0, F 1]
  have M (r : ℕ) := sum_le_sum (s := J) fun k _ => mul_le_mul_of_nonneg_left (L (des r (b k) (em ψ))) (hΩ k).le
  --> M : ∀ (r : ℕ), ∑ i ∈ J, Ω i * ∑ s ∈ range 2, ∑ t ∈ range 2, ∑ j ∈ J, (fp (z s t j (((des r) (b i)) (em ψ)))) (z s t j (((des r) (b i)) (em ψ))) / Ω j ≤ ∑ i ∈ J, Ω i * C (((des r) (b i)) (em ψ))
  simp only [e1, e2, gam_fock S]
  --> ⊢ 0 ≤ 2 * ∑ x ∈ J, ∑ s ∈ range 2, ∑ t ∈ range 2, (fp (z s t x (em ψ))) (((des t) (b x)) (((des s) a) (em ψ))) + ∑ s ∈ range 2, (fp (((des s) a) (em ψ))) (((des s) a) (em ψ)) + ∑ x ∈ J, ∑ s ∈ range 2, ∑ t ∈ range 2, (fp (z s t x (em ψ))) (z s t x (em ψ)) + …
  simp only [two] at K M ⊢
  --> M : ∀ (r : ℕ), ∑ x ∈ J, Ω x * (∑ j ∈ J, (fp (z 0 0 j (((des r) (b x)) (em ψ)))) (z 0 0 j (((des r) (b x)) (em ψ))) / Ω j + ∑ j ∈ J, (fp (z 0 1 j (((des r) (b x)) (em ψ)))) (z 0 1 j (((des r) (b x)) (em ψ))) / Ω j + (∑ j ∈ J, (fp (z 1 0 j (((des r) (b x)) (em ψ)))) (z 1 0 j (((des r) (b x)) (em ψ))) / Ω j + ∑ j ∈ J, (fp (z 1 1 j (((des r) (b x)) (em ψ)))) (z 1 1 j (((des r) (b x)) (em ψ))) / Ω j)) ≤ …
  --> ⊢ (long)
  simp only [mul_add, sum_add_distrib] at K M ⊢
  --> M : ∀ (r : ℕ), ∑ x ∈ J, Ω x * … + ∑ x ∈ J, Ω x * … + (∑ x ∈ J, Ω x * … + ∑ x ∈ J, Ω x * …) ≤ …
  --> ⊢ (long)
  linarith [K 0, K 1, M 0, M 1]
theorem three_fam {ψ} (S : St ψ) {φ : ℕ → R1} (hφ : ∀ i < 6, ip (φ i) (φ i) ≤ 1) {κ : Type} [DecidableEq κ] (J : Finset κ) (b : κ → R1)
    (hb : ∀ x : κ → ℝ, 0 ≤ ∑ i ∈ J, ∑ j ∈ J, x i * ((if i = j then 1 else 0) - ip (b i) (b j)) * x j) (Ω : κ → ℝ) (hΩ : ∀ j, 0 < Ω j) (I : Finset ℕ) (a : ℕ → R1) (y : ℕ → κ → ℕ → ℝ) :
    0 ≤ ∑ m ∈ I, (2 * ∑ j ∈ J, Gam ψ (∑ P ∈ range 36, y m j P • lowT φ P) (tens (a m) (b j)) + gam ψ (a m) (a m) +
      ∑ j ∈ J, Gam ψ (∑ P ∈ range 36, y m j P • lowT φ P) (∑ P ∈ range 36, y m j P • lowT φ P)) +
      cbound 6 (fun P Q => ∑ m ∈ I, ∑ j ∈ J, y m j P * y m j Q / Ω j) * ∑ k ∈ J, Ω k * gam ψ (b k) (b k) := by
  refine (sum_nonneg (s := I) fun m _ => three_one S hφ J b hb Ω hΩ (a m) (y m)).trans ?_
  --> ⊢ ∑ i ∈ I, (2 * ∑ j ∈ J, ((Gam ψ) (∑ P ∈ range 36, y i j P • lowT φ P)) ((tens (a i)) (b j)) + ((gam ψ) (a i)) (a i) + ∑ j ∈ J, ((Gam ψ) (∑ P ∈ range 36, y i j P • lowT φ P)) (∑ P ∈ range 36, y i j P • lowT φ P) + ∑ k ∈ J, Ω k * ∑ r ∈ range 2, lowQ φ (fun P Q => ∑ j ∈ J, y i j P * y i j Q / Ω j) (((des r) (b k)) (em ψ))) ≤ …
  rw [sum_add_distrib]; refine add_le_add le_rfl ?_
  --> ⊢ ∑ x ∈ I, ∑ k ∈ J, Ω k * ∑ r ∈ range 2, lowQ φ (fun P Q => ∑ j ∈ J, y x j P * y x j Q / Ω j) (((des r) (b k)) (em ψ)) ≤ …
  rw [sum_comm, mul_sum]; refine sum_le_sum fun k _ => ?_
  --> k : κ;  x✝ : k ∈ J  ⊢ ∑ x ∈ I, … ≤ … * (Ω k * ((gam ψ) (b k)) (b k))
  rw [← mul_sum, mul_left_comm]; refine mul_le_mul_of_nonneg_left ?_ (hΩ k).le
  --> ⊢ ∑ i ∈ I, ∑ r ∈ range 2, lowQ φ (fun P Q => ∑ j ∈ J, y i j P * y i j Q / Ω j) (((des r) (b k)) (em ψ)) ≤ … * ((gam ψ) (b k)) (b k)
  rw [gam_fock S, sum_comm, mul_sum]; refine sum_le_sum fun r _ => le_of_eq_of_le ?_ (low_le hφ _ _)
  --> r : ℕ;  x✝ : r ∈ range 2
  --> ⊢ ∑ x ∈ I, lowQ φ (fun P Q => ∑ j ∈ J, y x j P * y x j Q / Ω j) (((des r) (b k)) (em ψ)) = ∑ s ∈ range 2, ∑ t ∈ range 2, ∑ P ∈ range 36, ∑ Q ∈ range 36, (∑ m ∈ I, ∑ j ∈ J, y m j P * y m j Q / Ω j) * (fp (lowp 6 φ s t P (((des r) (b k)) (em ψ)))) (lowp 6 φ s t Q (((des r) (b k)) (em ψ)))
  unfold lowQ
  --> ⊢ ∑ x ∈ I, ∑ s ∈ range 2, ∑ t ∈ range 2, ∑ P ∈ range 36, ∑ Q ∈ range 36, … P Q * … = ∑ s ∈ range 2, ∑ t ∈ range 2, ∑ P ∈ range 36, ∑ Q ∈ range 36, (∑ m ∈ I, ∑ j ∈ J, y m j P * y m j Q / Ω j) * (fp (lowp 6 φ s t P (((des r) (b k)) (em ψ)))) (lowp 6 φ s t Q (((des r) (b k)) (em ψ)))
  rw [← sum3]; sc s hs; sc t ht; rw [← sum3]; sc P hP; sc Q hQ; /-> s : ℕ;  hs : s < 2;  t : ℕ;  ht : t < 2;  P : ℕ;  hP : P < 36;  Q : ℕ;  hQ : Q < 36  ⊢ ∑ k_1 ∈ I, (fun P Q => ∑ j ∈ J, y k_1 j P * y k_1 j Q / Ω j) P Q * … = … -/ rw [sum_mul I]
end Lo
end
end

-- Module Lift
section
noncomputable section -- .
open QM Finset
namespace Lo
variable {ι κ : Type} {ψ : RN}
def qf (I : Finset ι) (A : ι → ι → ℝ) (x : ι → ℝ) := ∑ i ∈ I, ∑ j ∈ I, x i * A i j * x j
theorem Gam_trace (ψ) {I : Finset ι} {A} (h : ∀ x, 0 ≤ qf I A x) (F : ι → R2) : 0 ≤ ∑ i ∈ I, ∑ j ∈ I, A i j * Gam ψ (F i) (F j) := by
  unfold Gam; bil; simp only [mul_sum]; rw [sum4]
  --> ⊢ 0 ≤ ∑ k, ∑ l, ∑ i ∈ I, ∑ j ∈ I, A i j * ((r2 ψ k l) (F i)) (F j)
  refine sum_nonneg fun i _ => sum_nonneg fun j _ => ?_
  --> i : Fin 10;  x✝¹ : i ∈ univ;  j : Fin 10;  x✝ : j ∈ univ
  --> ⊢ 0 ≤ ∑ i_1 ∈ I, ∑ j_1 ∈ I, A i_1 j_1 * ((r2 ψ i j) (F i_1)) (F j_1)
  unfold r2; split
  --> h✝ : i = j  ⊢ 0 ≤ ∑ x ∈ I, ∑ x_1 ∈ I, A x x_1 * (0 (F x)) (F x_1)
  · simp
  --> h✝ : ¬i = j  ⊢ 0 ≤ ∑ x ∈ I, ∑ x_1 ∈ I, A x x_1 * ((rdmB (Slice.several ![i, j] ⋯) ψ) (F x)) (F x_1)
  · exact Slice.rdm_nonneg (f := fun a => (F a).fn) ψ.rapid (fun _ _ => (RF.rapid _).weight) h
theorem gam_trace (ψ) {I : Finset ι} {A} (h : ∀ x, 0 ≤ qf I A x) (F : ι → R1) : 0 ≤ ∑ i ∈ I, ∑ j ∈ I, A i j * gam ψ (F i) (F j) := by
  unfold gam; bil; simp only [mul_sum]; rw [sum3]
  --> ⊢ 0 ≤ ∑ k, ∑ i ∈ I, ∑ j ∈ I, A i j * ((rdmB (Slice.one k) ψ) (F i)) (F j)
  exact sum_nonneg fun i _ => Slice.rdm_nonneg (f := fun a => (F a).fn) ψ.rapid (fun _ _ => (RF.rapid _).weight) h
def EW (W : Config 2 → ℝ) (ψ : RN) : ℝ := ∑ i, ∑ j, if i = j then 0 else ∫ x : Config 10, W ![x i, x j] * ψ.fn x ^ 2
theorem pair_abs (S : St ψ) {W K : Config 2 → ℝ} (wW : Weight W) (wK : Weight K) (h : ∀ᵐ y, 0 < W y ∧ 1 ≤ K y * W y)
    (I : Finset ι) (J : Finset κ) (F Φ : ι → R2) (Z γ : κ → R2) (N : ι → ι → ℝ) (hN : ∀ x, wip K wK (∑ i ∈ I, x i • Φ i) (∑ i ∈ I, x i • Φ i) ≤ qf I N x) :
    2 * ∑ i ∈ I, Gam ψ (F i) (Φ i) + 2 * ∑ m ∈ J, Gam ψ (Z m) (γ m) ≤ EW W ψ + ∑ i ∈ I, ∑ j ∈ I, N i j * Gam ψ (F i) (F j) +
      2 * ∑ i ∈ I, ∑ m ∈ J, wip K wK (Φ i) (γ m) * Gam ψ (F i) (Z m) + ∑ w ∈ J, ∑ m ∈ J, wip K wK (γ w) (γ m) * Gam ψ (Z w) (Z m) := by
  let P := fun (B : R2 →ₗ[ℝ] R2 →ₗ[ℝ] ℝ) (e : ℝ) => 2 * ∑ i ∈ I, B (F i) (Φ i) + 2 * ∑ m ∈ J, B (Z m) (γ m) ≤ e + ∑ i ∈ I, ∑ j ∈ I, N i j * B (F i) (F j) +
      2 * ∑ i ∈ I, ∑ m ∈ J, wip K wK (Φ i) (γ m) * B (F i) (Z m) + ∑ w ∈ J, ∑ m ∈ J, wip K wK (γ w) (γ m) * B (Z w) (Z m)
  have P0 : P 0 0 := by simp [P]
  have PS (s : Finset (Fin 10)) (B : Fin 10 → R2 →ₗ[ℝ] R2 →ₗ[ℝ] ℝ) (e : Fin 10 → ℝ) (h : ∀ i, P (B i) (e i)) : P (∑ i ∈ s, B i) (∑ i ∈ s, e i) := by
    induction s using Finset.induction with
    --> ⊢ P (∑ i ∈ ∅, B i) (∑ i ∈ ∅, e i)
    | empty => exact P0
    | insert i s hi ih =>
      --> i : Fin 10;  hi : i ∉ s;  ih : P (∑ i ∈ s, B i) (∑ i ∈ s, e i)
      --> ⊢ P (∑ i ∈ insert i s, B i) (∑ i ∈ insert i s, e i)
      have := h i; rw [sum_insert hi, sum_insert hi]
      --> this : P (B i) (e i)  ⊢ P (B i + ∑ x ∈ s, B x) (e i + ∑ x ∈ s, e x)
      simp only [P, LinearMap.add_apply, mul_add, sum_add_distrib] at this ih ⊢; linarith
  suffices K : P (Gam ψ) (EW W ψ) from K
  unfold Gam EW
  --> ⊢ P (∑ i, ∑ j, r2 ψ i j) (∑ i, ∑ j, if i = j then 0 else ∫ (x : Config 10), W ![x i, x j] * RF.fn ψ x ^ 2)
  refine PS _ _ _ fun a => PS _ _ _ fun b => ?_
  --> a b : Fin 10  ⊢ P (r2 ψ a b) (if a = b then 0 else ∫ (x : Config 10), W ![x a, x b] * RF.fn ψ x ^ 2)
  split
  --> h✝ : a = b  ⊢ P (r2 ψ a b) 0
  · rwa [r2, dif_pos ‹_›]
  --> h✝ : ¬a = b  ⊢ P (r2 ψ a b) (∫ (x : Config 10), W ![x a, x b] * RF.fn ψ x ^ 2)
  rename_i e
  --> e : ¬a = b
  have L := lifts_r2 ψ e
  --> L : ∀ (f g : R2), (Slice.several ![a, b] ⋯).Lifts (RF.fn ψ) (fun u => (∫ (y : Config 2), RF.fn f y * u y) * ∫ (y : Config 2), RF.fn g y * u y) (((r2 ψ a b) f) g)
  have M := (Slice.several _ (Slice.injective_pair e)).lifts_mean ψ.rapid wW
  --> M : (Slice.several ![a, b] ⋯).Lifts (RF.fn ψ) (fun u => ∫ (y : Config (Nat.succ 0).succ), W y * u y ^ 2) (∫ (x : Config 10), W ((Slice.several ![a, b] ⋯).get x) * RF.fn ψ x ^ 2)
  simp only [Slice.several_get, Slice.pair_get] at M
  --> M : (Slice.several ![a, b] ⋯).Lifts (RF.fn ψ) … (∫ (x : Config 10), W ![x a, x b] * RF.fn ψ x ^ 2)
  refine (((Slice.Lifts.sum I fun i _ => L (F i) (Φ i)).const_mul 2).add ((Slice.Lifts.sum J fun i _ => L (Z i) (γ i)).const_mul 2)).le
    (((M.add (Slice.Lifts.sum I fun i _ => Slice.Lifts.sum I fun j _ => (L (F i) (F j)).const_mul (N i j))).add
    ((Slice.Lifts.sum I fun i _ => Slice.Lifts.sum J fun j _ => (L (F i) (Z j)).const_mul (wip K wK (Φ i) (γ j))).const_mul 2)).add
    (Slice.Lifts.sum J fun i _ => Slice.Lifts.sum J fun j _ => (L (Z i) (Z j)).const_mul (wip K wK (γ i) (γ j)))) fun x => ?_
  --> x : Config 10  ⊢ (long)
  obtain ⟨u, hu⟩ : ∃ u : R2, ∀ y, ψ.fn ((Slice.several _ (Slice.injective_pair e)).put x y) = u.fn y := ⟨.mk _ (Slice.test (Slice.several _ (Slice.injective_pair e)) S.test x).rapid, fun _ => rfl⟩
  --> u : R2
  --> hu : ∀ (y : Config (Nat.succ 0).succ), RF.fn ψ ((Slice.several ![a, b] ⋯).put x y) = RF.fn u y
  --> ⊢ (long)
  simp only [hu, ← ip_eq, sq]
  --> ⊢ 2 * ∑ x ∈ I, (ip (F x)) u * (ip (Φ x)) u + 2 * ∑ x ∈ J, (ip (Z x)) u * (ip (γ x)) u ≤ (∫ (y : Config (Nat.succ 0).succ), W y * (RF.fn u y * RF.fn u y)) + ∑ x ∈ I, ∑ x_1 ∈ I, N x x_1 * ((ip (F x)) u * (ip (F x_1)) u) + 2 * ∑ x ∈ I, ∑ x_1 ∈ J, ((wip K wK) (Φ x)) (γ x_1) * ((ip (F x)) u * (ip (Z x_1)) u) + ∑ x ∈ J, ∑ x_1 ∈ J, ((wip K wK) (γ x)) (γ x_1) * ((ip (Z x)) u * (ip (Z x_1)) u)
  have B (g : R2) : 2 * ip g u ≤ (∫ y, W y * (u.fn y * u.fn y)) + wip K wK g g := by
    rw [ip_eq, wip_eq, ← integral_const_mul, ← integral_add (by fun_prop) (by fun_prop)]
    --> ⊢ ∫ (a : Config 2), 2 * (RF.fn g a * RF.fn u a) ≤ ∫ (a : Config 2), W a * (RF.fn u a * RF.fn u a) + K a * (RF.fn g a * RF.fn g a)
    refine integral_mono_ae (by fun_prop) (by fun_prop) (h.mono fun y ⟨p, q⟩ => le_of_mul_le_mul_left ?_ p)
    --> y : Config 2;  x✝ : 0 < W y ∧ 1 ≤ K y * W y;  p : 0 < W y;  q : 1 ≤ K y * W y
    --> ⊢ W y * (fun a => 2 * (RF.fn g a * RF.fn u a)) y ≤ W y * (fun a => …) y
    dsimp only; /-> ⊢ W y * (2 * (RF.fn g y * RF.fn u y)) ≤ W y * (W y * (RF.fn u y * RF.fn u y) + K y * (RF.fn g y * RF.fn g y)) -/ linarith [sq_nonneg (W y * u.fn y - g.fn y), mul_le_mul_of_nonneg_right q (mul_self_nonneg (g.fn y))]
  have C (f g : R2) : wip K wK (f + g) (f + g) = wip K wK f f + 2 * wip K wK f g + wip K wK g g := by
    bil; rw [show wip K wK g f = wip K wK f g by simp only [wip_eq, mul_comm]]; /-> ⊢ ((wip K wK) f) f + ((wip K wK) f) g + (((wip K wK) f) g + ((wip K wK) g) g) = … -/ ring
  have B := B (∑ i ∈ I, ip (F i) u • Φ i + ∑ m ∈ J, ip (Z m) u • γ m)
  --> B : 2 * (ip (∑ i ∈ I, (ip (F i)) u • Φ i + ∑ m ∈ J, (ip (Z m)) u • γ m)) u ≤ … + ((wip K wK) (∑ i ∈ I, (ip (F i)) u • Φ i + ∑ m ∈ J, (ip (Z m)) u • γ m)) (∑ i ∈ I, (ip (F i)) u • Φ i + ∑ m ∈ J, (ip (Z m)) u • γ m)
  have n := hN fun i => ip (F i) u
  --> n : ((wip K wK) (∑ i ∈ I, (ip (F i)) u • Φ i)) (∑ i ∈ I, (ip (F i)) u • Φ i) ≤ qf I N fun i => (ip (F i)) u
  rw [C] at B; simp only [bsum] at B n; bil at B
  --> n : ∑ i ∈ I, ∑ j ∈ I, (ip (F i)) u * (ip (F j)) u * ((wip K wK) (Φ i)) (Φ j) ≤ qf I N fun i => (ip (F i)) u
  --> B : 2 * (∑ x ∈ I, (ip (F x)) u * (ip (Φ x)) u + ∑ x ∈ J, (ip (Z x)) u * (ip (γ x)) u) ≤ … + (∑ i ∈ I, ∑ j ∈ I, (ip (F i)) u * (ip (F j)) u * ((wip K wK) (Φ i)) (Φ j) + 2 * ∑ i ∈ I, ∑ j ∈ J, (ip (F i)) u * (ip (Z j)) u * ((wip K wK) (Φ i)) (γ j) + ∑ i ∈ J, ∑ j ∈ J, (ip (Z i)) u * (ip (Z j)) u * ((wip K wK) (γ i)) (γ j))
  simp only [qf, mul_right_comm _ (N _ _)] at n
  --> n : … ≤ ∑ x ∈ I, ∑ x_1 ∈ I, (ip (F x)) u * (ip (F x_1)) u * N x x_1
  simp only [mul_comm (N _ _), mul_comm (wip K wK _ _)]; /-> ⊢ … ≤ … + ∑ x ∈ I, ∑ x_1 ∈ I, (ip (F x)) u * (ip (F x_1)) u * N x x_1 + 2 * ∑ x ∈ I, ∑ x_1 ∈ J, (ip (F x)) u * (ip (Z x_1)) u * ((wip K wK) (Φ x)) (γ x_1) + ∑ x ∈ J, ∑ x_1 ∈ J, (ip (Z x)) u * (ip (Z x_1)) u * ((wip K wK) (γ x)) (γ x_1) -/ linarith
def blocks (n : ℕ → ℕ) : Finset (Σ _ : ℕ, ℕ) := (range 4).sigma fun b => range (n b)
theorem mem_blocks {n P} : P ∈ blocks n ↔ P.1 < 4 ∧ P.2 < n P.1 := by simp [blocks]
theorem sum_block {n b} (hb : b < 4) (F : (Σ _ : ℕ, ℕ) → ℝ) : ∑ Q ∈ blocks n, (if b = Q.1 then F Q else 0) = ∑ j ∈ range (n b), F ⟨b, j⟩ := by
  rw [blocks, sum_sigma, sum_eq_single_of_mem b (mem_range.2 hb) fun c _ h => by simp [h.symm]]; /-> ⊢ (∑ s ∈ range (n b), if b = ⟨b, s⟩.fst then F ⟨b, s⟩ else 0) = ∑ j ∈ range (n b), F ⟨b, j⟩ -/ simp
theorem qf_block (n) (B : ℕ → ℕ → ℕ → ℝ) (x) : qf (blocks n) (fun P Q => if P.1 = Q.1 then B P.1 P.2 Q.2 else 0) x = ∑ b ∈ range 4, quad (n b) (B b) fun i => x ⟨b, i⟩ := by
  rw [qf]; refine (sum_sigma ..).trans ?_; sc b hb; unfold quad; sc i hi; /-> b : ℕ;  hb : b < 4;  i : ℕ;  hi : i < n b  ⊢ ∑ j ∈ blocks n, (x ⟨b, i⟩ * if ⟨b, i⟩.fst = j.fst then B ⟨b, i⟩.fst ⟨b, i⟩.snd j.snd else 0) * x j = ∑ j ∈ range (n b), (fun i => x ⟨b, i⟩) i * B b i j * (fun i => x ⟨b, i⟩) j -/ simp only [mul_ite, ite_mul, mul_zero, zero_mul, sum_block hb]
theorem block_err {n} {A : (Σ _ : ℕ, ℕ) → (Σ _ : ℕ, ℕ) → ℝ} {B : ℕ → ℕ → ℕ → ℝ} {ε : ℝ} (h : ∀ P ∈ blocks n, ∀ Q ∈ blocks n, |A P Q - if P.1 = Q.1 then B P.1 P.2 Q.2 else 0| ≤ ε) (x) :
    |qf (blocks n) A x - ∑ b ∈ range 4, quad (n b) (B b) fun i => x ⟨b, i⟩| ≤
      ∑ b ∈ range 4, quad (n b) (fun i j => if i = j then (∑ b ∈ range 4, n b : ℕ) * ε else 0) fun i => x ⟨b, i⟩ := by
  rw [← qf_block, qf, qf, ← sum_sub_distrib]
  --> ⊢ |∑ x_1 ∈ blocks n, (∑ j ∈ blocks n, x x_1 * A x_1 j * x j - ∑ j ∈ blocks n, (x x_1 * if x_1.fst = j.fst then B x_1.fst x_1.snd j.snd else 0) * x j)| ≤ …
  trans ∑ P ∈ blocks n, ∑ Q ∈ blocks n, (ε / 2 * x P ^ 2 + ε / 2 * x Q ^ 2)
  --> ⊢ … ≤ ∑ P ∈ blocks n, ∑ Q ∈ blocks n, (ε / 2 * x P ^ 2 + ε / 2 * x Q ^ 2)
  · refine (abs_sum_le_sum_abs _ _).trans (sum_le_sum fun P hP => ?_)
    --> P : (_ : ℕ) × ℕ;  hP : P ∈ blocks n
    --> ⊢ |∑ j ∈ blocks n, x P * A P j * x j - ∑ j ∈ blocks n, (x P * if P.fst = j.fst then B P.fst P.snd j.snd else 0) * x j| ≤ …
    rw [← sum_sub_distrib]; refine (abs_sum_le_sum_abs _ _).trans (sum_le_sum fun Q hQ => ?_)
    --> Q : (_ : ℕ) × ℕ;  hQ : Q ∈ blocks n
    --> ⊢ |x P * A P Q * x Q - (x P * if P.fst = Q.fst then B P.fst P.snd Q.snd else 0) * x Q| ≤ ε / 2 * x P ^ 2 + ε / 2 * x Q ^ 2
    have h := h P hP Q hQ
    --> h : |A P Q - if P.fst = Q.fst then B P.fst P.snd Q.snd else 0| ≤ ε
    rw [← sub_mul, ← mul_sub, abs_mul, abs_mul, ← sq_abs (x P), ← sq_abs (x Q)]
    --> ⊢ |x P| * |A P Q - …| * |x Q| ≤ ε / 2 * |x P| ^ 2 + ε / 2 * |x Q| ^ 2
    linarith [mul_nonneg ((abs_nonneg _).trans h) (sq_nonneg (|x P| - |x Q|)), mul_le_mul_of_nonneg_right h (mul_nonneg (abs_nonneg (x P)) (abs_nonneg (x Q)))]
  --> ⊢ ∑ P ∈ blocks n, ∑ Q ∈ blocks n, (ε / 2 * x P ^ 2 + ε / 2 * x Q ^ 2) ≤ …
  have c : ∑ b ∈ range 4, n b = #(blocks n) := by simp [blocks]
  trans #(blocks n) * ε * ∑ P ∈ blocks n, x P ^ 2
  --> ⊢ … ≤ ↑(#(blocks n)) * ε * ∑ P ∈ blocks n, x P ^ 2
  · simp only [sum_add_distrib, sum_const, ← mul_sum, nsmul_eq_mul]; /-> ⊢ ↑(#(blocks n)) * (ε / 2 * ∑ i ∈ blocks n, x i ^ 2) + ↑(#(blocks n)) * (ε / 2 * ∑ i ∈ blocks n, x i ^ 2) ≤ ↑(#(blocks n)) * ε * ∑ i ∈ blocks n, x i ^ 2 -/ linarith
  --> ⊢ ↑(#(blocks n)) * ε * ∑ P ∈ blocks n, x P ^ 2 ≤ …
  rw [c]; generalize #(blocks n) = k
  --> k : ℕ
  --> ⊢ ↑k * ε * ∑ P ∈ blocks n, x P ^ 2 ≤ ∑ b ∈ range 4, quad (n b) (fun i j => if i = j then ↑k * ε else 0) fun i => x ⟨b, i⟩
  simp only [quad_diagonal, blocks, sum_sigma, mul_sum]; /-> ⊢ ∑ x_1 ∈ range 4, ∑ i ∈ range (n x_1), ↑k * ε * x ⟨x_1, i⟩ ^ 2 ≤ ∑ x_1 ∈ range 4, ∑ i ∈ range (n x_1), ↑k * ε * x ⟨x_1, i⟩ ^ 2 -/ rfl
theorem resolve (M) (t : ℕ → ℕ → R2) (g : ℕ → ℕ → ℝ) : ∑ p ∈ range M, ∑ q ∈ range M, g p q • t p q = ∑ p ∈ range M, ∑ q ∈ range M,
    ((if p = q then 1 / 4 else 1 / 2) * (g p q + (if q ≤ p then 1 else -1) * g q p)) • (t p q + (if q ≤ p then 1 else -1 : ℝ) • t q p) := by
  have K (F : ℕ → ℕ → R2) : ∑ p ∈ range M, ∑ q ∈ range M, F p q = (1 / 2 : ℝ) • ∑ p ∈ range M, ∑ q ∈ range M, (F p q + F q p) := by
    simp only [sum_add_distrib]; rw [sum_comm (f := fun p q => F q p)]; /-> ⊢ ∑ p ∈ range M, ∑ q ∈ range M, F p q = (1 / 2) • (∑ p ∈ range M, ∑ q ∈ range M, F p q + ∑ y ∈ range M, ∑ x ∈ range M, F y x) -/ module
  refine (K _).trans (Eq.trans (congrArg _ ?_) (K _).symm); sc p hp; sc q hq
  --> p : ℕ;  hp : p < M;  q : ℕ;  hq : q < M
  --> ⊢ g p q • t p q + g q p • t q p = … + ((if q = p then 1 / 4 else 1 / 2) * (g q p + (if p ≤ q then 1 else -1) * g p q)) • (t q p + (if p ≤ q then 1 else -1) • t p q)
  rcases lt_trichotomy p q with h | rfl | h
  --> h : p < q
  · simp only [h.le, h.not_ge, h.ne, h.ne', if_true, if_false]; /-> ⊢ g p q • t p q + g q p • t q p = (1 / 2 * (g p q + -1 * g q p)) • (t p q + -1 • t q p) + (1 / 2 * (g q p + 1 * g p q)) • (t q p + 1 • t p q) -/ module
  --> hq : p < M
  --> ⊢ g p p • t p p + g p p • t p p = ((if p = p then 1 / 4 else 1 / 2) * (g p p + (if p ≤ p then 1 else -1) * g p p)) • (t p p + (if p ≤ p then 1 else -1) • t p p) + ((if p = p then 1 / 4 else 1 / 2) * (g p p + (if p ≤ p then 1 else -1) * g p p)) • (t p p + (if p ≤ p then 1 else -1) • t p p)
  · simp only [le_refl, if_true]; /-> ⊢ g p p • t p p + g p p • t p p = (1 / 4 * (g p p + 1 * g p p)) • (t p p + 1 • t p p) + (1 / 4 * (g p p + 1 * g p p)) • (t p p + 1 • t p p) -/ module
  --> h : q < p
  · simp only [h.le, h.not_ge, h.ne, h.ne', if_true, if_false]; /-> ⊢ g p q • t p q + g q p • t q p = (1 / 2 * (g p q + 1 * g q p)) • (t p q + 1 • t q p) + (1 / 2 * (g q p + -1 * g p q)) • (t q p + -1 • t p q) -/ module
end Lo
end
end

-- Module Two
section
noncomputable section
open QM Finset Numerics
namespace Lo
abbrev BI := Σ _ : ℕ, ℕ
def FF (P : BI) : R2 := tens (fA (bP P.1 P.2)) (fA (bQ P.1 P.2)) + bSg P.1 P.2 • tens (fA (bQ P.1 P.2)) (fA (bP P.1 P.2))
def phi (i : ℕ) : R1 := ∑ p ∈ range aM, lU i p • fA p
def ZZ (m : ℕ) : R2 := ∑ P ∈ range 36, lZ m P • lowT phi P
def kop (ψ : RN) : ℝ := ∑ l ∈ range 11, ∑ m ∈ range (2 * l + 1), ∑ i ∈ range (hLen l), gam ψ (rf (kB l i) l m) (rf (kB l i) l m)
theorem form_FF (B : R2 →ₗ[ℝ] R2 →ₗ[ℝ] ℝ) (h : ∀ f f' g g', B (tens f f') (tens g g') = B (tens f' f) (tens g' g)) (P Q : BI) :
    B (FF P) (FF Q) = if bS P.1 P.2 = bS Q.1 Q.2 then 2 * (B (tens (fA (bP P.1 P.2)) (fA (bQ P.1 P.2))) (tens (fA (bP Q.1 Q.2)) (fA (bQ Q.1 Q.2))) +
      bSg Q.1 Q.2 * B (tens (fA (bP P.1 P.2)) (fA (bQ P.1 P.2))) (tens (fA (bQ Q.1 Q.2)) (fA (bP Q.1 Q.2)))) else 0 := by
  unfold FF; bil; rw [h (fA (bQ P.1 P.2)), h (fA (bQ P.1 P.2))]
  by_cases a : bQ P.1 P.2 ≤ bP P.1 P.2 <;> by_cases b : bQ Q.1 Q.2 ≤ bP Q.1 Q.2 <;> simp only [bS, bSg, a, b, if_true, if_false, zero_ne_one, one_ne_zero] <;> ring
theorem bDot_eq (n) (x y : ℕ → ℕ) : bDot n (∑ k ∈ range n, y k * (x k / 67108864)) (∑ k ∈ range n, y k * (x k % 67108864)) (∑ k ∈ range n, x k) (∑ k ∈ range n, y k) =
    ∑ k ∈ range n, ((y k : ℝ) - 1048576) * (x k - 2251799813685248) := by
  induction n with
  --> ⊢ bDot 0 (∑ k ∈ range 0, y k * (x k / 67108864)) (∑ k ∈ range 0, y k * (x k % 67108864)) (∑ k ∈ range 0, x k) (∑ k ∈ range 0, y k) = ∑ k ∈ range 0, …
  | zero => simp [bDot]
  | succ n ih =>
    --> ih : bDot n (∑ k ∈ range n, y k * (x k / 67108864)) (∑ k ∈ range n, y k * (x k % 67108864)) (∑ k ∈ range n, x k) (∑ k ∈ range n, y k) = ∑ k ∈ range n, (↑(y k) - 1048576) * (↑(x k) - 2251799813685248)
    --> ⊢ bDot (n + 1) (∑ k ∈ range (n + 1), y k * (x k / 67108864)) (∑ k ∈ range (n + 1), y k * (x k % 67108864)) (∑ k ∈ range (n + 1), x k) (∑ k ∈ range (n + 1), y k) = ∑ k ∈ range (n + 1), …
    have := congrArg (Nat.cast (R := ℝ)) (Nat.div_add_mod (x n) 67108864)
    --> this : ↑(67108864 * (x n / 67108864) + x n % 67108864) = ↑(x n)
    simp only [sum_range_succ, bDot, Nat.cast_add, Nat.cast_mul, Nat.cast_one, Nat.cast_ofNat] at ih this ⊢
    --> ih : 67108864 * ↑… + ↑… - 1048576 * ↑(∑ k ∈ range n, x k) - 2251799813685248 * (↑(∑ k ∈ range n, y k) - 1048576 * ↑n) = …
    --> this : 67108864 * ↑(x n / 67108864) + ↑(x n % 67108864) = ↑(x n)
    --> ⊢ 67108864 * (↑(∑ k ∈ range n, y k * (x k / 67108864)) + ↑(y n) * ↑(x n / 67108864)) + (↑(∑ k ∈ range n, y k * (x k % 67108864)) + ↑(y n) * ↑(x n % 67108864)) - 1048576 * (↑(∑ k ∈ range n, x k) + ↑(x n)) - 2251799813685248 * (↑(∑ k ∈ range n, y k) + ↑(y n) - 1048576 * (↑n + 1)) = ∑ k ∈ range n, … + (↑(y n) - 1048576) * (↑(x n) - 2251799813685248)
    linear_combination ih + (y n : ℝ) * this
variable (H : NTwo.Facts) {ψ : RN}
include H
theorem resolveF (g : ℕ → ℕ → ℝ) : ∑ p ∈ range aM, ∑ q ∈ range aM, g p q • tens (fA p) (fA q) =
    ∑ P ∈ blocks bN, (bWt P.1 P.2 * (g (bP P.1 P.2) (bQ P.1 P.2) + bSg P.1 P.2 * g (bQ P.1 P.2) (bP P.1 P.2))) • FF P := by
  rw [resolve, ← sum_product']; symm
  --> ⊢ … = ∑ x ∈ range aM ×ˢ range aM, ((if x.1 = x.2 then 1 / 4 else 1 / 2) * (g x.1 x.2 + (if x.2 ≤ x.1 then 1 else -1) * g x.2 x.1)) • ((tens (fA x.1)) (fA x.2) + (if x.2 ≤ x.1 then 1 else -1) • (tens (fA x.2)) (fA x.1))
  refine sum_nbij' (fun P => (bP P.1 P.2, bQ P.1 P.2)) (fun p => ⟨bB p.1 p.2, bI p.1 p.2⟩) ?_ ?_ ?_ ?_ (fun _ _ => by simp only [bWt, bSg, FF]) <;>
    simp only [mem_blocks, mem_product, mem_range] <;> intro P h
  --> P : (_ : ℕ) × ℕ;  h : P.fst < 4 ∧ P.snd < bN P.fst  ⊢ bP P.fst P.snd < aM ∧ bQ P.fst P.snd < aM
  exacts [by simp [H.1 _ h.1 _ h.2], by simp [H.2.1 _ h.1 _ h.2], by simp [H.1 _ h.1 _ h.2], by simp [H.2.1 _ h.1 _ h.2]]
theorem lowT_eq (R) : lowT phi R = ∑ P ∈ blocks bN, lF P.1 P.2 R • FF P := by
  refine Eq.trans ?_ (resolveF H fun p q => lU (R / 6) p * lU (R % 6) q)
  --> ⊢ lowT phi R = ∑ p ∈ range aM, ∑ q ∈ range aM, (lU (R / 6) p * lU (R % 6) q) • (tens (fA p)) (fA q)
  rw [lowT, phi.eq_1 (R / 6)]; bil; sc p hp; rw [phi]; bil; /-> p : ℕ;  hp : p < aM  ⊢ lU (R / 6) p • ∑ x ∈ range aM, lU (R % 6) x • (tens (fA p)) (fA x) = … -/ simp only [smul_sum, smul_smul]
theorem ZZ_eq (m) : ZZ m = ∑ P ∈ blocks bN, lZF P.1 P.2 m • FF P := by
  simp only [ZZ, lowT_eq H, lZF, sum_smul, smul_sum, smul_smul]; /-> ⊢ ∑ x ∈ range 36, ∑ x_1 ∈ blocks bN, (lZ m x * lF x_1.fst x_1.snd x) • FF x_1 = ∑ P ∈ blocks bN, ∑ i ∈ range 36, (lZ m i * lF P.fst P.snd i) • FF P -/ exact sum_comm
theorem phi_sub (O : NOne.Facts) : psd 6 fun i j => (if i = j then 1 else 0) - ip (phi i) (phi j) := by
  refine psd_congr H.2.2.2.2.2.1 fun i _ j _ => congrArg₂ _ rfl ?_
  --> i : ℕ;  x✝¹ : i < 6;  j : ℕ;  x✝ : j < 6
  --> ⊢ ∑ p ∈ range aM, ∑ q ∈ range aM, lU i p * lU j q * oEE p q = (ip (phi i)) (phi j)
  rw [phi, phi, bsum]; sc p hp; sc q hq; /-> p : ℕ;  hp : p < aM;  q : ℕ;  hq : q < aM  ⊢ lU i p * lU j q * oEE p q = lU i p * lU j q * (ip (fA p)) (fA q) -/ rw [ee_eq O, ef_A O hp, ef_A O hq]
theorem three (O : NOne.Facts) (S : St ψ) : 0 ≤ 2 * ∑ m ∈ range pNm, Gam ψ (ZZ m) (xhalf m) + kop ψ +
    ∑ m ∈ range pNm, ∑ w ∈ range pNm, (∑ l ∈ range 11, ∑ i ∈ range (hLen l), lGw 0 l i m w) * Gam ψ (ZZ m) (ZZ w) := by
  obtain ⟨h2, h3, -⟩ := H.2.2.2.2.2.2
  --> h2 : ∀ l < 11, psd (hLen l) fun i j => hDl i j - ∑ e ∈ range (hLen l), ∑ f ∈ range (hLen l), pB2 l i e * pB2 l j f * kRad l 0 (hEx (hLo l + e) + hEx (hLo l + f))
  --> h3 : ∀ l < 11, psd (hLen l) fun e f => ∑ i ∈ range (hLen l), (kB l i e * kB l i f - pB1 l i e * pB1 l i f - lBe l i * (pB2 l i e * pB2 l i f))
  obtain ⟨J, hJ⟩ : ∃ J : Finset (Σ _ : ℕ, ℕ × ℕ), ∀ F : (Σ _ : ℕ, ℕ × ℕ) → ℝ, ∑ j ∈ J, F j = ∑ k ∈ range 11, ∑ y ∈ range (2 * k + 1), ∑ j ∈ range (hLen k), F ⟨k, y, j⟩ :=
    ⟨(range 11).sigma fun k => range (2 * k + 1) ×ˢ range (hLen k), fun F => by simp only [sum_sigma, sum_product]⟩
  --> J : Finset ((_ : ℕ) × ℕ × ℕ)
  --> hJ : ∀ (F : (_ : ℕ) × ℕ × ℕ → ℝ), ∑ j ∈ J, F j = ∑ k ∈ range 11, ∑ y ∈ range (2 * k + 1), ∑ j ∈ range (hLen k), F ⟨k, (y, j)⟩
  have hφ (i : ℕ) (hi : i < 6) : ip (phi i) (phi i) ≤ 1 := by simpa [hi] using phi_sub H O fun j => if j = i then 1 else 0
  obtain ⟨X, hX⟩ : ∃ X : ℕ → ℕ → ℕ → (Σ _ : ℕ, ℕ × ℕ) → ℕ → ℝ, ∀ l i x j m, X l i x j m = pC (pMg m) l j.1 x j.2.1 * pX (pMu m) l j.1 i j.2.2 := ⟨_, fun _ _ _ _ _ => rfl⟩
  --> X : ℕ → ℕ → ℕ → (_ : ℕ) × ℕ × ℕ → ℕ → ℝ
  --> hX : ∀ (l i x : ℕ) (j : (_ : ℕ) × ℕ × ℕ) (m : ℕ), X l i x j m = pC (pMg m) l j.fst x j.snd.1 * pX (pMu m) l j.fst i j.snd.2
  have T (l i : ℕ) := three_fam S hφ J (fun j => rf (pB2 j.1 j.2.2) j.1 j.2.1) (fun x => by
    --> l i : ℕ;  x : (_ : ℕ) × ℕ × ℕ → ℝ
    --> ⊢ 0 ≤ ∑ i ∈ J, ∑ j ∈ J, x i * ((if i = j then 1 else 0) - (ip (rf (pB2 i.fst i.snd.2) i.fst i.snd.1)) (rf (pB2 j.fst j.snd.2) j.fst j.snd.1)) * x j
    simp only [hJ]
    --> ⊢ 0 ≤ ∑ x_1 ∈ range 11, ∑ x_2 ∈ range (2 * x_1 + 1), ∑ x_3 ∈ range (hLen x_1), ∑ x_4 ∈ range 11, ∑ x_5 ∈ range (2 * x_4 + 1), ∑ x_6 ∈ range (hLen x_4), x ⟨x_1, (x_2, x_3)⟩ * ((if ⟨x_1, (x_2, x_3)⟩ = ⟨x_4, (x_5, x_6)⟩ then 1 else 0) - (ip (rf (pB2 x_1 x_3) x_1 x_2)) (rf (pB2 x_4 x_6) x_4 x_5)) * x ⟨x_4, (x_5, x_6)⟩
    refine sum_nonneg fun k hk => sum_nonneg fun y hy => (h2 k (mem_range.1 hk) fun j => x ⟨k, y, j⟩).trans_eq ?_
    --> k : ℕ;  hk : k ∈ range 11;  y : ℕ;  hy : y ∈ range (2 * k + 1)  ⊢ (long)
    sc j hj
    --> j : ℕ;  hj : j < hLen k
    --> ⊢ ∑ j_1 ∈ range (hLen k), x ⟨k, (y, j)⟩ * (fun i j => hDl i j - ∑ e ∈ range (hLen k), ∑ f ∈ range (hLen k), pB2 k i e * pB2 k j f * kRad k 0 (hEx (hLo k + e) + hEx (hLo k + f))) j j_1 * x ⟨k, (y, j_1)⟩ = ∑ x_1 ∈ range 11, ∑ x_2 ∈ range (2 * x_1 + 1), ∑ x_3 ∈ range (hLen x_1), x ⟨k, (y, j)⟩ * ((if ⟨k, (y, j)⟩ = ⟨x_1, (x_2, x_3)⟩ then 1 else 0) - (ip (rf (pB2 k j) k y)) (rf (pB2 x_1 x_3) x_1 x_2)) * x ⟨x_1, (x_2, x_3)⟩
    have I (k' y' j' : ℕ) (h : y' ∈ range (2 * k' + 1)) : ip (rf (pB2 k j) k y) (rf (pB2 k' j') k' y') =
        if k = k' ∧ y = y' then ∑ e ∈ range (hLen k), ∑ f ∈ range (hLen k'), pB2 k j e * pB2 k' j' f * kRad k 0 (hEx (hLo k + e) + hEx (hLo k' + f)) else 0 := by
      simp only [rf, bsum, pr, ip_pz _ _ _ _ _ _ _ _ _ _ _ (mem_range.1 hy) (mem_range.1 h)]; /-> ⊢ ∑ x ∈ range (hLen k), ∑ x_1 ∈ range (hLen k'), pB2 k j x * pB2 k' j' x_1 * ((if k = k' ∧ y = y' then 1 else 0) * (hGm (2 * (k + 1 + 0 + 0)) (hEx (hLo k + x) + hEx (hLo k' + x_1)) / 2)) = … -/ split <;> simp [kRad]
    symm
    --> ⊢ … = ∑ j_1 ∈ range (hLen k), x ⟨k, (y, j)⟩ * (fun i j => hDl i j - ∑ e ∈ range (hLen k), ∑ f ∈ range (hLen k), pB2 k i e * pB2 k j f * kRad k 0 (hEx (hLo k + e) + hEx (hLo k + f))) j j_1 * x ⟨k, (y, j_1)⟩
    rw [sum_eq_single_of_mem k hk fun k' _ e => sum_eq_zero fun y' h => by simp [I _ _ _ h, e.symm], sum_eq_single_of_mem y hy fun y' h e => by simp [I _ _ _ h, e.symm]]
    --> ⊢ ∑ x_1 ∈ range (hLen k), x ⟨k, (y, j)⟩ * ((if ⟨k, (y, j)⟩ = ⟨k, (y, x_1)⟩ then 1 else 0) - (ip (rf (pB2 k j) k y)) (rf (pB2 k x_1) k y)) * x ⟨k, (y, x_1)⟩ = …
    simp [I _ _ _ hy, hDl]) (fun j => lOm l i j.1 j.2.2) (fun _ => Real.exp_pos _) (range (2 * l + 1)) (rf (pB1 l i) l) fun x j P => ∑ m ∈ range pNm, X l i x j m * lZ m P
  have Y (c : ℕ → ℝ) : ∑ P ∈ range 36, (∑ m ∈ range pNm, c m * lZ m P) • lowT phi P = ∑ m ∈ range pNm, c m • ZZ m := by
    simp only [ZZ, sum_smul, smul_sum, smul_smul]; /-> ⊢ ∑ x ∈ range 36, ∑ i ∈ range pNm, (c i * lZ i x) • lowT phi x = ∑ m ∈ range pNm, ∑ x ∈ range 36, (c m * lZ m x) • lowT phi x -/ exact sum_comm
  have G (z l i m w : ℕ) : lGw z l i m w = ∑ x ∈ range (2 * l + 1), ∑ j ∈ J, X l i x j m * X l i x j w / lOm l i j.1 j.2.2 ^ z := by
    simp only [hJ, lGw, lAC, hX, sum_mul]; rw [sum_comm]; sc x hx; sc k hk; sc y hy; rw [mul_sum]; sc j hj; /-> x : ℕ;  hx : x < 2 * l + 1;  k : ℕ;  hk : k < 11;  y : ℕ;  hy : y < 2 * k + 1;  j : ℕ;  hj : j < hLen k  ⊢ pC (pMg m) l k x y * pC (pMg w) l k x y * (pX (pMu m) l k i j * pX (pMu w) l k i j / lOm l i k j ^ z) = pC (pMg m) l k x y * pX (pMu m) l k i j * (pC (pMg w) l k x y * pX (pMu w) l k i j) / lOm l i k j ^ z -/ ring
  have C (l i P Q : ℕ) : ∑ x ∈ range (2 * l + 1), ∑ j ∈ J, (∑ m ∈ range pNm, X l i x j m * lZ m P) * (∑ m ∈ range pNm, X l i x j m * lZ m Q) / lOm l i j.1 j.2.2 = lG3 l i P Q := by
    simp only [lG3, G, sum_mul]; simp only [mul_sum, sum_div]; rw [sum4]; sc m hm; sc w hw; sc x hx; sc j hj; /-> m : ℕ;  hm : m < pNm;  w : ℕ;  hw : w < pNm;  x : ℕ;  hx : x < 2 * l + 1;  j : (_ : ℕ) × ℕ × ℕ;  hj : j ∈ J  ⊢ X l i x j m * lZ m P * (X l i x j w * lZ w Q) / lOm l i j.fst j.snd.2 = lZ m P * (X l i x j m * X l i x j w / lOm l i j.fst j.snd.2 ^ 1 * lZ w Q) -/ ring
  have D (l i : ℕ) : ∑ x ∈ range (2 * l + 1), ∑ j ∈ J, Gam ψ (∑ m ∈ range pNm, X l i x j m • ZZ m) (∑ m ∈ range pNm, X l i x j m • ZZ m) =
      ∑ m ∈ range pNm, ∑ w ∈ range pNm, lGw 0 l i m w * Gam ψ (ZZ m) (ZZ w) := by
    simp only [bsum, G, pow_zero, div_one, sum_mul]; /-> ⊢ ∑ x ∈ range (2 * l + 1), ∑ x_1 ∈ J, ∑ i_1 ∈ range pNm, ∑ j ∈ range pNm, X l i x x_1 i_1 * X l i x x_1 j * ((Gam ψ) (ZZ i_1)) (ZZ j) = ∑ x ∈ range pNm, ∑ x_1 ∈ range pNm, ∑ x_2 ∈ range (2 * l + 1), ∑ i_1 ∈ J, X l i x_2 i_1 x * X l i x_2 i_1 x_1 * ((Gam ψ) (ZZ x)) (ZZ x_1) -/ rw [sum4]
  have T := sum_nonneg (s := range 11) fun l _ => sum_nonneg (s := range (hLen l)) fun i _ => T l i
  have ca (l i : ℕ) : cbound 6 (fun P Q => lG3 l i P Q) = lCA l i := rfl
  simp only [Y, C, ca, sum_add_distrib, D] at T
  have e1 : ∑ l ∈ range 11, ∑ i ∈ range (hLen l), ∑ x ∈ range (2 * l + 1), 2 * ∑ j ∈ J, Gam ψ (∑ m ∈ range pNm, X l i x j m • ZZ m) (tens (rf (pB1 l i) l x) (rf (pB2 j.1 j.2.2) j.1 j.2.1)) =
      2 * ∑ m ∈ range pNm, Gam ψ (ZZ m) (xhalf m) := by
    simp only [← mul_sum]; refine congrArg _ (Eq.symm ?_); simp only [xhalf, hJ]; bil; simp only [mul_sum]
    rw [sum_comm]; sc l hl; rw [sum3]; conv_rhs => rw [sum_comm]
    --> l : ℕ;  hl : l < 11  ⊢ (long)
    sc x hx; rw [sum_comm]; conv_rhs => rw [sum_comm]
    --> x : ℕ;  hx : x < 2 * l + 1  ⊢ (long)
    sc k hk; rw [sum_comm]; conv_rhs => rw [sum_comm]
    --> k : ℕ;  hk : k < 11
    --> ⊢ ∑ y ∈ range (2 * k + 1), ∑ x_1 ∈ range pNm, ∑ x_2 ∈ range (hLen l), ∑ i ∈ range (hLen k), pC (pMg x_1) l k x y * (pX (pMu x_1) l k x_2 i * ((Gam ψ) (ZZ x_1)) ((tens (rf (pB1 l x_2) l x)) (rf (pB2 k i) k y))) = ∑ y ∈ range (2 * k + 1), ∑ x_1 ∈ range (hLen l), ∑ x_2 ∈ range (hLen k), ∑ x_3 ∈ range pNm, X l x_1 x ⟨k, (y, x_2)⟩ x_3 * ((Gam ψ) (ZZ x_3)) ((tens (rf (pB1 l x_1) l x)) (rf (pB2 k x_2) k y))
    sc y hy; rw [sum_comm]; sc i hi; rw [sum_comm]; /-> y : ℕ;  hy : y < 2 * k + 1;  i : ℕ;  hi : i < hLen l  ⊢ ∑ y_1 ∈ range (hLen k), ∑ x_1 ∈ range pNm, pC (pMg x_1) l k x y * (pX (pMu x_1) l k i y_1 * ((Gam ψ) (ZZ x_1)) ((tens (rf (pB1 l i) l x)) (rf (pB2 k y_1) k y))) = ∑ x_1 ∈ range (hLen k), ∑ x_2 ∈ range pNm, X l i x ⟨k, (y, x_1)⟩ x_2 * ((Gam ψ) (ZZ x_2)) ((tens (rf (pB1 l i) l x)) (rf (pB2 k x_1) k y)) -/ simp only [hX, mul_assoc]
  have e2 : ∑ l ∈ range 11, ∑ i ∈ range (hLen l), lCA l i * ∑ j ∈ J, lOm l i j.1 j.2.2 * gam ψ (rf (pB2 j.1 j.2.2) j.1 j.2.1) (rf (pB2 j.1 j.2.2) j.1 j.2.1) =
      ∑ j ∈ J, lBe j.1 j.2.2 * gam ψ (rf (pB2 j.1 j.2.2) j.1 j.2.1) (rf (pB2 j.1 j.2.2) j.1 j.2.1) := by
    simp only [lBe, mul_sum, sum_mul, mul_assoc]; /-> ⊢ ∑ x ∈ range 11, ∑ x_1 ∈ range (hLen x), ∑ i ∈ J, lCA x x_1 * (lOm x x_1 i.fst i.snd.2 * ((gam ψ) (rf (pB2 i.fst i.snd.2) i.fst i.snd.1)) (rf (pB2 i.fst i.snd.2) i.fst i.snd.1)) = ∑ j ∈ J, ∑ x ∈ range 11, ∑ x_1 ∈ range (hLen x), lCA x x_1 * (lOm x x_1 j.fst j.snd.2 * …) -/ rw [sum_congr rfl fun _ _ => sum_comm, sum_comm]
  have e3 : ∑ l ∈ range 11, ∑ i ∈ range (hLen l), ∑ m ∈ range pNm, ∑ w ∈ range pNm, lGw 0 l i m w * Gam ψ (ZZ m) (ZZ w) =
      ∑ m ∈ range pNm, ∑ w ∈ range pNm, (∑ l ∈ range 11, ∑ i ∈ range (hLen l), lGw 0 l i m w) * Gam ψ (ZZ m) (ZZ w) := by
    symm; simp only [sum_mul]; rw [sum3]; sc l hl; /-> l : ℕ;  hl : l < 11  ⊢ ∑ i ∈ range pNm, ∑ j ∈ range pNm, ∑ i_1 ∈ range (hLen l), lGw 0 l i_1 i j * ((Gam ψ) (ZZ i)) (ZZ j) = … -/ rw [sum3]
  rw [e1, e2, e3, hJ, sum_congr (s₁ := range 11) rfl fun l _ => sum_comm (s := range (hLen l)) (t := range (2 * l + 1))] at T
  have K : 0 ≤ ∑ l ∈ range 11, ∑ m ∈ range (2 * l + 1), ∑ i ∈ range (hLen l), (gam ψ (rf (kB l i) l m) (rf (kB l i) l m) - gam ψ (rf (pB1 l i) l m) (rf (pB1 l i) l m) -
      lBe l i * gam ψ (rf (pB2 l i) l m) (rf (pB2 l i) l m)) := by
    refine sum_nonneg fun l hl => sum_nonneg fun m _ => (gam_trace ψ (I := range (hLen l)) (h3 l (mem_range.1 hl)) fun e => pr 0 l m (hLo l + e)).trans_eq ?_
    --> l : ℕ;  hl : l ∈ range 11;  m : ℕ;  x✝ : m ∈ range (2 * l + 1)
    --> ⊢ ∑ i ∈ range (hLen l), ∑ j ∈ range (hLen l), (∑ i_1 ∈ range (hLen l), (kB l i_1 i * kB l i_1 j - pB1 l i_1 i * pB1 l i_1 j - lBe l i_1 * (pB2 l i_1 i * pB2 l i_1 j))) * ((gam ψ) (pr 0 l m (hLo l + i))) (pr 0 l m (hLo l + j)) = …
    simp only [rf, bsum, sum_mul, mul_sum, ← sum_sub_distrib]; rw [sum3]; sc i hi; sc e he; sc f hf; ring
  simp only [sum_sub_distrib] at K T; rw [kop]; linarith
theorem yry_eq {b i j} (hb : b < 4) (hi : i < bN b) (hj : j < bN b) :
    bYYt b (max i j) (min i j) = ∑ k ∈ range (bN b), ∑ l ∈ range (bN b), bY b i k * bRh b k l * bY b j l := by
  have S {i : ℕ} (hi : i < bN b) (g : ℕ → ℕ) : ∑ t ∈ range (bNz b i), ((bYv b i t : ℝ) - 1048576) * ((g (bIx b i t) : ℝ) - 2251799813685248) =
      ∑ k ∈ range (bN b), ((bYn b i k : ℝ) - 1048576) * ((g k : ℝ) - 2251799813685248) := by
    obtain ⟨p, q⟩ := H.2.2.2.2.2.2.2.2.2.1 b hb i hi
    --> p : ∀ t < bNz b i, bIx b i t < bN b ∧ bPos b i (bIx b i t) = t
    --> q : ∀ k < bN b, bYn b i k = 1048576 ∨ bPos b i k < bNz b i ∧ bIx b i (bPos b i k) = k
    refine sum_bij_ne_zero (fun t _ _ => bIx b i t) (fun t h _ => mem_range.2 (p t (mem_range.1 h)).1)
      (fun t h _ u k _ e => (p t (mem_range.1 h)).2.symm.trans ((congrArg (bPos b i) e).trans (p u (mem_range.1 k)).2)) (fun k h n => ?_) (fun t _ _ => by simp only [bYv])
    --> k : ℕ;  h : k ∈ range (bN b);  n : (↑(bYn b i k) - 1048576) * (↑(g k) - 2251799813685248) ≠ 0
    --> ⊢ ∃ a, ∃ (_ : a ∈ range (bNz b i)) (_ : (↑(bYv b i a) - 1048576) * (↑(g (bIx b i a)) - 2251799813685248) ≠ 0), bIx b i a = k
    rcases q k (mem_range.1 h) with e | e
    --> e : bYn b i k = 1048576
    · exact absurd (by simp [e]) n
    --> e : bPos b i k < bNz b i ∧ bIx b i (bPos b i k) = k
    · exact ⟨bPos b i k, mem_range.2 e.1, by simpa only [bYv, e.2] using n, e.2⟩
  have K (i j : ℕ) (hi : i < bN b) (hj : j < bN b) : bYYt b j i = ∑ k ∈ range (bN b), ∑ l ∈ range (bN b), bY b i k * bRh b k l * bY b j l := by
    rw [bYYt_eq, bYYt_d, bYRY, bXs, bYs, bDot_eq _ (fun k => bXn b j (bIx b i k)), S hi (bXn b j), sum_div]; sc k hk
    --> k : ℕ;  hk : k < bN b
    --> ⊢ (↑(bYn b i k) - 1048576) * (↑(bXn b j k) - 2251799813685248) / 1152921504606846976 = …
    rw [H.2.2.1 b hb j hj k hk]; simp only [bRY, max_lt hj hk, if_true, one_ne_zero, if_false, bRs, bYs]
    --> ⊢ (↑(bYn b i k) - 1048576) * bDot (bNz b j) (∑ k_1 ∈ range (bNz b j), bYv b j k_1 * (bRn b k (bIx b j k_1) / 67108864)) (∑ k_1 ∈ range (bNz b j), bYv b j k_1 * (bRn b k (bIx b j k_1) % 67108864)) (∑ k_1 ∈ range (bNz b j), bRn b k (bIx b j k_1)) (∑ k ∈ range (bNz b j), bYv b j k) / 1152921504606846976 = …
    rw [bDot_eq _ (fun t => bRn b k (bIx b j t)), S hj (bRn b k), mul_sum, sum_div]; sc l hl; simp only [bY, bRh]; /-> l : ℕ;  hl : l < bN b  ⊢ (↑(bYn b i k) - 1048576) * ((↑(bYn b j l) - 1048576) * (↑(bRn b k l) - 2251799813685248)) / 1152921504606846976 = (↑(bYn b i k) - 1048576) / 16384 * ((↑(bRn b k l) - 2251799813685248) / 4294967296) * ((↑(bYn b j l) - 1048576) / 16384) -/ ring
  rw [K _ _ (by omega) (by omega)]
  --> ⊢ ∑ k ∈ range (bN b), ∑ l ∈ range (bN b), bY b (min i j) k * bRh b k l * bY b (max i j) l = …
  rcases le_total j i with z | z <;> simp only [z, max_eq_left, max_eq_right, min_eq_left, min_eq_right]
  --> z : j ≤ i  ⊢ ∑ x ∈ range (bN b), ∑ x_1 ∈ range (bN b), bY b j x * bRh b x x_1 * bY b i x_1 = …
  rw [sum_comm]; sc k hk; sc l hl; simp only [bRh, bRn, max_comm l k, min_comm l k]; /-> k : ℕ;  hk : k < bN b;  l : ℕ;  hl : l < bN b  ⊢ bY b j l * ((↑(bR0 b (max k l) (min k l)) - 2251799813685248) / 4294967296) * bY b i k = bY b i k * ((↑(bR0 b (max k l) (min k l)) - 2251799813685248) / 4294967296) * bY b j l -/ ring
theorem two_body (O : NOne.Facts) (P : NPair.Facts) (S : St ψ) {W : Config 2 → ℝ} (wW : Weight W) (h : ∀ᵐ y, 0 < W y ∧ 1 ≤ KK ‖y 0 - y 1‖ * W y) :
    ∑ P ∈ blocks bN, ∑ Q ∈ blocks bN, bW P.1 P.2 Q.1 Q.2 * Gam ψ (FF P) (FF Q) ≤ EW W ψ + 2 * kop ψ := by
  obtain ⟨Φ, hΦ⟩ : ∃ Φ : BI → R2, ∀ P, Φ P = ∑ j ∈ range (bN P.1), bY P.1 P.2 j • FF ⟨P.1, j⟩ := ⟨_, fun _ => rfl⟩
  have A := pair_abs S wW slow_KK.weight h (blocks bN) (range pNm) FF Φ ZZ gmm (fun P Q => if P.1 = Q.1 then bYYt P.1 (max P.2 Q.2) (min P.2 Q.2) else 0) fun x => by
    --> x : (_ : ℕ) × ℕ → ℝ
    --> ⊢ ((wip (fun y => KK ‖y 0 - y 1‖) ⋯) (∑ i ∈ blocks bN, x i • Φ i)) (∑ i ∈ blocks bN, x i • Φ i) ≤ qf (blocks bN) (fun P Q => if P.fst = Q.fst then bYYt P.fst (max P.snd Q.snd) (min P.snd Q.snd) else 0) x
    let y := fun Q : BI => ∑ i ∈ range (bN Q.1), x ⟨Q.1, i⟩ * bY Q.1 i Q.2
    have e : ∑ P ∈ blocks bN, x P • Φ P = ∑ Q ∈ blocks bN, y Q • FF Q := by
      simp only [blocks, sum_sigma, hΦ, y, smul_sum, sum_smul, smul_smul]; sc b hb; /-> b : ℕ;  hb : b < 4  ⊢ ∑ x_1 ∈ range (bN b), ∑ x_2 ∈ range (bN b), (x ⟨b, x_1⟩ * bY b x_1 x_2) • FF ⟨b, x_2⟩ = ∑ x_1 ∈ range (bN b), ∑ x_2 ∈ range (bN b), (x ⟨b, x_2⟩ * bY b x_2 x_1) • FF ⟨b, x_1⟩ -/ exact sum_comm
    have k (P Q : BI) : KF (FF P) (FF Q) = bKF P.1 P.2 Q.1 Q.2 := by
      rw [form_FF KF fun f f' g g' => by rw [← sw_tens f' f, KF_sw, sw_tens], bKF, pR_eq, pR_eq]
    have E := (abs_le.1 (block_err (n := bN) (A := fun P Q => bKF P.1 P.2 Q.1 Q.2) (B := fun b i j => bRh b i j - if i = j then bAll * (1 / 4294967296 : ℝ) else 0)
      (fun P hP Q hQ => H.2.2.2.1 _ (mem_blocks.1 hP).1 _ (mem_blocks.1 hP).2 _ (mem_blocks.1 hQ).1 _ (mem_blocks.1 hQ).2) y)).2
    --> E : (qf (blocks bN) (fun P Q => bKF P.fst P.snd Q.fst Q.snd) y - ∑ b ∈ range 4, quad (bN b) (fun i j => bRh b i j - if i = j then ↑bAll * (1 / 4294967296) else 0) fun i => y ⟨b, i⟩) ≤ ∑ b ∈ range 4, quad (bN b) (fun i j => if i = j then ↑(∑ b ∈ range 4, bN b) * (1 / 4294967296) else 0) fun i => y ⟨b, i⟩
    rw [← bAll] at E; simp only [quad_sub, sum_sub_distrib] at E
    --> E : … - ((∑ x ∈ range 4, quad (bN x) (bRh x) fun i => y ⟨x, i⟩) - ∑ x ∈ range 4, quad (bN x) (fun i j => …) fun i => y ⟨x, i⟩) ≤ ∑ b ∈ range 4, quad (bN b) (fun i j => if i = j then ↑bAll * (1 / 4294967296) else 0) fun i => y ⟨b, i⟩
    rw [e, ← KF, bsum, qf_block bN fun b i j => bYYt b (max i j) (min i j)]
    --> ⊢ ∑ i ∈ blocks bN, ∑ j ∈ blocks bN, y i * y j * (KF (FF i)) (FF j) ≤ ∑ b ∈ range 4, quad (bN b) (fun i j => bYYt b (max i j) (min i j)) fun i => x ⟨b, i⟩
    refine le_of_eq_of_le ?_ (le_of_le_of_eq (show qf (blocks bN) (fun P Q => bKF P.1 P.2 Q.1 Q.2) y ≤ ∑ b ∈ range 4, quad (bN b) (bRh b) fun i => y ⟨b, i⟩ by linarith) ?_)
    --> ⊢ … = qf (blocks bN) (fun P Q => bKF P.fst P.snd Q.fst Q.snd) y
    · rw [qf]; sc P hP; sc Q hQ; rw [k]; /-> P : (_ : ℕ) × ℕ;  hP : P ∈ blocks bN;  Q : (_ : ℕ) × ℕ;  hQ : Q ∈ blocks bN  ⊢ y P * y Q * bKF P.fst P.snd Q.fst Q.snd = y P * bKF P.fst P.snd Q.fst Q.snd * y Q -/ ring
    --> ⊢ (∑ b ∈ range 4, quad (bN b) (bRh b) fun i => y ⟨b, i⟩) = …
    sc b hb; simp only [y]; rw [quad_conj, quad]; sc i hi; sc j hj; /-> b : ℕ;  hb : b < 4;  i : ℕ;  hi : i < bN b;  j : ℕ;  hj : j < bN b  ⊢ (x ⟨b, i⟩ * ∑ i_1 ∈ range (bN b), ∑ j_1 ∈ range (bN b), bY b i i_1 * bRh b i_1 j_1 * bY b j j_1) * x ⟨b, j⟩ = x ⟨b, i⟩ * bYYt b (max i j) (min i j) * x ⟨b, j⟩ -/ rw [yry_eq H hb hi hj]
  rw [← KF] at A
  --> A : 2 * ∑ i ∈ blocks bN, ((Gam ψ) (FF i)) (Φ i) + 2 * ∑ m ∈ range pNm, ((Gam ψ) (ZZ m)) (gmm m) ≤ EW W ψ + ∑ i ∈ blocks bN, ∑ j ∈ blocks bN, (if i.fst = j.fst then bYYt i.fst (max i.snd j.snd) (min i.snd j.snd) else 0) * ((Gam ψ) (FF i)) (FF j) + 2 * ∑ i ∈ blocks bN, ∑ m ∈ range pNm, (KF (Φ i)) (gmm m) * ((Gam ψ) (FF i)) (ZZ m) + ∑ w ∈ range pNm, ∑ m ∈ range pNm, (KF (gmm w)) (gmm m) * ((Gam ψ) (ZZ w)) (ZZ m)
  have T := three H O S
  --> T : 0 ≤ 2 * ∑ m ∈ range pNm, ((Gam ψ) (ZZ m)) (xhalf m) + kop ψ + ∑ m ∈ range pNm, ∑ w ∈ range pNm, (∑ l ∈ range 11, ∑ i ∈ range (hLen l), lGw 0 l i m w) * ((Gam ψ) (ZZ m)) (ZZ w)
  have e1 : ∑ m ∈ range pNm, Gam ψ (ZZ m) (gmm m) = 2 * ∑ m ∈ range pNm, Gam ψ (ZZ m) (xhalf m) := by
    rw [mul_sum]; sc m hm
    --> m : ℕ;  hm : m < pNm  ⊢ ((Gam ψ) (ZZ m)) (gmm m) = 2 * ((Gam ψ) (ZZ m)) (xhalf m)
    have z : ZZ m = ∑ i ∈ range 6, ∑ j ∈ range 6, lZd m i j • tens (phi i) (phi j) := by rw [← sum_range_div_mod]; /-> ⊢ ZZ m = ∑ p ∈ range (6 * 6), lZd m (p / 6) (p % 6) • (tens (phi (p / 6))) (phi (p % 6)) -/ simp only [ZZ, lZ, lowT]
    have s (f g : R1) : Gam ψ (ZZ m) (sw 0 1 (tens f g)) = pSm m * Gam ψ (ZZ m) (tens f g) := by
      rw [sw_tens, z]; bil; simp only [mul_sum]; rw [sum_comm]; sc i hi; sc j hj; /-> i : ℕ;  hi : i < 6;  j : ℕ;  hj : j < 6  ⊢ lZd m j i * ((Gam ψ) ((tens (phi j)) (phi i))) ((tens g) f) = pSm m * (lZd m i j * ((Gam ψ) ((tens (phi i)) (phi j))) ((tens f) g)) -/ rw [Gam_swap S, H.2.2.2.2.1 m hm i hi j hj, mul_assoc]
    have t : Gam ψ (ZZ m) (sw 0 1 (xhalf m)) = pSm m * Gam ψ (ZZ m) (xhalf m) := by
      rw [xhalf]; bil; simp only [s, mul_sum]; sc l hl; sc k hk; sc x hx; sc y hy; sc i hi; sc j hj; /-> l : ℕ;  hl : l < 11;  k : ℕ;  hk : k < 11;  x : ℕ;  hx : x < 2 * l + 1;  y : ℕ;  hy : y < 2 * k + 1;  i : ℕ;  hi : i < hLen l;  j : ℕ;  hj : j < hLen k  ⊢ pC (pMg m) l k x y * (pX (pMu m) l k i j * (pSm m * ((Gam ψ) (ZZ m)) ((tens (rf (pB1 l i) l x)) (rf (pB2 k j) k y)))) = pSm m * (pC (pMg m) l k x y * (pX (pMu m) l k i j * ((Gam ψ) (ZZ m)) ((tens (rf (pB1 l i) l x)) (rf (pB2 k j) k y)))) -/ ring
    rw [gmm_half P hm]; bil; rw [t, ← mul_assoc, sm_sq P hm]; /-> ⊢ ((Gam ψ) (ZZ m)) (xhalf m) + 1 * ((Gam ψ) (ZZ m)) (xhalf m) = 2 * ((Gam ψ) (ZZ m)) (xhalf m) -/ ring
  have e2 : ∑ P ∈ blocks bN, ∑ Q ∈ blocks bN, bW P.1 P.2 Q.1 Q.2 * Gam ψ (FF P) (FF Q) = ∑ P ∈ blocks bN, (2 * Gam ψ (FF P) (Φ P) -
      ∑ Q ∈ blocks bN, (if P.1 = Q.1 then bYYt P.1 (max P.2 Q.2) (min P.2 Q.2) else 0) * Gam ψ (FF P) (FF Q) -
      (2 * ∑ m ∈ range pNm, KF (Φ P) (gmm m) * Gam ψ (FF P) (ZZ m) + ∑ m ∈ range pNm, ∑ w ∈ range pNm, lRG w m * (lZF P.1 P.2 w * Gam ψ (FF P) (ZZ m)))) := by
    sc R hR; simp only [bW_eq, bW_d, sub_mul _ (lLow _ _ _ _), sum_sub_distrib]; refine congrArg₂ _ ?_ ?_
    --> R : (_ : ℕ) × ℕ;  hR : R ∈ blocks bN
    --> ⊢ ∑ x ∈ blocks bN, (if R.fst = x.fst then 2 * bY R.fst R.snd x.snd - bYYt R.fst (max R.snd x.snd) (min R.snd x.snd) else 0) * ((Gam ψ) (FF R)) (FF x) = 2 * ((Gam ψ) (FF R)) (Φ R) - ∑ Q ∈ blocks bN, (if R.fst = Q.fst then bYYt R.fst (max R.snd Q.snd) (min R.snd Q.snd) else 0) * ((Gam ψ) (FF R)) (FF Q)
    · simp only [ite_mul, zero_mul, sum_block (mem_blocks.1 hR).1, hΦ]; bil; /-> ⊢ ∑ x ∈ range (bN R.fst), (2 * bY R.fst R.snd x - bYYt R.fst (max R.snd x) (min R.snd x)) * ((Gam ψ) (FF R)) (FF ⟨R.fst, x⟩) = 2 * ∑ x ∈ range (bN R.fst), bY R.fst R.snd x * ((Gam ψ) (FF R)) (FF ⟨R.fst, x⟩) - ∑ x ∈ range (bN R.fst), bYYt R.fst (max R.snd x) (min R.snd x) * ((Gam ψ) (FF R)) (FF ⟨R.fst, x⟩) -/ simp only [sub_mul, sum_sub_distrib, mul_sum, mul_assoc]
    --> R : (_ : ℕ) × ℕ;  hR : R ∈ blocks bN
    --> ⊢ ∑ x ∈ blocks bN, lLow R.fst R.snd x.fst x.snd * ((Gam ψ) (FF R)) (FF x) = 2 * ∑ m ∈ range pNm, (KF (Φ R)) (gmm m) * ((Gam ψ) (FF R)) (ZZ m) + ∑ m ∈ range pNm, ∑ w ∈ range pNm, lRG w m * (lZF R.fst R.snd w * ((Gam ψ) (FF R)) (ZZ m))
    simp only [lLow, sum_mul]; rw [sum_comm, mul_sum, ← sum_add_distrib]; sc m hm
    --> m : ℕ;  hm : m < pNm
    --> ⊢ ∑ x ∈ blocks bN, lXi R.fst R.snd m * lZF x.fst x.snd m * ((Gam ψ) (FF R)) (FF x) = 2 * ((KF (Φ R)) (gmm m) * ((Gam ψ) (FF R)) (ZZ m)) + …
    trans lXi R.1 R.2 m * Gam ψ (FF R) (ZZ m)
    --> ⊢ … = lXi R.fst R.snd m * ((Gam ψ) (FF R)) (ZZ m)
    · rw [ZZ_eq H]; bil; /-> ⊢ … = lXi R.fst R.snd m * ∑ x ∈ blocks bN, lZF x.fst x.snd m * ((Gam ψ) (FF R)) (FF x) -/ simp only [mul_sum, mul_assoc]
    --> ⊢ lXi R.fst R.snd m * ((Gam ψ) (FF R)) (ZZ m) = …
    have c : KF (Φ R) (gmm m) = ∑ j ∈ range (bN R.1), if bYn R.1 R.2 j = 1048576 then 0 else bY R.1 R.2 j * lCF R.1 m j := by
      rw [hΦ]; bil; sc j hj; split
      --> j : ℕ;  hj : j < bN R.fst;  h✝ : bYn R.fst R.snd j = 1048576
      --> ⊢ bY R.fst R.snd j * (KF (FF ⟨R.fst, j⟩)) (gmm m) = 0
      · rename_i z; /-> z : bYn R.fst R.snd j = 1048576 -/ simp [bY, z]
      --> j : ℕ;  hj : j < bN R.fst;  h✝ : ¬bYn R.fst R.snd j = 1048576
      --> ⊢ bY R.fst R.snd j * (KF (FF ⟨R.fst, j⟩)) (gmm m) = bY R.fst R.snd j * lCF R.fst m j
      rw [lCF, cx_eq P hm, cx_eq P hm, FF]; /-> ⊢ bY R.fst R.snd j * (KF ((tens (fA (bP ⟨R.fst, j⟩.fst ⟨R.fst, j⟩.snd))) (fA (bQ ⟨R.fst, j⟩.fst ⟨R.fst, j⟩.snd)) + bSg ⟨R.fst, j⟩.fst ⟨R.fst, j⟩.snd • (tens (fA (bQ ⟨R.fst, j⟩.fst ⟨R.fst, j⟩.snd))) (fA (bP ⟨R.fst, j⟩.fst ⟨R.fst, j⟩.snd)))) (gmm m) = bY R.fst R.snd j * ((KF ((tens (fA (bP R.fst j))) (fA (bQ R.fst j)))) (gmm m) + bSg R.fst j * (KF ((tens (fA (bQ R.fst j))) (fA (bP R.fst j)))) (gmm m)) -/ bil
    rw [lXi_eq, lXi_d, ← c]; /-> ⊢ (2 * (KF (Φ R)) (gmm m) + ∑ w ∈ range pNm, lRG w m * lZF R.fst R.snd w) * ((Gam ψ) (FF R)) (ZZ m) = … -/ simp only [add_mul, sum_mul, mul_assoc]
  have e3 : ∑ P ∈ blocks bN, ∑ m ∈ range pNm, ∑ w ∈ range pNm, lRG w m * (lZF P.1 P.2 w * Gam ψ (FF P) (ZZ m)) = ∑ w ∈ range pNm, ∑ m ∈ range pNm, lRG w m * Gam ψ (ZZ w) (ZZ m) := by
    rw [sum3]; sc w hw; rw [sum_comm]; sc m hm; rw [ZZ_eq H w]; bil; /-> w : ℕ;  hw : w < pNm;  m : ℕ;  hm : m < pNm  ⊢ ∑ x ∈ blocks bN, lRG w m * (lZF x.fst x.snd w * ((Gam ψ) (FF x)) (ZZ m)) = lRG w m * ∑ x ∈ blocks bN, lZF x.fst x.snd w * ((Gam ψ) (FF x)) (ZZ m) -/ rw [mul_sum]
  rw [e2, sum_sub_distrib, sum_sub_distrib, sum_add_distrib, e3]
  --> ⊢ ∑ x ∈ blocks bN, 2 * ((Gam ψ) (FF x)) (Φ x) - ∑ x ∈ blocks bN, ∑ Q ∈ blocks bN, (if x.fst = Q.fst then bYYt x.fst (max x.snd Q.snd) (min x.snd Q.snd) else 0) * ((Gam ψ) (FF x)) (FF Q) - (∑ x ∈ blocks bN, 2 * ∑ m ∈ range pNm, (KF (Φ x)) (gmm m) * ((Gam ψ) (FF x)) (ZZ m) + ∑ w ∈ range pNm, ∑ m ∈ range pNm, lRG w m * ((Gam ψ) (ZZ w)) (ZZ m)) ≤ EW W ψ + 2 * kop ψ
  simp only [lRG, add_mul, sum_add_distrib, mul_assoc (2 : ℝ), ← mul_sum]
  --> ⊢ 2 * ∑ i ∈ blocks bN, ((Gam ψ) (FF i)) (Φ i) - … - (2 * ∑ i ∈ blocks bN, ∑ m ∈ range pNm, (KF (Φ i)) (gmm m) * ((Gam ψ) (FF i)) (ZZ m) + (∑ x ∈ range pNm, ∑ x_1 ∈ range pNm, pGG x x_1 * ((Gam ψ) (ZZ x)) (ZZ x_1) + 2 * ∑ i ∈ range pNm, ∑ i_1 ∈ range pNm, (∑ l ∈ range 11, ∑ i_2 ∈ range (hLen l), lGw 0 l i_2 i i_1) * ((Gam ψ) (ZZ i)) (ZZ i_1))) ≤ EW W ψ + 2 * kop ψ
  rw [sum_congr rfl fun w hw => sum_congr rfl fun m hm => congrArg (· * Gam ψ (ZZ w) (ZZ m)) (gg_eq P (mem_range.1 hw) (mem_range.1 hm))]
  --> ⊢ … - (… + (∑ w ∈ range pNm, ∑ m ∈ range pNm, (KF (gmm w)) (gmm m) * ((Gam ψ) (ZZ w)) (ZZ m) + …)) ≤ EW W ψ + 2 * kop ψ
  linarith
end Lo
end
end

-- Module Cond
section
noncomputable section -- .
open QM Finset
open Numerics (psd)
namespace Lo
variable {ψ : RN} {M : ℕ} {f : ℕ → R1}
def dl (p q : ℕ) : ℝ := if p = q then 1 else 0
def Sub1 (M : ℕ) (f : ℕ → R1) : Prop := psd M fun p q => dl p q - ip (f p) (f q)
theorem sum_two (M) (F : ℕ → ℝ) : ∑ p ∈ range (2 * M), F p = ∑ p ∈ range M, (F (2 * p) + F (2 * p + 1)) := by
  induction M with
  | zero => simp
  | succ n ih => simp only [Nat.mul_succ, sum_range_succ, ih, add_assoc]
open FockSpace Fock SpinOrbitals in
theorem modes (S : St ψ) (hf : Sub1 M f) : ∃ m : SpinOrbitals (· % 2) (spinCount 10 5), m.Ψ = em ψ ∧
    (∀ p < 2 * M, m.a p (em ψ) = des (p % 2) (f (p / 2)) (em ψ)) ∧ ∀ p s g u, m.a p (des s g u) = -des s g (m.a p u) := by
  obtain ⟨F, hF, orthonormal, pure, agrees⟩ := exists_dilation (n := 2 * M) (σ := (· % 2)) (f := fun p => (f (p / 2)).fn) (fun _ _ => RF.rapid _) (by
    --> ⊢ psd (2 * M) fun p q => δ p q - δ (p % 2) (q % 2) * ∫ (y : Space), RF.fn (f (p / 2)) y * RF.fn (f (q / 2)) y
    intro x
    refine (add_nonneg (hf fun p => x (2 * p)) (hf fun p => x (2 * p + 1))).trans_eq ?_
    --> ⊢ ∑ i ∈ range M, ∑ j ∈ range M, x (2 * i) * (fun p q => dl p q - (ip (f p)) (f q)) i j * x (2 * j) + ∑ i ∈ range M, ∑ j ∈ range M, x (2 * i + 1) * (fun p q => dl p q - (ip (f p)) (f q)) i j * x (2 * j + 1) = …
    simp only [sum_two]; simp only [← sum_add_distrib]; sc p hp; sc q hq
    --> p : ℕ;  hp : p < M;  q : ℕ;  hq : q < M  ⊢ (long)
    have e (p : ℕ) : (2 * p + 1) / 2 = p := by omega
    simp [δ, dl, e, ip_eq, show 2 * p ≠ 2 * q + 1 by omega, show 2 * p + 1 ≠ 2 * q by omega])
  --> F : ℕ → Label × Space → ℝ;  hF : ∀ (p : ℕ), Tame (F p)
  --> orthonormal : ∀ (p q : ℕ), ∫ (z : Label × Space), F p z * F q z = δ p q
  --> pure : ∀ (p : ℕ) (z : Label × Space), z.1.spin ≠ p % 2 → F p z = 0
  --> agrees : ∀ p < 2 * M, ∀ (z : Label × Space), z.1.copy = 0 → F p z = tag { spin := p % 2, copy := 0 } (RF.fn (f (p / 2))) z
  have bounded (s : ℕ) := (Bounded.const (X := Space) 1).onSpin s
  --> bounded : ∀ (s : ℕ), Bounded (onSpin s fun x => 1)
  have project (s p : ℕ) : (fun z => onSpin s (fun _ => 1) z * F p z) = if p % 2 = s then F p else 0 := by
    ext z
    --> z : Label × Space  ⊢ onSpin s (fun x => 1) z * F p z = (if p % 2 = s then F p else 0) z
    have := pure p z; clear * - this
    --> this : z.1.spin ≠ p % 2 → F p z = 0
    by_cases hz : z.1.spin = p % 2 <;> split <;> simp_all [onSpin]
  --> project : ∀ (s p : ℕ), (fun z => onSpin s (fun x => 1) z * F p z) = if p % 2 = s then F p else 0
  refine ⟨{
    Ψ := em ψ, a p := remove (F p), c p := FockSpace.add (F p), total s := number s fun _ => 1
    normal := by simpa only [em, inner_embed S.pauli ψ.rapid ψ.rapid, sq] using S.one
    adjoint _ _ _ := inner_add ..
    aa _ _ _ := remove_remove ..
    cc _ _ _ := add_add ..
    ac p q u := by rw [remove_add u (hF q) (hF p), orthonormal]
    total_symm s u w := inner_total u w (bounded s)
    total_Ψ s := by
      --> s : ℕ  ⊢ (number s fun x => 1) (em ψ) = ↑(spinCount 10 5 s) • em ψ
      simp [em, number_embed s ψ.rapid measurable_const fun _ => le_refl |(1 : ℝ)|, card_spin (show 5 ≤ 10 by decide), embed_smul ψ.rapid]
    total_a s p u := by
      --> s p : ℕ;  u : Fock
      --> ⊢ (number s fun x => 1) ((remove (F p)) u) = (remove (F p)) ((number s fun x => 1) u) - δ (p % 2) s • (remove (F p)) u
      rw [number, total_remove u (bounded s) (hF p), project, δ]
      --> ⊢ (remove (F p)) ((FockSpace.total (onSpin s fun x => 1)) u) - (remove (if p % 2 = s then F p else 0)) u = (remove (F p)) ((FockSpace.total (onSpin s fun x => 1)) u) - (if p % 2 = s then 1 else 0) • (remove (F p)) u
      split <;> simp [remove_zero]
    total_c s p u := by
      --> s p : ℕ;  u : Fock
      --> ⊢ (number s fun x => 1) ((add (F p)) u) = (add (F p)) ((number s fun x => 1) u) + δ (p % 2) s • (add (F p)) u
      rw [number, total_add u (bounded s) (hF p), project, δ]
      --> ⊢ (add (F p)) ((FockSpace.total (onSpin s fun x => 1)) u) + (add (if p % 2 = s then F p else 0)) u = (add (F p)) ((FockSpace.total (onSpin s fun x => 1)) u) + (if p % 2 = s then 1 else 0) • (add (F p)) u
      split <;> simp [add_zero']
    le_total s I u hI := sum_remove_le u (fun p _ => hF p) (bounded s) fun w hw => by
      --> s : ℕ;  I : Finset ℕ;  u : Fock;  hI : ∀ p ∈ I, p % 2 = s;  w : Label × Space → ℝ;  hw : Tame w
      --> ⊢ ∑ i ∈ I, (∫ (y : Label × Space), F i y * w y) ^ 2 ≤ ∫ (y : Label × Space), onSpin s (fun x => 1) y * w y * w y
      refine le_of_eq_of_le (sum_congr rfl fun p hp => ?_) ((bessel I (fun p _ => (hF p).memLp)
        (fun p _ q _ => orthonormal p q) ((bounded s).mul_tame hw).memLp).trans_eq ?_)
      --> p : ℕ;  hp : p ∈ I
      --> ⊢ (∫ (y : Label × Space), F p y * w y) ^ 2 = (∫ (x : Label × Space), F p x * (onSpin s (fun x => 1) x * w x)) ^ 2
      · congr 2; ext z
        --> z : Label × Space  ⊢ F p z * w z = F p z * (onSpin s (fun x => 1) z * w z)
        rw [← mul_assoc, mul_comm _ (onSpin ..), congrFun (project s p) z, if_pos (hI p hp)]
      --> ⊢ ∫ (x : Label × Space), (onSpin s (fun x => 1) x * w x) ^ 2 = …
      · simp +contextual [onSpin, sq] }, rfl, fun p hp => remove_embed ψ.rapid (hF p) (tame_orbital _ (RF.rapid _)) (agrees p hp), fun _ _ _ _ => remove_remove ..⟩
def g1 (ψ : RN) (f : ℕ → R1) (p q : ℕ) := gam ψ (f p) (f q)
def g2 (ψ : RN) (f : ℕ → R1) (p q r s : ℕ) := Gam ψ (tens (f p) (f q)) (tens (f r) (f s))
def psd4 (M : ℕ) (K : ℕ → ℕ → ℕ → ℕ → ℝ) := psd (M * M) fun P R => K (P / M) (P % M) (R / M) (R % M)
theorem psd4_of {K} {ι : Type} (I : Finset ι) (v : ι → ℕ → ℕ → Fock) (h : ∀ p < M, ∀ q < M, ∀ r < M, ∀ s < M, ∑ k ∈ I, inner ℝ (v k p q) (v k r s) = K p q r s) : psd4 M K := by
  have a {P} (h : P < M * M) : P / M < M := Nat.div_lt_of_lt_mul h
  have b {P} (h : P < M * M) : P % M < M := Nat.mod_lt _ (Nat.zero_lt_of_lt (a h))
  refine psd_congr (fun x => ?_) fun P hP R hR => h _ (a hP) _ (b hP) _ (a hR) _ (b hR)
  --> x : ℕ → ℝ
  --> ⊢ 0 ≤ ∑ i ∈ range (M * M), ∑ j ∈ range (M * M), (x i * ∑ k ∈ I, inner ℝ (v k (i / M) (i % M)) (v k (j / M) (j % M))) * x j
  simp only [mul_sum, sum_mul]; rw [sum3]
  --> ⊢ 0 ≤ ∑ k ∈ I, ∑ i ∈ range (M * M), ∑ j ∈ range (M * M), x i * … * x j
  exact sum_nonneg fun k _ => Fock.psd_inner _ (fun P => v k (P / M) (P % M)) x
structure DQG (M : ℕ) (g : ℕ → ℕ → ℝ) (G : ℕ → ℕ → ℕ → ℕ → ℝ) : Prop where
  G0 : psd4 M fun p q r s => dl q s * g p r + G p s q r
  G1 : psd4 M fun p q r s => 3 * (dl q s * g p r) - G p s q r - 2 * G p s r q
  Q : psd4 M fun p q r s => dl q s * (4 * dl p r - 2 * g p r) + dl q r * (g p s - 2 * dl p s) + dl p s * g q r - 2 * (dl p r * g q s) + G p q r s
  part : psd M g
  hole : psd M fun p q => 2 * dl p q - g p q
  Y : psd M fun p q => dl p q * (20 - 2 * ∑ r ∈ range M, g r r) - 9 * g p q + ∑ r ∈ range M, G p r q r
open SpinOrbitals in
theorem dqg (S : St ψ) (hf : Sub1 M f) : DQG M (g1 ψ f) (g2 ψ f) := by
  obtain ⟨m, h0, h1, h2⟩ := modes S hf
  --> m : SpinOrbitals (fun x => x % 2) (spinCount 10 5);  h0 : m.Ψ = em ψ
  --> h1 : ∀ p < 2 * M, (m.a p) (em ψ) = ((des (p % 2)) (f (p / 2))) (em ψ)
  --> h2 : ∀ (p s : ℕ) (g : R1) (u : Fock), (m.a p) (((des s) g) u) = -((des s) g) ((m.a p) u)
  obtain ⟨e, he⟩ : ∃ e : ℕ → Fin 2 → ℕ, ∀ p s, e p s = 2 * p + s := ⟨_, fun _ _ => rfl⟩
  have d (p q : ℕ) (s t : Fin 2) : δ (e p s) (e q t) = if s = t then dl p q else 0 := by
    simp only [δ, dl, he]; /-> ⊢ (if 2 * p + ↑s = 2 * q + ↑t then 1 else 0) = if s = t then if p = q then 1 else 0 else 0 -/ split_ifs <;> first | rfl | omega
  have once {p} (hp : p < M) (s : Fin 2) : m.a (e p s) (em ψ) = des s (f p) (em ψ) := by
    rw [he, h1 _ (by omega), show (2 * p + s) % 2 = s by omega, show (2 * p + s) / 2 = p by omega]
  have twice {p q} (hp : p < M) (hq : q < M) (s t : Fin 2) : m.a (e q t) (m.a (e p s) (em ψ)) = des t (f q) (des s (f p) (em ψ)) := by
    rw [once hp, h2, once hq, ← des_des]
  have A {p q} (hp : p < M) (hq : q < M) : g1 ψ f p q = ∑ s, m.γ (e p s) (e q s) := by
    simp only [g1, gam_fock S, sum_range, γ, h0, once hp, once hq, fp_eq]
  have B {p q r s} (hp : p < M) (hq : q < M) (hr : r < M) (hs : s < M) : g2 ψ f p q r s = ∑ a, ∑ b, m.Γ (e p a) (e q b) (e r a) (e s b) := by
    simp only [g2, Gam_fock S, sum_range, Γ, h0, twice hp hq, twice hr hs, fp_eq]
  refine ⟨psd4_of {0} (fun (_ : ℕ) p q => ∑ s, m.c (e q s) (m.a (e p s) m.Ψ)) ?_,
    psd4_of univ (fun (k : Fin 5) p q => let v := fun s t => m.c (e q t) (m.a (e p s) m.Ψ); ![v 0 1, v 0 1, v 1 0, v 1 0, v 0 0 - v 1 1] k) ?_,
    psd4_of univ (fun (k : Fin 2 × Fin 2) p q => m.c (e p k.1) (m.c (e q k.2) m.Ψ)) ?_, ?_, ?_, ?_⟩
  --> ⊢ ∀ p < M, ∀ q < M, ∀ r < M, ∀ s < M, ∑ k ∈ {0}, inner ℝ (∑ s, (m.c (e q s)) ((m.a (e p s)) m.Ψ)) (∑ s_1, (m.c (e s s_1)) ((m.a (e r s_1)) m.Ψ)) = dl q s * g1 ψ f p r + g2 ψ f p s q r
  · intro p hp q hq r hr s hs
    --> p : ℕ;  hp : p < M;  q : ℕ;  hq : q < M;  r : ℕ;  hr : r < M;  s : ℕ;  hs : s < M
    rw [A hp hr, B hp hs hq hr]
    --> ⊢ … = dl q s * ∑ s, m.γ (e p s) (e r s) + ∑ a, ∑ b, m.Γ (e p a) (e s b) (e q a) (e r b)
    simp [inner_add_left, inner_add_right, m.G, d, m.Γ_swap_right _ _ (e r _) (e q _)]; ring
  --> ⊢ ∀ p < M, ∀ q < M, ∀ r < M, ∀ s < M, ∑ k, inner ℝ (let v := fun s t => (m.c (e q t)) ((m.a (e p s)) m.Ψ); ![v 0 1, v 0 1, v 1 0, v 1 0, v 0 0 - v 1 1] k) (let v := fun s_1 t => (m.c (e s t)) ((m.a (e r s_1)) m.Ψ); ![v 0 1, v 0 1, v 1 0, v 1 0, v 0 0 - v 1 1] k) = 3 * (dl q s * g1 ψ f p r) - g2 ψ f p s q r - 2 * g2 ψ f p s r q
  · intro p hp q hq r hr s hs
    --> p : ℕ;  hp : p < M;  q : ℕ;  hq : q < M;  r : ℕ;  hr : r < M;  s : ℕ;  hs : s < M
    rw [A hp hr, B hp hs hq hr, B hp hs hr hq]
    --> ⊢ … = 3 * (dl q s * ∑ s, m.γ (e p s) (e r s)) - ∑ a, ∑ b, m.Γ (e p a) (e s b) (e q a) (e r b) - 2 * ∑ a, ∑ b, m.Γ (e p a) (e s b) (e r a) (e q b)
    simp [Fin.sum_univ_five, inner_sub_left, inner_sub_right, m.G, d, m.Γ_swap_right _ _ (e r _) (e q _)]; ring
  --> ⊢ ∀ p < M, ∀ q < M, ∀ r < M, ∀ s < M, ∑ k, inner ℝ ((m.c (e p k.1)) ((m.c (e q k.2)) m.Ψ)) ((m.c (e r k.1)) ((m.c (e s k.2)) m.Ψ)) = dl q s * (4 * dl p r - 2 * g1 ψ f p r) + dl q r * (g1 ψ f p s - 2 * dl p s) + dl p s * g1 ψ f q r - 2 * (dl p r * g1 ψ f q s) + g2 ψ f p q r s
  · intro p hp q hq r hr s hs
    --> p : ℕ;  hp : p < M;  q : ℕ;  hq : q < M;  r : ℕ;  hr : r < M;  s : ℕ;  hs : s < M
    rw [A hp hr, A hp hs, A hq hr, A hq hs, B hp hq hr hs]
    --> ⊢ … = dl q s * (4 * dl p r - 2 * ∑ s, m.γ (e p s) (e r s)) + dl q r * (∑ s_1, m.γ (e p s_1) (e s s_1) - 2 * dl p s) + dl p s * ∑ s, m.γ (e q s) (e r s) - 2 * (dl p r * ∑ s_1, m.γ (e q s_1) (e s s_1)) + ∑ a, ∑ b, m.Γ (e p a) (e q b) (e r a) (e s b)
    simp [Fintype.sum_prod_type, m.Q, d, m.Γ_comm (e r _), m.γ_comm (e r _), m.γ_comm (e s _)]; ring
  --> ⊢ psd M (g1 ψ f)
  · refine psd_congr (psd_add (Fock.psd_inner M fun p => m.a (e p 0) m.Ψ) (Fock.psd_inner M fun p => m.a (e p 1) m.Ψ)) fun p hp q hq => ?_
    --> p : ℕ;  hp : p < M;  q : ℕ;  hq : q < M
    --> ⊢ inner ℝ ((m.a (e p 0)) m.Ψ) ((m.a (e q 0)) m.Ψ) + inner ℝ ((m.a (e p 1)) m.Ψ) ((m.a (e q 1)) m.Ψ) = g1 ψ f p q
    simp [A hp hq, γ]
  --> ⊢ psd M fun p q => 2 * dl p q - g1 ψ f p q
  · refine psd_congr (psd_add (Fock.psd_inner M fun p => m.c (e p 0) m.Ψ) (Fock.psd_inner M fun p => m.c (e p 1) m.Ψ)) fun p hp q hq => ?_
    --> p : ℕ;  hp : p < M;  q : ℕ;  hq : q < M
    --> ⊢ inner ℝ ((m.c (e p 0)) m.Ψ) ((m.c (e q 0)) m.Ψ) + inner ℝ ((m.c (e p 1)) m.Ψ) ((m.c (e q 1)) m.Ψ) = 2 * dl p q - g1 ψ f p q
    simp only [A hp hq, m.inner_c, m.normal, ← γ.eq_1, d, if_true, Fin.sum_univ_two, m.γ_comm (e q _)]; /-> ⊢ dl p q * 1 - m.γ (e p 0) (e q 0) + (dl p q * 1 - m.γ (e p 1) (e q 1)) = 2 * dl p q - (m.γ (e p 0) (e q 0) + m.γ (e p 1) (e q 1)) -/ ring
  --> ⊢ psd M fun p q => dl p q * (20 - 2 * ∑ r ∈ range M, g1 ψ f r r) - 9 * g1 ψ f p q + ∑ r ∈ range M, g2 ψ f p r q r
  have K (s t : Fin 2) : psd M fun p q => dl p q * (5 - ∑ r ∈ range M, m.γ (e r t) (e r t)) - (5 - if s = t then 1 else 0) * m.γ (e p s) (e q s) +
      ∑ r ∈ range M, m.Γ (e p s) (e r t) (e q s) (e r t) := by
    refine psd_congr (m.psd_outside t (I := (range M).image (e · t)) (by simp only [forall_mem_image, he]; intros; omega) M fun p => m.c (e p s) m.Ψ) fun p hp q hq => ?_
    --> p : ℕ;  hp : p < M;  q : ℕ;  hq : q < M
    --> ⊢ inner ℝ ((m.c (e p s)) m.Ψ) ((m.total ↑t) ((m.c (e q s)) m.Ψ)) - ∑ r ∈ image (fun x => e x t) (range M), inner ℝ ((m.a r) ((m.c (e p s)) m.Ψ)) ((m.a r) ((m.c (e q s)) m.Ψ)) = …
    have c5 : spinCount 10 5 t = 5 := by fin_cases t <;> rfl
    have ds : δ (e q s % 2) t = if s = t then 1 else 0 := if_congr (by rw [he]; omega) rfl rfl
    have ad (a b : ℕ) : inner ℝ m.Ψ (m.c a (m.a b m.Ψ)) = m.γ b a := by rw [real_inner_comm, m.adjoint, γ]
    have ad' (a b : ℕ) : inner ℝ (m.c a (m.a b m.Ψ)) m.Ψ = m.γ b a := by rw [m.adjoint, γ]
    have gs (r : ℕ) : m.Γ (e r t) (e q s) (e r t) (e p s) = m.Γ (e p s) (e r t) (e q s) (e r t) := by
      rw [m.Γ_comm, m.Γ_swap_left, m.Γ_swap_right, neg_neg]
    rw [sum_image fun a _ b _ h => by simp only [he] at h; /-> a : ℕ;  x✝¹ : a ∈ ↑(range M);  b : ℕ;  x✝ : b ∈ ↑(range M);  h : 2 * a + ↑t = 2 * b + ↑t  ⊢ a = b -/ omega]
    --> ⊢ … - ∑ x ∈ range M, inner ℝ ((m.a (e x t)) ((m.c (e p s)) m.Ψ)) ((m.a (e x t)) ((m.c (e q s)) m.Ψ)) = …
    simp only [m.ac, inner_sub_left, inner_sub_right, m.G]
    --> ⊢ … - ∑ x ∈ range M, (inner ℝ (δ (e x t) (e p s) • m.Ψ) (δ (e x t) (e q s) • m.Ψ) - inner ℝ ((m.c (e p s)) ((m.a (e x t)) m.Ψ)) (δ (e x t) (e q s) • m.Ψ) - (inner ℝ (δ (e x t) (e p s) • m.Ψ) ((m.c (e q s)) ((m.a (e x t)) m.Ψ)) - (δ (e p s) (e q s) * m.γ (e x t) (e x t) - m.Γ (e x t) (e q s) (e x t) (e p s)))) = …
    simp only [m.total_c, m.total_Ψ, c5, ds, map_smul, inner_add_right, real_inner_smul_left, real_inner_smul_right, m.inner_c, m.normal, ← γ.eq_1, ad, ad', d, gs, @eq_comm _ t s]
    by_cases k : s = t
    --> k : s = t  ⊢ (long)
    · subst k
      --> c5 : spinCount 10 5 ↑s = 5;  ds : δ (e q s % 2) ↑s = if s = s then 1 else 0
      --> gs : ∀ (r : ℕ), m.Γ (e r s) (e q s) (e r s) (e p s) = m.Γ (e p s) (e r s) (e q s) (e r s)  ⊢ (long)
      have z (a : ℕ) (ha : a < M) (F : ℕ → ℝ) : ∑ r ∈ range M, dl r a * F r = F a := by simp [dl, ha]
      simp only [if_true, sum_sub_distrib, z _ hp, z _ hq, ← mul_sum, m.γ_comm (e q s) (e p s), show dl q p = dl p q from δ_comm ..]; push_cast; /-> ⊢ 5 * (dl p q * 1 - m.γ (e p s) (e q s)) + 1 * (dl p q * 1 - m.γ (e p s) (e q s)) - (dl p q * 1 - m.γ (e p s) (e q s) - (m.γ (e p s) (e q s) - (dl p q * ∑ i ∈ range M, m.γ (e i s) (e i s) - ∑ x ∈ range M, m.Γ (e p s) (e x s) (e q s) (e x s)))) = dl p q * (5 - ∑ i ∈ range M, m.γ (e i s) (e i s)) - (5 - 1) * m.γ (e p s) (e q s) + ∑ x ∈ range M, m.Γ (e p s) (e x s) (e q s) (e x s) -/ ring
    --> k : ¬s = t  ⊢ (long)
    · simp [k, ← mul_sum, m.γ_comm (e q s) (e p s)]; /-> ⊢ 5 * (dl p q - m.γ (e p s) (e q s)) - (dl p q * ∑ i ∈ range M, m.γ (e i t) (e i t) - ∑ x ∈ range M, m.Γ (e p s) (e x t) (e q s) (e x t)) = dl p q * (5 - ∑ i ∈ range M, m.γ (e i t) (e i t)) - 5 * m.γ (e p s) (e q s) + ∑ x ∈ range M, m.Γ (e p s) (e x t) (e q s) (e x t) -/ ring
  refine psd_congr (psd_add (psd_add (K 0 0) (K 0 1)) (psd_add (K 1 0) (K 1 1))) fun p hp q hq => ?_
  --> p : ℕ;  hp : p < M;  q : ℕ;  hq : q < M  ⊢ (long)
  rw [A hp hq, sum_congr rfl fun r hr => A (mem_range.1 hr) (mem_range.1 hr), sum_congr rfl fun r hr => B hp (mem_range.1 hr) hq (mem_range.1 hr)]
  simp [sum_add_distrib]; ring

theorem sum_sw (S : St ψ) (i : Fin 10) (φ : RN) : ∑ j, ip (sw i j ψ) φ = -2 * ip ψ φ := by
  have self (i : Fin 10) : sw i i ψ = ψ := by ext; /-> x✝ : Config 10  ⊢ ((sw i i) ψ).fn x✝ = RF.fn ψ x✝ -/ simp
  have P (i j : Fin 10) (h : i ≠ j) (k : i.val < 5 ↔ j.val < 5) : sw i j ψ = (-1 : ℝ) • ψ := by
    ext x; /-> x : Config 10  ⊢ ((sw i j) ψ).fn x = RF.fn (-1 • ψ) x -/ rw [fn_sw, S.pauli i j h k, fn_smul, neg_one_mul]
  let U := univ.filter fun j : Fin 10 => j.val < 5
  let D := univ.filter fun j : Fin 10 => ¬j.val < 5
  have cU : #U = 5 := by decide
  have cD : #D = 5 := by decide
  have mU (j : Fin 10) : j ∈ U ↔ j.val < 5 := by simp [U]
  have mD (j : Fin 10) : j ∈ D ↔ ¬j.val < 5 := by simp [D]
  have F (j : Fin 10) (hj : j ∈ D) (φ : RN) : ∑ i ∈ U, ip (sw i j ψ) φ = ip ψ φ := by
    have : ψ = ∑ i ∈ U, sw i j ψ := by ext x; rw [S.pure j (by rw [mD] at hj; omega), fn_sum]; /-> x : Config 10  ⊢ ∑ i with ↑i < 5, RF.fn ψ (x ∘ ⇑(Equiv.swap i j)) = ∑ i ∈ U, ((sw i j) ψ).fn x -/ rfl
    conv_rhs => rw [this]
    --> ⊢ ∑ i ∈ U, (ip ((sw i j) ψ)) φ = (ip (∑ i ∈ U, (sw i j) ψ)) φ
    bil
  have same (T : Finset (Fin 10)) (c : #T = 5) (h : i ∈ T) (k : ∀ j ∈ T, (i.val < 5 ↔ j.val < 5)) : ∑ j ∈ T, ip (sw i j ψ) φ = -3 * ip ψ φ := by
    rw [← add_sum_erase _ _ h, self, sum_congr rfl fun j hj => by rw [P i j (ne_of_mem_erase hj).symm (k j (mem_of_mem_erase hj))], sum_const, card_erase_of_mem h, c]
    --> ⊢ (ip ψ) φ + (5 - 1) • (ip (-1 • ψ)) φ = -3 * (ip ψ) φ
    simp; /-> ⊢ (ip ψ) φ + -(4 * (ip ψ) φ) = -(3 * (ip ψ) φ) -/ ring
  rw [← sum_filter_add_sum_filter_not univ fun j : Fin 10 => j.val < 5]
  --> ⊢ ∑ x with ↑x < 5, (ip ((sw i x) ψ)) φ + ∑ x with ¬↑x < 5, (ip ((sw i x) ψ)) φ = -2 * (ip ψ) φ
  by_cases hi : i.val < 5; swap
  --> hi : ¬↑i < 5
  · rw [same D cD ((mD i).2 hi) fun j hj => by rw [mD] at hj; omega]; simp only [sw_comm i]; rw [F i ((mD i).2 hi)]; /-> ⊢ (ip ψ) φ + -3 * (ip ψ) φ = -2 * (ip ψ) φ -/ ring
  --> hi : ↑i < 5
  rw [same U cU ((mU i).2 hi) fun j hj => by rw [mU] at hj; /-> j : Fin 10;  hj : ↑j < 5  ⊢ ↑i < 5 ↔ ↑j < 5 -/ omega]
  --> ⊢ -3 * (ip ψ) φ + ∑ x with ¬↑x < 5, (ip ((sw i x) ψ)) φ = -2 * (ip ψ) φ
  let v := fun i => ψ - ∑ j ∈ D, sw i j ψ
  have N (i : Fin 10) (hi : i ∈ U) : ip (v i) (v i) = 6 * ip ψ ψ - 6 * ∑ j ∈ D, ip (sw i j ψ) ψ := by
    have this (k : Fin 10) (hk : k ∈ D) : ∑ j ∈ D, ip (sw i j ψ) (sw i k ψ) = ip ψ ψ - 4 * ip (sw i k ψ) ψ := by
      rw [← add_sum_erase _ _ hk, ip_sw, sw_sw, sum_congr rfl (g := fun _ => -ip (sw i k ψ) ψ), sum_const, card_erase_of_mem hk, cD]
      --> ⊢ (ip ψ) ψ + (5 - 1) • -(ip ((sw i k) ψ)) ψ = (ip ψ) ψ - 4 * (ip ((sw i k) ψ)) ψ
      · simp; /-> ⊢ (ip ψ) ψ + -(4 * (ip ((sw i k) ψ)) ψ) = (ip ψ) ψ - 4 * (ip ((sw i k) ψ)) ψ -/ ring
      --> ⊢ ∀ x ∈ D.erase k, (ip ((sw i x) ψ)) ((sw i k) ψ) = -(ip ((sw i k) ψ)) ψ
      intro j hj
      --> j : Fin 10;  hj : j ∈ D.erase k  ⊢ (ip ((sw i j) ψ)) ((sw i k) ψ) = -(ip ((sw i k) ψ)) ψ
      rw [mem_erase, mD] at hj; rw [mD] at hk; rw [mU] at hi
      --> hi : ↑i < 5;  hk : ¬↑k < 5;  hj : j ≠ k ∧ ¬↑j < 5
      have : sw i k (sw i j ψ) = sw j k (sw i k ψ) := by
        ext x; simp only [fn_sw]; congr 1; funext a; simp only [Function.comp]; congr 1
        --> x : Config 10;  a : Fin 10
        --> ⊢ (Equiv.swap i k) ((Equiv.swap i j) a) = (Equiv.swap j k) ((Equiv.swap i k) a)
        simp only [Equiv.swap_apply_def]; clear * - hi hj hk; /-> ⊢ (if (if a = i then j else if a = j then i else a) = i then k else if (if a = i then j else if a = j then i else a) = k then i else if a = i then j else if a = j then i else a) = if (if a = i then k else if a = k then i else a) = j then k else if (if a = i then k else if a = k then i else a) = k then j else if a = i then k else if a = k then i else a -/ grind
      rw [← ip_sw, this, ip_sw, P j k hj.1 (by omega)]; /-> ⊢ (ip ((sw i k) ψ)) (-1 • ψ) = -(ip ((sw i k) ψ)) ψ -/ simp
    simp only [v]; bil
    --> ⊢ (ip ψ) ψ - ∑ d ∈ D, (ip ((sw i d) ψ)) ψ - ∑ x ∈ D, ((ip ψ) ((sw i x) ψ) - ∑ d ∈ D, (ip ((sw i d) ψ)) ((sw i x) ψ)) = …
    simp only [sum_sub_distrib]
    --> ⊢ … - (∑ x ∈ D, (ip ψ) ((sw i x) ψ) - ∑ x ∈ D, …) = …
    rw [sum_congr rfl this]
    --> ⊢ … - (∑ x ∈ D, (ip ψ) ((sw i x) ψ) - ∑ x ∈ D, ((ip ψ) ψ - 4 * (ip ((sw i x) ψ)) ψ)) = …
    simp only [sum_sub_distrib, sum_const, cD, ← mul_sum, ← ip_sw]; /-> ⊢ … - (∑ x ∈ D, (ip ((sw i x) ψ)) ψ - (5 • (ip ψ) ψ - 4 * ∑ x ∈ D, (ip ((sw i x) ψ)) ψ)) = 6 * (ip ψ) ψ - 6 * ∑ x ∈ D, (ip ((sw i x) ψ)) ψ -/ ring
  have Z : ip (v i) (v i) = 0 := by
    refine (sum_eq_zero_iff_of_nonneg (s := U) fun i _ => ip_nonneg (v i)).1 ?_ i ((mU i).2 hi)
    --> ⊢ ∑ i ∈ U, (ip (v i)) (v i) = 0
    rw [sum_congr rfl N, sum_sub_distrib, ← mul_sum, ← mul_sum, sum_comm, sum_congr rfl fun j hj => F j hj ψ]
    --> ⊢ 6 * ∑ i ∈ U, (ip ψ) ψ - 6 * ∑ j ∈ D, (ip ψ) ψ = 0
    simp [cU, cD]
  have C := cauchy_schwarz (v i).rapid.decays₂.memLp φ.rapid.decays₂.memLp
  --> C : (∫ (x : Config 10), RF.fn (v i) x * RF.fn φ x) ^ 2 ≤ (∫ (x : Config 10), RF.fn (v i) x ^ 2) * ∫ (x : Config 10), RF.fn φ x ^ 2
  simp only [sq, ← ip_eq, Z, zero_mul] at C
  --> C : (ip (v i)) φ * (ip (v i)) φ ≤ 0
  have C := mul_self_eq_zero.1 (le_antisymm C (mul_self_nonneg _))
  --> C : (ip (v i)) φ = 0
  simp only [v] at C; bil at C; change _ + ∑ j ∈ D, _ = _; /-> C : (ip ψ) φ - ∑ d ∈ D, (ip ((sw i d) ψ)) φ = 0  ⊢ -3 * (ip ψ) φ + ∑ j ∈ D, (ip ((sw i j) ψ)) φ = -2 * (ip ψ) φ -/ linarith
theorem bessel2 (hf : Sub1 M f) (g : R1) {u : Config 2 → ℝ} (hu : Rapid u) :
    ∑ r ∈ range M, (∫ y, (tens g (f r)).fn y * u y) * (∫ y, (tens g (f r)).fn y * u y) ≤ rdm₁ u 0 g.fn g.fn := by
  let w := fun z => ∫ y, g.fn y * u ![y, z]
  have vv (y : Config 2) : ![y 0, y 1] = y := by ext1 i; /-> i : Fin (Nat.succ 0).succ  ⊢ ![y 0, y 1] i = y i -/ fin_cases i <;> rfl
  have key (k : Space → ℝ) (h : Integrable fun y : Config 2 => g.fn (y 0) * k (y 1) * u y) :
      (Integrable fun z => k z * w z) ∧ ∫ y : Config 2, g.fn (y 0) * k (y 1) * u y = ∫ z, k z * w z := by
    have m := (volume_preserving_finTwoArrow Space).symm
    --> m : MeasurePreserving (⇑MeasurableEquiv.finTwoArrow.symm) volume volume
    have I := (m.integrable_comp_emb (MeasurableEquiv.measurableEmbedding _)).2 h
    --> I : Integrable ((fun y => RF.fn g (y 0) * k (y 1) * u y) ∘ ⇑MeasurableEquiv.finTwoArrow.symm) volume
    have e (z : Space) : k z * w z = ∫ y, g.fn y * k z * u ![y, z] := by rw [← integral_const_mul]; congr 1; ext; /-> ⊢ k z * (RF.fn g x✝ * u ![x✝, z]) = RF.fn g x✝ * k z * u ![x✝, z] -/ ring
    simp only [e]
    --> ⊢ Integrable (fun z => ∫ (y : Space), RF.fn g y * k z * u ![y, z]) volume ∧ … = ∫ (z : Space) (y : Space), RF.fn g y * k z * u ![y, z]
    exact ⟨I.integral_prod_right, (m.integral_comp' _).symm.trans (integral_prod_symm _ I)⟩
  have up (x : Config 2) (y : Space) : Function.update x 0 y = ![y, x 1] := by ext1 i; /-> i : Fin 2  ⊢ Function.update x 0 y i = ![y, x 1] i -/ fin_cases i <;> rfl
  obtain ⟨i1, i2⟩ := key w (by
    --> ⊢ Integrable (fun y => RF.fn g (y 0) * w (y 1) * u y) volume
    have := FockSpace.rapid_hop (0 : Fin 2) g.rapid g.rapid hu
    --> this : Rapid (FockSpace.hop 0 (RF.fn g) (RF.fn g) u)
    simpa only [FockSpace.hop, up] using (by fun_prop : Integrable fun y => FockSpace.hop 0 g.fn g.fn u y * u y))
  --> i1 : Integrable (fun z => w z * w z) volume
  --> i2 : ∫ (y : Config 2), RF.fn g (y 0) * w (y 1) * u y = ∫ (z : Space), w z * w z
  have mw : StronglyMeasurable w := StronglyMeasurable.integral_prod_left' (f := fun p : Space × Space => g.fn p.1 * u ![p.1, p.2])
    ((g.rapid.measurable.comp measurable_fst).mul (hu.measurable.comp (MeasurableEquiv.finTwoArrow (α := Space)).symm.measurable)).stronglyMeasurable
  have := bessel_of_gram_le (μ := volume) (range M) (u := fun r => (f r).fn) (f := w) (fun r _ => (f r).rapid.decays₂.memLp) (fun c => by
    --> c : ℕ → ℝ
    --> ⊢ ∑ i ∈ range M, ∑ j ∈ range M, (c i * ∫ (x : Space), RF.fn (f i) x * RF.fn (f j) x) * c j ≤ ∑ i ∈ range M, c i ^ 2
    have := hf c
    simp only [mul_sub, sub_mul, sum_sub_distrib, sub_nonneg, ip_eq] at this
    --> this : ∑ x ∈ range M, ∑ x_1 ∈ range M, (c x * ∫ (x_2 : Space), RF.fn (f x) x_2 * RF.fn (f x_1) x_2) * c x_1 ≤ ∑ x ∈ range M, ∑ x_1 ∈ range M, c x * dl x x_1 * c x_1
    refine this.trans_eq ?_; sc i hi; simp [dl, hi, sq]) ((memLp_two_iff_integrable_sq mw.aestronglyMeasurable).2 (by simpa only [sq] using i1))
  --> this : ∑ i ∈ range M, (∫ (x : Space), RF.fn (f i) x * w x) ^ 2 ≤ ∫ (x : Space), w x ^ 2
  convert this using 2 with r
  --> r : ℕ;  a✝ : r ∈ range M  ⊢ … = (∫ (x : Space), RF.fn (f r) x * w x) ^ 2
  · rw [sq, ← (key (f r).fn (by have := (tens g (f r)).rapid; exact (by fun_prop : Integrable fun y => (tens g (f r)).fn y * u y))).2]; /-> ⊢ … = (∫ (y : Config 2), RF.fn g (y 0) * RF.fn (f r) (y 1) * u y) * ∫ (y : Config 2), RF.fn g (y 0) * RF.fn (f r) (y 1) * u y -/ rfl
  --> ⊢ rdm₁ u 0 (RF.fn g) (RF.fn g) = ∫ (x : Space), w x ^ 2
  · simp only [sq, ← i2, rdm₁, up]; congr 1; ext; simp only [w]; /-> x✝ : Config 2  ⊢ RF.fn g (x✝ 0) * u x✝ * ∫ (y : Space), RF.fn g y * u ![y, x✝ 1] = (RF.fn g (x✝ 0) * ∫ (y : Space), RF.fn g y * u ![y, x✝ 1]) * u x✝ -/ ring
theorem singletX (S : St ψ) (hf : Sub1 M f) {σ : ℝ} (hσ : σ * σ = 1) :
    psd M fun p q => (9 - 3 * σ) * g1 ψ f p q - ∑ r ∈ range M, (g2 ψ f p r q r + σ * g2 ψ f p r r q) := by
  suffices K : ∀ g : R1, ∑ r ∈ range M, (Gam ψ (tens g (f r)) (tens g (f r)) + σ * Gam ψ (tens g (f r)) (tens (f r) g)) ≤ (9 - 3 * σ) * gam ψ g g by
    --> K : ∀ (g : R1), ∑ r ∈ range M, (((Gam ψ) ((tens g) (f r))) ((tens g) (f r)) + σ * ((Gam ψ) ((tens g) (f r))) ((tens (f r)) g)) ≤ (9 - 3 * σ) * ((gam ψ) g) g
    intro x
    let B : R1 →ₗ[ℝ] R1 →ₗ[ℝ] ℝ := (9 - 3 * σ) • gam ψ - ∑ r ∈ range M, ((Gam ψ).compl₁₂ (tens.flip (f r)) (tens.flip (f r)) + σ • (Gam ψ).compl₁₂ (tens.flip (f r)) (tens (f r)))
    have e (g k : R1) : B g k = (9 - 3 * σ) * gam ψ g k - ∑ r ∈ range M, (Gam ψ (tens g (f r)) (tens k (f r)) + σ * Gam ψ (tens g (f r)) (tens (f r) k)) := by
      simp only [B]; bil; /-> ⊢ (9 - 3 * σ) * ((gam ψ) g) k - ∑ x ∈ range M, ((((Gam ψ).compl₁₂ (tens.flip (f x)) (tens.flip (f x))) g) k + σ * (((Gam ψ).compl₁₂ (tens.flip (f x)) (tens (f x))) g) k) = … -/ simp only [LinearMap.compl₁₂_apply, LinearMap.flip_apply]
    have := sub_nonneg.2 (K (∑ p ∈ range M, x p • f p))
    --> this : 0 ≤ (9 - 3 * σ) * ((gam ψ) (∑ p ∈ range M, x p • f p)) (∑ p ∈ range M, x p • f p) - ∑ r ∈ range M, (((Gam ψ) ((tens (∑ p ∈ range M, x p • f p)) (f r))) ((tens (∑ p ∈ range M, x p • f p)) (f r)) + σ * ((Gam ψ) ((tens (∑ p ∈ range M, x p • f p)) (f r))) ((tens (f r)) (∑ p ∈ range M, x p • f p)))
    rw [← e, bsum] at this
    --> this : 0 ≤ ∑ i ∈ range M, ∑ j ∈ range M, x i * x j * (B (f i)) (f j)
    refine this.trans_eq ?_; sc p hp; sc q hq; rw [e]; simp only [g1, g2]; /-> p : ℕ;  hp : p < M;  q : ℕ;  hq : q < M  ⊢ x p * x q * ((9 - 3 * σ) * ((gam ψ) (f p)) (f q) - ∑ r ∈ range M, (((Gam ψ) ((tens (f p)) (f r))) ((tens (f q)) (f r)) + σ * ((Gam ψ) ((tens (f p)) (f r))) ((tens (f r)) (f q)))) = x p * ((9 - 3 * σ) * ((gam ψ) (f p)) (f q) - ∑ r ∈ range M, (((Gam ψ) ((tens (f p)) (f r))) ((tens (f q)) (f r)) + σ * ((Gam ψ) ((tens (f p)) (f r))) ((tens (f r)) (f q)))) * x q -/ ring
  intro g
  --> g : R1
  obtain ⟨o, ho⟩ : ∃ o : Fin 10 → RN → RN, ∀ i φ, (o i φ).fn = FockSpace.hop i g.fn g.fn φ.fn := ⟨fun i φ => .mk _ (FockSpace.rapid_hop i g.rapid g.rapid φ.rapid), fun _ _ => rfl⟩
  have o1 (i : Fin 10) (φ : RN) : rdm₁ φ.fn i g.fn g.fn = ip φ (o i φ) := by
    rw [ip_eq, rdm₁]; congr 1; ext; simp only [ho, fn_mk, FockSpace.hop]; /-> x✝ : Config 10  ⊢ RF.fn g (x✝ i) * RF.fn φ x✝ * ∫ (y : Space), RF.fn g y * RF.fn φ (Function.update x✝ i y) = RF.fn φ x✝ * (RF.fn g (x✝ i) * ∫ (y : Space), RF.fn g y * RF.fn φ (Function.update x✝ i y)) -/ ring
  have osw (i j : Fin 10) (φ : RN) : o i (sw i j φ) = sw i j (o j φ) := by
    ext x; /-> x : Config 10  ⊢ RF.fn (o i ((sw i j) φ)) x = ((sw i j) (o j φ)).fn x -/ simp [ho, FockSpace.hop, Function.update_comp_equiv]
  have oadd (i : Fin 10) (φ χ : RN) : o i (φ + σ • χ) = o i φ + σ • o i χ := by
    ext x; simp only [ho, fn_mk, FockSpace.hop, fn_add, fn_smul, mul_add, mul_left_comm _ σ]
    --> x : Config 10
    --> ⊢ RF.fn g (x i) * ∫ (y : Space), RF.fn g y * RF.fn φ (Function.update x i y) + σ * (RF.fn g y * RF.fn χ (Function.update x i y)) = (RF.fn g (x i) * ∫ (y : Space), RF.fn g y * RF.fn φ (Function.update x i y)) + σ * (RF.fn g (x i) * ∫ (y : Space), RF.fn g y * RF.fn χ (Function.update x i y))
    have a := φ.rapid; have b := χ.rapid
    --> a : Rapid (RF.fn φ);  b : Rapid (RF.fn χ)
    rw [integral_add (by fun_prop) (by fun_prop), integral_const_mul]; /-> ⊢ RF.fn g (x i) * ((∫ (a : Space), RF.fn g a * RF.fn φ (Function.update x i a)) + σ * ∫ (a : Space), RF.fn g a * RF.fn χ (Function.update x i a)) = … -/ ring
  let Φ := fun r => tens g (f r) + σ • tens (f r) g
  have K (i j : Fin 10) : ∑ r ∈ range M, r2 ψ i j (Φ r) (Φ r) + (if i = j then (2 + 2 * σ) * ip ψ (o i ψ) else 0) ≤
      (ip ψ (o i ψ) + σ * ip (sw i j ψ) (o i ψ)) + (ip ψ (o j ψ) + σ * ip (sw j i ψ) (o j ψ)) := by
    by_cases h : i = j
    --> h : i = j
    · have self : sw j j ψ = ψ := by ext; /-> x✝ : Config 10  ⊢ ((sw j j) ψ).fn x✝ = RF.fn ψ x✝ -/ simp
      simp only [h, r2, self, dite_true, if_true, LinearMap.zero_apply, sum_const_zero]; /-> ⊢ 0 + (2 + 2 * σ) * (ip ψ) (o j ψ) ≤ (ip ψ) (o j ψ) + σ * (ip ψ) (o j ψ) + ((ip ψ) (o j ψ) + σ * (ip ψ) (o j ψ)) -/ linarith
    --> h : ¬i = j
    let χ := ψ + σ • sw i j ψ
    have inj := Slice.injective_pair h
    --> inj : Function.Injective ![i, j]
    have sl (φ : RN) (x : Config 10) : Rapid fun y => φ.fn ((Slice.several _ inj).put x y) := 
      φ.rapid.comp (.of_leftInverse ((Tempered.const x).add ((Tempered.clm (Slice.several _ inj).embed).comp (Tempered.id.sub (.const _)))) (Slice.several _ inj).get.lipschitz ((Slice.several _ inj).get_put x))
    --> sl : ∀ (φ : RN) (x : Config 10), Rapid fun y => RF.fn φ ((Slice.several ![i, j] inj).put x y)
    have := (Slice.Lifts.sum (range M) fun r _ => lifts_r2 χ h (tens g (f r)) (tens g (f r))).le
      (lifts_rdm₁ χ.rapid inj 0 g.rapid.weight g.rapid.weight) fun x => bessel2 hf g (sl χ x)
    --> this : ∑ a ∈ range M, ((r2 χ i j) ((tens g) (f a))) ((tens g) (f a)) ≤ rdm₁ (RF.fn χ) (![i, j] 0) (RF.fn g) (RF.fn g)
    refine le_of_eq_of_le ?_ (this.trans_eq (Eq.symm ?_))
    --> ⊢ … = ∑ a ∈ range M, ((r2 χ i j) ((tens g) (f a))) ((tens g) (f a))
    · rw [if_neg h, add_zero]; sc r hr
      --> r : ℕ;  hr : r < M  ⊢ ((r2 ψ i j) (Φ r)) (Φ r) = ((r2 χ i j) ((tens g) (f r))) ((tens g) (f r))
      rw [← (lifts_r2 χ h _ _).2, ← (lifts_r2 ψ h _ _).2]; refine congrArg _ (funext fun x => ?_)
      --> x : Config 10
      --> ⊢ ((fun u => (∫ (y : Config 2), RF.fn (Φ r) y * u y) * ∫ (y : Config 2), RF.fn (Φ r) y * u y) fun y => RF.fn ψ ((Slice.several ![i, j] ⋯).put x y)) = (fun u => (∫ (y : Config 2), RF.fn ((tens g) (f r)) y * u y) * ∫ (y : Config 2), RF.fn ((tens g) (f r)) y * u y) fun y => RF.fn χ ((Slice.several ![i, j] ⋯).put x y)
      let u : R2 := .mk _ (sl ψ x)
      have : ip (Φ r) u = ip (tens g (f r)) (u + σ • sw 0 1 u) := by simp only [Φ]; bil; /-> ⊢ (ip ((tens g) (f r))) u + σ * (ip ((tens (f r)) g)) u = (ip ((tens g) (f r))) u + σ * (ip ((tens g) (f r))) ((sw 0 1) u) -/ rw [← ip_sw, sw_tens]
      simp only [ip_eq, u, fn_add, fn_smul, fn_sw, fn_mk, Slice.several_swap] at this
      --> this : ∫ (x_1 : Config 2), RF.fn (Φ r) x_1 * RF.fn ψ ((Slice.several ![i, j] inj).put x x_1) = ∫ (x_1 : Config 2), RF.fn ((tens g) (f r)) x_1 * (RF.fn ψ ((Slice.several ![i, j] inj).put x x_1) + σ * RF.fn ψ ((Slice.several ![i, j] inj).put x x_1 ∘ ⇑(Equiv.swap (![i, j] 0) (![i, j] 1))))
      simp only [this, χ, fn_add, fn_smul, fn_sw, Matrix.cons_val_zero, Matrix.cons_val_one]
    --> ⊢ … = rdm₁ (RF.fn χ) (![i, j] 0) (RF.fn g) (RF.fn g)
    · rw [Matrix.cons_val_zero, o1, oadd, osw]; simp only [χ]; bil; simp only [← ip_sw, sw_sw, sw_comm j i]
      --> ⊢ … + ((ip ψ) (o j ψ) + σ * (ip ((sw i j) ψ)) (o j ψ)) = (ip ψ) (o i ψ) + σ * (ip ((sw i j) ψ)) (o i ψ) + σ * ((ip ((sw i j) ψ)) (o j ψ) + σ * (ip ψ) (o j ψ))
      linear_combination (-ip ψ (o j ψ)) * hσ
  have T := sum_le_sum (s := univ) fun i _ => sum_le_sum (s := univ) fun j _ => K i j
  --> T : ∑ i, ∑ i_1, (∑ r ∈ range M, ((r2 ψ i i_1) (Φ r)) (Φ r) + if i = i_1 then (2 + 2 * σ) * (ip ψ) (o i ψ) else 0) ≤ ∑ i, ∑ i_1, ((ip ψ) (o i ψ) + σ * (ip ((sw i i_1) ψ)) (o i ψ) + ((ip ψ) (o i_1 ψ) + σ * (ip ((sw i_1 i) ψ)) (o i_1 ψ)))
  have G : ∑ i, ip ψ (o i ψ) = gam ψ g g := by unfold gam; bil; /-> ⊢ ∑ i, (ip ψ) (o i ψ) = ∑ d, ((rdmB (Slice.one d) ψ) g) g -/ simp only [r1_eq, o1]
  have R : ∑ i, ∑ j, (ip ψ (o i ψ) + σ * ip (sw i j ψ) (o i ψ)) = (10 - 2 * σ) * gam ψ g g := by
    rw [← G, mul_sum]; sc i hi; rw [sum_add_distrib, ← mul_sum, sum_sw S]; simp; /-> i : Fin 10;  hi : i ∈ univ  ⊢ 10 * (ip ψ) (o i ψ) + -(σ * (2 * (ip ψ) (o i ψ))) = (10 - 2 * σ) * (ip ψ) (o i ψ) -/ ring
  conv_rhs at T => rw [sum_congr rfl fun _ _ => sum_add_distrib, sum_add_distrib, R, sum_comm, R]
  --> T : … ≤ (10 - 2 * σ) * ((gam ψ) g) g + (10 - 2 * σ) * ((gam ψ) g) g
  simp only [sum_add_distrib, sum_ite_eq, mem_univ, if_true, ← mul_sum, G] at T
  --> T : ∑ x, ∑ x_1, ∑ r ∈ range M, ((r2 ψ x x_1) (Φ r)) (Φ r) + (2 + 2 * σ) * ((gam ψ) g) g ≤ …
  have L : ∑ i, ∑ j, ∑ r ∈ range M, r2 ψ i j (Φ r) (Φ r) = 2 * ∑ r ∈ range M, (Gam ψ (tens g (f r)) (tens g (f r)) + σ * Gam ψ (tens g (f r)) (tens (f r) g)) := by
    rw [sum3, mul_sum]; sc r hr
    --> r : ℕ;  hr : r < M  ⊢ ∑ i, ∑ j, ((r2 ψ i j) (Φ r)) (Φ r) = 2 * …
    trans Gam ψ (Φ r) (Φ r)
    --> ⊢ ∑ i, ∑ j, ((r2 ψ i j) (Φ r)) (Φ r) = ((Gam ψ) (Φ r)) (Φ r)
    · unfold Gam; /-> ⊢ ∑ i, ∑ j, ((r2 ψ i j) (Φ r)) (Φ r) = ((∑ i, ∑ j, r2 ψ i j) (Φ r)) (Φ r) -/ bil
    --> ⊢ ((Gam ψ) (Φ r)) (Φ r) = …
    simp only [Φ]; bil
    --> ⊢ … + σ * ((Gam ψ) ((tens (f r)) g)) ((tens g) (f r)) + σ * (… + σ * ((Gam ψ) ((tens (f r)) g)) ((tens (f r)) g)) = 2 * (((Gam ψ) ((tens g) (f r))) ((tens g) (f r)) + σ * ((Gam ψ) ((tens g) (f r))) ((tens (f r)) g))
    rw [Gam_swap S (f r) g g, Gam_swap S (f r) g (f r)]; /-> ⊢ … + … + σ * (((Gam ψ) ((tens g) (f r))) ((tens (f r)) g) + σ * ((Gam ψ) ((tens g) (f r))) ((tens g) (f r))) = 2 * (((Gam ψ) ((tens g) (f r))) ((tens g) (f r)) + σ * ((Gam ψ) ((tens g) (f r))) ((tens (f r)) g)) -/ linear_combination (Gam ψ (tens g (f r)) (tens g (f r))) * hσ
  linarith
end Lo
end
end

-- Module SosAlg
section
noncomputable section -- .
open QM Finset
open Numerics (psd)
namespace Lo
def s2 (M : ℕ) (g h : ℕ → ℕ → ℝ) := ∑ p ∈ range M, ∑ q ∈ range M, h p q * g p q
def s4 (M : ℕ) (G T : ℕ → ℕ → ℕ → ℕ → ℝ) := ∑ p ∈ range M, ∑ q ∈ range M, ∑ r ∈ range M, ∑ s ∈ range M, T p q r s * G p q r s
variable {M : ℕ}
theorem psd4_trace {Z K} (hZ : psd4 M Z) (s : ∀ p q r s, Z p q r s = Z r s p q) (hK : psd4 M K) : 0 ≤ s4 M K Z := by
  refine (trace_nonneg hZ (fun _ _ => s ..) hK).trans_eq ?_
  --> ⊢ ∑ i ∈ range (M * M), ∑ j ∈ range (M * M), Z (i / M) (i % M) (j / M) (j % M) * K (i / M) (i % M) (j / M) (j % M) = s4 M K Z
  rw [s4, ← sum_range_div_mod M M]; sc P hP; /-> P : ℕ;  hP : P < M * M  ⊢ ∑ j ∈ range (M * M), Z (P / M) (P % M) (j / M) (j % M) * K (P / M) (P % M) (j / M) (j % M) = ∑ r ∈ range M, ∑ s ∈ range M, Z (P / M) (P % M) r s * K (P / M) (P % M) r s -/ rw [← sum_range_div_mod M M]
def sosT (Z : ℕ → ℕ → ℕ → ℕ → ℕ → ℝ) (L : ℕ → ℕ → ℕ → ℝ) (a b c d : ℕ) : ℝ := Z 0 a c d b - Z 1 a c d b - 2 * Z 1 a d c b + Z 2 a b c d +
  dl b d * (L 2 a c - L 0 a c - L 1 a c) + dl b c * (L 1 a d - L 0 a d)
def sosH (M : ℕ) (Z : ℕ → ℕ → ℕ → ℕ → ℕ → ℝ) (L : ℕ → ℕ → ℕ → ℝ) (p r : ℕ) : ℝ :=
  ∑ q ∈ range M, (Z 0 p q r q + 3 * Z 1 p q r q - 2 * Z 2 p q r q + Z 2 p q q r + Z 2 q p r q - 2 * Z 2 q p q r) + 6 * L 0 p r + 12 * L 1 p r - 9 * L 2 p r - 2 * (∑ q ∈ range M, L 2 q q) * dl p r
theorem s2_add (g h k) : s2 M g (fun p q => h p q + k p q) = s2 M g h + s2 M g k := by simp only [s2, add_mul, sum_add_distrib]
theorem s2_sub (g h k) : s2 M g (fun p q => h p q - k p q) = s2 M g h - s2 M g k := by simp only [s2, sub_mul, sum_sub_distrib]
theorem s2_mul (g h) (c : ℝ) : s2 M g (fun p q => c * h p q) = c * s2 M g h := by simp only [s2, mul_assoc, mul_sum]
theorem s2_comm (g h) : s2 M g h = s2 M h g := by simp only [s2, mul_comm]
theorem s2_dl (g) : s2 M g dl = ∑ p ∈ range M, g p p := by unfold s2; sc p hp; /-> p : ℕ;  hp : p < M  ⊢ ∑ q ∈ range M, dl p q * g p q = g p p -/ simp [dl, hp]
theorem dl_s2 (g) : s2 M dl g = ∑ p ∈ range M, g p p := by rw [s2_comm, s2_dl]
theorem s4_add (g h k) : s4 M g (fun p q r s => h p q r s + k p q r s) = s4 M g h + s4 M g k := by simp only [s4, add_mul, sum_add_distrib]
theorem s4_sub (g h k) : s4 M g (fun p q r s => h p q r s - k p q r s) = s4 M g h - s4 M g k := by simp only [s4, sub_mul, sum_sub_distrib]
theorem s4_mul (g h) (c : ℝ) : s4 M g (fun p q r s => c * h p q r s) = c * s4 M g h := by simp only [s4, mul_assoc, mul_sum]
theorem s4_comm (g h) : s4 M g h = s4 M h g := by simp only [s4, mul_comm]
theorem sos {g G} (D : DQG M g G) (X : ∀ σ : ℝ, σ * σ = 1 → psd M fun p q => (9 - 3 * σ) * g p q - ∑ r ∈ range M, (G p r q r + σ * G p r r q))
    {Z : ℕ → ℕ → ℕ → ℕ → ℕ → ℝ} {L : ℕ → ℕ → ℕ → ℝ} (hZ : ∀ t, psd4 M (Z t)) (sZ : ∀ t p q r s, Z t p q r s = Z t r s p q) (hL : ∀ t < 3, psd M (L t)) (sL : ∀ t p q, L t p q = L t q p) :
    0 ≤ 4 * ∑ p ∈ range M, ∑ q ∈ range M, Z 2 p q p q - 2 * ∑ p ∈ range M, ∑ q ∈ range M, Z 2 p q q p + 20 * ∑ q ∈ range M, L 2 q q +
      s2 M g (sosH M Z L) + s4 M G (sosT Z L) := by
  have a (t : ℕ) {K} (h : psd4 M K) : 0 ≤ s4 M (Z t) K := s4_comm .. ▸ psd4_trace (hZ t) (sZ t) h
  have b (t : ℕ) (ht : t < 3) {K} (h : psd M K) : 0 ≤ s2 M (L t) K := s2_comm .. ▸ trace_nonneg (hL t ht) (sL t) h
  have a0 := a 0 D.G0; have a1 := a 1 D.G1
  --> a0 : 0 ≤ s4 M (Z 0) fun p q r s => dl q s * g p r + G p s q r
  --> a1 : 0 ≤ s4 M (Z 1) fun p q r s => 3 * (dl q s * g p r) - G p s q r - 2 * G p s r q
  have a2 := a 2 (K := fun p q r s => 4 * (dl q s * dl p r) - 2 * (dl q s * g p r) + dl q r * g p s - 2 * (dl q r * dl p s) + dl p s * g q r - 2 * (dl p r * g q s) + G p q r s)
    (psd_congr D.Q fun _ _ _ _ => by ring)
  --> a2 : 0 ≤ s4 M (Z 2) fun p q r s => 4 * (dl q s * dl p r) - 2 * (dl q s * g p r) + dl q r * g p s - 2 * (dl q r * dl p s) + dl p s * g q r - 2 * (dl p r * g q s) + G p q r s
  have b0 := b 0 (by decide) (X 1 (by simp)); have b1 := b 1 (by decide) (X (-1) (by simp)); have b2 := b 2 (by decide) D.Y
  --> b0 : 0 ≤ s2 M (L 0) fun p q => (9 - 3 * 1) * g p q - ∑ r ∈ range M, (G p r q r + 1 * G p r r q)
  --> b1 : 0 ≤ s2 M (L 1) fun p q => (9 - 3 * -1) * g p q - ∑ r ∈ range M, (G p r q r + -1 * G p r r q)
  --> b2 : 0 ≤ s2 M (L 2) fun p q => dl p q * (20 - 2 * ∑ r ∈ range M, g r r) - 9 * g p q + ∑ r ∈ range M, G p r q r
  have c1 (Z : ℕ → ℕ → ℕ → ℕ → ℝ) (g : ℕ → ℕ → ℝ) : s4 M Z (fun p q r s => dl q s * g p r) = s2 M g fun p r => ∑ q ∈ range M, Z p q r q := by
    simp only [s4, s2, sum_mul]; sc p hp; rw [sum_comm]; sc r hr; sc q hq; /-> p : ℕ;  hp : p < M;  r : ℕ;  hr : r < M;  q : ℕ;  hq : q < M  ⊢ ∑ x ∈ range M, dl q x * g p r * Z p q r x = Z p q r q * g p r -/ simp [dl, hq, mul_comm]
  have c2 (Z : ℕ → ℕ → ℕ → ℕ → ℝ) (g : ℕ → ℕ → ℝ) : s4 M Z (fun p q r s => dl q r * g p s) = s2 M g fun p r => ∑ q ∈ range M, Z p q q r := by
    simp only [s4, s2, sum_mul]; sc p hp; rw [sum3]; sc r hr; sc q hq; /-> p : ℕ;  hp : p < M;  r : ℕ;  hr : r < M;  q : ℕ;  hq : q < M  ⊢ ∑ j ∈ range M, dl q j * g p r * Z p q j r = Z p q q r * g p r -/ simp [dl, hq, mul_comm]
  have c3 (Z : ℕ → ℕ → ℕ → ℕ → ℝ) : s4 M Z (fun p q r s => dl p s * g q r) = s2 M g fun p r => ∑ q ∈ range M, Z q p r q := sum_comm.trans (c1 (fun p q => Z q p) g)
  have c4 (Z : ℕ → ℕ → ℕ → ℕ → ℝ) : s4 M Z (fun p q r s => dl p r * g q s) = s2 M g fun p r => ∑ q ∈ range M, Z q p q r := sum_comm.trans (c2 (fun p q => Z q p) g)
  have d1 (Z : ℕ → ℕ → ℕ → ℕ → ℝ) : s4 M Z (fun p q r s => G p s q r) = s4 M G fun a b c d => Z a c d b := by
    unfold s4; sc p hp; rw [sum3]; /-> p : ℕ;  hp : p < M  ⊢ ∑ k ∈ range M, ∑ i ∈ range M, ∑ j ∈ range M, (fun p q r s => G p s q r) p i j k * Z p i j k = ∑ q ∈ range M, ∑ r ∈ range M, ∑ s ∈ range M, (fun a b c d => Z a c d b) p q r s * G p q r s -/ simp only [mul_comm]
  have d2 (Z : ℕ → ℕ → ℕ → ℕ → ℝ) : s4 M Z (fun p q r s => G p s r q) = s4 M G fun a b c d => Z a d c b := by
    unfold s4; sc p hp; rw [sum3]; sc s hs; rw [sum_comm]; /-> p : ℕ;  hp : p < M;  s : ℕ;  hs : s < M  ⊢ ∑ y ∈ range M, ∑ x ∈ range M, (fun p q r s => G p s r q) p x y s * Z p x y s = ∑ r ∈ range M, ∑ s_1 ∈ range M, (fun a b c d => Z a d c b) p s r s_1 * G p s r s_1 -/ simp only [mul_comm]
  simp only [s4_add, s4_sub, s4_mul, c1, c2, c3, c4, d1, d2, s2_comm dl, s2_dl] at a0 a1 a2
  --> a0 : 0 ≤ (s2 M g fun p r => ∑ q ∈ range M, Z 0 p q r q) + s4 M G fun a b c d => Z 0 a c d b
  --> a1 : 0 ≤ ((3 * s2 M g fun p r => ∑ q ∈ range M, Z 1 p q r q) - s4 M G fun a b c d => Z 1 a c d b) - 2 * s4 M G fun a b c d => Z 1 a d c b
  --> a2 : 0 ≤ ((((4 * ∑ p ∈ range M, ∑ q ∈ range M, Z 2 p q p q - 2 * s2 M g fun p r => ∑ q ∈ range M, Z 2 p q r q) + s2 M g fun p r => ∑ q ∈ range M, Z 2 p q q r) - 2 * ∑ p ∈ range M, ∑ q ∈ range M, Z 2 p q q p + s2 M g fun p r => ∑ q ∈ range M, Z 2 q p r q) - 2 * s2 M g fun p r => ∑ q ∈ range M, Z 2 q p q r) + s4 M (Z 2) G
  simp only [mul_comm (dl _ _), sum_add_distrib, ← mul_sum, s2_add, s2_sub, s2_mul, s2_dl] at b0 b1 b2
  --> b0 : 0 ≤ (9 - 3 * 1) * s2 M (L 0) g - ((s2 M (L 0) fun p q => ∑ x ∈ range M, G p x q x) + 1 * s2 M (L 0) fun p q => ∑ i ∈ range M, G p i i q)
  --> b1 : 0 ≤ (9 - 3 * -1) * s2 M (L 1) g - ((s2 M (L 1) fun p q => ∑ x ∈ range M, G p x q x) + -1 * s2 M (L 1) fun p q => ∑ i ∈ range M, G p i i q)
  --> b2 : 0 ≤ (20 - 2 * ∑ r ∈ range M, g r r) * ∑ p ∈ range M, L 2 p p - 9 * s2 M (L 2) g + s2 M (L 2) fun p q => ∑ r ∈ range M, G p r q r
  simp only [s2_comm (L _)] at b0 b1 b2
  --> b0 : 0 ≤ (9 - 3 * 1) * s2 M g (L 0) - (s2 M (fun p q => ∑ x ∈ range M, G p x q x) (L 0) + 1 * s2 M (fun p q => ∑ i ∈ range M, G p i i q) (L 0))
  --> b1 : 0 ≤ (9 - 3 * -1) * s2 M g (L 1) - (s2 M (fun p q => ∑ x ∈ range M, G p x q x) (L 1) + -1 * s2 M (fun p q => ∑ i ∈ range M, G p i i q) (L 1))
  --> b2 : 0 ≤ … - 9 * s2 M g (L 2) + s2 M (fun p q => ∑ r ∈ range M, G p r q r) (L 2)
  rw [s4_comm (Z 2)] at a2
  --> a2 : 0 ≤ … + s4 M G (Z 2)
  unfold sosH sosT
  --> ⊢ 0 ≤ (… + s2 M g fun p r => ∑ q ∈ range M, (Z 0 p q r q + 3 * Z 1 p q r q - 2 * Z 2 p q r q + Z 2 p q q r + Z 2 q p r q - 2 * Z 2 q p q r) + 6 * L 0 p r + 12 * L 1 p r - 9 * L 2 p r - (2 * ∑ q ∈ range M, L 2 q q) * dl p r) + s4 M G fun a b c d => Z 0 a c d b - Z 1 a c d b - 2 * Z 1 a d c b + Z 2 a b c d + dl b d * (L 2 a c - L 0 a c - L 1 a c) + dl b c * (L 1 a d - L 0 a d)
  simp only [mul_sub (dl _ _), sum_add_distrib, sum_sub_distrib, ← mul_sum, s4_add, s4_sub, s4_mul, c1, c2, s2_add, s2_sub, s2_mul, s2_dl, dl_s2, s2_comm (L _)]
  linarith
end Lo
end
end

-- Module Exc
section
noncomputable section -- .
open QM Finset
namespace Lo
section
variable (m : SpinOrbitals (· % 2) (spinCount 10 5))
def nn (p : ℕ) : Fock →ₗ[ℝ] Fock := m.c p ∘ₗ m.a p
theorem a_nn {p q} (h : p ≠ q) (u) : m.a p (nn m q u) = nn m q (m.a p u) := by
  simp [nn, m.ac, SpinOrbitals.δ, h, m.aa p q]
theorem nn_comm (p q u) : nn m p (nn m q u) = nn m q (nn m p u) := by
  by_cases h : p = q
  --> h : p = q
  · rw [h]
  --> h : ¬p = q
  simp [nn, m.ac, SpinOrbitals.δ, h, Ne.symm h, m.aa p q, m.cc p q]
theorem nn_idem (p u) : nn m p (nn m p u) = nn m p u := by
  have : m.a p (m.a p u) = 0 := by linear_combination (norm := module) (1 / 2 : ℝ) • m.aa p p u
  simp [nn, m.ac, SpinOrbitals.δ, this]
theorem fp_nn (p u v) : fp (nn m p u) v = fp (m.a p u) (m.a p v) := m.adjoint ..
theorem nn_symm (p u v) : fp (nn m p u) v = fp u (nn m p v) := by rw [fp_nn, fp_comm, ← fp_nn, fp_comm]
def str : List ℕ → Fock → Fock
  | [], u => u
  | p :: l, u => str l (m.a p u)
theorem fp_str {l : List ℕ} (h : l.Nodup) {v} (hv : ∀ p ∈ l, nn m p v = v) (u) : fp v u = fp (str m l v) (str m l u) := by
  induction l generalizing u v with
  --> h : [].Nodup;  hv : ∀ p ∈ [], (nn m p) v = v  ⊢ (fp v) u = (fp (str m [] v)) (str m [] u)
  | nil => rfl
  | cons p l ih =>
    --> p : ℕ
    --> ih : l.Nodup → ∀ {v : Fock}, (∀ p ∈ l, (nn m p) v = v) → ∀ (u : Fock), (fp v) u = (fp (str m l v)) (str m l u)
    --> h : (p :: l).Nodup;  hv : ∀ p_1 ∈ p :: l, (nn m p_1) v = v
    --> ⊢ (fp v) u = (fp (str m (p :: l) v)) (str m (p :: l) u)
    rw [List.nodup_cons] at h
    --> h : p ∉ l ∧ l.Nodup
    rw [str, str, ← ih h.2 fun q hq => by rw [← a_nn m (by rintro rfl; exact h.1 hq), hv q (by simp [hq])], ← fp_nn, hv p (by simp)]
theorem str_over (s : ℕ) (l : List ℕ) (hl : ∀ p ∈ l, p % 2 = s) (u) (c : ℝ) (h : m.total s u = c • u) (hc : c < l.length) :
    fp (str m l u) (str m l u) = 0 := by
  induction l generalizing u c with
  | nil =>
    --> hl : ∀ p ∈ [], p % 2 = s;  hc : c < ↑[].length  ⊢ (fp (str m [] u)) (str m [] u) = 0
    have := m.le_total s ∅ u (by simp)
    --> this : ∑ p ∈ ∅, inner ℝ ((m.a p) u) ((m.a p) u) ≤ inner ℝ u ((m.total s) u)
    rw [h, real_inner_smul_right, sum_empty, ← fp_eq] at this
    --> this : 0 ≤ c * (fp u) u
    simp only [List.length_nil, Nat.cast_zero] at hc
    --> hc : c < 0
    rw [str]; /-> ⊢ (fp u) u = 0 -/ nlinarith [fp_nonneg u]
  | cons p l ih =>
    --> p : ℕ
    --> ih : (∀ p ∈ l, p % 2 = s) → ∀ (u : Fock) (c : ℝ), (m.total s) u = c • u → c < ↑l.length → (fp (str m l u)) (str m l u) = 0
    --> hl : ∀ p_1 ∈ p :: l, p_1 % 2 = s;  hc : c < ↑(p :: l).length
    --> ⊢ (fp (str m (p :: l) u)) (str m (p :: l) u) = 0
    refine ih (fun q hq => hl q (by simp [hq])) _ (c - 1) ?_ (by simp at hc; /-> hc : c < ↑l.length + 1  ⊢ c - 1 < ↑l.length -/ linarith)
    --> ⊢ (m.total s) ((m.a p) u) = (c - 1) • (m.a p) u
    simp [m.total_a, h, hl p, SpinOrbitals.δ, sub_smul]
theorem patterns (k : ℕ) : ∃ (ι : Type) (_ : Fintype ι) (v : ι → Fock), ∑ i, v i = m.Ψ ∧ ∀ i, ∃ b : ℕ → ℕ, (∀ p, b p ≤ 1) ∧
    (∀ p < k, nn m p (v i) = (b p : ℝ) • v i) ∧ ∀ w, (∀ p < k, nn m p w = (b p : ℝ) • w) → fp w m.Ψ = fp w (v i) := by
  induction k with
  --> ⊢ ∃ ι x v, ∑ i, v i = m.Ψ ∧ ∀ (i : ι), ∃ b, (∀ (p : ℕ), b p ≤ 1) ∧ (∀ p < 0, (nn m p) (v i) = ↑(b p) • v i) ∧ ∀ (w : Fock), (∀ p < 0, (nn m p) w = ↑(b p) • w) → (fp w) m.Ψ = (fp w) (v i)
  | zero => exact ⟨Unit, inferInstance, fun _ => m.Ψ, by simp, fun _ => ⟨0, by simp⟩⟩
  | succ k ih =>
    --> ih : ∃ ι x v, ∑ i, v i = m.Ψ ∧ ∀ (i : ι), ∃ b, (∀ (p : ℕ), b p ≤ 1) ∧ (∀ p < k, (nn m p) (v i) = ↑(b p) • v i) ∧ ∀ (w : Fock), (∀ p < k, (nn m p) w = ↑(b p) • w) → (fp w) m.Ψ = (fp w) (v i)
    --> ⊢ ∃ ι x v, ∑ i, v i = m.Ψ ∧ ∀ (i : ι), ∃ b, (∀ (p : ℕ), b p ≤ 1) ∧ (∀ p < k + 1, (nn m p) (v i) = ↑(b p) • v i) ∧ ∀ (w : Fock), (∀ p < k + 1, (nn m p) w = ↑(b p) • w) → (fp w) m.Ψ = (fp w) (v i)
    obtain ⟨ι, _, v, h1, h2⟩ := ih
    --> ι : Type;  w✝ : Fintype ι;  v : ι → Fock;  h1 : ∑ i, v i = m.Ψ
    --> h2 : ∀ (i : ι), ∃ b, (∀ (p : ℕ), b p ≤ 1) ∧ (∀ p < k, (nn m p) (v i) = ↑(b p) • v i) ∧ ∀ (w : Fock), (∀ p < k, (nn m p) w = ↑(b p) • w) → (fp w) m.Ψ = (fp w) (v i)
    refine ⟨ι × Bool, inferInstance, fun i => if i.2 then nn m k (v i.1) else v i.1 - nn m k (v i.1), by simp [Fintype.sum_prod_type, h1], fun ⟨i, z⟩ => ?_⟩
    --> x✝ : ι × Bool;  i : ι;  z : Bool
    --> ⊢ ∃ b, (∀ (p : ℕ), b p ≤ 1) ∧ (∀ p < k + 1, (nn m p) ((fun i => if i.2 = true then (nn m k) (v i.1) else v i.1 - (nn m k) (v i.1)) (i, z)) = ↑(b p) • (fun i => if i.2 = true then (nn m k) (v i.1) else v i.1 - (nn m k) (v i.1)) (i, z)) ∧ ∀ (w : Fock), … → (fp w) m.Ψ = (fp w) ((fun i => if i.2 = true then (nn m k) (v i.1) else v i.1 - (nn m k) (v i.1)) (i, z))
    obtain ⟨b, b1, b2, b3⟩ := h2 i
    --> b : ℕ → ℕ;  b1 : ∀ (p : ℕ), b p ≤ 1;  b2 : ∀ p < k, (nn m p) (v i) = ↑(b p) • v i
    --> b3 : ∀ (w : Fock), (∀ p < k, (nn m p) w = ↑(b p) • w) → (fp w) m.Ψ = (fp w) (v i)
    refine ⟨fun p => if p < k then b p else z.toNat, fun p => by dsimp only; split; exacts [b1 p, z.toNat_le], fun p hp => ?_, fun w hw => ?_⟩
    --> p : ℕ;  hp : p < k + 1  ⊢ … = ↑((fun p => if p < k then b p else z.toNat) p) • …
    · by_cases e : p < k
      --> e : p < k
      · cases z <;> simp [e, nn_comm m p k, b2 p e, smul_sub]
      --> e : ¬p < k
      obtain rfl : p = k := by omega
      --> ⊢ (nn m p) ((fun i => if i.2 = true then (nn m p) (v i.1) else v i.1 - (nn m p) (v i.1)) (i, z)) = ↑((fun p_1 => if p_1 < p then b p_1 else z.toNat) p) • (fun i => if i.2 = true then (nn m p) (v i.1) else v i.1 - (nn m p) (v i.1)) (i, z)
      cases z <;> simp [nn_idem]
    --> w : Fock;  hw : ∀ p < k + 1, (nn m p) w = ↑((fun p => if p < k then b p else z.toNat) p) • w
    · rw [b3 w fun p hp => by simpa [hp] using hw p (by omega)]
      --> ⊢ (fp w) (v i) = (fp w) ((fun i => if i.2 = true then (nn m k) (v i.1) else v i.1 - (nn m k) (v i.1)) (i, z))
      cases z <;> simp [← nn_symm, hw k]
end
open FockSpace in
def rems : {n : ℕ} → (Fin n → Label × Space → ℝ) → Fock → Fock
  | 0, _, u => u
  | _ + 1, F, u => rems (Fin.tail F) (remove (F 0) u)
open FockSpace in
theorem rems_zero {n} (F : Fin n → Label × Space → ℝ) (hF : ∀ i, Tame (F i)) (u : Fock) (h : ∀ k > n, ∀ z, u.part k z = 0)
    (h0 : ∫ z : Fin n → Label × Space, (∏ i, F i (z i)) * u.part n z = 0) : rems F u = 0 := by
  induction n generalizing u with
  | zero =>
    --> F : Fin 0 → Label × Space → ℝ;  hF : ∀ (i : Fin 0), Tame (F i)
    --> h : ∀ k > 0, ∀ (z : Fin k → Label × Space), Vec.part u k z = 0
    --> h0 : ∫ (z : Fin 0 → Label × Space), (∏ i, F i (z i)) * Vec.part u 0 z = 0
    ext k z
    --> k : ℕ;  z : Fin k → Label × Space  ⊢ Vec.part (rems F u) k z = Vec.part 0 k z
    rcases k with _ | k
    --> z : Fin 0 → Label × Space  ⊢ Vec.part (rems F u) 0 z = Vec.part 0 0 z
    · rw [integral_unique] at h0
      --> h0 : volume.real Set.univ • ((∏ i, F i (default i)) * Vec.part u 0 default) = 0
      simpa [rems, volume_pi, Measure.real, Subsingleton.elim _ z] using h0
    --> z : Fin (k + 1) → Label × Space  ⊢ Vec.part (rems F u) (k + 1) z = Vec.part 0 (k + 1) z
    · exact h _ (by omega) z
  | succ n ih =>
    --> ih : ∀ (F : Fin n → Label × Space → ℝ), (∀ (i : Fin n), Tame (F i)) → ∀ (u : Fock), (∀ k > n, ∀ (z : Fin k → Label × Space), Vec.part u k z = 0) → ∫ (z : Fin n → Label × Space), (∏ i, F i (z i)) * Vec.part u n z = 0 → rems F u = 0
    --> F : Fin (n + 1) → Label × Space → ℝ;  hF : ∀ (i : Fin (n + 1)), Tame (F i)
    --> h : ∀ k > n + 1, ∀ (z : Fin k → Label × Space), Vec.part u k z = 0
    --> h0 : ∫ (z : Fin (n + 1) → Label × Space), (∏ i, F i (z i)) * Vec.part u (n + 1) z = 0
    have T {n} (F : Fin n → Label × Space → ℝ) (hF : ∀ i, Tame (F i)) : Bounded fun z : Fin n → Label × Space => ∏ i, F i (z i) := by
      choose C hC using fun i => (hF i).bounded.bound
      --> C : Fin n → ℝ;  hC : ∀ (i : Fin n) (x : Label × Space), ‖F i x‖ ≤ C i
      exact ⟨Finset.measurable_prod _ fun i _ => (hF i).bounded.measurable.comp (measurable_pi_apply i), ∏ i, C i,
        fun z => by rw [norm_prod]; /-> z : Fin n → Label × Space  ⊢ ∏ b, ‖F b (z b)‖ ≤ ∏ i, C i -/ exact prod_le_prod (fun _ _ => norm_nonneg _) fun i _ => hC i _⟩
    refine ih _ (fun _ => hF _) _ (fun k hk z => by simp [part_remove _ (hF 0), lower, h (k + 1) (by omega)]) ?_
    --> ⊢ ∫ (z : Fin n → Label × Space), (∏ i, F i.succ (z i)) * ((remove (F 0)) u).part n z = 0
    rw [← h0, integral_cons ((T F hF).mul_tame (u.tame _))]
    --> ⊢ … = ∫ (z : Fin n → Label × Space) (y : Label × Space), (∏ i, F i (Fin.cons y z i)) * Vec.part u (n + 1) (Fin.cons y z)
    simp only [part_remove _ (hF 0), lower, ← integral_const_mul, Fin.prod_univ_succ, Fin.cons_zero, Fin.cons_succ, Fin.tail]
    --> ⊢ ∫ (z : Fin n → Label × Space) (a : Label × Space), (∏ i, F i.succ (z i)) * (F 0 a * Vec.part u (n + 1) (Fin.cons a z)) = ∫ (z : Fin n → Label × Space) (y : Label × Space), (F 0 y * ∏ x, F x.succ (z x)) * Vec.part u (n + 1) (Fin.cons y z)
    congr 1; ext z; congr 1; ext y; /-> z : Fin n → Label × Space;  y : Label × Space  ⊢ (∏ i, F i.succ (z i)) * (F 0 y * Vec.part u (n + 1) (Fin.cons y z)) = … -/ ring
def ovl (φ : ℕ → R1) (a : Fin 10 → ℕ) (ψ : Config 10 → ℝ) : ℝ := ∫ x : Config 10, (∏ i, (φ (a i)).fn (x i)) * ψ x
variable {ψ : RN} {φ : ℕ → R1}
theorem weight_prod (φ : ℕ → R1) (a : Fin 10 → ℕ) : Weight fun x : Config 10 => ∏ i, (φ (a i)).fn (x i) := by
  have K (g : Fin 10 → Space → ℝ) (h : ∀ i, Rapid (g i)) : Rapid fun x : Config 10 => ∏ i, g i (x i) := by fun_prop
  exact (K _ fun i => RF.rapid _).weight
open FockSpace in
theorem rems_ovl (S : St ψ) (a) (h : ovl φ a ψ.fn = 0) : rems (fun i : Fin 10 => tag ⟨spin 5 i, 0⟩ (φ (a i)).fn) (em ψ) = 0 := by
  refine rems_zero _ (fun i => tame_orbital _ (RF.rapid _)) _ (fun k hk z => by simp [em, Fock.embed, part_place (tame ψ.rapid), hk.ne']) ?_
  --> ⊢ ∫ (z : Fin 10 → Label × Space), (∏ i, tag { spin := spin 5 i, copy := 0 } (RF.fn (φ (a i))) (z i)) * Vec.part (em ψ) 10 z = 0
  have e (z : Fin 10 → Label × Space) : ∏ i, tag ⟨spin 5 i, 0⟩ (φ (a i)).fn (z i) = withSpin 5 (fun x : Config 10 => ∏ i, (φ (a i)).fn (x i)) z := by
    simp only [withSpin, tag, prod_mul_distrib, Function.comp]; congr 1
    --> ⊢ (∏ x, if (z x).1 = { spin := spin 5 x, copy := 0 } then 1 else 0) = if Prod.fst ∘ z = labels 5 then 1 else 0
    split_ifs with k
    --> k : Prod.fst ∘ z = labels 5  ⊢ (∏ x, if (z x).1 = { spin := spin 5 x, copy := 0 } then 1 else 0) = 1
    · exact prod_eq_one fun i _ => if_pos (congrFun k i)
    --> k : ¬Prod.fst ∘ z = labels 5  ⊢ (∏ x, if (z x).1 = { spin := spin 5 x, copy := 0 } then 1 else 0) = 0
    · obtain ⟨i, hi⟩ := Function.ne_iff.1 k
      --> i : Fin 10;  hi : (Prod.fst ∘ z) i ≠ labels 5 i
      exact prod_eq_zero (mem_univ i) (if_neg hi)
  simp only [e, em, Fock.embed, part_smul, part_place (tame ψ.rapid), Pi.single_eq_same, mul_left_comm _ (_⁻¹ : ℝ), integral_const_mul, integral_withSpin S.pauli]
  --> ⊢ (√(symmetries 10 5))⁻¹ * (symmetries 10 5 * ∫ (x : Config 10), RF.fn ψ x * ∏ i, RF.fn (φ (a i)) (x i)) = 0
  simp only [mul_comm (ψ.fn _)]; /-> ⊢ (√(symmetries 10 5))⁻¹ * (symmetries 10 5 * ∫ (x : Config 10), (∏ i, RF.fn (φ (a i)) (x i)) * RF.fn ψ x) = 0 -/ rw [← ovl, h, mul_zero, mul_zero]
def oc0 : Fin 10 → ℕ := ![0, 1, 2, 3, 4, 0, 1, 2, 3, 4]
def oc1 : Fin 10 → ℕ := ![0, 1, 2, 3, 5, 0, 1, 2, 3, 4]
def oc2 : Fin 10 → ℕ := ![0, 1, 2, 3, 4, 0, 1, 2, 3, 5]
theorem ovl_spin (S : St ψ) : ovl φ oc2 ψ.fn = ovl φ oc1 ψ.fn := by
  have P (a : Fin 10 → ℕ) (i j : Fin 10) : ovl φ (a ∘ Equiv.swap i j) ψ.fn = ovl φ a (sw i j ψ).fn := by
    rw [ovl, ← Antisymmetry.integral_permute (Equiv.swap i j), ovl]; congr 1; ext x; congr 1
    --> x : Config 10
    --> ⊢ ∏ i_1, RF.fn (φ ((a ∘ ⇑(Equiv.swap i j)) i_1)) ((x ∘ ⇑(Equiv.swap i j)) i_1) = ∏ i, RF.fn (φ (a i)) (x i)
    exact Equiv.prod_comp (Equiv.swap i j) fun k => (φ (a k)).fn (x k)
  have Z (a : Fin 10 → ℕ) (h : ∃ i j : Fin 10, i ≠ j ∧ (i.val < 5 ↔ j.val < 5) ∧ a i = a j) : ovl φ a ψ.fn = 0 := by
    obtain ⟨i, j, h, k, e⟩ := h
    --> i j : Fin 10;  h : i ≠ j;  k : ↑i < 5 ↔ ↑j < 5;  e : a i = a j
    have := P a i j
    --> this : ovl φ (a ∘ ⇑(Equiv.swap i j)) (RF.fn ψ) = ovl φ a ((sw i j) ψ).fn
    rw [show a ∘ Equiv.swap i j = a from funext (Equiv.apply_swap_eq_self e)] at this
    --> this : ovl φ a (RF.fn ψ) = ovl φ a ((sw i j) ψ).fn
    simp only [ovl, fn_sw, S.pauli i j h k, mul_neg, integral_neg] at this ⊢; /-> this : ∫ (x : Config 10), (∏ i, RF.fn (φ (a i)) (x i)) * RF.fn ψ x = -∫ (a_1 : Config 10), (∏ i, RF.fn (φ (a i)) (a_1 i)) * RF.fn ψ a_1  ⊢ ∫ (x : Config 10), (∏ i, RF.fn (φ (a i)) (x i)) * RF.fn ψ x = 0 -/ linarith
  have : ovl φ oc1 ψ.fn = ∑ i : Fin 10 with i.val < 5, ovl φ (oc1 ∘ Equiv.swap i 9) ψ.fn := by
    simp only [P]; unfold ovl
    --> ⊢ ∫ (x : Config 10), (∏ i, RF.fn (φ (oc1 i)) (x i)) * RF.fn ψ x = ∑ x with ↑x < 5, ∫ (x_1 : Config 10), (∏ i, RF.fn (φ (oc1 i)) (x_1 i)) * ((sw x 9) ψ).fn x_1
    rw [← integral_finsetSum _ fun i _ => ((weight_prod φ oc1).mul_rapid (RF.rapid _)).integrable]
    --> ⊢ … = ∫ (a : Config 10), ∑ i with ↑i < 5, (∏ i, RF.fn (φ (oc1 i)) (a i)) * ((sw i 9) ψ).fn a
    congr 1; ext x; rw [← mul_sum, S.pure 9 (by decide) x]; /-> x : Config 10  ⊢ (∏ i, RF.fn (φ (oc1 i)) (x i)) * ∑ i with ↑i < 5, RF.fn ψ (x ∘ ⇑(Equiv.swap i 9)) = (∏ i, RF.fn (φ (oc1 i)) (x i)) * ∑ i with ↑i < 5, ((sw i 9) ψ).fn x -/ rfl
  rw [this, sum_eq_single_of_mem 4 (by decide) fun i h k => Z _ (by revert i; /-> ⊢ ∀ i ∈ {i | ↑i < 5}, i ≠ 4 → ∃ i_1 j, i_1 ≠ j ∧ (↑i_1 < 5 ↔ ↑j < 5) ∧ (oc1 ∘ ⇑(Equiv.swap i 9)) i_1 = (oc1 ∘ ⇑(Equiv.swap i 9)) j -/ decide)]
  --> ⊢ ovl φ oc2 (RF.fn ψ) = ovl φ (oc1 ∘ ⇑(Equiv.swap 4 9)) (RF.fn ψ)
  congr 1; /-> ⊢ oc2 = oc1 ∘ ⇑(Equiv.swap 4 9) -/ decide
def sel6 (x0 x1 x2 x3 x4 x5 i : ℕ) : ℕ := if i = 0 then x0 else if i = 1 then x1 else if i = 2 then x2 else if i = 3 then x3 else if i = 4 then x4 else x5
theorem excited (S : St ψ) (hφ : Sub1 6 φ) (k : ℕ) (h0 : 0 < k → ovl φ oc0 ψ.fn = 0) (h1 : 1 < k → ovl φ oc1 ψ.fn = 0) (c : ℝ) (u : ℕ → ℝ) (w : ℕ → ℕ → ℝ)
    (H : ∀ x0 < 3, ∀ x1 < 3, ∀ x2 < 3, ∀ x3 < 3, ∀ x4 < 3, ∀ x5 < 3, 10 < x0 + x1 + x2 + x3 + x4 + x5 ∨ (x0 + x1 + x2 + x3 = 8 ∧ x4 + x5 = 2 ∧ x5 < k ∧ x5 < 2) ∨
      0 ≤ c + ∑ i ∈ range 6, (u i * (sel6 x0 x1 x2 x3 x4 x5 i : ℝ) + ∑ j ∈ range 6, w i j * ((sel6 x0 x1 x2 x3 x4 x5 i : ℝ) * (sel6 x0 x1 x2 x3 x4 x5 j - dl i j)))) :
    0 ≤ c + ∑ i ∈ range 6, (u i * g1 ψ φ i i + ∑ j ∈ range 6, w i j * g2 ψ φ i j i j) := by
  obtain ⟨m, m0, m1, m2⟩ := modes S hφ
  --> m : SpinOrbitals (fun x => x % 2) (spinCount 10 5);  m0 : m.Ψ = em ψ
  --> m1 : ∀ p < 2 * 6, (m.a p) (em ψ) = ((des (p % 2)) (φ (p / 2))) (em ψ)
  --> m2 : ∀ (p s : ℕ) (g : R1) (u : Fock), (m.a p) (((des s) g) u) = -((des s) g) ((m.a p) u)
  have ag {n} (a : Fin n → ℕ) (ha : ∀ i, a i < 12) (v : Fock) (hv : ∀ p < 12, m.a p v = des (p % 2) (φ (p / 2)) v) :
      str m (List.ofFn a) v = rems (fun i => FockSpace.tag ⟨a i % 2, 0⟩ (φ (a i / 2)).fn) v := by
    induction n generalizing v with
    --> a : Fin 0 → ℕ;  ha : ∀ (i : Fin 0), a i < 12
    | zero => rfl
    | succ n ih =>
      --> ih : ∀ (a : Fin n → ℕ), (∀ (i : Fin n), a i < 12) → ∀ (v : Fock), (∀ p < 12, (m.a p) v = ((des (p % 2)) (φ (p / 2))) v) → str m (List.ofFn a) v = rems (fun i => FockSpace.tag { spin := a i % 2, copy := 0 } (RF.fn (φ (a i / 2)))) v
      --> a : Fin (n + 1) → ℕ;  ha : ∀ (i : Fin (n + 1)), a i < 12
      rw [List.ofFn_succ, str, hv _ (ha 0), ih _ (fun _ => ha _) _ fun p hp => by rw [m2, hv p hp, ← des_des]]; /-> ⊢ rems (fun i => FockSpace.tag { spin := a i.succ % 2, copy := 0 } (RF.fn (φ (a i.succ / 2)))) (((des (a 0 % 2)) (φ (a 0 / 2))) v) = … -/ rfl
  have kill (a : Fin 10 → ℕ) (ha : ∀ i, a i < 6) (h : ovl φ a ψ.fn = 0) : str m (List.ofFn fun i => 2 * a i + spin 5 i) m.Ψ = 0 := by
    have s (i : Fin 10) : spin 5 i < 2 := by unfold spin; /-> ⊢ (if ↑i < 5 then 0 else 1) < 2 -/ split <;> omega
    rw [m0, ag _ (fun i => by have := ha i; have := s i; omega) _ m1, ← rems_ovl S a h]
    --> ⊢ rems (fun i => FockSpace.tag { spin := (2 * a i + spin 5 i) % 2, copy := 0 } (RF.fn (φ ((2 * a i + spin 5 i) / 2)))) (em ψ) = rems (fun i => FockSpace.tag { spin := spin 5 i, copy := 0 } (RF.fn (φ (a i)))) (em ψ)
    congr 1; ext1 i; have := s i; /-> i : Fin 10;  this : spin 5 i < 2  ⊢ FockSpace.tag { spin := (2 * a i + spin 5 i) % 2, copy := 0 } (RF.fn (φ ((2 * a i + spin 5 i) / 2))) = FockSpace.tag { spin := spin 5 i, copy := 0 } (RF.fn (φ (a i))) -/ rw [show (2 * a i + spin 5 i) % 2 = spin 5 i by omega, show (2 * a i + spin 5 i) / 2 = a i by omega]
  obtain ⟨N, hN⟩ : ∃ N : ℕ → Fock →ₗ[ℝ] Fock, ∀ i, N i = ∑ s ∈ range 2, nn m (2 * i + s) := ⟨_, fun _ => rfl⟩
  have once {p s} (hp : p < 6) (hs : s < 2) : m.a (2 * p + s) (em ψ) = des s (φ p) (em ψ) := by
    rw [m1 _ (by omega), show (2 * p + s) % 2 = s by omega, show (2 * p + s) / 2 = p by omega]
  have A {i} (hi : i < 6) : g1 ψ φ i i = fp (N i m.Ψ) m.Ψ := by
    rw [g1, gam_fock S, hN]; bil; sc s hs; /-> s : ℕ;  hs : s < 2  ⊢ (fp (((des s) (φ i)) (em ψ))) (((des s) (φ i)) (em ψ)) = (fp ((nn m (2 * i + s)) m.Ψ)) m.Ψ -/ rw [fp_nn, m0, once hi hs]
  have B {i j} (hi : i < 6) (hj : j < 6) : g2 ψ φ i j i j = fp (N i (N j m.Ψ)) m.Ψ - dl i j * fp (N i m.Ψ) m.Ψ := by
    rw [g2, Gam_fock S, hN i]; bil; rw [mul_sum, ← sum_sub_distrib]; sc s hs
    --> s : ℕ;  hs : s < 2
    --> ⊢ ∑ t ∈ range 2, (fp (((des t) (φ j)) (((des s) (φ i)) (em ψ)))) (((des t) (φ j)) (((des s) (φ i)) (em ψ))) = (fp ((nn m (2 * i + s)) ((N j) m.Ψ))) m.Ψ - dl i j * (fp ((nn m (2 * i + s)) m.Ψ)) m.Ψ
    have K (p q : ℕ) : fp (nn m p (nn m q m.Ψ)) m.Ψ = fp (m.a q (m.a p m.Ψ)) (m.a q (m.a p m.Ψ)) + SpinOrbitals.δ p q * fp (nn m p m.Ψ) m.Ψ := by
      rw [fp_nn, fp_nn, nn, LinearMap.comp_apply, m.ac, m.aa p q]; bil
      --> ⊢ SpinOrbitals.δ p q * (fp ((m.a q) m.Ψ)) ((m.a p) m.Ψ) - (-fp ((m.c q) ((m.a q) ((m.a p) m.Ψ)))) ((m.a p) m.Ψ) = … + SpinOrbitals.δ p q * (fp ((m.a p) m.Ψ)) ((m.a p) m.Ψ)
      simp only [LinearMap.neg_apply, fp_eq, m.adjoint, SpinOrbitals.δ]; /-> ⊢ (if p = q then 1 else 0) * inner ℝ ((m.a q) m.Ψ) ((m.a p) m.Ψ) - -inner ℝ ((m.a q) ((m.a p) m.Ψ)) ((m.a q) ((m.a p) m.Ψ)) = inner ℝ ((m.a q) ((m.a p) m.Ψ)) ((m.a q) ((m.a p) m.Ψ)) + (if p = q then 1 else 0) * inner ℝ ((m.a p) m.Ψ) ((m.a p) m.Ψ) -/ split <;> simp [*, add_comm]
    rw [hN]; bil; simp only [K, sum_add_distrib, ← sum_mul]
    --> ⊢ … = ∑ x ∈ range 2, (fp ((m.a (2 * j + x)) ((m.a (2 * i + s)) m.Ψ))) ((m.a (2 * j + x)) ((m.a (2 * i + s)) m.Ψ)) + (∑ i_1 ∈ range 2, SpinOrbitals.δ (2 * i + s) (2 * j + i_1)) * (fp ((nn m (2 * i + s)) m.Ψ)) m.Ψ - …
    rw [show ∑ t ∈ range 2, SpinOrbitals.δ (2 * i + s) (2 * j + t) = dl i j by
      simp only [sum_range_succ, sum_range_zero, SpinOrbitals.δ, dl]; split_ifs <;> first | omega | simp, add_sub_cancel_right]
    --> ⊢ ∑ t ∈ range 2, (fp (((des t) (φ j)) (((des s) (φ i)) (em ψ)))) (((des t) (φ j)) (((des s) (φ i)) (em ψ))) = ∑ x ∈ range 2, (fp ((m.a (2 * j + x)) ((m.a (2 * i + s)) m.Ψ))) ((m.a (2 * j + x)) ((m.a (2 * i + s)) m.Ψ))
    sc t ht; /-> t : ℕ;  ht : t < 2  ⊢ … = (fp ((m.a (2 * j + t)) ((m.a (2 * i + s)) m.Ψ))) ((m.a (2 * j + t)) ((m.a (2 * i + s)) m.Ψ)) -/ rw [m0, once hi hs, m2, once hj ht, ← des_des]
  let L : Fock →ₗ[ℝ] Fock := c • LinearMap.id + ∑ i ∈ range 6, (u i • N i + ∑ j ∈ range 6, w i j • (N i ∘ₗ N j - dl i j • N i))
  have hL (v : Fock) : fp (L v) m.Ψ = c * fp v m.Ψ + ∑ i ∈ range 6, (u i * fp (N i v) m.Ψ + ∑ j ∈ range 6, w i j * (fp (N i (N j v)) m.Ψ - dl i j * fp (N i v) m.Ψ)) := by
    simp only [L]; bil; /-> ⊢ c * (fp (LinearMap.id v)) m.Ψ + ∑ x ∈ range 6, (u x * (fp ((N x) v)) m.Ψ + ∑ x_1 ∈ range 6, w x x_1 * ((fp ((N x ∘ₗ N x_1) v)) m.Ψ - dl x x_1 * (fp ((N x) v)) m.Ψ)) = … -/ rfl
  suffices K : 0 ≤ fp (L m.Ψ) m.Ψ by
    --> K : 0 ≤ (fp (L m.Ψ)) m.Ψ
    rw [hL, fp_eq m.Ψ, m.normal, mul_one] at K
    --> K : 0 ≤ c + ∑ i ∈ range 6, (u i * (fp ((N i) m.Ψ)) m.Ψ + ∑ j ∈ range 6, w i j * ((fp ((N i) ((N j) m.Ψ))) m.Ψ - dl i j * (fp ((N i) m.Ψ)) m.Ψ))
    refine K.trans_eq (congrArg _ ?_); sc i hi; rw [A hi]; refine congrArg _ ?_; sc j hj; /-> i : ℕ;  hi : i < 6;  j : ℕ;  hj : j < 6  ⊢ w i j * ((fp ((N i) ((N j) m.Ψ))) m.Ψ - dl i j * (fp ((N i) m.Ψ)) m.Ψ) = w i j * g2 ψ φ i j i j -/ rw [B hi hj]
  obtain ⟨ι, _, v, v1, v2⟩ := patterns m 12
  --> ι : Type;  w✝ : Fintype ι;  v : ι → Fock;  v1 : ∑ i, v i = m.Ψ
  --> v2 : ∀ (i : ι), ∃ b, (∀ (p : ℕ), b p ≤ 1) ∧ (∀ p < 12, (nn m p) (v i) = ↑(b p) • v i) ∧ ∀ (w : Fock), (∀ p < 12, (nn m p) w = ↑(b p) • w) → (fp w) m.Ψ = (fp w) (v i)
  nth_rw 1 [← v1]; rw [map_sum, map_sum, LinearMap.sum_apply]
  --> ⊢ 0 ≤ ∑ d, (fp (L (v d))) m.Ψ
  refine sum_nonneg fun z _ => ?_
  --> z : ι;  x✝ : z ∈ univ  ⊢ 0 ≤ (fp (L (v z))) m.Ψ
  obtain ⟨b, b1, b2, b3⟩ := v2 z
  --> b : ℕ → ℕ;  b1 : ∀ (p : ℕ), b p ≤ 1;  b2 : ∀ p < 12, (nn m p) (v z) = ↑(b p) • v z
  --> b3 : ∀ (w : Fock), (∀ p < 12, (nn m p) w = ↑(b p) • w) → (fp w) m.Ψ = (fp w) (v z)
  have E {i} (hi : i < 6) : N i (v z) = (sel6 (b 0 + b 1) (b 2 + b 3) (b 4 + b 5) (b 6 + b 7) (b 8 + b 9) (b 10 + b 11) i : ℝ) • v z := by
    rw [hN, sum_range_succ, sum_range_one, LinearMap.add_apply, b2 _ (by omega), b2 _ (by omega), ← add_smul, ← Nat.cast_add]
    --> ⊢ ↑(b (2 * i + 0) + b (2 * i + 1)) • v z = …
    interval_cases i <;> rfl
  have zero (l : List ℕ) (h : fp (str m l m.Ψ) (str m l m.Ψ) = 0) (hl : l.Nodup ∧ ∀ p ∈ l, p < 12) (hb : ∀ p ∈ l, b p = 1) : fp (v z) m.Ψ = 0 := by
    rw [fp_str m hl.1 fun p hp => by rw [b2 p (hl.2 p hp), hb p hp]; /-> p : ℕ;  hp : p ∈ l  ⊢ ↑1 • v z = v z -/ simp]
    --> ⊢ (fp (str m l (v z))) (str m l m.Ψ) = 0
    have := real_inner_mul_inner_self_le (str m l (v z)) (str m l m.Ψ)
    --> this : inner ℝ (str m l (v z)) (str m l m.Ψ) * inner ℝ (str m l (v z)) (str m l m.Ψ) ≤ inner ℝ (str m l (v z)) (str m l (v z)) * inner ℝ (str m l m.Ψ) (str m l m.Ψ)
    simp only [← fp_eq, h, mul_zero] at this; /-> this : (fp (str m l (v z))) (str m l m.Ψ) * (fp (str m l (v z))) (str m l m.Ψ) ≤ 0 -/ nlinarith
  have lt (p q : ℕ) : b p + b q < 3 := by have := b1 p; have := b1 q; /-> this✝ : b p ≤ 1;  this : b q ≤ 1 -/ omega
  have H := H _ (lt 0 1) _ (lt 2 3) _ (lt 4 5) _ (lt 6 7) _ (lt 8 9) _ (lt 10 11)
  generalize sel6 _ _ _ _ _ _ = x at E H
  --> x : ℕ → ℕ;  E : ∀ {i : ℕ}, i < 6 → (N i) (v z) = ↑(x i) • v z
  --> H : 10 < b 0 + b 1 + (b 2 + b 3) + (b 4 + b 5) + (b 6 + b 7) + (b 8 + b 9) + (b 10 + b 11) ∨ b 0 + b 1 + (b 2 + b 3) + (b 4 + b 5) + (b 6 + b 7) = 8 ∧ b 8 + b 9 + (b 10 + b 11) = 2 ∧ b 10 + b 11 < k ∧ b 10 + b 11 < 2 ∨ 0 ≤ c + ∑ i ∈ range 6, (u i * ↑(x i) + ∑ j ∈ range 6, w i j * (↑(x i) * (↑(x j) - dl i j)))
  have V : fp (L (v z)) m.Ψ = (c + ∑ i ∈ range 6, (u i * (x i : ℝ) + ∑ j ∈ range 6, w i j * ((x i : ℝ) * (x j - dl i j)))) * fp (v z) m.Ψ := by
    rw [hL, add_mul, sum_mul]; refine congrArg _ ?_; sc i hi
    --> i : ℕ;  hi : i < 6
    --> ⊢ u i * (fp ((N i) (v z))) m.Ψ + ∑ j ∈ range 6, w i j * ((fp ((N i) ((N j) (v z)))) m.Ψ - dl i j * (fp ((N i) (v z))) m.Ψ) = … * (fp (v z)) m.Ψ
    rw [add_mul, sum_mul]; refine congrArg₂ _ (by rw [E hi]; bil; ring) ?_
    --> ⊢ … = ∑ i_1 ∈ range 6, w i i_1 * (↑(x i) * (↑(x i_1) - dl i i_1)) * (fp (v z)) m.Ψ
    sc j hj; rw [E hj, map_smul, E hi]; bil; /-> j : ℕ;  hj : j < 6  ⊢ w i j * (↑(x j) * (↑(x i) * (fp (v z)) m.Ψ) - dl i j * (↑(x i) * (fp (v z)) m.Ψ)) = w i j * (↑(x i) * (↑(x j) - dl i j)) * (fp (v z)) m.Ψ -/ ring
  rw [V]
  --> ⊢ 0 ≤ (c + ∑ i ∈ range 6, (u i * ↑(x i) + ∑ j ∈ range 6, w i j * (↑(x i) * (↑(x j) - dl i j)))) * (fp (v z)) m.Ψ
  rcases or_assoc.2 H with H | H; swap
  --> H : 0 ≤ c + ∑ i ∈ range 6, (u i * ↑(x i) + ∑ j ∈ range 6, w i j * (↑(x i) * (↑(x j) - dl i j)))
  · exact mul_nonneg H (b3 _ b2 ▸ fp_nonneg _)
  --> H : 10 < b 0 + b 1 + (b 2 + b 3) + (b 4 + b 5) + (b 6 + b 7) + (b 8 + b 9) + (b 10 + b 11) ∨ b 0 + b 1 + (b 2 + b 3) + (b 4 + b 5) + (b 6 + b 7) = 8 ∧ b 8 + b 9 + (b 10 + b 11) = 2 ∧ b 10 + b 11 < k ∧ b 10 + b 11 < 2
  suffices K : fp (v z) m.Ψ = 0 by rw [K, mul_zero]
  have C : (∀ p ∈ [0, 2, 4, 6, 8, 10], b p = 1) ∨ (∀ p ∈ [1, 3, 5, 7, 9, 11], b p = 1) ∨ (0 < k ∧ ∀ p ∈ [0, 2, 4, 6, 8, 1, 3, 5, 7, 9], b p = 1) ∨
      (1 < k ∧ ∀ p ∈ [0, 2, 4, 6, 10, 1, 3, 5, 7, 9], b p = 1) ∨ (1 < k ∧ ∀ p ∈ [0, 2, 4, 6, 8, 1, 3, 5, 7, 11], b p = 1) := by
    clear * - b1 H
    have := b1 0; have := b1 1; have := b1 2; have := b1 3; have := b1 4; have := b1 5
    --> this✝⁴ : b 0 ≤ 1;  this✝³ : b 1 ≤ 1;  this✝² : b 2 ≤ 1;  this✝¹ : b 3 ≤ 1;  this✝ : b 4 ≤ 1
    --> this : b 5 ≤ 1
    have := b1 6; have := b1 7; have := b1 8; have := b1 9; have := b1 10; have := b1 11
    --> this✝⁴ : b 6 ≤ 1;  this✝³ : b 7 ≤ 1;  this✝² : b 8 ≤ 1;  this✝¹ : b 9 ≤ 1;  this✝ : b 10 ≤ 1
    --> this : b 11 ≤ 1
    simp only [List.forall_mem_cons, List.not_mem_nil, false_imp_iff, implies_true, and_true]; clear b1; grind (splits := 40)
  rcases C with C | C | C | C | C
  --> C : ∀ p ∈ [0, 2, 4, 6, 8, 10], b p = 1
  · exact zero _ (str_over m 0 _ (by decide) _ _ (m.total_Ψ 0) (by norm_num [spinCount])) (by decide) C
  --> C : ∀ p ∈ [1, 3, 5, 7, 9, 11], b p = 1
  · exact zero _ (str_over m 1 _ (by decide) _ _ (m.total_Ψ 1) (by norm_num [spinCount])) (by decide) C
  --> C : 0 < k ∧ ∀ p ∈ [0, 2, 4, 6, 8, 1, 3, 5, 7, 9], b p = 1
  · exact zero (List.ofFn fun i => 2 * oc0 i + spin 5 i) (by rw [kill oc0 (by decide) (h0 C.1), map_zero]) (by decide) C.2
  --> C : 1 < k ∧ ∀ p ∈ [0, 2, 4, 6, 10, 1, 3, 5, 7, 9], b p = 1
  · exact zero (List.ofFn fun i => 2 * oc1 i + spin 5 i) (by rw [kill oc1 (by decide) (h1 C.1), map_zero]) (by decide) C.2
  --> C : 1 < k ∧ ∀ p ∈ [0, 2, 4, 6, 8, 1, 3, 5, 7, 11], b p = 1
  · exact zero (List.ofFn fun i => 2 * oc2 i + spin 5 i) (by rw [kill oc2 (by decide) ((ovl_spin S).trans (h1 C.1)), map_zero]) (by decide) C.2
end Lo
end
end

-- Module NumN
section
noncomputable section -- .
open QM Finset
namespace Lo
theorem numN {ψ : RN} {φ : ℕ → R1} {M} (S : St ψ) (hφ : Sub1 M φ) : 0 ≤ ∑ i ∈ range M, ∑ j ∈ range M, g2 ψ φ i j i j - 18 * ∑ i ∈ range M, g1 ψ φ i i + 90 := by
  obtain ⟨m, m0, m1, m2⟩ := modes S hφ
  --> m : SpinOrbitals (fun x => x % 2) (spinCount 10 5);  m0 : m.Ψ = em ψ
  --> m1 : ∀ p < 2 * M, (m.a p) (em ψ) = ((des (p % 2)) (φ (p / 2))) (em ψ)
  --> m2 : ∀ (p s : ℕ) (g : R1) (u : Fock), (m.a p) (((des s) g) u) = -((des s) g) ((m.a p) u)
  obtain ⟨N, hN⟩ : ∃ N : ℕ → Fock →ₗ[ℝ] Fock, ∀ i, N i = ∑ s ∈ range 2, nn m (2 * i + s) := ⟨_, fun _ => rfl⟩
  have once {p s} (hp : p < M) (hs : s < 2) : m.a (2 * p + s) (em ψ) = des s (φ p) (em ψ) := by
    rw [m1 _ (by omega), show (2 * p + s) % 2 = s by omega, show (2 * p + s) / 2 = p by omega]
  have A {i} (hi : i < M) : g1 ψ φ i i = fp (N i m.Ψ) m.Ψ := by
    rw [g1, gam_fock S, hN]; bil; sc s hs; rw [fp_nn, m0, once hi hs]
  have B {i j} (hi : i < M) (hj : j < M) : g2 ψ φ i j i j = fp (N i (N j m.Ψ)) m.Ψ - dl i j * fp (N i m.Ψ) m.Ψ := by
    rw [g2, Gam_fock S, hN i]; bil; rw [mul_sum, ← sum_sub_distrib]; sc s hs
    --> s : ℕ;  hs : s < 2
    --> ⊢ ∑ t ∈ range 2, (fp (((des t) (φ j)) (((des s) (φ i)) (em ψ)))) (((des t) (φ j)) (((des s) (φ i)) (em ψ))) = (fp ((nn m (2 * i + s)) ((N j) m.Ψ))) m.Ψ - dl i j * (fp ((nn m (2 * i + s)) m.Ψ)) m.Ψ
    have K (p q : ℕ) : fp (nn m p (nn m q m.Ψ)) m.Ψ = fp (m.a q (m.a p m.Ψ)) (m.a q (m.a p m.Ψ)) + SpinOrbitals.δ p q * fp (nn m p m.Ψ) m.Ψ := by
      rw [fp_nn, fp_nn, nn, LinearMap.comp_apply, m.ac, m.aa p q]; bil
      --> ⊢ SpinOrbitals.δ p q * (fp ((m.a q) m.Ψ)) ((m.a p) m.Ψ) - (-fp ((m.c q) ((m.a q) ((m.a p) m.Ψ)))) ((m.a p) m.Ψ) = … + SpinOrbitals.δ p q * (fp ((m.a p) m.Ψ)) ((m.a p) m.Ψ)
      simp only [LinearMap.neg_apply, fp_eq, m.adjoint, SpinOrbitals.δ]; split <;> simp [*, add_comm]
    rw [hN]; bil; simp only [K, sum_add_distrib, ← sum_mul]
    --> ⊢ … = ∑ x ∈ range 2, (fp ((m.a (2 * j + x)) ((m.a (2 * i + s)) m.Ψ))) ((m.a (2 * j + x)) ((m.a (2 * i + s)) m.Ψ)) + (∑ i_1 ∈ range 2, SpinOrbitals.δ (2 * i + s) (2 * j + i_1)) * (fp ((nn m (2 * i + s)) m.Ψ)) m.Ψ - …
    rw [show ∑ t ∈ range 2, SpinOrbitals.δ (2 * i + s) (2 * j + t) = dl i j by
      simp only [sum_range_succ, sum_range_zero, SpinOrbitals.δ, dl]; split_ifs <;> first | omega | simp, add_sub_cancel_right]
    --> ⊢ ∑ t ∈ range 2, (fp (((des t) (φ j)) (((des s) (φ i)) (em ψ)))) (((des t) (φ j)) (((des s) (φ i)) (em ψ))) = ∑ x ∈ range 2, (fp ((m.a (2 * j + x)) ((m.a (2 * i + s)) m.Ψ))) ((m.a (2 * j + x)) ((m.a (2 * i + s)) m.Ψ))
    sc t ht; rw [m0, once hi hs, m2, once hj ht, ← des_des]
  obtain ⟨T, hT⟩ : ∃ T, T = ∑ i ∈ range M, N i := ⟨_, rfl⟩
  have a : ∑ i ∈ range M, g1 ψ φ i i = fp (T m.Ψ) m.Ψ := by rw [hT]; bil; sc i hi; /-> i : ℕ;  hi : i < M  ⊢ g1 ψ φ i i = (fp ((N i) m.Ψ)) m.Ψ -/ exact A hi
  have b : ∑ i ∈ range M, ∑ j ∈ range M, g2 ψ φ i j i j = fp (T (T m.Ψ)) m.Ψ - fp (T m.Ψ) m.Ψ := by
    have e (u : Fock) : T u = ∑ i ∈ range M, N i u := by rw [hT]; /-> ⊢ (∑ i ∈ range M, N i) u = ∑ i ∈ range M, (N i) u -/ bil
    rw [e (T _), e, map_sum fp, map_sum fp]; bil; rw [← sum_sub_distrib]; sc i hi
    --> i : ℕ;  hi : i < M
    --> ⊢ ∑ j ∈ range M, g2 ψ φ i j i j = ∑ d ∈ range M, (fp ((N i) ((N d) m.Ψ))) m.Ψ - (fp ((N i) m.Ψ)) m.Ψ
    rw [sum_congr rfl fun j hj => B hi (mem_range.1 hj), sum_sub_distrib]; /-> ⊢ ∑ x ∈ range M, (fp ((N i) ((N x) m.Ψ))) m.Ψ - ∑ x ∈ range M, dl i x * (fp ((N i) m.Ψ)) m.Ψ = … -/ simp [dl, hi]
  suffices K : 0 ≤ fp (T (T m.Ψ)) m.Ψ - 19 * fp (T m.Ψ) m.Ψ + 90 * fp m.Ψ m.Ψ by rw [fp_eq m.Ψ, m.normal] at K; /-> K : 0 ≤ (fp (T (T m.Ψ))) m.Ψ - 19 * (fp (T m.Ψ)) m.Ψ + 90 * 1 -/ linarith
  obtain ⟨ι, _, v, v1, v2⟩ := patterns m (2 * M)
  --> ι : Type;  w✝ : Fintype ι;  v : ι → Fock;  v1 : ∑ i, v i = m.Ψ
  --> v2 : ∀ (i : ι), ∃ b, (∀ (p : ℕ), b p ≤ 1) ∧ (∀ p < 2 * M, (nn m p) (v i) = ↑(b p) • v i) ∧ ∀ (w : Fock), (∀ p < 2 * M, (nn m p) w = ↑(b p) • w) → (fp w) m.Ψ = (fp w) (v i)
  suffices K : 0 ≤ fp (T (T (∑ i, v i))) m.Ψ - 19 * fp (T (∑ i, v i)) m.Ψ + 90 * fp (∑ i, v i) m.Ψ by rwa [v1] at K
  bil; simp only [mul_sum, ← sum_sub_distrib, ← sum_add_distrib]
  --> ⊢ 0 ≤ ∑ x, ((fp (T (T (v x)))) m.Ψ - 19 * (fp (T (v x))) m.Ψ + 90 * (fp (v x)) m.Ψ)
  refine sum_nonneg fun z _ => ?_
  --> z : ι;  x✝ : z ∈ univ  ⊢ 0 ≤ (fp (T (T (v z)))) m.Ψ - 19 * (fp (T (v z))) m.Ψ + 90 * (fp (v z)) m.Ψ
  obtain ⟨b, -, b2, b3⟩ := v2 z
  --> b : ℕ → ℕ;  b2 : ∀ p < 2 * M, (nn m p) (v z) = ↑(b p) • v z
  --> b3 : ∀ (w : Fock), (∀ p < 2 * M, (nn m p) w = ↑(b p) • w) → (fp w) m.Ψ = (fp w) (v z)
  obtain ⟨n, hn⟩ : ∃ n : ℕ, T (v z) = (n : ℝ) • v z := ⟨∑ i ∈ range M, ∑ s ∈ range 2, b (2 * i + s), by
    --> ⊢ T (v z) = ↑(∑ i ∈ range M, ∑ s ∈ range 2, b (2 * i + s)) • v z
    simp only [hT, hN, LinearMap.sum_apply, Nat.cast_sum, sum_smul]; sc i hi; sc s hs; /-> i : ℕ;  hi : i < M;  s : ℕ;  hs : s < 2  ⊢ (nn m (2 * i + s)) (v z) = ↑(b (2 * i + s)) • v z -/ exact b2 _ (by omega)⟩
  have p : 0 ≤ fp (v z) m.Ψ := b3 _ b2 ▸ fp_nonneg _
  have q : (0 : ℝ) ≤ (n - 9) * (n - 10) := by
    rcases le_or_gt n 9 with h | h
    --> h : n ≤ 9
    · have : (n : ℝ) ≤ 9 := mod_cast h
      nlinarith
    --> h : 9 < n
    · have : (10 : ℝ) ≤ n := mod_cast h
      nlinarith
  simp only [hn, map_smul, LinearMap.smul_apply, smul_eq_mul]; /-> ⊢ 0 ≤ ↑n * (↑n * (fp (v z)) m.Ψ) - 19 * (↑n * (fp (v z)) m.Ψ) + 90 * (fp (v z)) m.Ψ -/ linarith [mul_nonneg p q]
end Lo
end
end

-- Module Sos
section
noncomputable section
open QM Finset Numerics
namespace Lo
theorem sZr_eq (x t p q r s) : sZr x t p q r s = ∑ z ∈ (range 2).sigma fun c => range (sRank x t c),
    (if sCl p q % 2 = z.1 then ((sL x t z.1 (sPs p q) z.2 : ℝ) - 8388608) / 262144 else 0) * (if sCl r s % 2 = z.1 then ((sL x t z.1 (sPs r s) z.2 : ℝ) - 8388608) / 262144 else 0) := by
  rw [sum_sigma, sum_eq_single_of_mem (sCl p q % 2) (mem_range.2 (by omega)) fun c _ h => by simp only [h.symm, if_false, zero_mul, sum_const_zero]]
  --> ⊢ sZr x t p q r s = ∑ s_1 ∈ range (sRank x t (sCl p q % 2)), (if sCl p q % 2 = ⟨sCl p q % 2, s_1⟩.fst then (↑(sL x t ⟨sCl p q % 2, s_1⟩.fst (sPs p q) ⟨sCl p q % 2, s_1⟩.snd) - 8388608) / 262144 else 0) * if sCl r s % 2 = ⟨sCl p q % 2, s_1⟩.fst then (↑(sL x t ⟨sCl p q % 2, s_1⟩.fst (sPs r s) ⟨sCl p q % 2, s_1⟩.snd) - 8388608) / 262144 else 0
  unfold sZr sZ sVal
  generalize sCl p q % 2 = c; generalize sCl r s % 2 = d; generalize sPs p q = i; generalize sPs r s = j
  --> c d i j : ℕ  ⊢ (long)
  by_cases h : c = d; swap
  --> h : ¬c = d  ⊢ (long)
  · simp [h, Ne.symm h]
  --> h : c = d  ⊢ (long)
  subst h
  simp only [if_true, one_ne_zero, if_false, sDot_eq, sDot_d, sSum]
  --> ⊢ (↑(∑ k ∈ range (sRank x t c), sL x t c (max i j) k * sL x t c (min i j) k + sRank x t c * 70368744177664) - ↑(8388608 * (∑ k ∈ range (sRank x t c), sL x t c i k + ∑ k ∈ range (sRank x t c), sL x t c j k))) / 68719476736 = ∑ x_1 ∈ range (sRank x t c), (↑(sL x t c i x_1) - 8388608) / 262144 * ((↑(sL x t c j x_1) - 8388608) / 262144)
  have e (k : ℕ) : sL x t c (max i j) k * sL x t c (min i j) k = sL x t c i k * sL x t c j k := by rcases le_total i j with z | z <;> simp [z, mul_comm]
  simp only [e]; push_cast
  --> ⊢ (∑ x_1 ∈ range (sRank x t c), ↑(sL x t c i x_1) * ↑(sL x t c j x_1) + ↑(sRank x t c) * 70368744177664 - 8388608 * (∑ x_1 ∈ range (sRank x t c), ↑(sL x t c i x_1) + ∑ x_1 ∈ range (sRank x t c), ↑(sL x t c j x_1))) / 68719476736 = …
  generalize sRank x t c = n
  --> n : ℕ
  --> ⊢ (∑ x_1 ∈ range n, … + ↑n * 70368744177664 - 8388608 * (∑ x_1 ∈ range n, ↑(sL x t c i x_1) + ∑ x_1 ∈ range n, ↑(sL x t c j x_1))) / 68719476736 = ∑ x_1 ∈ range n, …
  induction n with
  --> ⊢ (∑ x_1 ∈ range 0, … + ↑0 * 70368744177664 - 8388608 * (∑ x_1 ∈ range 0, ↑(sL x t c i x_1) + ∑ x_1 ∈ range 0, ↑(sL x t c j x_1))) / 68719476736 = ∑ x_1 ∈ range 0, …
  | zero => simp
  --> ih : (∑ x_1 ∈ range n, ↑(sL x t c i x_1) * ↑(sL x t c j x_1) + ↑n * 70368744177664 - 8388608 * (∑ x_1 ∈ range n, ↑(sL x t c i x_1) + ∑ x_1 ∈ range n, ↑(sL x t c j x_1))) / 68719476736 = ∑ x_1 ∈ range n, (↑(sL x t c i x_1) - 8388608) / 262144 * ((↑(sL x t c j x_1) - 8388608) / 262144)
  --> ⊢ (∑ x_1 ∈ range (n + 1), … + ↑(n + 1) * 70368744177664 - 8388608 * (∑ x_1 ∈ range (n + 1), ↑(sL x t c i x_1) + ∑ x_1 ∈ range (n + 1), ↑(sL x t c j x_1))) / 68719476736 = ∑ x_1 ∈ range (n + 1), …
  | succ n ih => simp only [sum_range_succ, Nat.cast_succ]; /-> ⊢ (∑ x_1 ∈ range n, … + ↑(sL x t c i n) * ↑(sL x t c j n) + (↑n + 1) * 70368744177664 - 8388608 * (∑ x_1 ∈ range n, ↑(sL x t c i x_1) + ↑(sL x t c i n) + (∑ x_1 ∈ range n, ↑(sL x t c j x_1) + ↑(sL x t c j n)))) / 68719476736 = ∑ x_1 ∈ range n, … + (↑(sL x t c i n) - 8388608) / 262144 * ((↑(sL x t c j n) - 8388608) / 262144) -/ linear_combination ih
theorem sT_eq (x a b c d) : sosT (sZr x) (sLr x) a b c d + sVal (sNn x) 0 * (dl a c * dl b d) = sVal (sT 0 1 x a b c d) (sT 1 0 x a b c d) := by
  simp only [sosT, sT, sZr, sLr, sVal, dl]; split_ifs <;> push_cast <;> ring
theorem sos_bound (H : NSos.Facts) (T : NTwo.Facts) (O : NOne.Facts) {ψ} (S : St ψ) {x} (hx : x < 2) (h0 : 0 < x → ovl phi oc0 ψ.fn = 0) (h1 : 1 < x → ovl phi oc1 ψ.fn = 0) :
    sLev x ≤ 2 * s2 aM (g1 ψ fA) aH + ∑ P ∈ blocks bN, ∑ Q ∈ blocks bN, bW P.1 P.2 Q.1 Q.2 * Gam ψ (FF P) (FF Q) := by
  obtain ⟨f1, f2, f3, f4, f5, f6, -⟩ := H
  --> f1 : ∀ x < 2, ∀ t < 3, psd aM fun p q => sLr x t p q
  --> f2 : ∀ x < 2, (psd aM fun p q => sRm x p q) ∧ psd aM fun p q => sRes x p q + sRm x p q
  --> f3 : ∀ x < 2, sLev x ≤ -(4 * ∑ p ∈ range aM, ∑ q ∈ range aM, sZr x 2 p q p q - 2 * ∑ p ∈ range aM, ∑ q ∈ range aM, sZr x 2 p q q p + 20 * ∑ q ∈ range aM, sLr x 2 q q + 90 * sVal (sNn x) 0 + sPc x + 2 * ∑ q ∈ range aM, sRm x q q)
  --> f4 : ∀ x < 2, ∀ x0 < 3, ∀ x1 < 3, ∀ x2 < 3, ∀ x3 < 3, ∀ x4 < 3, ∀ x5 < 3, 10 < x0 + x1 + x2 + x3 + x4 + x5 ∨ x0 + x1 + x2 + x3 = 8 ∧ x4 + x5 = 2 ∧ x5 < x ∧ x5 < 2 ∨ 0 ≤ sPc x + ∑ i ∈ range 6, (sPu x i * ↑(sSel x0 x1 x2 x3 x4 x5 i) + ∑ j ∈ range 6, (if j < i + 1 then sPw x (i * 6 + j) else 0) * (↑(sSel x0 x1 x2 x3 x4 x5 i) * (↑(sSel x0 x1 x2 x3 x4 x5 j) - hDl i j)))
  --> f5 : ∀ x < 2, ∀ b < 4, psd (bN b) fun i j => bW b i b j - sTF x b i b j - if i = j then ↑bAll * 3e-11 else 0
  --> f6 : ∀ x < 2, ∀ b < 4, ∀ i < bN b, ∀ c < 4, ∀ j < bN c, b = c ∨ bS b i ≠ bS c j ∨ sTF x b i c j = 0
  have sub : Sub1 aM fA := psd_congr O.2.2.2.2.2.2.2.1 fun p hp q hq => by rw [ee_eq O, ef_A O hp, ef_A O hq]; /-> p : ℕ;  hp : p < aM;  q : ℕ;  hq : q < aM  ⊢ hDl p q - (ip (fA p)) (fA q) = dl p q - (ip (fA p)) (fA q) -/ rfl
  have D := dqg S sub
  --> D : DQG aM (g1 ψ fA) (g2 ψ fA)
  have A := sos D (fun σ h => singletX S sub h) (Z := sZr x) (L := sLr x) (fun t => by simp only [psd4, sZr_eq]; /-> t : ℕ  ⊢ psd (aM * aM) fun P R => ∑ z ∈ (range 2).sigma fun c => range (sRank x t c), (if sCl (P / aM) (P % aM) % 2 = z.fst then (↑(sL x t z.fst (sPs (P / aM) (P % aM)) z.snd) - 8388608) / 262144 else 0) * if sCl (R / aM) (R % aM) % 2 = z.fst then (↑(sL x t z.fst (sPs (R / aM) (R % aM)) z.snd) - 8388608) / 262144 else 0 -/ exact psd_gram _ _ _)
    (fun t p q r s => by simp only [sZr_eq]; exact sum_congr rfl fun _ _ => mul_comm _ _) (f1 x hx) fun t p q => by simp only [sLr, sLam, max_comm p q, min_comm p q]
  --> A : 0 ≤ 4 * ∑ p ∈ range aM, ∑ q ∈ range aM, sZr x 2 p q p q - 2 * ∑ p ∈ range aM, ∑ q ∈ range aM, sZr x 2 p q q p + 20 * ∑ q ∈ range aM, sLr x 2 q q + s2 aM (g1 ψ fA) (sosH aM (sZr x) (sLr x)) + s4 aM (g2 ψ fA) (sosT (sZr x) (sLr x))
  have E := excited S (phi_sub T O) x h0 h1 (sPc x) (sPu x) (fun i j => if j < i + 1 then sPw x (i * 6 + j) else 0) (f4 x hx)
  --> E : 0 ≤ sPc x + ∑ i ∈ range 6, (sPu x i * g1 ψ phi i i + ∑ j ∈ range 6, (if j < i + 1 then sPw x (i * 6 + j) else 0) * g2 ψ phi i j i j)
  have R1 : 0 ≤ s2 aM (g1 ψ fA) fun p q => sRes x p q + sRm x p q := psd_trace (f2 x hx).2 D.part fun _ _ _ _ => gam_comm ..
  have R2 : 0 ≤ s2 aM (fun p q => 2 * dl p q - g1 ψ fA p q) (sRm x) := psd_trace (f2 x hx).1 D.hole fun p _ q _ => by simp only [g1, gam_comm ψ (fA p), dl, @eq_comm _ p q]
  rw [s2_comm, s2_sub, s2_mul, s2_dl, s2_comm] at R2
  --> R2 : 0 ≤ 2 * ∑ p ∈ range aM, sRm x p p - s2 aM (g1 ψ fA) (sRm x)
  have r (p q : ℕ) : sRes x p q = 2 * aH p q + 18 * sVal (sNn x) 0 * dl p q - (sosH aM (sZr x) (sLr x) p q + ∑ i ∈ range 6, sPu x i * (lU i p * lU i q)) := rfl
  have e1 : s2 aM (g1 ψ fA) (fun p q => ∑ i ∈ range 6, sPu x i * (lU i p * lU i q)) = ∑ i ∈ range 6, sPu x i * g1 ψ phi i i := by
    simp only [s2, g1, phi, bsum, sum_mul, mul_sum, mul_assoc]; /-> ⊢ ∑ x_1 ∈ range aM, ∑ q ∈ range aM, ∑ x_2 ∈ range 6, sPu x x_2 * (lU x_2 x_1 * (lU x_2 q * ((gam ψ) (fA x_1)) (fA q))) = ∑ x_1 ∈ range 6, ∑ x_2 ∈ range aM, ∑ i ∈ range aM, sPu x x_1 * (lU x_1 x_2 * (lU x_1 i * ((gam ψ) (fA x_2)) (fA i))) -/ rw [sum3]
  simp only [r, s2_add, s2_sub, s2_mul, s2_dl, e1] at R1
  --> R1 : 0 ≤ 2 * s2 aM (g1 ψ fA) aH + 18 * sVal (sNn x) 0 * ∑ p ∈ range aM, g1 ψ fA p p - (s2 aM (g1 ψ fA) (sosH aM (sZr x) (sLr x)) + ∑ i ∈ range 6, sPu x i * g1 ψ phi i i) + s2 aM (g1 ψ fA) (sRm x)
  have NN := mul_nonneg (show 0 ≤ sVal (sNn x) 0 by simp only [sVal, Nat.cast_zero, sub_zero]; positivity) (numN S sub)
  --> NN : 0 ≤ sVal (sNn x) 0 * (∑ i ∈ range aM, ∑ j ∈ range aM, g2 ψ fA i j i j - 18 * ∑ i ∈ range aM, g1 ψ fA i i + 90)
  have e0 : s4 aM (g2 ψ fA) (fun a b c d => dl a c * dl b d) = ∑ i ∈ range aM, ∑ j ∈ range aM, g2 ψ fA i j i j := by
    unfold s4; sc i hi; sc j hj; /-> i : ℕ;  hi : i < aM;  j : ℕ;  hj : j < aM  ⊢ ∑ r ∈ range aM, ∑ s ∈ range aM, (fun a b c d => dl a c * dl b d) i j r s * g2 ψ fA i j r s = g2 ψ fA i j i j -/ simp [dl, hi, hj]
  obtain ⟨U, hU⟩ : ∃ U : BI → BI → ℝ, ∀ P Q, U P Q = ∑ u ∈ range 6, ∑ v ∈ range (u + 1), sWF x P.1 P.2 (u * 6 + v) * lF Q.1 Q.2 (u * 6 + v) := ⟨_, fun _ _ => rfl⟩
  have e2 : ∑ P ∈ blocks bN, ∑ Q ∈ blocks bN, U P Q * Gam ψ (FF P) (FF Q) = ∑ i ∈ range 6, ∑ j ∈ range 6, (if j < i + 1 then sPw x (i * 6 + j) else 0) * g2 ψ phi i j i j := by
    simp only [hU, sum_mul, ite_mul, zero_mul]; rw [sum3]; sc i hi; rw [cut_lt (by omega), sum3]; sc j hj
    --> i : ℕ;  hi : i < 6;  j : ℕ;  hj : j < i + 1
    --> ⊢ ∑ i_1 ∈ blocks bN, ∑ j_1 ∈ blocks bN, sWF x i_1.fst i_1.snd (i * 6 + j) * lF j_1.fst j_1.snd (i * 6 + j) * ((Gam ψ) (FF i_1)) (FF j_1) = sPw x (i * 6 + j) * g2 ψ phi i j i j
    rw [g2, show tens (phi i) (phi j) = lowT phi (i * 6 + j) by rw [lowT, show (i * 6 + j) / 6 = i by omega, show (i * 6 + j) % 6 = j by omega], lowT_eq T, bsum]
    --> ⊢ … = sPw x (i * 6 + j) * ∑ i_1 ∈ blocks bN, ∑ j_1 ∈ blocks bN, lF i_1.fst i_1.snd (i * 6 + j) * lF j_1.fst j_1.snd (i * 6 + j) * ((Gam ψ) (FF i_1)) (FF j_1)
    simp only [sWF, mul_sum, mul_assoc]
  obtain ⟨co, hco⟩ : ∃ co : BI → (ℕ → ℕ → ℝ) → ℝ, ∀ P g, co P g = bWt P.1 P.2 * (g (bP P.1 P.2) (bQ P.1 P.2) + bSg P.1 P.2 * g (bQ P.1 P.2) (bP P.1 P.2)) := ⟨_, fun _ _ => rfl⟩
  have rs (g : ℕ → ℕ → ℝ) (F : Lo.R2) : ∑ p ∈ range aM, ∑ q ∈ range aM, g p q * Gam ψ F (tens (fA p) (fA q)) = ∑ P ∈ blocks bN, co P g * Gam ψ (FF P) F := by
    have := congrArg (Gam ψ F) (resolveF T g); bil at this; /-> this : ∑ x ∈ range aM, ∑ x_1 ∈ range aM, g x x_1 * ((Gam ψ) F) ((tens (fA x)) (fA x_1)) = ∑ x ∈ blocks bN, bWt x.fst x.snd * (g (bP x.fst x.snd) (bQ x.fst x.snd) + bSg x.fst x.snd * g (bQ x.fst x.snd) (bP x.fst x.snd)) * ((Gam ψ) F) (FF x) -/ simp only [this, hco, Gam_comm ψ F (FF _)]
  have e3 (t : ℕ → ℕ → ℕ → ℕ → ℝ) : s4 aM (g2 ψ fA) t = ∑ P ∈ blocks bN, ∑ Q ∈ blocks bN, co P (fun p q => co Q (t p q)) * Gam ψ (FF P) (FF Q) := by
    unfold s4 g2; /-> ⊢ ∑ p ∈ range aM, ∑ q ∈ range aM, ∑ r ∈ range aM, ∑ s ∈ range aM, t p q r s * ((Gam ψ) ((tens (fA p)) (fA q))) ((tens (fA r)) (fA s)) = … -/ rw [sum_congr rfl fun p _ => sum_congr rfl fun q _ => rs (t p q) _, sum3, sum_congr rfl fun Q _ => rs (fun p q => co Q (t p q)) _, sum_comm]
  have P := Gam_trace ψ (I := blocks bN) (A := fun P Q => if P.1 = Q.1 ∨ bS P.1 P.2 = bS Q.1 Q.2 then bW P.1 P.2 Q.1 Q.2 - sTF x P.1 P.2 Q.1 Q.2 else 0) (fun y => by
    --> y : (_ : ℕ) × ℕ → ℝ
    --> ⊢ 0 ≤ qf (blocks bN) (fun P Q => if P.fst = Q.fst ∨ bS P.fst P.snd = bS Q.fst Q.snd then bW P.fst P.snd Q.fst Q.snd - sTF x P.fst P.snd Q.fst Q.snd else 0) y
    have e := (abs_le.1 (block_err (n := bN) (ε := 0.00000000003) (A := fun P Q => if P.1 = Q.1 ∨ bS P.1 P.2 = bS Q.1 Q.2 then bW P.1 P.2 Q.1 Q.2 - sTF x P.1 P.2 Q.1 Q.2 else 0)
      (B := fun b i j => bW b i b j - sTF x b i b j) (fun P hP Q hQ => by
        --> P : (_ : ℕ) × ℕ;  hP : P ∈ blocks bN;  Q : (_ : ℕ) × ℕ;  hQ : Q ∈ blocks bN
        --> ⊢ |(if … then … else 0) - if P.fst = Q.fst then bW P.fst P.snd P.fst Q.snd - sTF x P.fst P.snd P.fst Q.snd else 0| ≤ 3e-11
        rw [mem_blocks] at hP hQ
        --> hP : P.fst < 4 ∧ P.snd < bN P.fst;  hQ : Q.fst < 4 ∧ Q.snd < bN Q.fst
        by_cases a : P.1 = Q.1
        --> a : P.fst = Q.fst
        · simp only [a, true_or, if_true, sub_self]; /-> ⊢ |0| ≤ 3e-11 -/ norm_num
        --> a : ¬P.fst = Q.fst
        by_cases b : bS P.1 P.2 = bS Q.1 Q.2; swap
        --> b : ¬bS P.fst P.snd = bS Q.fst Q.snd
        · simp only [a, b, or_self, if_false]; /-> ⊢ |0 - 0| ≤ 3e-11 -/ norm_num
        --> b : bS P.fst P.snd = bS Q.fst Q.snd
        simp only [a, b, or_true, if_true, if_false, ((f6 x hx _ hP.1 _ hP.2 _ hQ.1 _ hQ.2).resolve_left a).resolve_left (not_not.2 b), sub_zero]
        --> ⊢ |bW P.fst P.snd Q.fst Q.snd| ≤ 3e-11
        exact ((T.2.2.2.2.2.2.2.2.1 _ hP.1 _ hP.2 _ hQ.1 _ hQ.2).resolve_left a).resolve_left (not_not.2 b)) y)).1
    --> e : (-∑ b ∈ range 4, quad (bN b) (fun i j => if i = j then ↑(∑ b ∈ range 4, bN b) * 3e-11 else 0) fun i => y ⟨b, i⟩) ≤ qf (blocks bN) (fun P Q => if P.fst = Q.fst ∨ bS P.fst P.snd = bS Q.fst Q.snd then bW P.fst P.snd Q.fst Q.snd - sTF x P.fst P.snd Q.fst Q.snd else 0) y - ∑ b ∈ range 4, quad (bN b) (fun i j => bW b i b j - sTF x b i b j) fun i => y ⟨b, i⟩
    have p : 0 ≤ ∑ b ∈ range 4, quad (bN b) (fun i j => bW b i b j - sTF x b i b j - if i = j then bAll * (0.00000000003 : ℝ) else 0) fun i => y ⟨b, i⟩ :=
      sum_nonneg fun b hb => f5 x hx b (mem_range.1 hb) _
    rw [← bAll] at e; simp only [quad_sub, sum_sub_distrib] at e p; linarith) FF
  --> P : 0 ≤ ∑ i ∈ blocks bN, ∑ j ∈ blocks bN, (if i.fst = j.fst ∨ bS i.fst i.snd = bS j.fst j.snd then bW i.fst i.snd j.fst j.snd - sTF x i.fst i.snd j.fst j.snd else 0) * ((Gam ψ) (FF i)) (FF j)
  have e4 (P Q : BI) : (if P.1 = Q.1 ∨ bS P.1 P.2 = bS Q.1 Q.2 then bW P.1 P.2 Q.1 Q.2 - sTF x P.1 P.2 Q.1 Q.2 else 0) * Gam ψ (FF P) (FF Q) =
      bW P.1 P.2 Q.1 Q.2 * Gam ψ (FF P) (FF Q) - co P (fun p q => co Q fun r s => sosT (sZr x) (sLr x) p q r s + sVal (sNn x) 0 * (dl p r * dl q s)) * Gam ψ (FF P) (FF Q) - U P Q * Gam ψ (FF P) (FF Q) := by
    by_cases b : bS P.1 P.2 = bS Q.1 Q.2; swap
    --> b : ¬bS P.fst P.snd = bS Q.fst Q.snd
    · rw [form_FF _ (Gam_swap S), if_neg b]; /-> ⊢ … * 0 = bW P.fst P.snd Q.fst Q.snd * 0 - … * 0 - U P Q * 0 -/ simp only [mul_zero, sub_zero]
    --> b : bS P.fst P.snd = bS Q.fst Q.snd
    rw [if_pos (.inr b), sTF, ← hU]
    --> ⊢ (bW P.fst P.snd Q.fst Q.snd - (sWt P.fst P.snd * sWt Q.fst Q.snd * sVal (sT4 0 1 (bS P.fst P.snd) (1 - bS P.fst P.snd) x (bP P.fst P.snd) (bQ P.fst P.snd) (bP Q.fst Q.snd) (bQ Q.fst Q.snd)) (sT4 1 0 (1 - bS P.fst P.snd) (bS P.fst P.snd) x (bP P.fst P.snd) (bQ P.fst P.snd) (bP Q.fst Q.snd) (bQ Q.fst Q.snd)) + U P Q)) * ((Gam ψ) (FF P)) (FF Q) = …
    have s : bS P.1 P.2 = 0 ∧ bSg P.1 P.2 = 1 ∧ bSg Q.1 Q.2 = 1 ∨ bS P.1 P.2 = 1 ∧ bSg P.1 P.2 = -1 ∧ bSg Q.1 Q.2 = -1 := by
      clear * - b; unfold bS bSg at *; grind
    rcases s with s | s <;> simp only [sT_eq] <;> simp only [hco, s, sT4, sVal, sWt, Nat.sub_zero, Nat.sub_self] <;> push_cast <;> ring
  simp only [e4, sum_sub_distrib] at P
  --> P : 0 ≤ ∑ x ∈ blocks bN, ∑ x_1 ∈ blocks bN, bW x.fst x.snd x_1.fst x_1.snd * ((Gam ψ) (FF x)) (FF x_1) - ∑ x_1 ∈ blocks bN, ∑ x_2 ∈ blocks bN, (co x_1 fun p q => co x_2 fun r s => sosT (sZr x) (sLr x) p q r s + sVal (sNn x) 0 * (dl p r * dl q s)) * ((Gam ψ) (FF x_1)) (FF x_2) - ∑ x ∈ blocks bN, ∑ x_1 ∈ blocks bN, U x x_1 * ((Gam ψ) (FF x)) (FF x_1)
  rw [← e3 fun p q r s => sosT (sZr x) (sLr x) p q r s + sVal (sNn x) 0 * (dl p r * dl q s), e2, s4_add, s4_mul, e0] at P; rw [sum_add_distrib] at E
  --> E : 0 ≤ sPc x + (∑ x_1 ∈ range 6, sPu x x_1 * g1 ψ phi x_1 x_1 + ∑ x_1 ∈ range 6, ∑ j ∈ range 6, (if j < x_1 + 1 then sPw x (x_1 * 6 + j) else 0) * g2 ψ phi x_1 j x_1 j)
  --> P : 0 ≤ … - (s4 aM (g2 ψ fA) (sosT (sZr x) (sLr x)) + sVal (sNn x) 0 * ∑ i ∈ range aM, ∑ j ∈ range aM, g2 ψ fA i j i j) - ∑ i ∈ range 6, ∑ j ∈ range 6, (if j < i + 1 then sPw x (i * 6 + j) else 0) * g2 ψ phi i j i j
  linarith [f3 x hx]
end Lo
end
end

-- Module NPoint
def NPoint.Facts : Prop :=
  (∀ «j» : ℕ, «j» < (3 : ℕ) → (((0 : ℝ) ≤ (Numerics.«qWc» «j»)) ∧ ((0 : ℝ) ≤ (Numerics.«qWa» «j»)))) ∧
  (((0 : ℕ) < (Numerics.«qSz» (0 : ℕ))) ∧ (((Numerics.«qMesh» (0 : ℕ)) = (0 : ℝ)) ∧ ((Numerics.«qMesh» (Numerics.«qSz» (0 : ℕ))) = (0 : ℝ)))) ∧
  (∀ «c» : ℕ, «c» < (5 : … (the rest restates the numerics in Lean)
section

end

-- Module Point
section
noncomputable section -- .
open QM Finset Numerics
namespace Lo
def WW (r : ℝ) : ℝ := 1 / r + qC0 0 - qWL r
variable (H : NPoint.Facts)
include H
theorem v_point {c} (hc : c < 5) {r : ℝ} (hr : 0 < r) : vr c r - vHardy c * (1 / r ^ 2) - qE c ≤ -(nucZ c / r) + qQ c * qWL r := by
  obtain ⟨w, ⟨a, b, d⟩, h, -⟩ := H
  --> w : ∀ j < 3, 0 ≤ qWc j ∧ 0 ≤ qWa j;  a : 0 < qSz 0;  b : qMesh 0 = 0;  d : qMesh (qSz 0) = 0
  --> h : ∀ c < 5, 0 < vHardy c ∧ ∀ i < qSz 0, -qE c ≤ qP c (qMesh i) (qMesh (i + 1)) 0 + ∑ k ∈ range 6, min 0 (qP c (qMesh i) (qMesh (i + 1)) (k + 1))
  have := (((minorant_poles (r₀ := qMesh 0) (n := 6) (vHardy c) (-nucZ c) (.inl (h c hc).1)).add (.sum (J := 3) fun j hj => minorant_gaussian (qQ c * qWc j) (w j hj).2)).add
    (.sum (J := vN c) fun j _ => minorant_gaussian (a := vA c j) (-vCo c j) (abs_nonneg _))).le (h c hc).2 a b.ge hr (b.le.trans hr.le) (.inl d)
  --> this : -qE c ≤ vHardy c / r ^ 2 + -nucZ c / r + ∑ j ∈ range 3, qQ c * qWc j * Real.exp (-qWa j * r ^ 2) + ∑ j ∈ range (vN c), -vCo c j * Real.exp (-vA c j * r ^ 2)
  simp only [mul_assoc (qQ c), ← mul_sum, neg_mul (vCo _ _), sum_neg_distrib, neg_div] at this
  --> this : -qE c ≤ vHardy c / r ^ 2 + -(nucZ c / r) + qQ c * ∑ i ∈ range 3, qWc i * Real.exp (-qWa i * r ^ 2) + -∑ x ∈ range (vN c), vCo c x * Real.exp (-vA c x * r ^ 2)
  rw [vr, qWL, mul_one_div]; /-> ⊢ ∑ j ∈ range (vN c), vCo c j * Real.exp (-vA c j * r ^ 2) - vHardy c / r ^ 2 - qE c ≤ -(nucZ c / r) + qQ c * ∑ j ∈ range 3, qWc j * Real.exp (-qWa j * r ^ 2) -/ linarith
theorem k_point {r : ℝ} (hr : 0 < r) : 0 < WW r ∧ 1 ≤ KK r * WW r := by
  obtain ⟨w, -, -, ⟨a, b, e0, e1, e2⟩, h, -⟩ := H
  --> w : ∀ j < 3, 0 ≤ qWc j ∧ 0 ≤ qWa j;  a : 0 < qSz 1;  b : qKm 0 = 0;  e0 : 0 ≤ qEnd
  --> e1 : 0 < qC0 0 - qWL qEnd
  --> e2 : 1 ≤ (∑ i ∈ range pNk, if pKa i = 0 then pKc i else min 0 (pKc i * Real.exp (-pKa i * qEnd ^ 2))) * (qC0 0 - qWL qEnd)
  --> h : ∀ i < qSz 1, 0 ≤ qKm i ∧ qKm i < qKm (i + 1) ∧ 0 < 3 * qT i / 2 + qC0 0 - qT i ^ 3 / 2 * qKm (i + 1) ^ 2 - qWL (qKm i) ∧ 1 ≤ qKp (qT i) (qKm i) (qKm (i + 1)) 0 + ∑ k ∈ range 6, min 0 (qKp (qT i) (qKm i) (qKm (i + 1)) (k + 1))
  have mon {s : ℝ} (h : 0 ≤ s) (k : s ≤ r) : qWL r ≤ qWL s :=
    sum_le_sum fun j hj => mul_le_mul_of_nonneg_left (exp_anti (w j (mem_range.1 hj)).2 h k) (w j (mem_range.1 hj)).1
  suffices K : ∃ v, 0 < v ∧ v ≤ WW r ∧ 1 ≤ KK r * v by
    --> K : ∃ v, 0 < v ∧ v ≤ WW r ∧ 1 ≤ KK r * v
    obtain ⟨v, p, q, s⟩ := K
    --> v : ℝ;  p : 0 < v;  q : v ≤ WW r;  s : 1 ≤ KK r * v
    exact ⟨p.trans_le q, s.trans (mul_le_mul_of_nonneg_left q (nonneg_of_mul_nonneg_left (zero_le_one.trans s) p))⟩
  rcases le_total qEnd r with k | k
  --> k : qEnd ≤ r
  · refine ⟨_, e1, by rw [WW]; linarith [mon e0 k, one_div_pos.2 hr], e2.trans (mul_le_mul_of_nonneg_right (sum_le_sum fun j _ => ?_) e1.le)⟩
    --> j : ℕ;  x✝ : j ∈ range pNk
    --> ⊢ (if pKa j = 0 then pKc j else min 0 (pKc j * Real.exp (-pKa j * qEnd ^ 2))) ≤ pKc j * Real.exp (-pKa j * r ^ 2)
    split
    --> h✝ : pKa j = 0  ⊢ pKc j ≤ pKc j * Real.exp (-pKa j * r ^ 2)
    · rename_i z; /-> z : pKa j = 0 -/ simp [z]
    --> h✝ : ¬pKa j = 0  ⊢ min 0 (pKc j * Real.exp (-pKa j * qEnd ^ 2)) ≤ pKc j * Real.exp (-pKa j * r ^ 2)
    · simpa only [mul_zero] using min_mul_le (x := pKc j) (Real.exp_pos _).le (exp_anti (p := pKa j) (abs_nonneg _) e0 k)
  --> k : r ≤ qEnd
  obtain ⟨i, hi, l, u⟩ := exists_mesh_cell qKm a ⟨b.le.trans hr.le, k⟩
  --> i : ℕ;  hi : i < qSz 1;  l : qKm i ≤ r;  u : r ≤ qKm (i + 1)
  obtain ⟨h0, h1, h2, h3⟩ := h i hi
  --> h0 : 0 ≤ qKm i;  h1 : qKm i < qKm (i + 1)
  --> h2 : 0 < 3 * qT i / 2 + qC0 0 - qT i ^ 3 / 2 * qKm (i + 1) ^ 2 - qWL (qKm i)
  --> h3 : 1 ≤ qKp (qT i) (qKm i) (qKm (i + 1)) 0 + ∑ k ∈ range 6, min 0 (qKp (qT i) (qKm i) (qKm (i + 1)) (k + 1))
  have ht : 0 < qT i := div_pos two_pos (add_pos_of_nonneg_of_pos (le_max_of_le_left h0) (by linarith))
  generalize qT i = t at ht h2 h3; generalize qKm i = A at l h0 h1 h2 h3; generalize qKm (i + 1) = B at u h1 h2 h3
  --> t : ℝ;  ht : 0 < t;  A : ℝ;  l : A ≤ r;  h0 : 0 ≤ A;  B : ℝ;  u : r ≤ B;  h1 : A < B
  --> h2 : 0 < 3 * t / 2 + qC0 0 - t ^ 3 / 2 * B ^ 2 - qWL A
  --> h3 : 1 ≤ qKp t A B 0 + ∑ k ∈ range 6, min 0 (qKp t A B (k + 1))
  refine ⟨3 * t / 2 + qC0 0 - t ^ 3 / 2 * r ^ 2 - qWL r, ?_, ?_, h3.trans ?_⟩
  --> ⊢ 0 < 3 * t / 2 + qC0 0 - t ^ 3 / 2 * r ^ 2 - qWL r
  · linarith [mon h0 l, (by gcongr : t ^ 3 / 2 * r ^ 2 ≤ t ^ 3 / 2 * B ^ 2)]
  --> ⊢ 3 * t / 2 + qC0 0 - t ^ 3 / 2 * r ^ 2 - qWL r ≤ WW r
  · rw [WW, ← sub_nonneg]; refine (by positivity : 0 ≤ (t * r - 1) ^ 2 * (t * r + 2) / (2 * r)).trans_eq ?_; field_simp; /-> ⊢ (t * r - 1) ^ 2 * (t * r + 2) = 2 * (1 + r * qC0 0 - r * qWL r) - r * (t * 3 + 2 * qC0 0 - t ^ 3 * r ^ 2 - 2 * qWL r) -/ ring
  --> ⊢ qKp t A B 0 + ∑ k ∈ range 6, min 0 (qKp t A B (k + 1)) ≤ KK r * (3 * t / 2 + qC0 0 - t ^ 3 / 2 * r ^ 2 - qWL r)
  have d : 0 < B ^ 2 - A ^ 2 := sub_pos.2 (by gcongr)
  obtain ⟨z, hz⟩ : ∃ z, z = (r ^ 2 - A ^ 2) / (B ^ 2 - A ^ 2) := ⟨_, rfl⟩
  have z0 : 0 ≤ z := hz ▸ div_nonneg (sub_nonneg.2 (by gcongr)) d.le
  have z1 : z ≤ 1 := hz ▸ (div_le_one d).2 (by gcongr)
  have M {f P} (m : Minorant 0 6 f P) : ∑ k ∈ range (6 + 1), P A B k * z ^ k ≤ f r := by simpa only [if_pos h1, hz] using m A B r le_rfl h0 hr l fun _ => u
  trans ∑ k ∈ range (6 + 1), qKp t A B k * z ^ k
  --> ⊢ qKp t A B 0 + ∑ k ∈ range 6, min 0 (qKp t A B (k + 1)) ≤ ∑ k ∈ range (6 + 1), qKp t A B k * z ^ k
  · rw [sum_range_succ' _ 6, pow_zero, mul_one, add_comm]
    --> ⊢ … + qKp t A B 0 ≤ ∑ k ∈ range 6, qKp t A B (k + 1) * z ^ (k + 1) + qKp t A B 0
    exact add_le_add (sum_le_sum fun k _ => by simpa using min_mul_le (x := qKp t A B (k + 1)) (pow_nonneg z0 (k + 1)) (pow_le_one₀ z0 z1)) le_rfl
  --> ⊢ ∑ k ∈ range (6 + 1), qKp t A B k * z ^ k ≤ KK r * (3 * t / 2 + qC0 0 - t ^ 3 / 2 * r ^ 2 - qWL r)
  simp only [qKp, KK, sum_mul]; rw [sum_comm]; refine sum_le_sum fun j _ => ?_
  --> j : ℕ;  x✝ : j ∈ range pNk
  --> ⊢ ∑ x ∈ range (6 + 1), ((qm_below_gaussian (pKc j * (3 * t / 2 + qC0 0)) (pKa j) 6 A B x + if pKa j = 0 then qm_cell 6 A B x (qLin (-pKc j * (t ^ 3 / 2)) x (A ^ 2)) 0 else qm_below_shell (-pKc j * (t ^ 3 / 2)) (pKa j) 6 A B x) + ∑ j_1 ∈ range 3, qm_below_gaussian (-pKc j * qWc j_1) (pKa j + qWa j_1) 6 A B x) * z ^ x ≤ pKc j * Real.exp (-pKa j * r ^ 2) * …
  have p : 0 ≤ pKa j := abs_nonneg _
  simp only [add_mul _ _ (z ^ _), sum_add_distrib, sum_mul]; rw [sum_comm]
  --> ⊢ ∑ x ∈ range (6 + 1), … * z ^ x + ∑ x ∈ range (6 + 1), (if pKa j = 0 then … else …) * z ^ x + ∑ y ∈ range 3, ∑ x ∈ range (6 + 1), qm_below_gaussian (-pKc j * qWc y) (pKa j + qWa y) 6 A B x * z ^ x ≤ …
  refine (add_le_add (add_le_add (M (minorant_gaussian _ p)) (?_ : _ ≤ -pKc j * (t ^ 3 / 2) * r ^ 2 * Real.exp (-pKa j * r ^ 2)))
    (sum_le_sum fun n hn => M (minorant_gaussian _ (add_nonneg p (w n (mem_range.1 hn)).2)))).trans_eq ?_
  --> ⊢ … ≤ -pKc j * (t ^ 3 / 2) * r ^ 2 * Real.exp (-pKa j * r ^ 2)
  · by_cases e : pKa j = 0
    --> e : pKa j = 0
    · simp [e, sum_range_succ, qm_cell, qLin, h1, hz]; apply le_of_eq; field_simp; /-> ⊢ pKc j * r ^ 2 = pKc j * (r ^ 2 - A ^ 2 + A ^ 2) -/ ring
    --> e : ¬pKa j = 0
    · simp only [e, if_false]; /-> ⊢ ∑ x ∈ range (6 + 1), … * z ^ x ≤ … -/ exact M (minorant_shell _ (p.lt_of_ne' e))
  --> ⊢ pKc j * (3 * t / 2 + qC0 0) * Real.exp (-pKa j * r ^ 2) + -pKc j * (t ^ 3 / 2) * r ^ 2 * Real.exp (-pKa j * r ^ 2) + ∑ i ∈ range 3, -pKc j * qWc i * Real.exp (-(pKa j + qWa i) * r ^ 2) = …
  simp only [qWL, sum_range_succ, sum_range_zero, neg_add, add_mul _ _ (r ^ 2), Real.exp_add]; /-> ⊢ … + (0 + -pKc j * qWc 0 * (Real.exp (-pKa j * r ^ 2) * Real.exp (-qWa 0 * r ^ 2)) + -pKc j * qWc 1 * (Real.exp (-pKa j * r ^ 2) * Real.exp (-qWa 1 * r ^ 2)) + -pKc j * qWc 2 * (Real.exp (-pKa j * r ^ 2) * Real.exp (-qWa 2 * r ^ 2))) = pKc j * Real.exp (-pKa j * r ^ 2) * (… - (0 + qWc 0 * Real.exp (-qWa 0 * r ^ 2) + qWc 1 * Real.exp (-qWa 1 * r ^ 2) + qWc 2 * Real.exp (-qWa 2 * r ^ 2))) -/ ring
end Lo
end
end

-- Module Lower
section
noncomputable section
open QM Finset Numerics
namespace Lo
def vv (y : Space) : ℝ := VV y - ∑ c ∈ range 5, vHardy c * (1 / ‖y - nP c‖ ^ 2) - ∑ c ∈ range 5, qE c
@[fun_prop] theorem weight_vv : Weight vv := by unfold vv; /-> ⊢ Weight fun y => VV y - ∑ c ∈ range 5, vHardy c * (1 / ‖y - nP c‖ ^ 2) - ∑ c ∈ range 5, qE c -/ fun_prop
def W2 (y : Config 2) : ℝ := WW ‖y 0 - y 1‖
variable (Q : NPoint.Facts) (O : NOne.Facts) (C : NCrude.Facts) {ψ : RN}
include Q
theorem weight_WW {n} (i j : Fin n) : Weight fun x : Config n => WW ‖x i - x j‖ := by
  refine Weight.sub (by fun_prop) (Slow.weight (Slow.sum _ fun k hk => (Slow.const _).mul ⟨by fun_prop, 1, 0, fun x => ?_⟩))
  --> k : ℕ;  hk : k ∈ range 3;  x : Config n  ⊢ |Real.exp (-qWa k * ‖x i - x j‖ ^ 2)| ≤ 1 * (1 + ‖x‖) ^ 0
  have := (Q.1 k (mem_range.1 hk)).2; simp; /-> this : 0 ≤ qWa k  ⊢ 0 ≤ qWa k * ‖x i - x j‖ ^ 2 -/ positivity
theorem pot_ge : ∀ᵐ x : Config 10, qE0 + 10 * qRho + ∑ i, vv (x i) + (∑ i, ∑ j, (if i = j then 0 else 1) * WW ‖x i - x j‖) / 2 ≤ states.potential x := by
  filter_upwards [ae_all_iff.2 fun c : ℕ => ae_all_iff.2 fun i : Fin 10 => ae_particle (volume.ae_ne (nP c)) i] with x hx
  --> x : Config 10;  hx : ∀ (i : ℕ) (i_1 : Fin 10), x i_1 ≠ nP i
  have K : PosKernel fun x y : Space => qWL ‖x - y‖ := ⟨fun x y => by rw [norm_sub_rev], fun n c y => by
    --> n : ℕ;  c : Fin n → ℝ;  y : Fin n → Space  ⊢ 0 ≤ ∑ i, ∑ j, c i * qWL ‖y i - y j‖ * c j
    simp only [qWL, mul_sum, sum_mul]; rw [sum3]
    --> ⊢ 0 ≤ ∑ k ∈ range 3, ∑ i, ∑ j, c i * (qWc k * Real.exp (-qWa k * ‖y i - y j‖ ^ 2)) * c j
    refine sum_nonneg fun k hk => (mul_nonneg (Q.1 k (mem_range.1 hk)).1 ((posKernel_gaussian (Q.1 k (mem_range.1 hk)).2).nonneg n c y)).trans_eq ?_
    --> k : ℕ;  hk : k ∈ range 3  ⊢ qWc k * ∑ i, ∑ j, c i * Real.exp (-qWa k * ‖y i - y j‖ ^ 2) * c j = …
    simp only [mul_sum]; sc i hi; sc j hj; /-> i : Fin n;  hi : i ∈ univ;  j : Fin n;  hj : j ∈ univ  ⊢ qWc k * (… * c j) = … -/ ring⟩
  have A := K.onsager x (range 5) qQ nP
  --> A : ∑ i, (∑ a ∈ range 5, qQ a * qWL ‖x i - nP a‖ - qWL ‖x i - x i‖ / 2) - (∑ a ∈ range 5, ∑ b ∈ range 5, qQ a * qWL ‖nP a - nP b‖ * qQ b) / 2 ≤ ∑ i, ∑ j < i, qWL ‖x i - x j‖
  have B := sum_le_sum (s := univ) fun i _ => sum_le_sum (s := range 5) fun c hc => v_point Q (mem_range.1 hc) (norm_pos_iff.2 (sub_ne_zero.2 (hx c i)))
  --> B : ∑ i, ∑ i_1 ∈ range 5, (vr i_1 ‖x i - nP i_1‖ - vHardy i_1 * (1 / ‖x i - nP i_1‖ ^ 2) - qE i_1) ≤ ∑ i, ∑ i_1 ∈ range 5, (-(nucZ i_1 / ‖x i - nP i_1‖) + qQ i_1 * qWL ‖x i - nP i_1‖)
  have d (a b : ℕ) : √(∑ k ∈ range 3, |nucX a k - nucX b k| ^ 2) = ‖nP a - nP b‖ := by rw [EuclideanSpace.norm_eq, sum_range]; /-> ⊢ √(∑ i, |nucX a ↑i - nucX b ↑i| ^ 2) = √(∑ i, ‖(nP a - nP b).ofLp i‖ ^ 2) -/ simp [Fin.sum_univ_three, nP]
  have T : ∑ i, ∑ j, (if i = j then 0 else 1) * WW ‖x i - x j‖ = 2 * ∑ i, ∑ j ∈ Iio i, WW ‖x i - x j‖ := by
    simp only [← filter_gt_eq_Iio, sum_filter, two_mul]; conv_rhs => enter [2]; rw [sum_comm]
    --> ⊢ … = (∑ x_1, ∑ a, if a < x_1 then WW ‖x x_1 - x a‖ else 0) + ∑ y, ∑ x_1, if y < x_1 then WW ‖x x_1 - x y‖ else 0
    simp only [← sum_add_distrib]; sc i hi; sc j hj; rw [norm_sub_rev (x j)]; /-> i : Fin 10;  hi : i ∈ univ;  j : Fin 10;  hj : j ∈ univ  ⊢ … = (if j < i then WW ‖x i - x j‖ else 0) + if i < j then WW ‖x i - x j‖ else 0 -/ split_ifs <;> first | omega | simp
  have n : ∑ i : Fin 10, ∑ _j ∈ Iio i, qC0 0 = 45 * qC0 0 := by
    simp only [sum_const, ← sum_smul]; rw [show ∑ i : Fin 10, #(Iio i) = 45 by decide]; /-> ⊢ 45 • qC0 0 = 45 * qC0 0 -/ simp
  have p : states.potential x = coulomb nuclei x + nuclearRepulsion nuclei := rfl
  have v (y : Space) : (nuclei.map fun n => n.1 / ‖y - n.2‖).sum = ∑ c ∈ range 5, nucZ c / ‖y - nP c‖ := neg_injective (vNuc_eq y)
  rw [T, p, nucE_eq, qE0]
  --> ⊢ nucE - (∑ a ∈ range 5, ∑ b ∈ range 5, qQ a * qWL √(∑ k ∈ range 3, |nucX a k - nucX b k| ^ 2) * qQ b) / 2 - 5 * qWL 0 - 45 * qC0 0 - 10 * qRho + 10 * qRho + ∑ i, vv (x i) + (2 * ∑ i, ∑ j < i, WW ‖x i - x j‖) / 2 ≤ coulomb nuclei x + nucE
  simp only [coulomb, v, d, vv, VV, WW, sum_add_distrib, sum_sub_distrib, sum_neg_distrib, n, sub_self, norm_zero] at A B ⊢
  --> A : ∑ x_1, ∑ a ∈ range 5, qQ a * qWL ‖x x_1 - nP a‖ - ∑ x, qWL 0 / 2 - … ≤ ∑ i, ∑ j < i, qWL ‖x i - x j‖
  --> B : ∑ x_1, ∑ x_2 ∈ range 5, vr x_2 ‖x x_1 - nP x_2‖ - ∑ x_1, ∑ x_2 ∈ range 5, vHardy x_2 * (1 / ‖x x_1 - nP x_2‖ ^ 2) - ∑ x, ∑ x ∈ range 5, qE x ≤ -∑ x_1, ∑ x_2 ∈ range 5, nucZ x_2 / ‖x x_1 - nP x_2‖ + ∑ x_1, ∑ x_2 ∈ range 5, qQ x_2 * qWL ‖x x_1 - nP x_2‖
  --> ⊢ (long)
  rw [sum_const, card_univ, Fintype.card_fin, nsmul_eq_mul] at A; push_cast at A; /-> A : … - 10 * (qWL 0 / 2) - … ≤ ∑ i, ∑ j < i, qWL ‖x i - x j‖  ⊢ (long) -/ linarith
include O C
theorem one_body (S : St ψ) : s2 aM (g1 ψ fA) aH + kop ψ ≤ ∑ i, ((∫ x, gradSqOf i ψ.fn x) / 2 + (∫ x, vv (x i) * ψ.fn x ^ 2) + qRho) := by
  have K (i : Fin 10) : ∑ p ∈ range aM, ∑ q ∈ range aM, aH p q * rdmB (Slice.one i) ψ (fA p) (fA q) +
      ∑ l ∈ range 11, ∑ m ∈ range (2 * l + 1), ∑ k ∈ range (hLen l), rdmB (Slice.one i) ψ (rf (kB l k) l m) (rf (kB l k) l m) ≤
      (∫ x, 1 * gradSqOf i ψ.fn x) / 2 + (∫ x, vv (x i) * ψ.fn x ^ 2) + qRho * ∫ x, ψ.fn x ^ 2 := by
    have L (f g : R1) := (Slice.one i).lifts_overlaps ψ.rapid f.rapid.weight g.rapid.weight
    --> L : ∀ (f g : R1), (Slice.one i).Lifts (RF.fn ψ) (fun u => (∫ (y : Space), RF.fn f y * u y) * ∫ (y : Space), RF.fn g y * u y) ((Slice.one i).rdm (RF.fn ψ) (RF.fn f) (RF.fn g))
    refine ((Slice.Lifts.sum (range aM) fun p _ => Slice.Lifts.sum (range aM) fun q _ => (L (fA p) (fA q)).const_mul (aH p q)).add
      (Slice.Lifts.sum (range 11) fun l _ => Slice.Lifts.sum (range (2 * l + 1)) fun m _ => Slice.Lifts.sum (range (hLen l)) fun k _ => L (rf (kB l k) l m) (rf (kB l k) l m))).le
      ((((lifts_gradSq S.test i (Weight.const 1)).div_const 2).add ((Slice.one i).lifts_mean ψ.rapid weight_vv)).add (((Slice.one i).lifts_sq ψ.rapid).const_mul qRho)) fun x => ?_
    --> x : Config 10  ⊢ (long)
    obtain ⟨u, t, hu⟩ : ∃ u : R1, Test u.fn ∧ ∀ y, ψ.fn ((Slice.one i).put x y) = u.fn y := ⟨.mk _ ((Slice.one i).test S.test x).rapid, (Slice.one i).test S.test x, fun _ => rfl⟩
    simp only [hu, ← ip_eq, one_mul]
    --> ⊢ ∑ x ∈ range aM, ∑ x_1 ∈ range aM, aH x x_1 * ((ip (fA x)) u * (ip (fA x_1)) u) + ∑ x ∈ range 11, ∑ x_1 ∈ range (2 * x + 1), ∑ x_2 ∈ range (hLen x), (ip (rf (kB x x_2) x x_1)) u * (ip (rf (kB x x_2) x x_1)) u ≤ ((∫ (y : Space), gradSq (fun y => RF.fn u y) y) / 2 + ∫ (y : Space), vv y * RF.fn u y ^ 2) + qRho * ∫ (y : Space), RF.fn u y ^ 2
    have a := step1 O u t.trial; have b := step2 O C u t.trial
    --> a : ∑ l ∈ range 11, ∑ m ∈ range (2 * l + 1), ∑ i ∈ range (hLen l), (ip (rf (kB l i) l m)) u ^ 2 + ∑ i ∈ range oNm, (ip (ucomb (oEta i) 1)) u ^ 2 ≤ oTh * kE u + oEps * (ip u) u
    --> b : (quad aM aH fun p => (ip (fA p)) u) ≤ (oT * kE u + ∫ (x : Space), VV x * RF.fn u x ^ 2) + oDel * (ip u) u + ∑ i ∈ range oNm, (ip (ucomb (oEta i) 1)) u ^ 2
    have v : ∫ y, vv y * u.fn y ^ 2 = (∫ y, VV y * u.fn y ^ 2) - ∑ c ∈ range 5, vHardy c * (∫ y, 1 / ‖y - nP c‖ ^ 2 * u.fn y ^ 2) - (∑ c ∈ range 5, qE c) * ∫ y, u.fn y ^ 2 := by
      simp only [vv, sub_mul, sum_mul, mul_assoc]
      --> ⊢ ∫ (y : Space), VV y * RF.fn u y ^ 2 - ∑ x ∈ range 5, vHardy x * (1 / ‖y - nP x‖ ^ 2 * RF.fn u y ^ 2) - ∑ i ∈ range 5, qE i * RF.fn u y ^ 2 = … - ∑ i ∈ range 5, qE i * ∫ (y : Space), RF.fn u y ^ 2
      simp (disch := fun_prop) only [integral_sub, integral_finsetSum, integral_const_mul]
    have h := sum_le_sum (s := range 5) fun c hc => mul_le_mul_of_nonneg_left (hardy t (nP c)) (Q.2.2.1 c (mem_range.1 hc)).1.le
    --> h : ∑ i ∈ range 5, vHardy i * ∫ (x : Space), 1 / ‖x - nP i‖ ^ 2 * RF.fn u x ^ 2 ≤ ∑ i ∈ range 5, vHardy i * (4 * ∫ (x : Space), gradSq (RF.fn u) x)
    have k := mul_le_mul_of_nonneg_right Q.2.2.2.2.2.1 (kE_nonneg u)
    --> k : (oT + oTh + 8 * ∑ c ∈ range 5, vHardy c) * kE u ≤ 1 * kE u
    have n : ip u u = ∫ y, u.fn y ^ 2 := by simp only [ip_eq, sq]
    rw [← sum_mul] at h; rw [v, qRho]
    --> h : … ≤ (∑ i ∈ range 5, vHardy i) * …
    --> ⊢ … ≤ … + (((∫ (y : Space), VV y * RF.fn u y ^ 2) - ∑ c ∈ range 5, vHardy c * ∫ (y : Space), 1 / ‖y - nP c‖ ^ 2 * RF.fn u y ^ 2) - (∑ c ∈ range 5, qE c) * ∫ (y : Space), RF.fn u y ^ 2) + (∑ c ∈ range 5, qE c + oDel + oEps) * ∫ (y : Space), RF.fn u y ^ 2
    simp only [quad, mul_comm _ (aH _ _), mul_assoc, sq (ip _ _), n, kE_eq] at a b k; linarith
  simp only [one_mul, S.one, mul_one] at K
  --> K : ∀ (i : Fin 10), … ≤ ((∫ (x : Config 10), gradSqOf i (RF.fn ψ) x) / 2 + …) + qRho
  refine le_of_eq_of_le ?_ (sum_le_sum fun i _ => K i)
  --> ⊢ s2 aM (g1 ψ fA) aH + kop ψ = ∑ i, (∑ p ∈ range aM, ∑ q ∈ range aM, aH p q * ((rdmB (Slice.one i) ψ) (fA p)) (fA q) + ∑ l ∈ range 11, ∑ m ∈ range (2 * l + 1), ∑ k ∈ range (hLen l), ((rdmB (Slice.one i) ψ) (rf (kB l k) l m)) (rf (kB l k) l m))
  rw [sum_add_distrib]; simp only [s2, g1, kop, gam]; bil; simp only [mul_sum]
  refine congrArg₂ _ (sum3 ..) (Eq.symm ?_); rw [sum_comm]; sc l hl; rw [sum_comm]; sc m hm; /-> l : ℕ;  hl : l < 11;  m : ℕ;  hm : m < 2 * l + 1  ⊢ ∑ x, ∑ k ∈ range (hLen l), ((rdmB (Slice.one x) ψ) (rf (kB l k) l m)) (rf (kB l k) l m) = ∑ x ∈ range (hLen l), ∑ d, ((rdmB (Slice.one d) ψ) (rf (kB l x) l m)) (rf (kB l x) l m) -/ rw [sum_comm]
theorem energy_ge (P : NPair.Facts) (T : NTwo.Facts) (H : NSos.Facts) (S : St ψ) {x} (hx : x < 2) (h0 : 0 < x → ovl phi oc0 ψ.fn = 0) (h1 : 1 < x → ovl phi oc1 ψ.fn = 0) :
    qE0 + sLev x / 2 ≤ states.energy ψ.fn := by
  have a := sos_bound H T O S hx h0 h1
  --> a : sLev x ≤ 2 * s2 aM (g1 ψ fA) aH + ∑ P ∈ blocks bN, ∑ Q ∈ blocks bN, bW P.fst P.snd Q.fst Q.snd * ((Gam ψ) (FF P)) (FF Q)
  have b := two_body T O P S (W := W2) (weight_WW Q 0 1) (ae_distinct.mono fun y h => k_point Q (norm_pos_iff.2 (sub_ne_zero.2 (h 0 1 (by decide)))))
  --> b : ∑ P ∈ blocks bN, ∑ Q ∈ blocks bN, bW P.fst P.snd Q.fst Q.snd * ((Gam ψ) (FF P)) (FF Q) ≤ EW W2 ψ + 2 * kop ψ
  have c := one_body Q O C S
  --> c : s2 aM (g1 ψ fA) aH + kop ψ ≤ ∑ i, (((∫ (x : Config 10), gradSqOf i (RF.fn ψ) x) / 2 + ∫ (x : Config 10), vv (x i) * RF.fn ψ x ^ 2) + qRho)
  have w : Weight states.potential := (regular_molecule 10 5 nuclei).weight
  have I {V : Config 10 → ℝ} (h : Weight V) : Integrable fun x => V x * ψ.fn x ^ 2 := by fun_prop
  have w1 (i : Fin 10) : Weight fun x : Config 10 => vv (x i) := weight_vv.comp (.apply i)
  have w2 (i j : Fin 10) : Weight fun x : Config 10 => (if i = j then 0 else 1) * WW ‖x i - x j‖ := (weight_WW Q i j).const_mul _
  have w3 := Weight.sum univ fun i _ => w1 i
  --> w3 : Weight fun x => ∑ i, vv (x i)
  have w4 := (Weight.sum univ fun i _ => Weight.sum univ fun j _ => w2 i j).div_const 2
  --> w4 : Weight fun x => (∑ i, ∑ i_1, (if i = i_1 then 0 else 1) * WW ‖x i - x i_1‖) / 2
  have d := integral_mono_ae (I (((Weight.const _).add w3).add w4)) (I w) ((pot_ge Q).mono fun x h => mul_le_mul_of_nonneg_right h (sq_nonneg _))
  --> d : ∫ (x : Config 10), (qE0 + 10 * qRho + ∑ i, vv (x i) + (∑ i, ∑ i_1, (if i = i_1 then 0 else 1) * WW ‖x i - x i_1‖) / 2) * RF.fn ψ x ^ 2 ≤ ∫ (x : Config 10), states.potential x * RF.fn ψ x ^ 2
  have ad {V U : Config 10 → ℝ} (h : Weight V) (k : Weight U) : ∫ x, (V x + U x) * ψ.fn x ^ 2 = (∫ x, V x * ψ.fn x ^ 2) + ∫ x, U x * ψ.fn x ^ 2 := by
    simp only [add_mul]; /-> ⊢ ∫ (x : Config 10), V x * RF.fn ψ x ^ 2 + U x * RF.fn ψ x ^ 2 = … -/ exact integral_add (I h) (I k)
  have su {V : Fin 10 → Config 10 → ℝ} (h : ∀ i, Weight (V i)) : ∫ x, (∑ i, V i x) * ψ.fn x ^ 2 = ∑ i, ∫ x, V i x * ψ.fn x ^ 2 := by
    simp only [sum_mul]; /-> ⊢ ∫ (x : Config 10), ∑ i, V i x * RF.fn ψ x ^ 2 = ∑ i, ∫ (x : Config 10), V i x * RF.fn ψ x ^ 2 -/ exact integral_finsetSum _ fun i _ => I (h i)
  rw [ad ((Weight.const _).add w3) w4, ad (Weight.const _) w3, su w1, integral_const_mul, S.one] at d
  --> d : ((qE0 + 10 * qRho) * 1 + ∑ i, ∫ (x : Config 10), vv (x i) * RF.fn ψ x ^ 2) + ∫ (x : Config 10), … * RF.fn ψ x ^ 2 ≤ …
  have e : ∫ x : Config 10, (∑ i, ∑ j, (if i = j then 0 else 1) * WW ‖x i - x j‖) / 2 * ψ.fn x ^ 2 = EW W2 ψ / 2 := by
    simp only [div_mul_eq_mul_div, integral_div]; rw [su fun i => Weight.sum univ fun j _ => w2 i j, EW]
    --> ⊢ (∑ i, ∫ (x : Config 10), (∑ i_1, (if i = i_1 then 0 else 1) * WW ‖x i - x i_1‖) * RF.fn ψ x ^ 2) / 2 = (∑ i, ∑ j, if i = j then 0 else ∫ (x : Config 10), W2 ![x i, x j] * RF.fn ψ x ^ 2) / 2
    refine congrArg (· / 2) ?_; sc i hi; rw [su (w2 i)]; sc j hj; /-> i : Fin 10;  hi : i ∈ univ;  j : Fin 10;  hj : j ∈ univ  ⊢ ∫ (x : Config 10), (if i = j then 0 else 1) * WW ‖x i - x j‖ * RF.fn ψ x ^ 2 = … -/ split <;> simp [W2]
  rw [e] at d; rw [energy_eq w S.test.trial]
  --> d : … + EW W2 ψ / 2 ≤ …
  --> ⊢ qE0 + sLev x / 2 ≤ ∑ i, (∫ (x : Config 10), gradSqOf i (RF.fn ψ) x) / (2 * states.mass i) + ∫ (x : Fin 10 → Space), states.potential x * RF.fn ψ x ^ 2
  have m (i : Fin 10) : states.mass i = 1 := rfl
  simp only [sum_add_distrib, sum_const, card_univ, Fintype.card_fin, nsmul_eq_mul, Nat.cast_ofNat] at c
  --> c : s2 aM (g1 ψ fA) aH + kop ψ ≤ (∑ x, (∫ (x_1 : Config 10), gradSqOf x (RF.fn ψ) x_1) / 2 + ∑ x, ∫ (x_1 : Config 10), vv (x_1 x) * RF.fn ψ x_1 ^ 2) + 10 * qRho
  simp only [m, mul_one]; /-> ⊢ qE0 + sLev x / 2 ≤ ∑ x, (∫ (x_1 : Config 10), gradSqOf x (RF.fn ψ) x_1) / 2 + … -/ linarith
theorem level_ge (P : NPair.Facts) (T : NTwo.Facts) (H : NSos.Facts) (R : Regular states) {x k} (hx : x < 2) (hk : x ≤ k) {E : ℝ} (hE : E ≤ qE0 + sLev x / 2) (n : E ≤ 0) :
    E ≤ states.level k := by
  refine le_level (R.fewBelow_of_gap (range x) (fun a y => ∏ i, (phi ((if a = 0 then oc0 else oc1) i)).fn (y i)) (fun _ _ => weight_prod _ _) (by simpa) fun f t al o => ?_) (fun _ => Test.admits) (.inl n)
  --> f : (Fin 10 → Space) → ℝ;  t : Test f;  al : states.Allowed f
  --> o : ∀ a ∈ range x, ∫ (x : Config 10), (∏ i, RF.fn (phi ((if a = 0 then oc0 else oc1) i)) (x i)) * f x = 0
  --> ⊢ E * ∫ (x : Fin 10 → Space), f x ^ 2 ≤ states.energy f
  rcases (show 0 ≤ ∫ y, f y ^ 2 from integral_nonneg fun y => sq_nonneg (f y)).eq_or_lt with z | p
  --> z : 0 = ∫ (y : Fin 10 → Space), f y ^ 2
  · obtain ⟨e, he⟩ := R.bounded
    --> e : ℝ;  he : AtLeast states e
    simpa only [← z, mul_zero] using he f t al
  --> p : 0 < ∫ (y : Fin 10 → Space), f y ^ 2
  obtain ⟨c, hc⟩ : ∃ c : ℝ, c ^ 2 * ∫ y, f y ^ 2 = 1 := ⟨√(∫ y, f y ^ 2)⁻¹, by rw [Real.sq_sqrt (by positivity), inv_mul_cancel₀ p.ne']⟩
  have s := R.sector.subspace.closed c f 0 ⟨t, al⟩ R.sector.subspace.zero
  --> s : Test (c • f + 0) ∧ states.Allowed (c • f + 0)
  rw [show c • f + 0 = fun y => c * f y by ext; simp] at s
  --> s : (Test fun y => c * f y) ∧ states.Allowed fun y => c * f y
  have ov (a : Fin 10 → ℕ) : ovl phi a (fun y => c * f y) = c * ovl phi a f := by simp only [ovl, mul_left_comm _ c, integral_const_mul]
  have := hE.trans (energy_ge Q O C P T H (ψ := .mk _ s.1.rapid) ⟨s.1, s.2.1, s.2.2.1, by simp only [fn_mk, mul_pow, integral_const_mul, hc]⟩ hx
    (fun h => by rw [fn_mk, ov]; exact mul_eq_zero_of_right _ (o 0 (mem_range.2 h))) fun h => by rw [fn_mk, ov]; /-> h : 1 < x  ⊢ c * ovl phi oc1 f = 0 -/ exact mul_eq_zero_of_right _ (o 1 (mem_range.2 h)))
  --> this : E ≤ states.energy (RF.mk (fun y => c * f y) ⋯).fn
  rw [fn_mk, ← form_self, form_const_mul, form_comm, form_const_mul, form_self] at this
  --> this : E ≤ c * (c * states.energy f)
  refine (mul_le_mul_of_nonneg_right this p.le).trans_eq ?_
  --> ⊢ c * (c * states.energy f) * ∫ (y : Fin 10 → Space), f y ^ 2 = states.energy f
  linear_combination states.energy f * hc
end Lo
end
end

-- Module NEnd
def NEnd.Facts : Prop :=
  (∀ «x» : ℕ, «x» < (2 : ℕ) → (((Numerics.«qE0» + ((Numerics.«sLev» «x») / (2 : ℝ)))) ≤ (0 : ℝ))) ∧
  ((-(76.6753 : ℝ)) ≤ ((Numerics.«qE0» + (((Numerics.«sLev» (0 : ℕ)) + ((3 : ℝ) * (Numerics.«sLev» (1 : ℕ)))) / (8 : ℝ))))) ∧
  ((((((Numerics.«uLev» (0 : ℕ)) + (Numerics.«uLev» (1 : ℕ))) + (Numerics.«uLev» (2 : ℕ))) + (Numerics.«uLev» (3 : ℕ))) / (4 : ℝ)) ≤ (-(76.1571 : ℝ))) ∧
  True
section

end

-- Module Main
theorem Facts.NUp (h : _root_.Facts) : NUp.Facts :=
  ⟨h.1, h.2.1, h.2.2.1, h.2.2.2.1, h.2.2.2.2.1, h.2.2.2.2.2.1, h.2.2.2.2.2.2.1, trivial⟩
theorem Facts.NCrude (h : _root_.Facts) : NCrude.Facts :=
  ⟨h.2.2.2.2.2.2.2.1, trivial⟩
theorem Facts.NOne (h : _root_.Facts) : NOne.Facts := …  -- left out, as it's much like another proof
theorem Facts.NPair (h : _root_.Facts) : NPair.Facts :=
  ⟨h.2.2.2.2.2.2.2.2.2.2.2.2.2.2.2.2.2.1, trivial⟩
theorem Facts.NTwo (h : _root_.Facts) : NTwo.Facts :=
  ⟨h.2.2.2.2.2.2.2.2.2.2.2.2.2.2.2.2.2.2.1, h.2.2.2.2.2.2.2.2.2.2.2.2.2.2.2.2.2.2.2.1, h.2.2.2.2.2.2.2.2.2.2.2.2.2.2.2.2.2.2.2.2.1, h.2.2.2.2.2.2.2.2.2.2.2.2.2.2.2.2.2.2.2.2.2.1, h.2.2.2.2.2.2.2.2.2.2.2.2.2.2.2.2.2.2.2.2.2.2.1, h.2.2.2.2.2.2.2.2.2.2.2.2.2.2.2.2.2.2.2.2.2.2.2.1, h.2.2.2.2.2.2.2.2.2.2.2.2.2.2.2.2.2.2.2.2.2.2.2.2.1, h.2.2.2.2.2.2.2.2.2.2.2.2.2.2.2.2.2.2.2.2.2.2.2.2.2.1, h.2.2.2.2.2.2.2.2.2.2.2.2.2.2.2.2.2.2.2.2.2.2.2.2.2.2.1, h.2.2.2.2.2.2.2.2.2.2.2.2.2.2.2.2.2.2.2.2.2.2.2.2.2.2.2.1, trivial⟩
theorem Facts.NSos (h : _root_.Facts) : NSos.Facts :=
  ⟨h.2.2.2.2.2.2.2.2.2.2.2.2.2.2.2.2.2.2.2.2.2.2.2.2.2.2.2.2.1, h.2.2.2.2.2.2.2.2.2.2.2.2.2.2.2.2.2.2.2.2.2.2.2.2.2.2.2.2.2.1, h.2.2.2.2.2.2.2.2.2.2.2.2.2.2.2.2.2.2.2.2.2.2.2.2.2.2.2.2.2.2.1, h.2.2.2.2.2.2.2.2.2.2.2.2.2.2.2.2.2.2.2.2.2.2.2.2.2.2.2.2.2.2.2.1, h.2.2.2.2.2.2.2.2.2.2.2.2.2.2.2.2.2.2.2.2.2.2.2.2.2.2.2.2.2.2.2.2.1, h.2.2.2.2.2.2.2.2.2.2.2.2.2.2.2.2.2.2.2.2.2.2.2.2.2.2.2.2.2.2.2.2.2.1, trivial⟩
theorem Facts.NPoint (h : _root_.Facts) : NPoint.Facts :=
  ⟨h.2.2.2.2.2.2.2.2.2.2.2.2.2.2.2.2.2.2.2.2.2.2.2.2.2.2.2.2.2.2.2.2.2.2.1, h.2.2.2.2.2.2.2.2.2.2.2.2.2.2.2.2.2.2.2.2.2.2.2.2.2.2.2.2.2.2.2.2.2.2.2.1, h.2.2.2.2.2.2.2.2.2.2.2.2.2.2.2.2.2.2.2.2.2.2.2.2.2.2.2.2.2.2.2.2.2.2.2.2.1, h.2.2.2.2.2.2.2.2.2.2.2.2.2.2.2.2.2.2.2.2.2.2.2.2.2.2.2.2.2.2.2.2.2.2.2.2.2.1, h.2.2.2.2.2.2.2.2.2.2.2.2.2.2.2.2.2.2.2.2.2.2.2.2.2.2.2.2.2.2.2.2.2.2.2.2.2.2.1, h.2.2.2.2.2.2.2.2.2.2.2.2.2.2.2.2.2.2.2.2.2.2.2.2.2.2.2.2.2.2.2.2.2.2.2.2.2.2.2.1, trivial⟩
theorem Facts.NEnd (h : _root_.Facts) : NEnd.Facts :=
  ⟨h.2.2.2.2.2.2.2.2.2.2.2.2.2.2.2.2.2.2.2.2.2.2.2.2.2.2.2.2.2.2.2.2.2.2.2.2.2.2.2.2.1, h.2.2.2.2.2.2.2.2.2.2.2.2.2.2.2.2.2.2.2.2.2.2.2.2.2.2.2.2.2.2.2.2.2.2.2.2.2.2.2.2.2.1, h.2.2.2.2.2.2.2.2.2.2.2.2.2.2.2.2.2.2.2.2.2.2.2.2.2.2.2.2.2.2.2.2.2.2.2.2.2.2.2.2.2.2.1, trivial⟩
section
open Numerics

theorem main : Facts → Claim (-76.6753) ∧ ¬Claim (-76.1571) := fun h => by
  --> ⊢ Claim (-76.6753) ∧ ¬Claim (-76.1571)
  have L {x k : ℕ} (hx : x < 2) (hk : x ≤ k) :=
    Lo.level_ge h.NPoint h.NOne h.NCrude h.NPair h.NTwo h.NSos (Up.regular_states h.NUp) hx hk le_rfl (h.NEnd.1 x hx)
  --> L : ∀ {x k : ℕ}, x < 2 → x ≤ k → qE0 + sLev x / 2 ≤ states.level k
  have U {k : ℕ} (hk : k < 4) := Up.level_up h.NUp hk
  --> U : ∀ {k : ℕ}, k < 4 → states.level k < uLev k
  have a := h.NEnd.2.1
  --> a : -76.6753 ≤ qE0 + (sLev 0 + 3 * sLev 1) / 8
  have b := h.NEnd.2.2.1
  --> b : (uLev 0 + uLev 1 + uLev 2 + uLev 3) / 4 ≤ -76.1571
  simp only [Claim, quantity, Finset.sum_range_succ, Finset.sum_range_zero, not_le]
  --> ⊢ -76.6753 ≤ (0 + states.level 0 + states.level 1 + states.level 2 + states.level 3) / 4 ∧ (0 + states.level 0 + states.level 1 + states.level 2 + states.level 3) / 4 < -76.1571
  constructor
  --> ⊢ -76.6753 ≤ (0 + states.level 0 + states.level 1 + states.level 2 + states.level 3) / 4
  · linarith [@L 0 0 (by decide) (by decide), @L 1 1 (by decide) (by decide), @L 1 2 (by decide) (by decide), @L 1 3 (by decide) (by decide)]
  --> ⊢ (0 + states.level 0 + states.level 1 + states.level 2 + states.level 3) / 4 < -76.1571
  · linarith [@U 0 (by decide), @U 1 (by decide), @U 2 (by decide), @U 3 (by decide)]
end
```
